# Entanglement between the halves of a gapped spin chain: bounds proved in Lean

## Problem

An open chain of 2L qubits, with Pauli matrices X and Z, has the Hamiltonian

H = −Σ over neighbouring pairs of Z(i) Z(i+1) − Σ over i of [ (6/5) X(i) + (1/20) Z(i) ].

Let ρ be the reduced density matrix of the first L qubits in the ground state. The number is the purity, the trace of ρ², as L goes to infinity.

## Result

The exact value is 0.949528270124050364053253563605857708977363287289140056088231474732635011888899… The proved lower and upper bounds agree to 78 decimal places. The gap is 2.8e-80 of its size. This result is probabilistic: some of the numerical facts use random numbers, and the proof shows that the chance of a false bound passing is at most 10⁻⁹.

## The claim in Lean 4

```lean
import Mathlib

namespace Problem

noncomputable section

/-- The Hamiltonian is real, so real amplitudes suffice. -/
abbrev State (n : ℕ) := (Fin n → Bool) → ℝ

def Z (b : Bool) : ℝ := if b then 1 else -1

/-- The part of the Hamiltonian that is diagonal. -/
def potential {n : ℕ} (s : Fin n → Bool) : ℝ :=
  -(∑ i : Fin n, ∑ j : Fin n, if j.val = i.val + 1 then Z (s i) * Z (s j) else 0)
    - 1 / 20 * ∑ i, Z (s i)

def energy {n : ℕ} (ψ : State n) : ℝ :=
  ∑ s, ψ s * (potential s * ψ s - 6 / 5 * ∑ i, ψ (Function.update s i (!s i)))

def groundStates (n : ℕ) : Set (State n) :=
  {ψ | ∑ s, ψ s ^ 2 = 1 ∧ ∀ φ : State n, ∑ s, φ s ^ 2 = 1 → energy ψ ≤ energy φ}

/-- The sum of the squared entries of the left half's reduced density matrix. -/
def purity (L : ℕ) (ψ : State (L + L)) : ℝ :=
  ∑ a : Fin L → Bool, ∑ a' : Fin L → Bool,
    (∑ b : Fin L → Bool, ψ (Fin.append a b) * ψ (Fin.append a' b)) ^ 2

def groundPurity (L : ℕ) : ℝ := sSup (purity L '' groundStates (L + L))

end

end Problem

noncomputable def value : ℝ :=
  Filter.limsup Problem.groundPurity Filter.atTop

def Lower (b : ℝ) : Prop := b ≤ value

def Upper (b : ℝ) : Prop := value ≤ b
```

## Numerical facts for the lower bound

The proof assumes some finite numerical facts, as the proposition `Facts`, with their definitions in the namespace `Numerics`. They were checked in ball arithmetic by a generated program, which isn't shown.

Some assertions are random. `Passes d` says that those hold for a draw `d` of independent uniform numbers, whose law is `Chance.law`. Of them, `Facts` says only that they hold with probability above 10⁻⁹.

## Proof for the lower bound

Comments that start with `-->` or `/->` are Lean's own output: what is new in the first goal and its hypotheses before the next tactic, apart from very long entries. In them, … is a subterm that hasn't changed since that goal or hypothesis was last shown.

```lean
section -- P.Cone

/-! Cones of functions with nonnegative moments: the tool behind the correlation inequalities. -/
noncomputable section
namespace Pur
open Finset Real

variable {Ω I B κ : Type} [Fintype Ω] [Fintype I] [Fintype B] [Fintype κ]

def Pos (e : Ω ≃ (I → B)) (G : κ → B → ℝ) (u : Ω → ℝ) : Prop :=
  ∀ n : I → κ → ℕ, 0 ≤ ∑ x, u x * ∏ i, ∏ k, G k (e x i) ^ n i k

def Cone (e : Ω ≃ (I → B)) (G : κ → B → ℝ) (f : Ω → ℝ) : Prop :=
  ∀ u, Pos e G u → Pos e G fun x => f x * u x

def Good (G : κ → B → ℝ) : Prop := ∀ n : κ → ℕ, 0 ≤ ∑ b, ∏ k, G k b ^ n k

variable {e : Ω ≃ (I → B)} {G : κ → B → ℝ} {f g : Ω → ℝ}

lemma Good.pos (hG : Good G) : Pos e G fun _ => 1 := fun n => by
  --> ⊢ 0 ≤ ∑ x, (fun x => 1) x * ∏ i, ∏ k, G k (e x i) ^ n i k
  classical
  simp only [one_mul]
  --> ⊢ 0 ≤ ∑ x, ∏ i, ∏ k, G k (e x i) ^ n i k
  rw [e.sum_comp fun s => ∏ i, ∏ k, G k (s i) ^ n i k, ← Fintype.prod_sum fun i b => ∏ k, G k b ^ n i k]
  --> ⊢ 0 ≤ ∏ i, ∑ j, ∏ k, G k j ^ n i k
  exact prod_nonneg fun i _ => hG _

lemma Pos.add (hf : Pos e G f) (hg : Pos e G g) : Pos e G fun x => f x + g x := fun n => by
  --> ⊢ 0 ≤ ∑ x, (fun x => f x + g x) x * ∏ i, ∏ k, G k (e x i) ^ n i k
  simpa only [add_mul, sum_add_distrib] using add_nonneg (hf n) (hg n)

lemma Pos.congr (hf : Pos e G f) (h : ∀ x, f x = g x) : Pos e G g := funext h ▸ hf

lemma Pos.nonneg (hf : Pos e G f) : 0 ≤ ∑ x, f x := by simpa using hf 0

lemma Cone.congr (hf : Cone e G f) (h : ∀ x, f x = g x) : Cone e G g := funext h ▸ hf

lemma Cone.const {c : ℝ} (h : 0 ≤ c) : Cone e G fun _ => c := fun u hu n => by
  --> ⊢ 0 ≤ ∑ x, (fun x => (fun x => c) x * u x) x * ∏ i, ∏ k, G k (e x i) ^ n i k
  simpa only [mul_sum, mul_assoc] using mul_nonneg h (hu n)

lemma Cone.add (hf : Cone e G f) (hg : Cone e G g) : Cone e G fun x => f x + g x :=
  fun u hu => ((hf u hu).add (hg u hu)).congr fun x => by ring

lemma Cone.mul (hf : Cone e G f) (hg : Cone e G g) : Cone e G fun x => f x * g x :=
  fun u hu => (hf _ (hg u hu)).congr fun x => by ring

lemma Cone.gen (i : I) (k : κ) : Cone e G fun x => G k (e x i) := fun u hu n => by
  --> ⊢ 0 ≤ ∑ x, (fun x => (fun x => G k (e x i)) x * u x) x * ∏ i, ∏ k, G k (e x i) ^ n i k
  classical
  refine (hu fun j l => n j l + if l = k then if j = i then 1 else 0 else 0).trans_eq (sum_congr rfl fun x _ => ?_)
  --> x : Ω;  x✝ : x ∈ univ
  --> ⊢ u x * ∏ i_1, ∏ k_1, G k_1 (e x i_1) ^ (n i_1 k_1 + if k_1 = k then if i_1 = i then 1 else 0 else 0) = …
  simp only [pow_add, prod_mul_distrib]
  --> ⊢ u x * ((∏ x_1, ∏ x_2, G x_2 (e x x_1) ^ n x_1 x_2) * ∏ x_1, ∏ x_2, G x_2 (e x x_1) ^ if x_2 = k then if x_1 = i then 1 else 0 else 0) = G k (e x i) * u x * ∏ x_1, ∏ x_2, G x_2 (e x x_1) ^ n x_1 x_2
  simp
  --> ⊢ u x * (… * G k (e x i)) = …
  ring

lemma Cone.sum {α} (s : Finset α) {f : α → Ω → ℝ} (h : ∀ a, Cone e G (f a)) : Cone e G fun x => ∑ a ∈ s, f a x := by
  induction s using Finset.cons_induction with
  --> ⊢ Cone e G fun x => ∑ a ∈ ∅, f a x
  | empty => exact .const le_rfl
  --> a : α;  ha : a ∉ s;  ih : Cone e G fun x => ∑ a ∈ s, f a x
  --> ⊢ Cone e G fun x => ∑ a ∈ cons a s ha, f a x
  | cons a s ha ih => simpa only [sum_cons] using (h a).add ih

lemma Cone.prod {α} (s : Finset α) {f : α → Ω → ℝ} (h : ∀ a, Cone e G (f a)) : Cone e G fun x => ∏ a ∈ s, f a x := by
  induction s using Finset.cons_induction with
  --> ⊢ Cone e G fun x => ∏ a ∈ ∅, f a x
  | empty => exact .const zero_le_one
  --> a : α;  ha : a ∉ s;  ih : Cone e G fun x => ∏ a ∈ s, f a x
  --> ⊢ Cone e G fun x => ∏ a ∈ cons a s ha, f a x
  | cons a s ha ih => simpa only [prod_cons] using (h a).mul ih

lemma Cone.series (hf : Cone e G f) {m : ℕ → ℕ} (h : ∀ x, HasSum (fun k => f x ^ m k / (m k).factorial) (g x)) :
    Cone e G g := fun u hu n => by
  --> ⊢ 0 ≤ ∑ x, (fun x => g x * u x) x * ∏ i, ∏ k, G k (e x i) ^ n i k
  refine (hasSum_sum fun x _ => ((h x).mul_right _).mul_right _).nonneg fun k => ?_
  --> k : ℕ  ⊢ 0 ≤ ∑ i, f i ^ m k / ↑(m k).factorial * u i * ∏ i_1, ∏ k, G k (e i i_1) ^ n i_1 k
  simpa [div_eq_mul_inv] using
    (Cone.prod (range (m k)) fun _ => hf).mul (.const (c := ((m k).factorial : ℝ)⁻¹) (by positivity)) u hu n

lemma Cone.exp (hf : Cone e G f) : Cone e G fun x => exp (f x) :=
  hf.series (m := id) fun _ => exp_eq_exp_ℝ ▸ NormedSpace.expSeries_div_hasSum_exp _

lemma Cone.cosh (hf : Cone e G f) : Cone e G fun x => cosh (f x) := hf.series fun _ => hasSum_cosh _

lemma Cone.sinh (hf : Cone e G f) : Cone e G fun x => sinh (f x) := hf.series fun _ => hasSum_sinh _

lemma Cone.nonneg (hf : Cone e G f) (hG : Good G) : 0 ≤ ∑ x, f x := by simpa using (hf _ hG.pos).nonneg

end Pur

end
end

section -- P.Ising

/-! The GKS, FKG and Ellis-Monroe inequalities for a ferromagnet with spins `e x i`. -/
noncomputable section
namespace Pur
open Finset Real Problem

@[simp] lemma Z_true : Z true = 1 := rfl
@[simp] lemma Z_false : Z false = -1 := rfl
@[simp] lemma Z_not (b) : Z (!b) = -Z b := by cases b <;> simp
lemma Z_mono : StrictMono Z := fun a b => by cases a <;> cases b <;> simp

variable {Ω I : Type} [Fintype Ω] [Fintype I]

def dbl {B} (e : Ω ≃ (I → B)) : Ω × Ω ≃ (I → B × B) :=
  (e.prodCongr e).trans (Equiv.arrowProdEquivProdArrow _ _ _).symm

@[simp] lemma dbl_apply {B} (e : Ω ≃ (I → B)) (x i) : dbl e x i = (e x.1 i, e x.2 i) := rfl

def G1 (_ : Unit) (b : Bool) : ℝ := Z b
def G2 (k : Bool) (b : Bool × Bool) : ℝ := Z b.1 + Z k * Z b.2
def had : Bool × Bool → ℝ → ℝ → ℝ → ℝ → ℝ
  | (true, true), a, b, c, d => (a + b + c + d) / 2
  | (true, false), a, b, c, d => (a + b - c - d) / 2
  | (false, true), a, b, c, d => (a - b + c - d) / 2
  | (false, false), a, b, c, d => (-a + b + c - d) / 2
def G4 {α} (f : α → ℝ) (k : Bool × Bool) (b : (α × α) × α × α) : ℝ := had k (f b.1.1) (f b.1.2) (f b.2.1) (f b.2.2)

lemma pow_add_neg {x : ℝ} (h : 0 ≤ x) (n : ℕ) : 0 ≤ x ^ n + (-x) ^ n := by
  rcases n.even_or_odd with h' | h' <;> simp [h'.neg_pow, h]

lemma good1 : Good G1 := fun n => by simpa [G1] using pow_add_neg zero_le_one _

lemma good2 : Good G2 := fun n => by
  --> ⊢ 0 ≤ ∑ b, ∏ k, G2 k b ^ n k
  have h (a b : ℕ) := mul_nonneg (pow_add_neg zero_le_two a) (pow_nonneg le_rfl b)
  --> h : ∀ (a b : ℕ), 0 ≤ (2 ^ a + (-2) ^ a) * 0 ^ b
  norm_num [G2, Fintype.sum_prod_type]
  --> ⊢ 0 ≤ 2 ^ n true * 0 ^ n false + 0 ^ n true * 2 ^ n false + (0 ^ n true * (-2) ^ n false + (-2) ^ n true * 0 ^ n false)
  linarith [h (n true) (n false), h (n false) (n true)]

lemma good4 : Good (G4 Z) := fun n => by
  --> ⊢ 0 ≤ ∑ b, ∏ k, G4 Z k b ^ n k
  have h (a b c d : ℕ) : (0 : ℝ) ≤ (2 ^ a + (-2) ^ a) * (0 ^ b * 0 ^ c * 0 ^ d) :=
    mul_nonneg (pow_add_neg zero_le_two a) (by positivity)
  norm_num [G4, had, Fintype.sum_prod_type, Fintype.prod_prod_type]
  generalize n (true, true) = a, n (true, false) = b, n (false, true) = c, n (false, false) = d
  --> a b c d : ℕ  ⊢ (long)
  have p := pow_add_neg zero_le_one
  --> p : ∀ (n : ℕ), 0 ≤ 1 ^ n + (-1) ^ n  ⊢ (long)
  simp only [one_pow] at p
  --> p : ∀ (n : ℕ), 0 ≤ 1 + (-1) ^ n  ⊢ (long)
  have q (a : ℕ) : (0 : ℝ) ≤ 1 - (-1) ^ a := by rcases neg_one_pow_eq_or ℝ a with h | h <;> simp [h]
  linarith [h a b c d, h b a c d, h c a b d, h d a b c, mul_nonneg (mul_nonneg (p a) (p b)) (mul_nonneg (p c) (p d)),
    mul_nonneg (mul_nonneg (q a) (q b)) (mul_nonneg (q c) (q d))]

/-- Nonnegative combinations of the functions `b k`. -/
inductive Span {κ : Type} (b : κ → Ω → ℝ) : (Ω → ℝ) → Prop
  | zero : Span b fun _ => 0
  | gen (k) : Span b (b k)
  | smul {c : ℝ} {f} : Span b f → 0 ≤ c → Span b fun x => c * f x
  | add {f g} : Span b f → Span b g → Span b fun x => f x + g x

lemma Span.sum {κ α} {b : κ → Ω → ℝ} {s : Finset α} {f : α → Ω → ℝ} (h : ∀ a, Span b (f a)) :
    Span b fun x => ∑ a ∈ s, f a x := by
  induction s using Finset.cons_induction with
  --> ⊢ Span b fun x => ∑ a ∈ ∅, f a x
  | empty => exact .zero
  --> a : α;  ha : a ∉ s;  ih : Span b fun x => ∑ a ∈ s, f a x  ⊢ Span b fun x => ∑ a ∈ cons a s ha, f a x
  | cons a s ha ih => simpa only [sum_cons] using (h a).add ih

lemma Span.comp {κ κ' Ω' : Type} {b : κ → Ω → ℝ} {b' : κ' → Ω' → ℝ} {f} (h : Span b f) (p : Ω' → Ω)
    (hp : ∀ k, Span b' fun x => b k (p x)) : Span b' fun x => f (p x) := by
  induction h with
  --> ⊢ Span b' fun x => (fun x => 0) (p x)
  | zero => exact .zero
  --> k : κ  ⊢ Span b' fun x => b k (p x)
  | gen k => exact hp k
  --> c✝ : ℝ;  a✝ : Span b f✝;  h : 0 ≤ c✝;  ih : Span b' fun x => f✝ (p x)
  --> ⊢ Span b' fun x => (fun x => c✝ * f✝ x) (p x)
  | smul _ h ih => exact ih.smul h
  --> hp : ∀ (k : κ), Span b' fun x => b✝ k (p x);  a✝¹ : Span b✝ f✝;  a✝ : Span b✝ g✝
  --> a : Span b' fun x => f✝ (p x);  b : Span b' fun x => g✝ (p x)
  --> ⊢ Span b' fun x => (fun x => f✝ x + g✝ x) (p x)
  | add _ _ a b => exact a.add b

variable (e : Ω ≃ (I → Bool))

abbrev Lin := Span fun i x => Z (e x i)
abbrev Pair := Span fun (i : I × I) x => Z (e x i.1) * Z (e x i.2)
def Ferro (f : Ω → ℝ) : Prop := ∀ k, Cone (dbl e) G2 fun x => f x.1 + Z k * f x.2
def Incr (f : Ω → ℝ) : Prop := ∀ x y, e x ≤ e y → f x ≤ f y
def Energy (f : Ω → ℝ) : Prop := Ferro e f ∧ ∀ a b, f (e.symm a) + f (e.symm b) ≤ f (e.symm (a ⊓ b)) + f (e.symm (a ⊔ b))

def Zs (E f : Ω → ℝ) : ℝ := ∑ x, exp (E x) * f x
def cov (E f g : Ω → ℝ) : ℝ := Zs E 1 * Zs E (f * g) - Zs E f * Zs E g

variable {e} {E f g h u v : Ω → ℝ}

lemma Zs_pos [Nonempty Ω] (E : Ω → ℝ) : 0 < Zs E 1 := sum_pos (fun x _ => by simp [exp_pos]) univ_nonempty

lemma cov_eq (E f g : Ω → ℝ) : 2 * cov E f g = ∑ x : Ω × Ω, exp (E x.1 + E x.2) * ((f x.1 - f x.2) * (g x.1 - g x.2)) := by
  rw [show 2 * cov E f g = cov E f g + (Zs E (f * g) * Zs E 1 - Zs E g * Zs E f) by unfold cov; /-> ⊢ 2 * (Zs E 1 * Zs E (f * g) - Zs E f * Zs E g) = Zs E 1 * Zs E (f * g) - Zs E f * Zs E g + … -/ ring]
  --> ⊢ cov E f g + (Zs E (f * g) * Zs E 1 - Zs E g * Zs E f) = …
  simp only [cov, Zs, sum_mul_sum, Fintype.sum_prod_type, ← sum_sub_distrib, ← sum_add_distrib, exp_add]
  --> ⊢ ∑ x, ∑ x_1, (rexp (E x) * 1 x * (rexp (E x_1) * (f * g) x_1) - rexp (E x) * f x * (rexp (E x_1) * g x_1) + (rexp (E x) * (f * g) x * (rexp (E x_1) * 1 x_1) - rexp (E x) * g x * (rexp (E x_1) * f x_1))) = ∑ x, ∑ x_1, rexp (E x) * rexp (E x_1) * ((f x - f x_1) * (g x - g x_1))
  congr! 2; simp; /-> x✝¹ : Ω;  a✝¹ : x✝¹ ∈ univ;  x✝ : Ω;  a✝ : x✝ ∈ univ  ⊢ rexp (E x✝¹) * (rexp (E x✝) * (f x✝ * g x✝)) - rexp (E x✝¹) * f x✝¹ * (rexp (E x✝) * g x✝) + (rexp (E x✝¹) * (f x✝¹ * g x✝¹) * rexp (E x✝) - rexp (E x✝¹) * g x✝¹ * (rexp (E x✝) * f x✝)) = rexp (E x✝¹) * rexp (E x✝) * ((f x✝¹ - f x✝) * (g x✝¹ - g x✝)) -/ ring

lemma Ferro.mul (hf : Ferro e f) (hg : Ferro e g) : Ferro e fun x => f x * g x := fun k =>
  ((Cone.const (c := 1 / 2) (by simp)).mul (((hf true).mul (hg k)).add ((hf false).mul (hg !k)))).congr
    fun x => by simp; /-> ⊢ 2⁻¹ * ((f x.1 + f x.2) * (g x.1 + Z k * g x.2) + (f x.1 + -f x.2) * (g x.1 + -(Z k * g x.2))) = f x.1 * g x.1 + Z k * (f x.2 * g x.2) -/ ring

lemma Ferro.exp (hf : Ferro e f) : Ferro e fun x => exp (f x) := fun k => by
  --> ⊢ Cone (dbl e) G2 fun x => (fun x => rexp (f x)) x.1 + Z k * (fun x => rexp (f x)) x.2
  have h (k) := (Cone.const (c := 1 / 2) (by simp)).mul (hf k)
  --> h : ∀ (k : Bool), Cone (dbl e) G2 fun x => 1 / 2 * (f x.1 + Z k * f x.2)
  cases k
  --> ⊢ Cone (dbl e) G2 fun x => (fun x => rexp (f x)) x.1 + Z false * (fun x => rexp (f x)) x.2
  on_goal 1 => refine (((Cone.const zero_le_two).mul (h false).sinh).mul (h true).exp).congr fun x => ?_
  on_goal 2 => refine (((Cone.const zero_le_two).mul (h false).cosh).mul (h true).exp).congr fun x => ?_
  --> x : Ω × Ω
  --> ⊢ 2 * sinh (1 / 2 * (f x.1 + Z false * f x.2)) * rexp (1 / 2 * (f x.1 + Z true * f x.2)) = …
  all_goals
    simp only [sinh_eq, cosh_eq, mul_div_cancel₀ _ (two_ne_zero' ℝ), sub_mul, add_mul, ← exp_add, Z_true, Z_false]
    ring_nf

lemma Energy.add (hf : Energy e f) (hg : Energy e g) : Energy e (f + g) :=
  ⟨fun k => ((hf.1 k).add (hg.1 k)).congr fun x => by simp; ring, fun a b => by dsimp; /-> ⊢ f (e.symm a) + g (e.symm a) + (f (e.symm b) + g (e.symm b)) ≤ f (e.symm (a ⊓ b)) + g (e.symm (a ⊓ b)) + (f (e.symm (a ⊔ b)) + g (e.symm (a ⊔ b))) -/ linarith [hf.2 a b, hg.2 a b]⟩

lemma Span.energy {κ} {b : κ → Ω → ℝ} (h : Span b f) (hb : ∀ k, Energy e (b k)) : Energy e f := by
  induction h with
  --> ⊢ Energy e fun x => 0
  | zero => exact ⟨fun k => .const (by simp), by simp⟩
  --> k : κ  ⊢ Energy e (b k)
  | gen k => exact hb k
  --> c✝ : ℝ;  a✝ : Span b f✝;  h : 0 ≤ c✝;  ih : Energy e f✝  ⊢ Energy e fun x => c✝ * f✝ x
  | smul _ h ih => exact ⟨fun k => ((Cone.const h).mul (ih.1 k)).congr fun x => by ring, fun a b => by nlinarith [ih.2 a b]⟩
  --> hb : ∀ (k : κ), Energy e (b✝ k);  a✝¹ : Span b✝ f✝;  a✝ : Span b✝ g✝;  a : Energy e f✝
  --> b : Energy e g✝  ⊢ Energy e fun x => f✝ x + g✝ x
  | add _ _ a b => exact a.add b

lemma ferro_spin (i) : Ferro e fun x => Z (e x i) := fun k => Cone.gen (e := dbl e) (G := G2) i k

lemma Lin.energy (h : Lin e f) : Energy e f :=
  Span.energy h fun i => ⟨ferro_spin i, fun a b => by simp; /-> ⊢ Z (a i) + Z (b i) ≤ Z (a i && b i) + Z (a i || b i) -/ cases a i <;> cases b i <;> simp⟩

lemma Pair.energy (h : Pair e f) : Energy e f :=
  Span.energy h fun ⟨i, j⟩ => ⟨(ferro_spin i).mul (ferro_spin j), fun a b => by
    --> ⊢ (fun x => Z (e x (i, j).1) * Z (e x (i, j).2)) (e.symm a) + (fun x => Z (e x (i, j).1) * Z (e x (i, j).2)) (e.symm b) ≤ (fun x => Z (e x (i, j).1) * Z (e x (i, j).2)) (e.symm (a ⊓ b)) + (fun x => Z (e x (i, j).1) * Z (e x (i, j).2)) (e.symm (a ⊔ b))
    simp; /-> ⊢ Z (a i) * Z (a j) + Z (b i) * Z (b j) ≤ Z (a i && b i) * Z (a j && b j) + Z (a i || b i) * Z (a j || b j) -/ cases a i <;> cases b i <;> cases a j <;> cases b j <;> norm_num⟩

lemma Lin.incr (h : Lin e f) : Incr e f := fun x y hxy => by
  --> ⊢ f x ≤ f y
  induction h with
  --> ⊢ (fun x => 0) x ≤ (fun x => 0) y
  | zero => rfl
  --> k : I  ⊢ (fun x => Z (e x k)) x ≤ (fun x => Z (e x k)) y
  | gen k => exact Z_mono.monotone (hxy k)
  --> c✝ : ℝ;  a✝ : Span (fun i x => Z (e x i)) f✝;  h : 0 ≤ c✝;  ih : f✝ x ≤ f✝ y
  --> ⊢ (fun x => c✝ * f✝ x) x ≤ (fun x => c✝ * f✝ x) y
  | smul _ h ih => exact mul_le_mul_of_nonneg_left ih h
  --> a✝¹ : Span (fun i x => Z (e x i)) f✝;  a✝ : Span (fun i x => Z (e x i)) g✝;  a : f✝ x ≤ f✝ y
  --> b : g✝ x ≤ g✝ y  ⊢ (fun x => f✝ x + g✝ x) x ≤ (fun x => f✝ x + g✝ x) y
  | add _ _ a b => exact add_le_add a b

lemma gks (hE : Ferro e E) (hf : Ferro e f) (hg : Ferro e g) : 0 ≤ cov E f g := by
  have := ((hE true).exp.mul ((hf false).mul (hg false))).nonneg good2
  --> this : 0 ≤ ∑ x, rexp (E x.1 + Z true * E x.2) * ((f x.1 + Z false * f x.2) * (g x.1 + Z false * g x.2))
  simpa [← sub_eq_add_neg, ← cov_eq] using this

lemma Span.cone {κ} {b : κ → Ω → ℝ} (h : Span b f) (hb : ∀ k, Cone e G1 (b k)) : Cone e G1 f := by
  induction h with
  --> ⊢ Cone e G1 fun x => 0
  | zero => exact .const le_rfl
  --> k : κ  ⊢ Cone e G1 (b k)
  | gen k => exact hb k
  --> c✝ : ℝ;  a✝ : Span b f✝;  h : 0 ≤ c✝;  ih : Cone e G1 f✝  ⊢ Cone e G1 fun x => c✝ * f✝ x
  | smul _ h ih => exact (Cone.const h).mul ih
  --> hb : ∀ (k : κ), Cone e G1 (b✝ k);  a✝¹ : Span b✝ f✝;  a✝ : Span b✝ g✝;  a : Cone e G1 f✝
  --> b : Cone e G1 g✝  ⊢ Cone e G1 fun x => f✝ x + g✝ x
  | add _ _ a b => exact a.add b

lemma cone_spin (i) : Cone e G1 fun x => Z (e x i) := Cone.gen (G := G1) i ()

lemma gks1 (hE : Pair e E) (hu : Lin e u) : 0 ≤ Zs E u :=
  ((Span.cone hE fun _ => (cone_spin _).mul (cone_spin _)).exp.mul (Span.cone hu cone_spin)).nonneg good1

lemma fkg' (hE : Energy e E) (hf : Incr e f) (hg : Incr e g) : 0 ≤ cov E f g := by
  classical
  have h := fkg (μ := fun a => exp (E (e.symm a))) (f := fun a => f (e.symm a) - f (e.symm ⊥))
    (g := fun a => g (e.symm a) - g (e.symm ⊥)) (fun _ => exp_nonneg _) (fun _ => sub_nonneg.2 (hf _ _ (by simp)))
    (fun _ => sub_nonneg.2 (hg _ _ (by simp))) (fun _ _ _ => sub_le_sub_right (hf _ _ (by simpa)) _)
    (fun _ _ _ => sub_le_sub_right (hg _ _ (by simpa)) _) (by simpa [← exp_add] using hE.2)
  --> h : (∑ a, rexp (E (e.symm a)) * (f (e.symm a) - f (e.symm ⊥))) * ∑ a, rexp (E (e.symm a)) * (g (e.symm a) - g (e.symm ⊥)) ≤ (∑ a, rexp (E (e.symm a))) * ∑ a, rexp (E (e.symm a)) * ((f (e.symm a) - f (e.symm ⊥)) * (g (e.symm a) - g (e.symm ⊥)))
  simp only [← e.sum_comp, e.symm_apply_apply] at h
  --> h : (∑ x, rexp (E x) * (f x - f (e.symm ⊥))) * ∑ x, rexp (E x) * (g x - g (e.symm ⊥)) ≤ (∑ x, rexp (E x)) * ∑ x, rexp (E x) * ((f x - f (e.symm ⊥)) * (g x - g (e.symm ⊥)))
  have := cov_eq E (f · - f (e.symm ⊥)) (g · - g (e.symm ⊥))
  --> this : (2 * cov E (fun x => f x - f (e.symm ⊥)) fun x => g x - g (e.symm ⊥)) = ∑ x, rexp (E x.1 + E x.2) * ((f x.1 - f (e.symm ⊥) - (f x.2 - f (e.symm ⊥))) * (g x.1 - g (e.symm ⊥) - (g x.2 - g (e.symm ⊥))))
  simp only [sub_sub_sub_cancel_right, ← cov_eq] at this
  --> this : (2 * cov E (fun x => f x - f (e.symm ⊥)) fun x => g x - g (e.symm ⊥)) = 2 * cov E f g
  rw [← mul_left_cancel₀ two_ne_zero this]
  --> ⊢ 0 ≤ cov E (fun x => f x - f (e.symm ⊥)) fun x => g x - g (e.symm ⊥)
  simpa [cov, Zs] using h

lemma Lin.cone4 (h : Lin e f) (k) : Cone (dbl (dbl e)) (G4 Z) (G4 f k) := by
  induction h with
  --> ⊢ Cone (dbl (dbl e)) (G4 Z) (G4 (fun x => 0) k)
  | zero => exact (Cone.const le_rfl).congr fun x => by rcases k with ⟨_ | _, _ | _⟩ <;> simp [G4, had]
  --> i : I  ⊢ Cone (dbl (dbl e)) (G4 Z) (G4 (fun x => Z (e x i)) k)
  | gen i => exact Cone.gen (e := dbl (dbl e)) (G := G4 Z) i k
  --> c✝ : ℝ;  a✝ : Span (fun i x => Z (e x i)) f✝;  h : 0 ≤ c✝;  ih : Cone (dbl (dbl e)) (G4 Z) (G4 f✝ k)
  --> ⊢ Cone (dbl (dbl e)) (G4 Z) (G4 (fun x => c✝ * f✝ x) k)
  | smul _ h ih => exact ((Cone.const h).mul ih).congr fun x => by rcases k with ⟨_ | _, _ | _⟩ <;> simp [G4, had] <;> ring
  --> a✝¹ : Span (fun i x => Z (e x i)) f✝;  a✝ : Span (fun i x => Z (e x i)) g✝
  --> a : Cone (dbl (dbl e)) (G4 Z) (G4 f✝ k);  b : Cone (dbl (dbl e)) (G4 Z) (G4 g✝ k)
  --> ⊢ Cone (dbl (dbl e)) (G4 Z) (G4 (fun x => f✝ x + g✝ x) k)
  | add _ _ a b => exact (a.add b).congr fun x => by rcases k with ⟨_ | _, _ | _⟩ <;> simp [G4, had] <;> ring

lemma Pair.cone4 (h : Pair e f) : Cone (dbl (dbl e)) (G4 Z) fun x => f x.1.1 + f x.1.2 + f x.2.1 + f x.2.2 := by
  induction h with
  --> ⊢ Cone (dbl (dbl e)) (G4 Z) fun x => (fun x => 0) x.1.1 + (fun x => 0) x.1.2 + (fun x => 0) x.2.1 + (fun x => 0) x.2.2
  | zero => exact .const (by simp)
  --> i : I × I
  --> ⊢ Cone (dbl (dbl e)) (G4 Z) fun x => (fun x => Z (e x i.1) * Z (e x i.2)) x.1.1 + (fun x => Z (e x i.1) * Z (e x i.2)) x.1.2 + (fun x => Z (e x i.1) * Z (e x i.2)) x.2.1 + (fun x => Z (e x i.1) * Z (e x i.2)) x.2.2
  | gen i => exact (Cone.sum univ fun k => (Cone.gen i.1 k).mul (.gen i.2 k)).congr fun x => by
              --> x : (Ω × Ω) × Ω × Ω  ⊢ ∑ a, G4 Z a ((dbl (dbl e)) x i.1) * G4 Z a ((dbl (dbl e)) x i.2) = …
              simp [G4, had, Fintype.sum_prod_type]; ring
  --> c✝ : ℝ;  a✝ : Span (fun i x => Z (e x i.1) * Z (e x i.2)) f✝;  h : 0 ≤ c✝
  --> ih : Cone (dbl (dbl e)) (G4 Z) fun x => f✝ x.1.1 + f✝ x.1.2 + f✝ x.2.1 + f✝ x.2.2
  --> ⊢ Cone (dbl (dbl e)) (G4 Z) fun x => (fun x => c✝ * f✝ x) x.1.1 + (fun x => c✝ * f✝ x) x.1.2 + (fun x => c✝ * f✝ x) x.2.1 + (fun x => c✝ * f✝ x) x.2.2
  | smul _ h ih => exact ((Cone.const h).mul ih).congr fun x => by ring
  --> a✝¹ : Span (fun i x => Z (e x i.1) * Z (e x i.2)) f✝
  --> a✝ : Span (fun i x => Z (e x i.1) * Z (e x i.2)) g✝
  --> a : Cone (dbl (dbl e)) (G4 Z) fun x => f✝ x.1.1 + f✝ x.1.2 + f✝ x.2.1 + f✝ x.2.2
  --> b : Cone (dbl (dbl e)) (G4 Z) fun x => g✝ x.1.1 + g✝ x.1.2 + g✝ x.2.1 + g✝ x.2.2
  --> ⊢ Cone (dbl (dbl e)) (G4 Z) fun x => (fun x => f✝ x + g✝ x) x.1.1 + (fun x => f✝ x + g✝ x) x.1.2 + (fun x => f✝ x + g✝ x) x.2.1 + (fun x => f✝ x + g✝ x) x.2.2
  | add _ _ a b => exact (a.add b).congr fun x => by ring

/-- A field makes covariances smaller. -/
lemma ghs (hE : Pair e E) (hh : Lin e h) (hu : Lin e u) (hv : Lin e v) {c} (hc : Zs E (u * v) ≤ c * Zs E 1) :
    cov (E + h) u v ≤ c * Zs (E + h) 1 ^ 2 := by
  have := e.nonempty
  --> this : Nonempty Ω
  have h1 : Cone (dbl (dbl e)) (G4 Z) fun x => h x.1.1 + h x.1.2 :=
    ((hh.cone4 (true, true)).add (hh.cone4 (true, false))).congr fun x => by simp [G4, had]; /-> x : (Ω × Ω) × Ω × Ω  ⊢ (h x.1.1 + h x.1.2 + h x.2.1 + h x.2.2) / 2 + (h x.1.1 + h x.1.2 - h x.2.1 - h x.2.2) / 2 = h x.1.1 + h x.1.2 -/ ring
  have h2 := ((hE.cone4.add h1).exp.mul ((Cone.const zero_le_two).mul (((hu.cone4 (false, true)).mul
    (hv.cone4 (false, false))).add ((hu.cone4 (false, false)).mul (hv.cone4 (false, true)))))).nonneg good4
  --> h2 : 0 ≤ ∑ x, rexp (E x.1.1 + E x.1.2 + E x.2.1 + E x.2.2 + (h x.1.1 + h x.1.2)) * (2 * (G4 u (false, true) x * G4 v (false, false) x + G4 u (false, false) x * G4 v (false, true) x))
  have h3 (E : Ω → ℝ) : Zs E 1 ^ 2 = ∑ x : Ω × Ω, exp (E x.1 + E x.2) := by
    simp [Zs, sq, sum_mul_sum, Fintype.sum_prod_type, exp_add]
  have h4 : 0 ≤ Zs (E + h) 1 ^ 2 * (2 * cov E u v) - 2 * cov (E + h) u v * Zs E 1 ^ 2 := by
    rw [Fintype.sum_prod_type] at h2
    --> h2 : 0 ≤ ∑ x, ∑ y, rexp (E (x, y).1.1 + E (x, y).1.2 + E (x, y).2.1 + E (x, y).2.2 + (h (x, y).1.1 + h (x, y).1.2)) * (2 * (G4 u (false, true) (x, y) * G4 v (false, false) (x, y) + G4 u (false, false) (x, y) * G4 v (false, true) (x, y)))
    simp only [h3, cov_eq, sum_mul_sum, ← sum_sub_distrib]
    --> ⊢ 0 ≤ ∑ x, ∑ x_1, (rexp ((E + h) x.1 + (E + h) x.2) * (rexp (E x_1.1 + E x_1.2) * ((u x_1.1 - u x_1.2) * (v x_1.1 - v x_1.2))) - rexp ((E + h) x.1 + (E + h) x.2) * ((u x.1 - u x.2) * (v x.1 - v x.2)) * rexp (E x_1.1 + E x_1.2))
    refine h2.trans_eq ?_
    --> ⊢ ∑ x, ∑ y, rexp (E (x, y).1.1 + E (x, y).1.2 + E (x, y).2.1 + E (x, y).2.2 + (h (x, y).1.1 + h (x, y).1.2)) * (2 * (G4 u (false, true) (x, y) * G4 v (false, false) (x, y) + G4 u (false, false) (x, y) * G4 v (false, true) (x, y))) = …
    congr! 2; simp [G4, had, exp_add]; /-> x✝¹ : Ω × Ω;  a✝¹ : x✝¹ ∈ univ;  x✝ : Ω × Ω;  a✝ : x✝ ∈ univ  ⊢ (long) -/ ring
  have h5 : cov E u v ≤ c * Zs E 1 ^ 2 := by unfold cov; /-> ⊢ Zs E 1 * Zs E (u * v) - Zs E u * Zs E v ≤ c * Zs E 1 ^ 2 -/ nlinarith [Zs_pos E, mul_nonneg (gks1 hE hu) (gks1 hE hv)]
  refine le_of_mul_le_mul_right ?_ (pow_pos (Zs_pos E) 2)
  --> ⊢ cov (E + h) u v * Zs E 1 ^ 2 ≤ c * Zs (E + h) 1 ^ 2 * Zs E 1 ^ 2
  nlinarith [sq_nonneg (Zs (E + h) 1)]

def lnZ (E : Ω → ℝ) : ℝ := log (Zs E 1)

lemma lnZ_le [Nonempty Ω] (h : 0 ≤ cov E (fun x => exp (f x)) fun x => exp (g x)) :
    lnZ (E + f) + lnZ (E + g) ≤ lnZ E + lnZ (E + f + g) := by
  simp only [lnZ, ← log_mul (Zs_pos _).ne' (Zs_pos _).ne']
  --> ⊢ log (Zs (E + f) 1 * Zs (E + g) 1) ≤ log (Zs E 1 * Zs (E + f + g) 1)
  refine log_le_log (mul_pos (Zs_pos _) (Zs_pos _)) ?_
  --> ⊢ Zs (E + f) 1 * Zs (E + g) 1 ≤ Zs E 1 * Zs (E + f + g) 1
  simpa [cov, Zs, exp_add, mul_assoc] using h

lemma Zs_deriv (E u f : Ω → ℝ) (t : ℝ) : HasDerivAt (fun t : ℝ => Zs (E + t • u) f) (Zs (E + t • u) (f * u)) t := by
  refine HasDerivAt.fun_sum fun x _ => ?_
  --> x : Ω;  x✝ : x ∈ univ
  --> ⊢ HasDerivAt (fun t => rexp ((E + t • u) x) * f x) (rexp ((E + t • u) x) * (f * u) x) t
  exact (((hasDerivAt_mul_const (u x)).const_add (E x)).exp.mul_const (f x)).congr_deriv (by simp; /-> ⊢ rexp (E x + t * u x) * u x * f x = rexp (E x + t * u x) * (f x * u x) -/ ring)

lemma mvt {f f' : ℝ → ℝ} (h : ∀ t, HasDerivAt f (f' t) t) : ∃ t, 0 ≤ t ∧ f' t = f 1 - f 0 := by
  obtain ⟨t, ht, h⟩ := exists_hasDerivAt_eq_slope f f' one_pos (fun t _ => (h t).continuousAt.continuousWithinAt) fun t _ => h t
  --> t : ℝ;  ht : t ∈ Set.Ioo 0 1;  h : f' t = (f 1 - f 0) / (1 - 0)
  exact ⟨t, ht.1.le, by simpa using h⟩

lemma lnZ_fields (hE : Pair e E) (hh : Lin e h) (hu : Lin e u) (hv : Lin e v) {c} (hc : Zs E (u * v) ≤ c * Zs E 1) :
    lnZ (E + h) + lnZ (E + h + u + v) ≤ lnZ (E + h + u) + lnZ (E + h + v) + c := by
  have := e.nonempty
  --> this : Nonempty Ω
  obtain ⟨s, hs, h1⟩ := mvt fun t => ((Zs_deriv (E + h + v) u 1 t).log (Zs_pos _).ne').sub
    ((Zs_deriv (E + h) u 1 t).log (Zs_pos _).ne')
  --> s : ℝ;  hs : 0 ≤ s
  --> h1 : Zs (E + h + v + s • u) (1 * u) / Zs (E + h + v + s • u) 1 - Zs (E + h + s • u) (1 * u) / Zs (E + h + s • u) 1 = ((fun y => log (Zs (E + h + v + y • u) 1)) - fun y => log (Zs (E + h + y • u) 1)) 1 - ((fun y => log (Zs (E + h + v + y • u) 1)) - fun y => log (Zs (E + h + y • u) 1)) 0
  obtain ⟨t, ht, h2⟩ := mvt fun t => (Zs_deriv (E + h + s • u) v u t).div (Zs_deriv (E + h + s • u) v 1 t) (Zs_pos _).ne'
  --> t : ℝ;  ht : 0 ≤ t
  --> h2 : (Zs (E + h + s • u + t • v) (u * v) * Zs (E + h + s • u + t • v) 1 - Zs (E + h + s • u + t • v) u * Zs (E + h + s • u + t • v) (1 * v)) / Zs (E + h + s • u + t • v) 1 ^ 2 = ((fun t => Zs (E + h + s • u + t • v) u) / fun t => Zs (E + h + s • u + t • v) 1) 1 - ((fun t => Zs (E + h + s • u + t • v) u) / fun t => Zs (E + h + s • u + t • v) 1) 0
  have h3 := ghs (h := h + s • u + t • v) hE ((hh.add (hu.smul hs)).add (hv.smul ht)) hu hv hc
  --> h3 : cov (E + (h + s • u + t • v)) u v ≤ c * Zs (E + (h + s • u + t • v)) 1 ^ 2
  rw [← div_le_iff₀ (pow_pos (Zs_pos _) 2), cov, mul_comm] at h3
  --> h3 : (Zs (E + (h + s • u + t • v)) (u * v) * Zs (E + (h + s • u + t • v)) 1 - Zs (E + (h + s • u + t • v)) u * Zs (E + (h + s • u + t • v)) v) / Zs (E + (h + s • u + t • v)) 1 ^ 2 ≤ c
  simp [← add_assoc, add_right_comm _ v] at h1 h2 h3
  --> h1 : Zs (E + h + s • u + v) u / Zs (E + h + s • u + v) 1 - Zs (E + h + s • u) u / Zs (E + h + s • u) 1 = log (Zs (E + h + u + v) 1) - log (Zs (E + h + u) 1) - (log (Zs (E + h + v) 1) - log (Zs (E + h) 1))
  --> h2 : (… - Zs (E + h + s • u + t • v) u * Zs (E + h + s • u + t • v) v) / Zs (E + h + s • u + t • v) 1 ^ 2 = Zs (E + h + s • u + v) u / Zs (E + h + s • u + v) 1 - Zs (E + h + s • u) u / Zs (E + h + s • u) 1
  --> h3 : (Zs (E + h + s • u + t • v) (u * v) * Zs (E + h + s • u + t • v) 1 - Zs (E + h + s • u + t • v) u * Zs (E + h + s • u + t • v) v) / Zs (E + h + s • u + t • v) 1 ^ 2 ≤ c
  unfold lnZ
  --> ⊢ log (Zs (E + h) 1) + log (Zs (E + h + u + v) 1) ≤ log (Zs (E + h + u) 1) + log (Zs (E + h + v) 1) + c
  linarith

/-- Two sets of bonds `f`, `g` interact no more than fields `u`, `v` that dominate them. -/
lemma lnZ_bonds (hE : Pair e E) (hh : Lin e h) (hu : Lin e u) (hv : Lin e v) (hf : Pair e f) (hg : Pair e g)
    (m1 : Incr e (u - f)) (m2 : Incr e (v + g)) (m3 : Incr e (v - g)) {c} (hc : Zs E (u * v) ≤ c * Zs E 1) :
    Zs (E + h) 1 * Zs (E + h + f + g) 1 ≤ Zs (E + h + f) 1 * Zs (E + h + g) 1 * exp (2 * c) := by
  have := e.nonempty
  --> this : Nonempty Ω
  have ex {f} (h : Incr e f) : Incr e fun x => exp (f x) := fun x y a => exp_le_exp.2 (h x y a)
  have H := hE.energy.add hh.energy
  --> H : Energy e (E + h)
  have h1 := lnZ_le (gks (H.add hg.energy).1 hf.energy.1.exp hv.energy.1.exp)
  --> h1 : lnZ (E + h + g + f) + lnZ (E + h + g + v) ≤ lnZ (E + h + g) + lnZ (E + h + g + f + v)
  have h2 := lnZ_le (fkg' (H.add hf.energy) (ex m1) (ex m2))
  --> h2 : lnZ (E + h + f + (u - f)) + lnZ (E + h + f + (v + g)) ≤ lnZ (E + h + f) + lnZ (E + h + f + (u - f) + (v + g))
  have h3 := lnZ_le (fkg' ((H.add hg.energy).add hv.energy) (ex hu.incr) (ex m3))
  --> h3 : lnZ (E + h + g + v + u) + lnZ (E + h + g + v + (v - g)) ≤ lnZ (E + h + g + v) + lnZ (E + h + g + v + u + (v - g))
  have h4 := lnZ_fields (v := v + v) (c := 2 * c) hE hh hu (hv.add hv) (by
    --> ⊢ Zs E (u * (v + v)) ≤ 2 * c * Zs E 1
    simp [Zs, mul_add, sum_add_distrib] at hc ⊢; /-> hc : ∑ x, rexp (E x) * (u x * v x) ≤ c * ∑ x, rexp (E x)  ⊢ ∑ x, rexp (E x) * (u x * v x) + ∑ x, rexp (E x) * (u x * v x) ≤ 2 * c * ∑ x, rexp (E x) -/ linarith)
  --> h4 : lnZ (E + h) + lnZ (E + h + u + (v + v)) ≤ lnZ (E + h + u) + lnZ (E + h + (v + v)) + 2 * c
  have h5 : lnZ (E + h) + lnZ (E + h + f + g) ≤ lnZ (E + h + f) + lnZ (E + h + g) + 2 * c := by
    ring_nf at h1 h2 h3 h4 ⊢
    --> h2 : lnZ (E + h + g + f + v) + lnZ (E + h + u) ≤ lnZ (E + h + f) + lnZ (E + h + g + v + u)
    --> h3 : lnZ (E + h + g + v + u) + lnZ (E + h + v * 2) ≤ lnZ (E + h + g + v) + lnZ (E + h + v * 2 + u)
    --> h4 : lnZ (E + h + v * 2 + u) + lnZ (E + h) ≤ lnZ (E + h + u) + lnZ (E + h + v * 2) + c * 2
    --> ⊢ lnZ (E + h + g + f) + lnZ (E + h) ≤ lnZ (E + h + g) + lnZ (E + h + f) + c * 2
    linarith
  simpa only [exp_add, lnZ, exp_log (Zs_pos _)] using exp_le_exp.2 h5

end Pur

end
end

section -- P.Tail

/-! Correlations along a cylinder decay at the free-fermion rate. -/
noncomputable section
namespace Pur
open Finset Real Problem Matrix

variable {S W : Type} [Fintype S] [DecidableEq S] [Fintype W] [DecidableEq W] (e : S ≃ (W → Bool))

lemma path_sum (R R' F : Matrix S S ℝ) {n} (D : Fin (n + 1) → S → ℝ) :
    trace (F * (List.ofFn fun i => R * diagonal (D i) * R').prod) = ∑ σ : Fin (n + 1) → S,
      (R' * F * R) (σ (Fin.last n)) (σ 0) * (∏ i, D i (σ i)) * ∏ i : Fin n, (R' * R) (σ i.castSucc) (σ i.succ) := by
  induction n generalizing F with
  | zero =>
    --> D : Fin (0 + 1) → S → ℝ  ⊢ … = ∑ σ, ((R' * F * R) (σ (Fin.last 0)) (σ 0) * ∏ i, D i (σ i)) * …
    rw [← (Equiv.funUnique (Fin 1) S).symm.sum_comp]
    --> ⊢ … = ∑ i, ((R' * F * R) ((Equiv.funUnique (Fin 1) S).symm i (Fin.last 0)) ((Equiv.funUnique (Fin 1) S).symm i 0) * ∏ i_1, D i_1 ((Equiv.funUnique (Fin 1) S).symm i i_1)) * ∏ i_1, (R' * R) ((Equiv.funUnique (Fin 1) S).symm i i_1.castSucc) ((Equiv.funUnique (Fin 1) S).symm i i_1.succ)
    simp [← mul_assoc, trace_mul_comm _ R']
    --> ⊢ (R' * F * R * diagonal (D 0)).trace = ∑ x, (R' * F * R) x x * D 0 x
    simp [trace]
  | succ n ih =>
    --> ih : ∀ (F : Matrix S S ℝ) (D : Fin (n + 1) → S → ℝ), (F * (List.ofFn fun i => R * diagonal (D i) * R').prod).trace = ∑ σ, ((R' * F * R) (σ (Fin.last n)) (σ 0) * ∏ i, D i (σ i)) * ∏ i, (R' * R) (σ i.castSucc) (σ i.succ)
    --> D : Fin (n + 1 + 1) → S → ℝ
    --> ⊢ … = ∑ σ, ((R' * F * R) (σ (Fin.last (n + 1))) (σ 0) * ∏ i, D i (σ i)) * …
    rw [List.ofFn_succ, List.prod_cons, ← mul_assoc, ih, ← (Fin.consEquiv fun _ : Fin (n + 2) => S).sum_comp,
      Fintype.sum_prod_type_right, show R' * (F * (R * diagonal (D 0) * R')) * R = R' * F * R * diagonal (D 0) * (R' * R) by
        simp only [mul_assoc]]
    --> ⊢ ∑ σ, ((R' * F * R * diagonal (D 0) * (R' * R)) (σ (Fin.last n)) (σ 0) * ∏ i, D i.succ (σ i)) * … = ∑ y, ∑ x, ((R' * F * R) ((Fin.consEquiv fun x => S) (x, y) (Fin.last (n + 1))) ((Fin.consEquiv fun x => S) (x, y) 0) * ∏ i, D i ((Fin.consEquiv fun x => S) (x, y) i)) * ∏ i, (R' * R) ((Fin.consEquiv fun x => S) (x, y) i.castSucc) ((Fin.consEquiv fun x => S) (x, y) i.succ)
    refine sum_congr rfl fun σ _ => ?_
    --> σ : Fin (n + 1) → S;  x✝ : σ ∈ univ
    --> ⊢ … = ∑ x, ((R' * F * R) ((Fin.consEquiv fun x => S) (x, σ) (Fin.last (n + 1))) ((Fin.consEquiv fun x => S) (x, σ) 0) * ∏ i, D i ((Fin.consEquiv fun x => S) (x, σ) i)) * ∏ i, (R' * R) ((Fin.consEquiv fun x => S) (x, σ) i.castSucc) ((Fin.consEquiv fun x => S) (x, σ) i.succ)
    rw [mul_apply, Finset.sum_mul, Finset.sum_mul]
    --> ⊢ ∑ i, ((R' * F * R * diagonal (D 0)) (σ (Fin.last n)) i * (R' * R) i (σ 0) * ∏ i, D i.succ (σ i)) * … = …
    refine sum_congr rfl fun x _ => ?_
    --> x : S;  x✝ : x ∈ univ
    --> ⊢ ((R' * F * R * diagonal (D 0)) (σ (Fin.last n)) x * (R' * R) x (σ 0) * ∏ i, D i.succ (σ i)) * … = …
    conv_rhs => rw [Fin.prod_univ_succ]; rhs; rw [Fin.prod_univ_succ]
    --> ⊢ … = … * (D 0 ((Fin.consEquiv fun x => S) (x, σ) 0) * ∏ i, D i.succ …) * ((R' * R) ((Fin.consEquiv fun x => S) (x, σ) (Fin.castSucc 0)) ((Fin.consEquiv fun x => S) (x, σ) (Fin.succ 0)) * ∏ i, (R' * R) ((Fin.consEquiv fun x => S) (x, σ) i.succ.castSucc) ((Fin.consEquiv fun x => S) (x, σ) i.succ.succ))
    simp; /-> ⊢ ((R' * F * R) (σ (Fin.last n)) x * D 0 x * (R' * R) x (σ 0) * ∏ i, D i.succ (σ i)) * … = (R' * F * R) (σ (Fin.last n)) x * (D 0 x * ∏ i, D i.succ (σ i)) * ((R' * R) x (σ 0) * ∏ i, (R' * R) (σ i.castSucc) (σ i.succ)) -/ ring

def mk (t : ℝ) : Matrix S S ℝ := of fun x y => ∏ w, (1 + t * (Z (e x w) * Z (e y w))) / 2
def mag (x : S) : ℝ := ∑ w, Z (e x w)
def ovl (x y : S) : ℝ := ∑ w, Z (e x w) * Z (e y w)
def bonds (ρ : W ≃ W) (k : W → ℝ) (x : S) : ℝ := ∑ w, k w * (Z (e x w) * Z (e x (ρ w)))

lemma sum_prod_spin (f : W → Bool → ℝ) : ∑ x, ∏ w, f w (e x w) = ∏ w, (f w true + f w false) := by
  rw [e.sum_comp fun s => ∏ w, f w (s w), ← Fintype.prod_sum]; /-> ⊢ ∏ i, ∑ j, f i j = ∏ w, (f w true + f w false) -/ simp

@[simp] lemma mk_symm (t) : (mk e t)ᵀ = mk e t := by ext; /-> i✝ j✝ : S  ⊢ (mk e t)ᵀ i✝ j✝ = mk e t i✝ j✝ -/ simp [mk, mul_comm]

lemma mk_prod (t x) (f : W → Bool → ℝ) : ∑ y, mk e t x y * ∏ w, f w (e y w) =
    ∏ w, ((f w true + f w false) / 2 + t * ((f w true - f w false) / 2) * Z (e x w)) := by
  simp only [mk, of_apply, ← prod_mul_distrib]
  --> ⊢ ∑ y, ∏ x_1, (1 + t * (Z (e x x_1) * Z (e y x_1))) / 2 * f x_1 (e y x_1) = …
  rw [sum_prod_spin e fun w b => (1 + t * (Z (e x w) * Z b)) / 2 * f w b]
  --> ⊢ ∏ w, ((1 + t * (Z (e x w) * Z true)) / 2 * f w true + (1 + t * (Z (e x w) * Z false)) / 2 * f w false) = …
  congr! 1; simp; /-> x✝ : W;  a✝ : x✝ ∈ univ  ⊢ (1 + t * Z (e x x✝)) / 2 * f x✝ true + (1 + -(t * Z (e x x✝))) / 2 * f x✝ false = (f x✝ true + f x✝ false) / 2 + t * ((f x✝ true - f x✝ false) / 2) * Z (e x x✝) -/ ring

lemma mk_mul (s t) : mk e s * mk e t = mk e (s * t) := by
  ext x y
  --> x y : S  ⊢ (mk e s * mk e t) x y = mk e (s * t) x y
  refine (mk_prod e s x fun w b => (1 + t * (Z b * Z (e y w))) / 2).trans (prod_congr rfl fun _ _ => ?_)
  --> x✝¹ : W;  x✝ : x✝¹ ∈ univ
  --> ⊢ ((1 + t * (Z true * Z (e y x✝¹))) / 2 + (1 + t * (Z false * Z (e y x✝¹))) / 2) / 2 + s * (((1 + t * (Z true * Z (e y x✝¹))) / 2 - (1 + t * (Z false * Z (e y x✝¹))) / 2) / 2) * Z (e x x✝¹) = (1 + s * t * (Z (e x x✝¹) * Z (e y x✝¹))) / 2
  simp; /-> ⊢ ((1 + t * Z (e y x✝¹)) / 2 + (1 + -(t * Z (e y x✝¹))) / 2) / 2 + s * (((1 + t * Z (e y x✝¹)) / 2 - (1 + -(t * Z (e y x✝¹))) / 2) / 2) * Z (e x x✝¹) = … -/ ring

@[simp] lemma mk_vec_one (t) : mk e t *ᵥ 1 = 1 := by
  ext x; /-> x : S  ⊢ (mk e t *ᵥ 1) x = 1 x -/ simpa [mulVec, dotProduct] using mk_prod e t x 1

lemma mk_nonneg {t} (h : |t| ≤ 1) (x y) : 0 ≤ mk e t x y := prod_nonneg fun w _ => by
  --> ⊢ 0 ≤ (1 + t * (Z (e x w) * Z (e y w))) / 2
  cases e x w <;> cases e y w <;> simp <;> linarith [abs_le.1 h]

lemma mk_tanh (J x y) : mk e (tanh J) x y = (2 * cosh J)⁻¹ ^ Fintype.card W * exp (J * ovl e x y) := by
  rw [ovl, Finset.mul_sum, exp_sum, ← card_univ, ← prod_const, ← prod_mul_distrib]
  --> ⊢ mk e (tanh J) x y = ∏ x_1, (2 * cosh J)⁻¹ * rexp (J * (Z (e x x_1) * Z (e y x_1)))
  refine prod_congr rfl fun w _ => ?_
  --> w : W;  x✝ : w ∈ univ
  --> ⊢ (1 + tanh J * (Z (e x w) * Z (e y w))) / 2 = (2 * cosh J)⁻¹ * rexp (J * (Z (e x w) * Z (e y w)))
  cases e x w <;> cases e y w <;> simp [← cosh_add_sinh, tanh_eq_sinh_div_cosh] <;> field_simp

lemma Pos.mk {u t} (h : Pos e G1 u) (ht : 0 ≤ t) : Pos e G1 (mk e t *ᵥ u) := fun n => by
  --> ⊢ 0 ≤ ∑ x, (Pur.mk e t *ᵥ u) x * ∏ i, ∏ k, G1 k (e x i) ^ n i k
  change 0 ≤ _ ⬝ᵥ _
  --> ⊢ 0 ≤ Pur.mk e t *ᵥ u ⬝ᵥ fun i => ∏ i_1, ∏ k, G1 k (e i i_1) ^ n i_1 k
  rw [← mk_symm, mulVec_transpose, ← dotProduct_mulVec]
  --> ⊢ 0 ≤ u ⬝ᵥ Pur.mk e t *ᵥ fun i => ∏ i_1, ∏ k, G1 k (e i i_1) ^ n i_1 k
  simp only [mulVec, dotProduct, mk_prod e t _ fun w b => ∏ k, G1 k b ^ n w k, mul_comm (u _)]
  --> ⊢ 0 ≤ ∑ x, (∏ w, ((∏ k, G1 k true ^ n w k + ∏ k, G1 k false ^ n w k) / 2 + t * ((∏ k, G1 k true ^ n w k - ∏ k, G1 k false ^ n w k) / 2) * Z (e x w))) * u x
  refine (Cone.prod _ (fun w => (Cone.const ?_).add ((Cone.const (mul_nonneg ht ?_)).mul (cone_spin w))) u h).nonneg <;>
    rcases neg_one_pow_eq_or ℝ (n w ()) with h | h <;> simp [G1, h]

def sg (w v : W) : ℝ := if v = w then -1 else 1
def fl (w : W) (x : S) : S := e.symm (Function.update (e x) w !e x w)

lemma fl_fl (w) : Function.Involutive (fl e w) := fun x => by simp [fl]

lemma Z_fl (w x v) : Z (e (fl e w x) v) = sg w v * Z (e x v) := by
  by_cases h : v = w <;> simp [fl, sg, h]

variable (ρ : W ≃ W)

def Fl (g : W → S → ℝ) : Prop := ∀ w x, g (ρ w) (fl e (ρ w) x) = g w x
def fermi (g : W → S → ℝ) (x : S) : ℝ := ∑ w, (Z (e x w) + Z (e x (ρ w))) * g w x

variable {e ρ} {g : W → S → ℝ}

lemma Fl.mk (h : Fl e ρ g) (t) : Fl e ρ fun w => mk e t *ᵥ g w := fun w x => by
  --> ⊢ (fun w => Pur.mk e t *ᵥ g w) (ρ w) (fl e (ρ w) x) = (fun w => Pur.mk e t *ᵥ g w) w x
  refine (Fintype.sum_bijective _ (fl_fl e (ρ w)).bijective _ _ fun y => ?_).symm
  --> y : S
  --> ⊢ (fun j => Pur.mk e t x j) y * g w y = (fun j => Pur.mk e t (fl e (ρ w) x) j) (fl e (ρ w) y) * g (ρ w) (fl e (ρ w) y)
  simp only [h w, Pur.mk, of_apply, Z_fl, sg]
  --> ⊢ (∏ w, (1 + t * (Z (e x w) * Z (e y w))) / 2) * g w y = (∏ x_1, (1 + t * ((if x_1 = ρ w then -1 else 1) * Z (e x x_1) * ((if x_1 = ρ w then -1 else 1) * Z (e y x_1)))) / 2) * g w y
  congr! 5; /-> a✝ : x✝ ∈ univ  ⊢ Z (e x x✝) * Z (e y x✝) = (if x✝ = ρ w then -1 else 1) * Z (e x x✝) * ((if x✝ = ρ w then -1 else 1) * Z (e y x✝)) -/ split_ifs <;> simp

lemma Fl.mk_fermi (h : Fl e ρ g) (t) : Pur.mk e t *ᵥ fermi e ρ g = t • fermi e ρ fun w => Pur.mk e t *ᵥ g w := by
  ext x
  --> x : S  ⊢ (Pur.mk e t *ᵥ fermi e ρ g) x = (t • fermi e ρ fun w => Pur.mk e t *ᵥ g w) x
  set a := fun v w => ∑ y, Pur.mk e t x y * (Z (e y v) - t * Z (e x v)) * g w y
  have h1 (w) : a (ρ w) (ρ w) = -a (ρ w) w := by
    rw [← sum_neg_distrib]
    --> ⊢ a (ρ w) (ρ w) = ∑ x_1, -(Pur.mk e t x x_1 * (Z (e x_1 (ρ w)) - t * Z (e x (ρ w))) * g w x_1)
    refine (Fintype.sum_bijective _ (fl_fl e (ρ w)).bijective _ _ fun y => ?_).symm
    --> y : S
    --> ⊢ -(Pur.mk e t x y * (Z (e y (ρ w)) - t * Z (e x (ρ w))) * g w y) = Pur.mk e t x (fl e (ρ w) y) * (Z (e (fl e (ρ w) y) (ρ w)) - t * Z (e x (ρ w))) * g (ρ w) (fl e (ρ w) y)
    simp only [h w, Pur.mk, of_apply, Z_fl, sg, ← mul_prod_erase _ _ (mem_univ (ρ w)), if_true]
    --> ⊢ -(((1 + t * (Z (e x (ρ w)) * Z (e y (ρ w)))) / 2 * ∏ w ∈ univ.erase (ρ w), (1 + t * (Z (e x w) * Z (e y w))) / 2) * (Z (e y (ρ w)) - t * Z (e x (ρ w))) * g w y) = ((1 + t * (Z (e x (ρ w)) * (-1 * Z (e y (ρ w))))) / 2 * ∏ x_1 ∈ univ.erase (ρ w), (1 + t * (Z (e x x_1) * ((if x_1 = ρ w then -1 else 1) * Z (e y x_1)))) / 2) * (-1 * Z (e y (ρ w)) - t * Z (e x (ρ w))) * g w y
    conv_rhs => rw [prod_congr rfl fun v hv => by rw [if_neg (ne_of_mem_erase hv), one_mul]]
    --> ⊢ … = (… * ∏ v ∈ univ.erase (ρ w), (1 + t * (Z (e x v) * Z (e y v))) / 2) * … * g w y
    cases e x (ρ w) <;> cases e y (ρ w) <;> simp only [Z_true, Z_false] <;> ring
  have h2 : ∑ w, (a w w + a (ρ w) w) = 0 := by rw [sum_add_distrib, ← ρ.sum_comp]; /-> ⊢ ∑ i, a (ρ i) (ρ i) + ∑ x, a (ρ x) x = 0 -/ simp [h1]
  rw [← sub_eq_zero, ← h2]
  --> ⊢ (Pur.mk e t *ᵥ fermi e ρ g) x - (t • fermi e ρ fun w => Pur.mk e t *ᵥ g w) x = ∑ w, (a w w + a (ρ w) w)
  simp only [a, mulVec, dotProduct, fermi, Finset.mul_sum, Pi.smul_apply, smul_eq_mul]
  --> ⊢ ∑ i, ∑ i_1, Pur.mk e t x i * ((Z (e i i_1) + Z (e i (ρ i_1))) * g i_1 i) - ∑ x_1, ∑ i, t * ((Z (e x x_1) + Z (e x (ρ x_1))) * (Pur.mk e t x i * g x_1 i)) = ∑ x_1, (∑ y, Pur.mk e t x y * (Z (e y x_1) - t * Z (e x x_1)) * g x_1 y + ∑ y, Pur.mk e t x y * (Z (e y (ρ x_1)) - t * Z (e x (ρ x_1))) * g x_1 y)
  rw [sum_comm]
  --> ⊢ ∑ y, ∑ x_1, Pur.mk e t x x_1 * ((Z (e x_1 y) + Z (e x_1 (ρ y))) * g y x_1) - … = …
  simp only [← sum_add_distrib, ← sum_sub_distrib]
  --> ⊢ ∑ x_1, ∑ x_2, (Pur.mk e t x x_2 * ((Z (e x_2 x_1) + Z (e x_2 (ρ x_1))) * g x_1 x_2) - t * ((Z (e x x_1) + Z (e x (ρ x_1))) * (Pur.mk e t x x_2 * g x_1 x_2))) = ∑ x_1, ∑ x_2, (Pur.mk e t x x_2 * (Z (e x_2 x_1) - t * Z (e x x_1)) * g x_1 x_2 + Pur.mk e t x x_2 * (Z (e x_2 (ρ x_1)) - t * Z (e x (ρ x_1))) * g x_1 x_2)
  congr! 2; /-> x✝¹ : W;  a✝¹ : x✝¹ ∈ univ;  a✝ : x✝ ∈ univ  ⊢ Pur.mk e t x x✝ * ((Z (e x✝ x✝¹) + Z (e x✝ (ρ x✝¹))) * g x✝¹ x✝) - t * ((Z (e x x✝¹) + Z (e x (ρ x✝¹))) * (Pur.mk e t x x✝ * g x✝¹ x✝)) = Pur.mk e t x x✝ * (Z (e x✝ x✝¹) - t * Z (e x x✝¹)) * g x✝¹ x✝ + Pur.mk e t x x✝ * (Z (e x✝ (ρ x✝¹)) - t * Z (e x (ρ x✝¹))) * g x✝¹ x✝ -/ ring

variable (e ρ)

lemma abs_mag (x) : |mag e x| ≤ Fintype.card W :=
  (abs_sum_le_sum_abs _ _).trans (by simp [show ∀ b, |Z b| = 1 by simp])

lemma fermi_one : fermi e ρ (fun _ => 1) = (2 : ℝ) • mag e := by
  ext x; /-> x : S  ⊢ fermi e ρ (fun x => 1) x = (2 • mag e) x -/ simp [fermi, mag, sum_add_distrib, ρ.sum_comp fun w => Z (e x w), two_mul]

lemma mk_mag (t) : mk e t *ᵥ mag e = t • mag e := by
  simpa [fermi_one, mulVec_smul, smul_comm t (2 : ℝ)] using Fl.mk_fermi (e := e) (ρ := 1) (g := fun _ => 1) (fun _ _ => rfl) t

lemma tail_vec {K t} (hK : 0 ≤ K) (h0 : 0 ≤ t) (h1 : t ≤ 1) (n) :
    let D := diagonal fun x => exp (bonds e ρ (fun _ => K) x)
    mag e ⬝ᵥ D *ᵥ (mk e t * D) ^ n *ᵥ mag e ≤
      Fintype.card W ^ 2 * (t * exp (2 * K)) ^ n * 1 ⬝ᵥ D *ᵥ (mk e t * D) ^ n *ᵥ 1 := by
  intro D
  --> D : Matrix S S ℝ
  --> ⊢ mag e ⬝ᵥ D *ᵥ (mk e t * D) ^ n *ᵥ mag e ≤ ↑(Fintype.card W) ^ 2 * (t * rexp (2 * K)) ^ n * 1 ⬝ᵥ D *ᵥ (mk e t * D) ^ n *ᵥ 1
  set V := fun w => bonds e ρ (K * sg w ·)
  set D' := fun w => diagonal fun x => exp (V w x)
  have hV (w x) : bonds e ρ (fun _ => K) x = V w x + 2 * K * (Z (e x w) * Z (e x (ρ w))) := by
    rw [← sub_eq_iff_eq_add']
    --> ⊢ bonds e ρ (fun x => K) x - V w x = 2 * K * (Z (e x w) * Z (e x (ρ w)))
    simp only [V, bonds, ← sum_sub_distrib]
    --> ⊢ ∑ x_1, (K * (Z (e x x_1) * Z (e x (ρ x_1))) - K * sg w x_1 * (Z (e x x_1) * Z (e x (ρ x_1)))) = 2 * K * (Z (e x w) * Z (e x (ρ w)))
    rw [Fintype.sum_eq_single w] <;> simp +contextual [sg]; /-> ⊢ K * (Z (e x w) * Z (e x (ρ w))) + K * (Z (e x w) * Z (e x (ρ w))) = 2 * K * (Z (e x w) * Z (e x (ρ w))) -/ ring
  --> hV : ∀ (w : W) (x : S), bonds e ρ (fun x => K) x = V w x + 2 * K * (Z (e x w) * Z (e x (ρ w)))
  have a1 {g} (h : Fl e ρ g) : Fl e ρ fun w => D' w *ᵥ g w := fun w x => by
    --> g : W → S → ℝ;  h : Fl e ρ g;  w : W;  x : S
    --> ⊢ (fun w => D' w *ᵥ g w) (ρ w) (fl e (ρ w) x) = (fun w => D' w *ᵥ g w) w x
    simp only [D', mulVec_diagonal, h w, V, bonds, Z_fl, sg, ρ.apply_eq_iff_eq]
    --> ⊢ rexp (∑ x_1, (K * if x_1 = ρ w then -1 else 1) * ((if x_1 = ρ w then -1 else 1) * Z (e x x_1) * ((if x_1 = w then -1 else 1) * Z (e x (ρ x_1))))) * g w x = rexp (∑ w_1, (K * if w_1 = w then -1 else 1) * (Z (e x w_1) * Z (e x (ρ w_1)))) * g w x
    congr! 3; /-> a✝ : x✝ ∈ univ  ⊢ (K * if x✝ = ρ w then -1 else 1) * ((if x✝ = ρ w then -1 else 1) * Z (e x x✝) * ((if x✝ = w then -1 else 1) * Z (e x (ρ x✝)))) = (K * if x✝ = w then -1 else 1) * (Z (e x x✝) * Z (e x (ρ x✝))) -/ split_ifs <;> ring
  have a2 (g) : D *ᵥ fermi e ρ g = exp (2 * K) • fermi e ρ fun w => D' w *ᵥ g w := by
    ext x
    --> x : S  ⊢ (D *ᵥ fermi e ρ g) x = (rexp (2 * K) • fermi e ρ fun w => D' w *ᵥ g w) x
    simp only [D, D', mulVec_diagonal, fermi, Pi.smul_apply, smul_eq_mul, Finset.mul_sum]
    --> ⊢ ∑ i, rexp (bonds e ρ (fun x => K) x) * ((Z (e x i) + Z (e x (ρ i))) * g i x) = ∑ i, rexp (2 * K) * ((Z (e x i) + Z (e x (ρ i))) * (rexp (V i x) * g i x))
    refine sum_congr rfl fun w _ => ?_
    --> w : W;  x✝ : w ∈ univ
    --> ⊢ rexp (bonds e ρ (fun x => K) x) * ((Z (e x w) + Z (e x (ρ w))) * g w x) = rexp (2 * K) * ((Z (e x w) + Z (e x (ρ w))) * (rexp (V w x) * g w x))
    rw [hV w, exp_add]
    --> ⊢ rexp (V w x) * rexp (2 * K * (Z (e x w) * Z (e x (ρ w)))) * … = …
    cases e x w <;> cases e x (ρ w) <;> simp <;> ring
  have c (v) := (Cone.const hK).mul ((cone_spin (e := e) v).mul (cone_spin (ρ v)))
  --> c : ∀ (v : W), Cone e G1 fun x => K * (Z (e x v) * Z (e x (ρ v)))
  have a3 (w) {u v} (h : ∀ k, Pos e G1 (u + Z k • v)) (k) : Pos e G1 (D *ᵥ u + Z k • D' w *ᵥ v) := by
    have c' : Cone e G1 fun x => (bonds e ρ (fun _ => K) x + V w x) / 2 :=
      (Cone.sum univ fun v => (Cone.const (c := (1 + sg w v) / 2) (by unfold sg; split_ifs <;> simp)).mul (c v)).congr
        fun x => by simp only [V, bonds, ← sum_add_distrib, sum_div]; congr! 1; /-> x : S;  a✝ : x✝ ∈ univ  ⊢ (1 + sg w x✝) / 2 * (K * (Z (e x x✝) * Z (e x (ρ x✝)))) = (K * (Z (e x x✝) * Z (e x (ρ x✝))) + K * sg w x✝ * (Z (e x x✝) * Z (e x (ρ x✝)))) / 2 -/ ring
    --> c' : Cone e G1 fun x => (bonds e ρ (fun x => K) x + V w x) / 2
    refine ((c'.exp.mul (c w).cosh _ (h k)).add (c'.exp.mul (c w).sinh _ (h !k))).congr fun x => ?_
    --> x : S
    --> ⊢ (fun x => rexp ((bonds e ρ (fun x => K) x + V w x) / 2) * cosh (K * (Z (e x w) * Z (e x (ρ w))))) x * (u + Z k • v) x + (fun x => rexp ((bonds e ρ (fun x => K) x + V w x) / 2) * sinh (K * (Z (e x w) * Z (e x (ρ w))))) x * (u + (Z !k) • v) x = (D *ᵥ u + Z k • D' w *ᵥ v) x
    simp [D, D', mulVec_diagonal, hV w, cosh_eq, sinh_eq, ← mul_div_assoc, mul_add, mul_sub, ← exp_add]
    ring_nf
  obtain ⟨g, -, b2, b3, b4⟩ : ∃ g, Fl e ρ g ∧ (∀ w x, 0 ≤ g w x) ∧ (∀ w k, Pos e G1 ((mk e t * D) ^ n *ᵥ 1 + Z k • g w)) ∧
      (mk e t * D) ^ n *ᵥ mag e = ((t * exp (2 * K)) ^ n / 2) • fermi e ρ g := by
    induction n with
    | zero =>
      --> ⊢ ∃ g, Fl e ρ g ∧ (∀ (w : W) (x : S), 0 ≤ g w x) ∧ (∀ (w : W) (k : Bool), Pos e G1 ((mk e t * D) ^ 0 *ᵥ 1 + Z k • g w)) ∧ (mk e t * D) ^ 0 *ᵥ mag e = ((t * rexp (2 * K)) ^ 0 / 2) • fermi e ρ g
      refine ⟨fun _ => 1, fun _ _ => rfl, by simp, fun w k => ?_, by simp [fermi_one]⟩
      --> w : W;  k : Bool  ⊢ Pos e G1 ((mk e t * D) ^ 0 *ᵥ 1 + Z k • (fun x => 1) w)
      exact (Cone.const (c := 1 + Z k) (by cases k <;> simp) _ good1.pos).congr (by simp)
    | succ n ih =>
      --> ih : ∃ g, Fl e ρ g ∧ (∀ (w : W) (x : S), 0 ≤ g w x) ∧ (∀ (w : W) (k : Bool), Pos e G1 ((mk e t * D) ^ n *ᵥ 1 + Z k • g w)) ∧ (mk e t * D) ^ n *ᵥ mag e = ((t * rexp (2 * K)) ^ n / 2) • fermi e ρ g
      --> ⊢ ∃ g, Fl e ρ g ∧ (∀ (w : W) (x : S), 0 ≤ g w x) ∧ (∀ (w : W) (k : Bool), Pos e G1 ((mk e t * D) ^ (n + 1) *ᵥ 1 + Z k • g w)) ∧ (mk e t * D) ^ (n + 1) *ᵥ mag e = ((t * rexp (2 * K)) ^ (n + 1) / 2) • fermi e ρ g
      obtain ⟨g, b1, b2, b3, b4⟩ := ih
      --> g : W → S → ℝ;  b1 : Fl e ρ g;  b2 : ∀ (w : W) (x : S), 0 ≤ g w x
      --> b3 : ∀ (w : W) (k : Bool), Pos e G1 ((mk e t * D) ^ n *ᵥ 1 + Z k • g w)
      --> b4 : (mk e t * D) ^ n *ᵥ mag e = ((t * rexp (2 * K)) ^ n / 2) • fermi e ρ g
      refine ⟨_, (a1 b1).mk t, fun w x => sum_nonneg fun y _ => mul_nonneg (mk_nonneg e (by grind) _ _) ?_, fun w k => ?_, ?_⟩
      --> w : W;  x y : S;  x✝ : y ∈ univ  ⊢ 0 ≤ (D' w *ᵥ g w) y
      · simp [D', mulVec_diagonal, exp_pos, b2]
      --> w : W;  k : Bool  ⊢ Pos e G1 ((mk e t * D) ^ (n + 1) *ᵥ 1 + Z k • mk e t *ᵥ D' w *ᵥ g w)
      · simpa only [pow_succ', ← mulVec_mulVec, mulVec_add, mulVec_smul] using (a3 w (b3 w) k).mk e h0
      --> ⊢ (mk e t * D) ^ (n + 1) *ᵥ mag e = ((t * rexp (2 * K)) ^ (n + 1) / 2) • fermi e ρ fun w => mk e t *ᵥ D' w *ᵥ g w
      · simp only [pow_succ', ← mulVec_mulVec, b4, mulVec_smul, a2, (a1 b1).mk_fermi]; /-> ⊢ (((t * rexp (2 * K)) ^ n / 2) • rexp (2 * K) • t • …) = (t * rexp (2 * K) * (t * rexp (2 * K)) ^ n / 2) • fermi e ρ fun w => mk e t *ᵥ D' w *ᵥ g w -/ module
  have c1 (w) : 1 ⬝ᵥ D *ᵥ g w ≤ 1 ⬝ᵥ D *ᵥ (mk e t * D) ^ n *ᵥ 1 := by
    simp only [one_dotProduct, D, mulVec_diagonal]
    --> ⊢ ∑ x, rexp (bonds e ρ (fun x => K) x) * g w x ≤ ∑ x, rexp (bonds e ρ (fun x => K) x) * ((mk e t * diagonal fun x => rexp (bonds e ρ (fun x => K) x)) ^ n *ᵥ 1) x
    simpa [sum_add_distrib, mul_add, bonds, D] using ((Cone.sum univ c).exp _ (b3 w false)).nonneg
  have c2 : mag e ⬝ᵥ D *ᵥ fermi e ρ g ≤ ∑ w, 2 * Fintype.card W * 1 ⬝ᵥ D *ᵥ g w := by
    simp only [D, dotProduct, mulVec_diagonal, fermi, Finset.mul_sum]
    --> ⊢ ∑ x, ∑ i, mag e x * (rexp (bonds e ρ (fun x => K) x) * ((Z (e x i) + Z (e x (ρ i))) * g i x)) ≤ ∑ x, ∑ i, 2 * ↑(Fintype.card W) * (1 i * (rexp (bonds e ρ (fun x => K) i) * g x i))
    rw [sum_comm]
    --> ⊢ ∑ y, ∑ x, mag e x * (rexp (bonds e ρ (fun x => K) x) * ((Z (e x y) + Z (e x (ρ y))) * g y x)) ≤ …
    refine sum_le_sum fun w _ => sum_le_sum fun x _ => ?_
    --> w : W;  x✝¹ : w ∈ univ;  x : S;  x✝ : x ∈ univ
    --> ⊢ mag e x * (rexp (bonds e ρ (fun x => K) x) * ((Z (e x w) + Z (e x (ρ w))) * g w x)) ≤ 2 * ↑(Fintype.card W) * (1 x * (rexp (bonds e ρ (fun x => K) x) * g w x))
    have := abs_le.1 (abs_mag e x)
    --> this : -↑(Fintype.card W) ≤ mag e x ∧ mag e x ≤ ↑(Fintype.card W)
    have := mul_nonneg (exp_nonneg (bonds e ρ (fun _ => K) x)) (b2 w x)
    --> this : 0 ≤ rexp (bonds e ρ (fun x => K) x) * g w x
    cases e x w <;> cases e x (ρ w) <;> simp <;> nlinarith
  grw [b4, mulVec_smul, dotProduct_smul, smul_eq_mul, c2, sum_le_sum fun w _ => mul_le_mul_of_nonneg_left (c1 w) (by positivity)]
  --> ⊢ (t * rexp (2 * K)) ^ n / 2 * ∑ i, 2 * ↑(Fintype.card W) * 1 ⬝ᵥ D *ᵥ (mk e t * D) ^ n *ᵥ 1 ≤ …
  simp; /-> ⊢ (t * rexp (2 * K)) ^ n / 2 * (↑(Fintype.card W) * (2 * ↑(Fintype.card W) * 1 ⬝ᵥ (D * (mk e t * D) ^ n) *ᵥ 1)) ≤ … * 1 ⬝ᵥ (D * (mk e t * D) ^ n) *ᵥ 1 -/ linarith

end Pur

end
end

section -- P.Cyl

/-! Two inequalities for the transfer matrix of a ferromagnetic cylinder. -/
noncomputable section
namespace Pur
open Finset Real Problem Matrix Kronecker

variable {S W : Type} [Fintype S] [DecidableEq S] [Fintype W] [DecidableEq W] (e : S ≃ (W → Bool))

lemma le_cast {a b c d : ℝ} (h : a ≤ b) (h1 : c = a) (h2 : d = b) : c ≤ d := h1 ▸ h2 ▸ h

@[simp] lemma mk_one : mk e 1 = 1 := by
  ext x y
  --> x y : S  ⊢ mk e 1 x y = 1 x y
  have (a b : Bool) : (1 + 1 * (Z a * Z b)) / 2 = if a = b then 1 else 0 := by cases a <;> cases b <;> simp
  simp only [mk, this]
  --> ⊢ of (fun x y => ∏ x_1, if e x x_1 = e y x_1 then 1 else 0) x y = 1 x y
  simp [one_apply, prod_boole, ← funext_iff]

def chain (n : ℕ) (J : ℝ) (V : S → ℝ) (σ : Fin (n + 1) → S) : ℝ :=
  ∑ i, V (σ i) + ∑ i : Fin n, J * ovl e (σ i.castSucc) (σ i.succ)
def cols (n : ℕ) : (Fin (n + 1) → S) ≃ (Fin (n + 1) × W → Bool) :=
  (Equiv.piCongrRight fun _ => e).trans (Equiv.curry _ _ _).symm
def tm (r r' : ℝ) (V : S → ℝ) : Matrix S S ℝ := mk e r * diagonal (fun x => exp (V x)) * mk e r'

lemma tm_pow {r r' J} (h : r' * r = tanh J) (V n) : ∃ c > 0, ∀ u v, u ⬝ᵥ tm e r r' V ^ (n + 1) *ᵥ v =
    c * Zs (chain e n J V) fun σ => (mk e r *ᵥ u) (σ 0) * (mk e r' *ᵥ v) (σ (Fin.last n)) := by
  refine ⟨((2 * cosh J)⁻¹ ^ Fintype.card W) ^ n, by positivity, fun u v => ?_⟩
  --> u v : S → ℝ  ⊢ u ⬝ᵥ tm e r r' V ^ (n + 1) *ᵥ v = ((2 * cosh J)⁻¹ ^ Fintype.card W) ^ n * …
  have := path_sum (n := n) (mk e r) (mk e r') (vecMulVec v u) fun _ x => exp (V x)
  --> this : (vecMulVec v u * (List.ofFn fun i => (mk e r * diagonal fun x => rexp (V x)) * mk e r').prod).trace = ∑ σ, ((mk e r' * vecMulVec v u * mk e r) (σ (Fin.last n)) (σ 0) * ∏ i, rexp (V (σ i))) * ∏ i, (mk e r' * mk e r) (σ i.castSucc) (σ i.succ)
  rw [List.ofFn_const, List.prod_replicate, trace_mul_comm, mul_vecMulVec, trace_vecMulVec, dotProduct_comm] at this
  --> this : u ⬝ᵥ (… * mk e r') ^ (n + 1) *ᵥ v = …
  rw [tm, this]
  --> ⊢ ∑ σ, ((mk e r' * vecMulVec v u * mk e r) (σ (Fin.last n)) (σ 0) * ∏ i, rexp (V (σ i))) * ∏ i, (mk e r' * mk e r) (σ i.castSucc) (σ i.succ) = …
  simp only [mk_mul, h, mk_tanh, mul_vecMulVec, vecMulVec_mul, ← mulVec_transpose, mk_symm, vecMulVec_apply, Zs, chain,
    exp_add, exp_sum, Finset.mul_sum, prod_mul_distrib, Fin.prod_const]
  --> ⊢ ∑ x, ((mk e r' *ᵥ v) (x (Fin.last n)) * (mk e r *ᵥ u) (x 0) * ∏ i, rexp (V (x i))) * (… * ∏ x_1, rexp (J * ovl e (x x_1.castSucc) (x x_1.succ))) = ∑ i, ((2 * cosh J)⁻¹ ^ Fintype.card W) ^ n * (((∏ x, rexp (V (i x))) * ∏ x, rexp (J * ovl e (i x.castSucc) (i x.succ))) * ((mk e r *ᵥ u) (i 0) * (mk e r' *ᵥ v) (i (Fin.last n))))
  congr! 1; /-> x✝ : Fin (n + 1) → S;  a✝ : x✝ ∈ univ  ⊢ ((mk e r' *ᵥ v) (x✝ (Fin.last n)) * (mk e r *ᵥ u) (x✝ 0) * ∏ i, rexp (V (x✝ i))) * (… * ∏ x, rexp (J * ovl e (x✝ x.castSucc) (x✝ x.succ))) = … * (((∏ x, rexp (V (x✝ x))) * ∏ x, rexp (J * ovl e (x✝ x.castSucc) (x✝ x.succ))) * ((mk e r *ᵥ u) (x✝ 0) * (mk e r' *ᵥ v) (x✝ (Fin.last n)))) -/ ring

lemma pair_bonds (ρ) {k} (h : ∀ w, 0 ≤ k w) : Pair e (bonds e ρ k) := .sum fun w => .smul (.gen (w, ρ w)) (h w)

lemma pair_col {n V} (h : Pair e V) (i) : Pair (cols e n) fun σ => V (σ i) :=
  h.comp _ fun k => .gen ((i, k.1), (i, k.2))

lemma lin_col {n} (i) : Lin (cols e n) fun σ => mag e (σ i) := .sum fun w => .gen (i, w)

lemma pair_chain (n) {J V} (hJ : 0 ≤ J) (h : Pair e V) : Pair (cols e n) (chain e n J V) :=
  .add (.sum (pair_col e h)) (.sum fun i => .smul (.sum fun w => .gen ((i.castSucc, w), (i.succ, w))) hJ)

/-- The energy of a column: cycles with couplings at most `K`, in a field. -/
def Col (K : ℝ) (U : S → ℝ) : Prop :=
  0 ≤ K ∧ ∃ ρ k h, 0 ≤ h ∧ (∀ w, 0 ≤ k w ∧ k w ≤ K) ∧ ∀ x, U x = bonds e ρ k x + h * mag e x

variable {e} {K J r : ℝ} {U : S → ℝ}

lemma Col.tail (H : Col e K U) (hJ : 0 < J) (n) : ∃ E h, Pair (cols e n) E ∧ Lin (cols e n) h ∧ chain e n J U = E + h ∧
    Zs E (fun σ => mag e (σ 0) * mag e (σ (Fin.last n))) ≤ Fintype.card W ^ 2 * (tanh J * exp (2 * K)) ^ n * Zs E 1 := by
  obtain ⟨hK, ρ, k, h, hh, hk, hU⟩ := H
  --> hK : 0 ≤ K;  ρ : W ≃ W;  k : W → ℝ;  h : ℝ;  hh : 0 ≤ h;  hk : ∀ (w : W), 0 ≤ k w ∧ k w ≤ K
  --> hU : ∀ (x : S), U x = bonds e ρ k x + h * mag e x
  have := e.nonempty
  --> this : Nonempty S
  have hE := pair_chain e n hJ.le (pair_bonds e ρ fun w => (hk w).1)
  --> hE : Pair (cols e n) (chain e n J (bonds e ρ k))
  refine ⟨_, _, hE, .sum (s := univ) fun i => (lin_col e i).smul hh, ?_, ?_⟩
  --> ⊢ chain e n J U = chain e n J (bonds e ρ k) + fun x => ∑ a, h * mag e (x a)
  · ext; simp [chain, hU, sum_add_distrib]; /-> x✝ : Fin (n + 1) → S  ⊢ ∑ x, bonds e ρ k (x✝ x) + ∑ x, h * mag e (x✝ x) + ∑ i, J * ovl e (x✝ i.castSucc) (x✝ i.succ) = ∑ x, bonds e ρ k (x✝ x) + ∑ i, J * ovl e (x✝ i.castSucc) (x✝ i.succ) + ∑ x, h * mag e (x✝ x) -/ ring
  --> ⊢ (Zs (chain e n J (bonds e ρ k)) …) ≤ … * Zs (chain e n J (bonds e ρ k)) 1
  have ht : 0 < tanh J := by rw [tanh_eq_sinh_div_cosh]; /-> ⊢ 0 < sinh J / cosh J -/ positivity
  obtain ⟨c, hc, h1⟩ := tm_pow e (one_mul (tanh J)) (bonds e ρ fun _ => K) n
  --> c : ℝ;  hc : c > 0
  --> h1 : ∀ (u v : S → ℝ), u ⬝ᵥ tm e (tanh J) 1 (bonds e ρ fun x => K) ^ (n + 1) *ᵥ v = c * Zs (chain e n J (bonds e ρ fun x => K)) fun σ => (mk e (tanh J) *ᵥ u) (σ 0) * (mk e 1 *ᵥ v) (σ (Fin.last n))
  have h2 := mul_le_mul_of_nonneg_left (tail_vec e ρ hK ht.le (tanh_lt_one J).le n) ht.le
  --> h2 : tanh J * mag e ⬝ᵥ (diagonal fun x => rexp (bonds e ρ (fun x => K) x)) *ᵥ (mk e (tanh J) * diagonal fun x => rexp (bonds e ρ (fun x => K) x)) ^ n *ᵥ mag e ≤ tanh J * (↑(Fintype.card W) ^ 2 * (tanh J * rexp (2 * K)) ^ n * 1 ⬝ᵥ (diagonal fun x => rexp (bonds e ρ (fun x => K) x)) *ᵥ (mk e (tanh J) * diagonal fun x => rexp (bonds e ρ (fun x => K) x)) ^ n *ᵥ 1)
  simp only [tm, mk_one, mul_one, pow_succ', ← mulVec_mulVec, dotProduct_mulVec _ (mk _ _), ← mulVec_transpose, mk_symm, one_mulVec] at h1
  --> h1 : ∀ (u v : S → ℝ), mk e (tanh J) *ᵥ u ⬝ᵥ (diagonal fun x => rexp (bonds e ρ (fun x => K) x)) *ᵥ (mk e (tanh J) * diagonal fun x => rexp (bonds e ρ (fun x => K) x)) ^ n *ᵥ v = c * Zs … fun σ => (mk e (tanh J) *ᵥ u) (σ 0) * v (σ (Fin.last n))
  have h3 := h1 (mag e) (mag e)
  --> h3 : mk e (tanh J) *ᵥ mag e ⬝ᵥ (diagonal fun x => rexp (bonds e ρ (fun x => K) x)) *ᵥ (mk e (tanh J) * diagonal fun x => rexp (bonds e ρ (fun x => K) x)) ^ n *ᵥ mag e = c * Zs (chain e n J (bonds e ρ fun x => K)) fun σ => (mk e (tanh J) *ᵥ mag e) (σ 0) * mag e (σ (Fin.last n))
  rw [mk_mag, smul_dotProduct, smul_eq_mul] at h3
  --> h3 : tanh J * mag e ⬝ᵥ … = c * Zs … fun σ => (tanh J • mag e) (σ 0) * mag e (σ (Fin.last n))
  specialize h1 1 1
  --> h1 : mk e (tanh J) *ᵥ 1 ⬝ᵥ … *ᵥ … *ᵥ 1 = c * Zs … fun σ => (mk e (tanh J) *ᵥ 1) (σ 0) * 1 (σ (Fin.last n))
  rw [mk_vec_one] at h1
  --> h1 : 1 ⬝ᵥ … = c * Zs … fun σ => 1 (σ 0) * 1 (σ (Fin.last n))
  rw [h3, h1] at h2
  --> h2 : (c * Zs (chain e n J (bonds e ρ fun x => K)) fun σ => (tanh J • mag e) (σ 0) * mag e (σ (Fin.last n))) ≤ tanh J * (… * (c * Zs (chain e n J (bonds e ρ fun x => K)) fun σ => 1 (σ 0) * 1 (σ (Fin.last n))))
  have hY := Pair.energy (.sum (s := univ) (pair_col e (n := n) (pair_bonds e ρ fun w => sub_nonneg.2 (hk w).2)))
  --> hY : Energy (cols e n) fun x => ∑ a, bonds e ρ (fun w => K - k w) (x a)
  have h4 := gks hE.energy.1 hY.1.exp ((lin_col e 0).energy.1.mul (lin_col e (Fin.last n)).energy.1)
  --> h4 : 0 ≤ cov (chain e n J (bonds e ρ k)) (fun x => rexp (∑ a, bonds e ρ (fun w => K - k w) (x a))) fun x => mag e (x 0) * mag e (x (Fin.last n))
  have h5 (σ) : exp (chain e n J (bonds e ρ k) σ) * exp (∑ i, bonds e ρ (K - k ·) (σ i)) = exp (chain e n J (bonds e ρ fun _ => K) σ) := by
    simp [← exp_add, chain, bonds, sub_mul]; /-> ⊢ ∑ i, ∑ w, k w * (Z (e (σ i) w) * Z (e (σ i) (ρ w))) + ∑ i, J * ovl e (σ i.castSucc) (σ i.succ) + (∑ x, ∑ x_1, K * (Z (e (σ x) x_1) * Z (e (σ x) (ρ x_1))) - ∑ x, ∑ x_1, k x_1 * (Z (e (σ x) x_1) * Z (e (σ x) (ρ x_1)))) = ∑ i, ∑ x, K * (Z (e (σ i) x) * Z (e (σ i) (ρ x))) + ∑ i, J * ovl e (σ i.castSucc) (σ i.succ) -/ ring
  --> h5 : ∀ (σ : Fin (n + 1) → S), rexp (chain e n J (bonds e ρ k) σ) * rexp (∑ i, bonds e ρ (fun x => K - k x) (σ i)) = rexp (chain e n J (bonds e ρ fun x => K) σ)
  generalize chain e n J (bonds e ρ k) = E, chain e n J (bonds e ρ fun _ => K) = E', (Fintype.card W : ℝ) ^ 2 * _ = q at *
  --> E E' : (Fin (n + 1) → S) → ℝ;  q : ℝ;  hE : Pair (cols e n) E
  --> h2 : (c * Zs E' …) ≤ tanh J * (q * (c * Zs E' …));  h1 : … = c * Zs E' …;  h3 : … = c * Zs E' …
  --> h4 : 0 ≤ cov E … …
  --> h5 : ∀ (σ : Fin (n + 1) → S), rexp (E σ) * rexp (∑ i, bonds e ρ (fun x => K - k x) (σ i)) = rexp (E' σ)
  --> ⊢ (Zs E fun σ => mag e (σ 0) * mag e (σ (Fin.last n))) ≤ q * Zs E 1
  set f := fun σ : Fin (n + 1) → S => mag e (σ 0) * mag e (σ (Fin.last n))
  --> ⊢ Zs E f ≤ q * Zs E 1
  have h6 : Zs E' f ≤ q * Zs E' 1 := by
    refine le_of_mul_le_mul_left ?_ (mul_pos hc ht)
    --> ⊢ c * tanh J * Zs E' f ≤ c * tanh J * (q * Zs E' 1)
    apply le_cast h2 <;> simp [Zs, Finset.mul_sum, f] <;> congr! 1 <;> ring
  have h7 : Zs E' 1 * Zs E f ≤ Zs E 1 * Zs E' f := by simpa [cov, Zs, ← mul_assoc, h5] using h4
  refine le_of_mul_le_mul_left ?_ (Zs_pos E')
  --> ⊢ Zs E' 1 * Zs E f ≤ Zs E' 1 * (q * Zs E 1)
  nlinarith [Zs_pos E]

lemma exists_incr (f : S → ℝ) : ∃ C, ∀ k, Incr e fun x => C * mag e x + Z k * f x := by
  refine Filter.Eventually.exists (f := .atTop) ?_
  --> ⊢ ∀ᶠ (x : ℝ) in Filter.atTop, ∀ (k : Bool), Incr e fun x_1 => x * mag e x_1 + Z k * f x_1
  simp only [Incr, Filter.eventually_all]
  --> ⊢ ∀ (i : Bool) (i_1 i_2 : S), e i_1 ≤ e i_2 → ∀ᶠ (x : ℝ) in Filter.atTop, x * mag e i_1 + Z i * f i_1 ≤ x * mag e i_2 + Z i * f i_2
  intro k x y h
  --> k : Bool;  x y : S;  h : e x ≤ e y
  --> ⊢ ∀ᶠ (x_1 : ℝ) in Filter.atTop, x_1 * mag e x + Z k * f x ≤ x_1 * mag e y + Z k * f y
  rcases h.eq_or_lt with h' | h'
  --> h' : e x = e y
  · simp [e.injective h']
  --> h' : e x < e y
  obtain ⟨w, hw⟩ := (Pi.lt_def.1 h').2
  --> w : W;  hw : e x w < e y w
  have : mag e x < mag e y := sum_lt_sum (fun w _ => Z_mono.monotone (h w)) ⟨w, mem_univ _, Z_mono hw⟩
  filter_upwards [Filter.eventually_ge_atTop (Z k * (f x - f y) / (mag e y - mag e x))] with C hC
  --> C : ℝ;  hC : Z k * (f x - f y) / (mag e y - mag e x) ≤ C
  --> ⊢ C * mag e x + Z k * f x ≤ C * mag e y + Z k * f y
  rw [div_le_iff₀] at hC <;> linarith

lemma Col.decay (H : Col e K U) (hJ : 0 < J) (hr : r * r = tanh J) (v : S → ℝ) : ∃ C, ∀ n,
    let T := tm e r r U ^ (n + 1)
    1 ⬝ᵥ T *ᵥ 1 * v ⬝ᵥ T *ᵥ v - v ⬝ᵥ T *ᵥ 1 * 1 ⬝ᵥ T *ᵥ v ≤ C ^ 2 * (tanh J * exp (2 * K)) ^ n * (1 ⬝ᵥ T *ᵥ 1) ^ 2 := by
  obtain ⟨C, hC⟩ := exists_incr (e := e) (mk e r *ᵥ v)
  --> C : ℝ;  hC : ∀ (k : Bool), Incr e fun x => C * mag e x + Z k * (mk e r *ᵥ v) x
  refine ⟨C * Fintype.card W, fun n => ?_⟩
  --> n : ℕ
  --> ⊢ let T := tm e r r U ^ (n + 1); … ≤ (C * ↑(Fintype.card W)) ^ 2 * (tanh J * rexp (2 * K)) ^ n * (1 ⬝ᵥ T *ᵥ 1) ^ 2
  obtain ⟨c, -, h1⟩ := tm_pow e hr U n
  --> c : ℝ
  --> h1 : ∀ (u v : S → ℝ), u ⬝ᵥ tm e r r U ^ (n + 1) *ᵥ v = c * Zs (chain e n J U) fun σ => (mk e r *ᵥ u) (σ 0) * (mk e r *ᵥ v) (σ (Fin.last n))
  obtain ⟨E, h, hE, hh, h2, h3⟩ := H.tail hJ n
  --> E h : (Fin (n + 1) → S) → ℝ;  hE : Pair (cols e n) E;  hh : Lin (cols e n) h
  --> h2 : chain e n J U = E + h
  --> h3 : (Zs E fun σ => mag e (σ 0) * mag e (σ (Fin.last n))) ≤ ↑(Fintype.card W) ^ 2 * (tanh J * rexp (2 * K)) ^ n * Zs E 1
  have h4 := ghs hE hh (lin_col e 0) (lin_col e (Fin.last n)) h3
  --> h4 : (cov (E + h) (fun σ => mag e (σ 0)) fun σ => mag e (σ (Fin.last n))) ≤ ↑(Fintype.card W) ^ 2 * (tanh J * rexp (2 * K)) ^ n * Zs (E + h) 1 ^ 2
  simp only [h1, h2, mk_vec_one]
  --> ⊢ (c * Zs (E + h) fun σ => 1 (σ 0) * 1 (σ (Fin.last n))) * (c * Zs (E + h) fun σ => (mk e r *ᵥ v) (σ 0) * (mk e r *ᵥ v) (σ (Fin.last n))) - (c * Zs (E + h) fun σ => (mk e r *ᵥ v) (σ 0) * 1 (σ (Fin.last n))) * (c * Zs (E + h) fun σ => 1 (σ 0) * (mk e r *ᵥ v) (σ (Fin.last n))) ≤ … * (c * Zs (E + h) fun σ => 1 (σ 0) * 1 (σ (Fin.last n))) ^ 2
  generalize mk e r *ᵥ v = f at *
  --> f : S → ℝ;  hC : ∀ (k : Bool), Incr e fun x => C * mag e x + Z k * f x
  --> ⊢ … * (c * Zs (E + h) fun σ => f (σ 0) * f (σ (Fin.last n))) - (c * Zs (E + h) fun σ => f (σ 0) * 1 (σ (Fin.last n))) * (c * Zs (E + h) fun σ => 1 (σ 0) * f (σ (Fin.last n))) ≤ …
  have m (i k) : Incr (cols e n) fun σ => C * mag e (σ i) + Z k * f (σ i) := fun x y a => hC k _ _ fun w => a (i, w)
  have h5 (k) := fkg' (hE.energy.add hh.energy) (m 0 k) (m (Fin.last n) !k)
  --> h5 : ∀ (k : Bool), 0 ≤ cov (E + h) (fun σ => C * mag e (σ 0) + Z k * f (σ 0)) fun σ => C * mag e (σ (Fin.last n)) + (Z !k) * f (σ (Fin.last n))
  generalize E + h = F at *
  --> F : (Fin (n + 1) → S) → ℝ;  h2 : chain e n J U = F
  --> h4 : (cov F (fun σ => mag e (σ 0)) fun σ => mag e (σ (Fin.last n))) ≤ … * Zs F 1 ^ 2
  --> h5 : ∀ (k : Bool), 0 ≤ cov F … …
  --> ⊢ (c * Zs F …) * (c * Zs F …) - (c * Zs F …) * (c * Zs F …) ≤ … * (c * Zs F …) ^ 2
  have h6 : 0 ≤ C ^ 2 * (2 * cov F (fun σ => mag e (σ 0)) fun σ => mag e (σ (Fin.last n))) -
      2 * cov F (fun σ => f (σ 0)) fun σ => f (σ (Fin.last n)) := by
    refine (div_nonneg (add_nonneg (mul_nonneg zero_le_two (h5 true)) (mul_nonneg zero_le_two (h5 false))) zero_le_two).trans_eq ?_
    --> ⊢ ((2 * cov F (fun σ => C * mag e (σ 0) + Z true * f (σ 0)) fun σ => C * mag e (σ (Fin.last n)) + (Z !true) * f (σ (Fin.last n))) + 2 * cov F (fun σ => C * mag e (σ 0) + Z false * f (σ 0)) fun σ => C * mag e (σ (Fin.last n)) + (Z !false) * f (σ (Fin.last n))) / 2 = …
    simp only [cov_eq, Finset.mul_sum, ← sum_add_distrib, ← sum_sub_distrib, sum_div]
    congr! 1; simp; /-> x✝ : (Fin (n + 1) → S) × (Fin (n + 1) → S);  a✝ : x✝ ∈ univ  ⊢ (long) -/ ring
  grw [h4] at h6
  --> h6 : 0 ≤ C ^ 2 * (2 * (↑(Fintype.card W) ^ 2 * (tanh J * rexp (2 * K)) ^ n * Zs F 1 ^ 2)) - …
  have := mul_nonneg (sq_nonneg c) h6
  --> this : 0 ≤ c ^ 2 * (C ^ 2 * (2 * (↑(Fintype.card W) ^ 2 * (tanh J * rexp (2 * K)) ^ n * Zs F 1 ^ 2)) - 2 * cov F (fun σ => f (σ 0)) fun σ => f (σ (Fin.last n)))
  simp only [cov, Pi.mul_def, Pi.one_def, mul_one, one_mul] at this ⊢
  --> this : 0 ≤ c ^ 2 * (C ^ 2 * (2 * (… * (Zs F fun x => 1) ^ 2)) - 2 * (((Zs F fun x => 1) * Zs F fun i => f (i 0) * f (i (Fin.last n))) - (Zs F fun σ => f (σ 0)) * Zs F fun σ => f (σ (Fin.last n))))
  --> ⊢ (c * Zs F fun σ => 1) * … - (c * Zs F fun σ => f (σ 0)) * (c * Zs F fun σ => f (σ (Fin.last n))) ≤ … * (c * Zs F fun σ => 1) ^ 2
  linarith

def two (e : S ≃ (W → Bool)) : S × S ≃ (W ⊕ W → Bool) := (e.prodCongr e).trans (Equiv.sumArrowEquivProdArrow _ _ _).symm

@[simp] lemma two_inl (x w) : two e x (.inl w) = e x.1 w := rfl
@[simp] lemma two_inr (x w) : two e x (.inr w) = e x.2 w := rfl

lemma mk_two (t) : mk (two e) t = mk e t ⊗ₖ mk e t := by ext; /-> i✝ j✝ : S × S  ⊢ mk (two e) t i✝ j✝ = kroneckerMap (fun x1 x2 => x1 * x2) (mk e t) (mk e t) i✝ j✝ -/ exact Fintype.prod_sum_type _

@[simp] lemma tm_symm : (tm e r r U)ᵀ = tm e r r U := by simp [tm, mul_assoc]

lemma Col.ring (H : Col e K U) (hJ : 0 < J) (hr : r * r = tanh J) (n) :
    let T := tm e r r U ^ (n + 1)
    (1 ⬝ᵥ T *ᵥ 1) ^ 2 * trace (T * T) ≤ (1 ⬝ᵥ (T * T) *ᵥ 1) ^ 2 *
      exp (8 * (J * Fintype.card W) ^ 2 * (tanh J * exp (2 * K)) ^ n) := by
  intro T
  --> T : Matrix S S ℝ
  --> ⊢ (1 ⬝ᵥ T *ᵥ 1) ^ 2 * (T * T).trace ≤ (1 ⬝ᵥ (T * T) *ᵥ 1) ^ 2 * rexp (8 * (J * ↑(Fintype.card W)) ^ 2 * (tanh J * rexp (2 * K)) ^ n)
  have H2 : Col (two e) K fun x => U x.1 + U x.2 := by
    obtain ⟨hK, ρ, k, h, hh, hk, hU⟩ := H
    --> hK : 0 ≤ K;  ρ : W ≃ W;  k : W → ℝ;  h : ℝ;  hh : 0 ≤ h;  hk : ∀ (w : W), 0 ≤ k w ∧ k w ≤ K
    --> hU : ∀ (x : S), U x = bonds e ρ k x + h * mag e x
    refine ⟨hK, ρ.sumCongr ρ, Sum.elim k k, h, hh, by simp [hk], fun x => ?_⟩
    --> x : S × S  ⊢ (fun x => U x.1 + U x.2) x = bonds (two e) (ρ.sumCongr ρ) (k ⊕ᵥ k) x + h * mag (two e) x
    simp [hU, bonds, mag]; /-> ⊢ ∑ w, k w * (Z (e x.1 w) * Z (e x.1 (ρ w))) + h * ∑ w, Z (e x.1 w) + (∑ w, k w * (Z (e x.2 w) * Z (e x.2 (ρ w))) + h * ∑ w, Z (e x.2 w)) = ∑ w, k w * (Z (e x.1 w) * Z (e x.1 (ρ w))) + ∑ w, k w * (Z (e x.2 w) * Z (e x.2 (ρ w))) + h * (∑ w, Z (e x.1 w) + ∑ w, Z (e x.2 w)) -/ ring
  have hT (m) : tm (two e) r r (fun x => U x.1 + U x.2) ^ m = (tm e r r U ^ m) ⊗ₖ (tm e r r U ^ m) := by
    induction m with
    --> ⊢ … ^ 0 = kroneckerMap (fun x1 x2 => x1 * x2) (tm e r r U ^ 0) (tm e r r U ^ 0)
    | zero => simp
    --> ih : (tm (two e) r r fun x => U x.1 + U x.2) ^ m = kroneckerMap (fun x1 x2 => x1 * x2) (tm e r r U ^ m) (tm e r r U ^ m)
    --> ⊢ … ^ (m + 1) = kroneckerMap (fun x1 x2 => x1 * x2) (tm e r r U ^ (m + 1)) (tm e r r U ^ (m + 1))
    | succ m ih => rw [pow_succ, ih]; /-> ⊢ (kroneckerMap (fun x1 x2 => x1 * x2) (tm e r r U ^ m) (tm e r r U ^ m) * tm (two e) r r fun x => U x.1 + U x.2) = … -/ simp only [pow_succ, tm, mk_two, mul_kronecker_mul, diagonal_kronecker_diagonal, exp_add]
  obtain ⟨c, -, h1⟩ := tm_pow (two e) hr (fun x => U x.1 + U x.2) n
  --> c : ℝ
  --> h1 : ∀ (u v : S × S → ℝ), u ⬝ᵥ (tm (two e) r r fun x => U x.1 + U x.2) ^ (n + 1) *ᵥ v = c * Zs (chain (two e) n J fun x => U x.1 + U x.2) fun σ => (mk (two e) r *ᵥ u) (σ 0) * (mk (two e) r *ᵥ v) (σ (Fin.last n))
  obtain ⟨E, h, hE, hh, h2, h3⟩ := H2.tail hJ n
  --> E h : (Fin (n + 1) → S × S) → ℝ;  hE : Pair (cols (two e) n) E;  hh : Lin (cols (two e) n) h
  --> h2 : (chain (two e) n J fun x => U x.1 + U x.2) = E + h
  --> h3 : (Zs E fun σ => mag (two e) (σ 0) * mag (two e) (σ (Fin.last n))) ≤ ↑(Fintype.card (W ⊕ W)) ^ 2 * (tanh J * rexp (2 * K)) ^ n * Zs E 1
  have p (i) : Pair (cols (two e) n) fun σ => J * ovl e (σ i).1 (σ i).2 :=
    .smul (.sum fun w => .gen ((i, Sum.inl w), (i, Sum.inr w))) hJ.le
  have m (i k) : Incr (cols (two e) n) fun σ => J * mag (two e) (σ i) + Z k * (J * ovl e (σ i).1 (σ i).2) := fun x y a => by
    --> i : Fin (n + 1);  k : Bool;  x y : Fin (n + 1) → S × S;  a : (cols (two e) n) x ≤ (cols (two e) n) y
    --> ⊢ (fun σ => J * mag (two e) (σ i) + Z k * (J * ovl e (σ i).1 (σ i).2)) x ≤ (fun σ => J * mag (two e) (σ i) + Z k * (J * ovl e (σ i).1 (σ i).2)) y
    simp only [mag, ovl, Fintype.sum_sum_type, ← sum_add_distrib, Finset.mul_sum]
    --> ⊢ ∑ x_1, (J * (Z ((two e) (x i) (Sum.inl x_1)) + Z ((two e) (x i) (Sum.inr x_1))) + Z k * (J * (Z (e (x i).1 x_1) * Z (e (x i).2 x_1)))) ≤ ∑ x, (J * (Z ((two e) (y i) (Sum.inl x)) + Z ((two e) (y i) (Sum.inr x))) + Z k * (J * (Z (e (y i).1 x) * Z (e (y i).2 x))))
    refine sum_le_sum fun w _ => ?_
    --> w : W;  x✝ : w ∈ univ
    --> ⊢ J * (Z ((two e) (x i) (Sum.inl w)) + Z ((two e) (x i) (Sum.inr w))) + Z k * (J * (Z (e (x i).1 w) * Z (e (x i).2 w))) ≤ J * (Z ((two e) (y i) (Sum.inl w)) + Z ((two e) (y i) (Sum.inr w))) + Z k * (J * (Z (e (y i).1 w) * Z (e (y i).2 w)))
    have : ∀ a b c d, a ≤ c → b ≤ d → J * (Z a + Z b) + Z k * (J * (Z a * Z b)) ≤ J * (Z c + Z d) + Z k * (J * (Z c * Z d)) := by
      simp [Bool.le_iff_imp]; /-> ⊢ ((Z k * J + J * (-1 + -1) ≤ -(Z k * J) ∧ J * (-1 + -1) + Z k * J + Z k * J ≤ 0 ∧ J * (-1 + -1) ≤ J * (1 + 1)) ∧ -(Z k * J) ≤ J * (1 + 1) + Z k * J) ∧ 0 ≤ J * (1 + 1) + Z k * J + Z k * J -/ cases k <;> simp <;> grind
    exact this _ _ _ _ (a (i, .inl w)) (a (i, .inr w))
  have h4 := lnZ_bonds hE hh ((lin_col _ 0).smul hJ.le) ((lin_col _ (Fin.last n)).smul hJ.le) (p 0) (p (Fin.last n))
    (by convert m 0 false; simp; ring) (by convert m (Fin.last n) true; simp) (by convert m (Fin.last n) false; simp; /-> x✝ : Fin (n + 1) → S × S  ⊢ J * mag (two e) (x✝ (Fin.last n)) - J * ovl e (x✝ (Fin.last n)).1 (x✝ (Fin.last n)).2 = J * mag (two e) (x✝ (Fin.last n)) + -(J * ovl e (x✝ (Fin.last n)).1 (x✝ (Fin.last n)).2) -/ ring)
    (c := 4 * (J * Fintype.card W) ^ 2 * (tanh J * exp (2 * K)) ^ n) (by
      --> ⊢ Zs E ((fun x => J * mag (two e) (x 0)) * fun x => J * mag (two e) (x (Fin.last n))) ≤ 4 * (J * ↑(Fintype.card W)) ^ 2 * (tanh J * rexp (2 * K)) ^ n * Zs E 1
      apply le_cast (mul_le_mul_of_nonneg_left h3 (sq_nonneg J))
      --> ⊢ … = J ^ 2 * Zs E fun σ => mag (two e) (σ 0) * mag (two e) (σ (Fin.last n))
      · simp only [Zs, Finset.mul_sum, Pi.mul_apply]; congr! 1; /-> x✝ : Fin (n + 1) → S × S;  a✝ : x✝ ∈ univ  ⊢ rexp (E x✝) * (J * mag (two e) (x✝ 0) * (J * mag (two e) (x✝ (Fin.last n)))) = J ^ 2 * (rexp (E x✝) * (mag (two e) (x✝ 0) * mag (two e) (x✝ (Fin.last n)))) -/ ring
      --> ⊢ … = J ^ 2 * (↑(Fintype.card (W ⊕ W)) ^ 2 * (tanh J * rexp (2 * K)) ^ n * Zs E 1)
      · simp; /-> ⊢ … = J ^ 2 * ((↑(Fintype.card W) + ↑(Fintype.card W)) ^ 2 * (tanh J * rexp (2 * K)) ^ n * Zs E 1) -/ ring)
  --> h4 : Zs (E + h) 1 * Zs ((E + h + fun σ => J * ovl e (σ 0).1 (σ 0).2) + fun σ => J * ovl e (σ (Fin.last n)).1 (σ (Fin.last n)).2) 1 ≤ Zs (E + h + fun σ => J * ovl e (σ 0).1 (σ 0).2) 1 * Zs (E + h + fun σ => J * ovl e (σ (Fin.last n)).1 (σ (Fin.last n)).2) 1 * rexp (2 * (4 * (J * ↑(Fintype.card W)) ^ 2 * (tanh J * rexp (2 * K)) ^ n))
  set I : S × S → ℝ := fun x => (1 : Matrix S S ℝ) x.1 x.2
  have k1 (A : Matrix S S ℝ) (h : Aᵀ = A) : (A ⊗ₖ A) *ᵥ I = fun x => (A * A) x.1 x.2 := by
    nth_rw 4 [← h]
    --> ⊢ kroneckerMap (fun x1 x2 => x1 * x2) A A *ᵥ I = fun x => (A * Aᵀ) x.1 x.2
    ext; /-> x✝ : S × S  ⊢ (kroneckerMap (fun x1 x2 => x1 * x2) A A *ᵥ I) x✝ = (A * Aᵀ) x✝.1 x✝.2 -/ simp [I, mulVec, dotProduct, Fintype.sum_prod_type, one_apply, mul_apply]
  have hs : Tᵀ = T := by simp [T]
  have k2 : (1 ⬝ᵥ T *ᵥ 1) ^ 2 * trace (T * T) = 1 ⬝ᵥ (T ⊗ₖ T) *ᵥ 1 * I ⬝ᵥ (T ⊗ₖ T) *ᵥ I := by
    rw [k1 T hs]
    --> ⊢ (1 ⬝ᵥ T *ᵥ 1) ^ 2 * (T * T).trace = … * I ⬝ᵥ fun x => (T * T) x.1 x.2
    simp [I, mulVec, dotProduct, Fintype.sum_prod_type, one_apply, trace, ← sum_mul_sum, sq]
  have k3 : (1 ⬝ᵥ (T * T) *ᵥ 1) ^ 2 = I ⬝ᵥ (T ⊗ₖ T) *ᵥ 1 * 1 ⬝ᵥ (T ⊗ₖ T) *ᵥ I := by
    rw [dotProduct_mulVec I, ← mulVec_transpose, ← kroneckerMap_transpose, hs, k1 T hs]
    --> ⊢ (1 ⬝ᵥ (T * T) *ᵥ 1) ^ 2 = (fun x => (T * T) x.1 x.2) ⬝ᵥ 1 * 1 ⬝ᵥ fun x => (T * T) x.1 x.2
    simp [mulVec, dotProduct, Fintype.sum_prod_type, sq]
  rw [k2, k3]
  --> ⊢ 1 ⬝ᵥ kroneckerMap (fun x1 x2 => x1 * x2) T T *ᵥ 1 * I ⬝ᵥ kroneckerMap (fun x1 x2 => x1 * x2) T T *ᵥ I ≤ I ⬝ᵥ kroneckerMap (fun x1 x2 => x1 * x2) T T *ᵥ 1 * 1 ⬝ᵥ kroneckerMap (fun x1 x2 => x1 * x2) T T *ᵥ I * …
  simp only [T, ← hT, h1, mk_vec_one, h2]
  --> ⊢ (c * Zs (E + h) fun σ => 1 (σ 0) * 1 (σ (Fin.last n))) * (c * Zs (E + h) fun σ => (mk (two e) r *ᵥ I) (σ 0) * (mk (two e) r *ᵥ I) (σ (Fin.last n))) ≤ (c * Zs (E + h) fun σ => (mk (two e) r *ᵥ I) (σ 0) * 1 (σ (Fin.last n))) * (c * Zs (E + h) fun σ => 1 (σ 0) * (mk (two e) r *ᵥ I) (σ (Fin.last n))) * …
  simp only [mk_two, k1 _ (mk_symm e r), mk_mul, hr, mk_tanh]
  generalize (2 * cosh J)⁻¹ ^ Fintype.card W = a, E + h = F at *
  --> a : ℝ;  F : (Fin (n + 1) → S × S) → ℝ;  h2 : (chain (two e) n J fun x => U x.1 + U x.2) = F
  --> h4 : Zs F 1 * Zs ((F + fun σ => J * ovl e (σ 0).1 (σ 0).2) + …) 1 ≤ Zs (F + fun σ => J * ovl e (σ 0).1 (σ 0).2) 1 * Zs (F + …) 1 * …
  --> ⊢ (c * Zs F …) * (c * Zs F fun σ => a * rexp (J * ovl e (σ 0).1 (σ 0).2) * (a * rexp (J * ovl e (σ (Fin.last n)).1 (σ (Fin.last n)).2))) ≤ (c * Zs F fun σ => a * rexp (J * ovl e (σ 0).1 (σ 0).2) * 1 (σ (Fin.last n))) * (c * Zs F fun σ => 1 (σ 0) * (a * rexp (J * ovl e (σ (Fin.last n)).1 (σ (Fin.last n)).2))) * …
  have := mul_le_mul_of_nonneg_left h4 (sq_nonneg (c * a))
  --> this : (c * a) ^ 2 * (Zs F 1 * Zs ((F + fun σ => J * ovl e (σ 0).1 (σ 0).2) + fun σ => J * ovl e (σ (Fin.last n)).1 (σ (Fin.last n)).2) 1) ≤ (c * a) ^ 2 * (Zs (F + fun σ => J * ovl e (σ 0).1 (σ 0).2) 1 * Zs (F + fun σ => J * ovl e (σ (Fin.last n)).1 (σ (Fin.last n)).2) 1 * rexp (2 * (4 * (J * ↑(Fintype.card W)) ^ 2 * (tanh J * rexp (2 * K)) ^ n)))
  simp only [Zs, Pi.add_apply, Pi.one_apply, exp_add, mul_one, one_mul, mul_assoc, mul_left_comm (exp _) a, ← Finset.mul_sum] at this ⊢
  --> this : (c * a) ^ 2 * ((∑ x, rexp (F x)) * ∑ x, rexp (F x) * (rexp (J * ovl e (x 0).1 (x 0).2) * rexp (J * ovl e (x (Fin.last n)).1 (x (Fin.last n)).2))) ≤ (c * a) ^ 2 * ((∑ x, rexp (F x) * rexp (J * ovl e (x 0).1 (x 0).2)) * ((∑ x, rexp (F x) * rexp (J * ovl e (x (Fin.last n)).1 (x (Fin.last n)).2)) * rexp (2 * (4 * ((J * ↑(Fintype.card W)) ^ 2 * (tanh J * rexp (2 * K)) ^ n)))))
  --> ⊢ c * ((∑ x, rexp (F x)) * (c * (a * (a * ∑ i, rexp (F i) * (rexp (J * ovl e (i 0).1 (i 0).2) * rexp (J * ovl e (i (Fin.last n)).1 (i (Fin.last n)).2)))))) ≤ c * (a * ((∑ i, rexp (F i) * rexp (J * ovl e (i 0).1 (i 0).2)) * (c * (a * ((∑ i, rexp (F i) * rexp (J * ovl e (i (Fin.last n)).1 (i (Fin.last n)).2)) * rexp (8 * ((J * ↑(Fintype.card W)) ^ 2 * (tanh J * rexp (2 * K)) ^ n)))))))
  rw [← mul_assoc 2 4] at this
  --> this : … ≤ (c * a) ^ 2 * (… * (… * rexp (2 * 4 * …)))
  norm_num at this
  --> this : … ≤ (c * a) ^ 2 * (… * (… * rexp (8 * …)))
  linarith

end Pur

end
end

section -- P.Spec

/-! The spectrum of a cylinder's transfer matrix. -/
noncomputable section
namespace Pur
open Finset Real Problem Matrix Filter Topology

variable {S W : Type} [Fintype S] [DecidableEq S] [Fintype W] [DecidableEq W]

structure Eig (T : Matrix S S ℝ) (ν : S → ℝ) (v : S → S → ℝ) : Prop where
  orth : ∀ i j, v i ⬝ᵥ v j = if i = j then 1 else 0
  pow : ∀ k x, T ^ k *ᵥ x = ∑ i, (ν i ^ k * v i ⬝ᵥ x) • v i

variable {T : Matrix S S ℝ} {ν : S → ℝ} {v : S → S → ℝ}

lemma exists_eig (h : Tᵀ = T) : ∃ ν v, Eig T ν v := by
  have H : T.IsHermitian := h
  refine ⟨H.eigenvalues, fun i => H.eigenvectorBasis i, fun i j => ?_, fun k x => ?_⟩
  --> i j : S  ⊢ (H.eigenvectorBasis i).ofLp ⬝ᵥ (H.eigenvectorBasis j).ofLp = if i = j then 1 else 0
  · rw [dotProduct_comm]; /-> ⊢ (H.eigenvectorBasis j).ofLp ⬝ᵥ (H.eigenvectorBasis i).ofLp = if i = j then 1 else 0 -/ exact orthonormal_iff_ite.1 H.eigenvectorBasis.orthonormal i j
  --> k : ℕ;  x : S → ℝ
  --> ⊢ T ^ k *ᵥ x = ∑ i, (H.eigenvalues i ^ k * (H.eigenvectorBasis i).ofLp ⬝ᵥ x) • (H.eigenvectorBasis i).ofLp
  induction k with
  --> ⊢ T ^ 0 *ᵥ x = ∑ i, (H.eigenvalues i ^ 0 * (H.eigenvectorBasis i).ofLp ⬝ᵥ x) • (H.eigenvectorBasis i).ofLp
  | zero => simpa [EuclideanSpace.inner_eq_star_dotProduct, dotProduct_comm x] using
      congrArg WithLp.ofLp (H.eigenvectorBasis.sum_repr' (.toLp 2 x)).symm
  | succ k ih =>
    --> ih : T ^ k *ᵥ x = ∑ i, (H.eigenvalues i ^ k * (H.eigenvectorBasis i).ofLp ⬝ᵥ x) • (H.eigenvectorBasis i).ofLp
    --> ⊢ T ^ (k + 1) *ᵥ x = ∑ i, (H.eigenvalues i ^ (k + 1) * (H.eigenvectorBasis i).ofLp ⬝ᵥ x) • (H.eigenvectorBasis i).ofLp
    simp only [pow_succ', ← mulVec_mulVec, ih, mulVec_sum, mulVec_smul, H.mulVec_eigenvectorBasis]
    --> ⊢ ∑ x_1, (H.eigenvalues x_1 ^ k * (H.eigenvectorBasis x_1).ofLp ⬝ᵥ x) • H.eigenvalues x_1 • (H.eigenvectorBasis x_1).ofLp = ∑ x_1, (H.eigenvalues x_1 * H.eigenvalues x_1 ^ k * (H.eigenvectorBasis x_1).ofLp ⬝ᵥ x) • (H.eigenvectorBasis x_1).ofLp
    exact sum_congr rfl fun _ _ => by module

lemma Eig.form (h : Eig T ν v) (k x y) : x ⬝ᵥ T ^ k *ᵥ y = ∑ i, ν i ^ k * (v i ⬝ᵥ x * v i ⬝ᵥ y) := by
  simp only [h.pow, dotProduct_sum, dotProduct_smul, dotProduct_comm x (v _), smul_eq_mul]
  --> ⊢ ∑ x_1, ν x_1 ^ k * v x_1 ⬝ᵥ y * v x_1 ⬝ᵥ x = ∑ i, ν i ^ k * (v i ⬝ᵥ x * v i ⬝ᵥ y)
  congr! 1; /-> x✝ : S;  a✝ : x✝ ∈ univ  ⊢ ν x✝ ^ k * v x✝ ⬝ᵥ y * v x✝ ⬝ᵥ x = ν x✝ ^ k * (v x✝ ⬝ᵥ x * v x✝ ⬝ᵥ y) -/ ring

lemma Eig.vec (h : Eig T ν v) (i) : T *ᵥ v i = ν i • v i := by simpa [h.orth] using h.pow 1 (v i)

lemma Eig.trace (h : Eig T ν v) (k) : trace (T ^ k) = ∑ i, ν i ^ k := by
  have a (x) : (T ^ k) x x = ∑ i, ν i ^ k * (v i x * v i x) := by simpa using h.form k (Pi.single x 1) (Pi.single x 1)
  have b (i) : ∑ x, v i x * v i x = 1 := (h.orth i i).trans (if_pos rfl)
  simp only [Matrix.trace, diag_apply, a]
  --> ⊢ ∑ i, ∑ i_1, ν i_1 ^ k * (v i_1 i * v i_1 i) = ∑ i, ν i ^ k
  rw [sum_comm]; /-> ⊢ ∑ y, ∑ x, ν y ^ k * (v y x * v y x) = ∑ i, ν i ^ k -/ simp [← Finset.mul_sum, b]

lemma Eig.smul (h : Eig T ν v) (c : ℝ) : Eig (c • T) (c * ν ·) v :=
  ⟨h.orth, fun k x => by simp [_root_.smul_pow, smul_mulVec, h.pow, smul_sum, smul_smul, mul_pow, mul_assoc]⟩

lemma Eig.rank_one (h : Eig T ν v) {p b} (h0 : 0 ≤ b) (hb : ∀ i ≠ p, |ν i| ≤ b) (k x y) :
    |x ⬝ᵥ T ^ k *ᵥ y - ν p ^ k * (v p ⬝ᵥ x * v p ⬝ᵥ y)| ≤ b ^ k * ((x ⬝ᵥ x + y ⬝ᵥ y) / 2) := by
  have a (x) : x ⬝ᵥ x = ∑ i, v i ⬝ᵥ x * v i ⬝ᵥ x := by simpa using h.form 0 x x
  grw [h.form, ← sum_erase_add _ _ (mem_univ p), add_sub_cancel_right, abs_sum_le_sum_abs, a x, a y, ← sum_add_distrib,
    sum_div, Finset.mul_sum]
  --> ⊢ ∑ i ∈ univ.erase p, |ν i ^ k * (v i ⬝ᵥ x * v i ⬝ᵥ y)| ≤ ∑ i, b ^ k * ((v i ⬝ᵥ x * v i ⬝ᵥ x + v i ⬝ᵥ y * v i ⬝ᵥ y) / 2)
  refine (sum_le_sum fun i hi => ?_).trans (sum_le_univ_sum_of_nonneg fun i => by simp only [← sq]; /-> i : S  ⊢ 0 ≤ b ^ k * (((v i ⬝ᵥ x) ^ 2 + (v i ⬝ᵥ y) ^ 2) / 2) -/ positivity)
  --> i : S;  hi : i ∈ univ.erase p
  --> ⊢ |ν i ^ k * (v i ⬝ᵥ x * v i ⬝ᵥ y)| ≤ b ^ k * ((v i ⬝ᵥ x * v i ⬝ᵥ x + v i ⬝ᵥ y * v i ⬝ᵥ y) / 2)
  grw [abs_mul, abs_pow, hb i (ne_of_mem_erase hi)]
  --> ⊢ b ^ k * |v i ⬝ᵥ x * v i ⬝ᵥ y| ≤ b ^ k * ((v i ⬝ᵥ x * v i ⬝ᵥ x + v i ⬝ᵥ y * v i ⬝ᵥ y) / 2)
  gcongr
  --> ⊢ |v i ⬝ᵥ x * v i ⬝ᵥ y| ≤ (v i ⬝ᵥ x * v i ⬝ᵥ x + v i ⬝ᵥ y * v i ⬝ᵥ y) / 2
  rw [abs_le]; /-> ⊢ -(… / 2) ≤ v i ⬝ᵥ x * v i ⬝ᵥ y ∧ v i ⬝ᵥ x * v i ⬝ᵥ y ≤ (v i ⬝ᵥ x * v i ⬝ᵥ x + v i ⬝ᵥ y * v i ⬝ᵥ y) / 2 -/ constructor <;> linarith [sq_nonneg (v i ⬝ᵥ x - v i ⬝ᵥ y), sq_nonneg (v i ⬝ᵥ x + v i ⬝ᵥ y)]

lemma le_of_geom {a b C θ : ℝ} (h0 : 0 ≤ θ) (h1 : θ < 1) (h : ∀ n, a ≤ b + θ ^ n * C) : a ≤ b := by
  simpa using ge_of_tendsto' (((tendsto_pow_atTop_nhds_zero_of_lt_one h0 h1).mul_const C).const_add b) h

lemma unit_le {p : S → ℝ} (h : p ⬝ᵥ p = 1) (x) : |p x| ≤ 1 :=
  abs_le_one_iff_mul_self_le_one.2 ((single_le_sum (fun x _ => mul_self_nonneg (p x)) (mem_univ x)).trans_eq h)

lemma tanh_pos {J} (h : 0 < J) : 0 < tanh J := by rw [tanh_eq_sinh_div_cosh]; positivity

variable {e : S ≃ (W → Bool)} {K J r : ℝ} {U : S → ℝ}

lemma Col.gap (H : Col e K U) (hJ : 0 < J) (hr : r * r = tanh J) (h1 : tanh J * exp (2 * K) < 1) (h : Eig (tm e r r U) ν v) :
    ∃ p, 0 < ν p ∧ 1 ≤ |v p ⬝ᵥ 1| ∧ (∀ i, 0 ≤ ν i) ∧ ∀ i ≠ p, |ν i| ≤ tanh J * exp (2 * K) * ν p := by
  have := e.nonempty
  --> this : Nonempty S
  have h0 := mul_pos (tanh_pos hJ) (exp_pos (2 * K))
  --> h0 : 0 < tanh J * rexp (2 * K)
  have hd := H.decay hJ hr
  --> hd : ∀ (v : S → ℝ), ∃ C, ∀ (n : ℕ), have T := tm e r r U ^ (n + 1); 1 ⬝ᵥ T *ᵥ 1 * v ⬝ᵥ T *ᵥ v - v ⬝ᵥ T *ᵥ 1 * 1 ⬝ᵥ T *ᵥ v ≤ C ^ 2 * (tanh J * rexp (2 * K)) ^ n * (1 ⬝ᵥ T *ᵥ 1) ^ 2
  have a1 (x) : x ⬝ᵥ tm e r r U *ᵥ x = ∑ s, exp (U s) * (mk e r *ᵥ x) s ^ 2 := by
    rw [tm, ← mulVec_mulVec, ← mulVec_mulVec, dotProduct_mulVec, ← mulVec_transpose, mk_symm]
    --> ⊢ mk e r *ᵥ x ⬝ᵥ (diagonal fun x => rexp (U x)) *ᵥ mk e r *ᵥ x = ∑ s, rexp (U s) * (mk e r *ᵥ x) s ^ 2
    exact sum_congr rfl fun _ _ => by rw [mulVec_diagonal]; /-> x✝¹ : S;  x✝ : x✝¹ ∈ univ  ⊢ (mk e r *ᵥ x) x✝¹ * (rexp (U x✝¹) * (mk e r *ᵥ x) x✝¹) = rexp (U x✝¹) * (mk e r *ᵥ x) x✝¹ ^ 2 -/ ring
  have a2 (i) : 0 ≤ ν i := by have := a1 (v i); simp [h.vec, h.orth] at this; rw [this]; /-> this : ν i = ∑ s, rexp (U s) * (mk e r *ᵥ v i) s ^ 2  ⊢ 0 ≤ ∑ s, rexp (U s) * (mk e r *ᵥ v i) s ^ 2 -/ positivity
  have a3 : 0 < 1 ⬝ᵥ tm e r r U ^ 1 *ᵥ 1 := by simp [a1]; /-> ⊢ 0 < ∑ x, rexp (U x) -/ positivity
  have a4 := mk_nonneg e (abs_le_one_iff_mul_self_le_one.2 (hr.trans_le (tanh_lt_one J).le))
  --> a4 : ∀ (x y : S), 0 ≤ mk e r x y
  have a5 (x y) : 0 ≤ tm e r r U x y := sum_nonneg fun _ _ => mul_nonneg (by simp [a4, exp_pos]) (a4 _ _)
  generalize tm e r r U = T, tanh J * exp (2 * K) = θ at *
  --> T : Matrix S S ℝ;  θ : ℝ;  h1 : θ < 1;  h : Eig T ν v;  h0 : 0 < θ
  --> hd : ∀ (v : S → ℝ), ∃ C, ∀ (n : ℕ), have T := T ^ (n + 1); … ≤ C ^ 2 * θ ^ n * (1 ⬝ᵥ T *ᵥ 1) ^ 2
  --> a1 : ∀ (x : S → ℝ), x ⬝ᵥ T *ᵥ x = ∑ s, rexp (U s) * (mk e r *ᵥ x) s ^ 2;  a3 : 0 < 1 ⬝ᵥ T ^ 1 *ᵥ 1
  --> a5 : ∀ (x y : S), 0 ≤ T x y
  --> ⊢ ∃ p, 0 < ν p ∧ 1 ≤ |v p ⬝ᵥ 1| ∧ (∀ (i : S), 0 ≤ ν i) ∧ ∀ (i : S), i ≠ p → |ν i| ≤ θ * ν p
  obtain ⟨q, -, hq⟩ := exists_ne_zero_of_sum_ne_zero (h.form .. ▸ a3).ne'
  --> q : S;  hq : ν q ^ 1 * (v q ⬝ᵥ 1 * v q ⬝ᵥ 1) ≠ 0
  simp at hq
  --> hq : ¬ν q = 0 ∧ ¬v q ⬝ᵥ 1 = 0
  obtain ⟨p, hp, hm⟩ := exists_max_image {i | v i ⬝ᵥ 1 ≠ 0} ν ⟨q, by simp [hq]⟩
  --> p : S;  hp : p ∈ {i | v i ⬝ᵥ 1 ≠ 0};  hm : ∀ x' ∈ {i | v i ⬝ᵥ 1 ≠ 0}, ν x' ≤ ν p
  simp at hp hm
  --> hp : ¬v p ⬝ᵥ 1 = 0;  hm : ∀ (x' : S), ¬v x' ⬝ᵥ 1 = 0 → ν x' ≤ ν p
  have p0 : 0 < ν p := ((a2 q).lt_of_ne' hq.1).trans_le (hm q hq.2)
  have nn (n i) : 0 ≤ ν i ^ n * (v i ⬝ᵥ 1) ^ 2 := by have := a2 i; /-> this : 0 ≤ ν i -/ positivity
  have hz (n) : ∑ i, ν i ^ n * (v i ⬝ᵥ 1) ^ 2 ≤ ν p ^ n * ∑ i, (v i ⬝ᵥ 1) ^ 2 := by
    rw [Finset.mul_sum]
    --> ⊢ ∑ i, ν i ^ n * (v i ⬝ᵥ 1) ^ 2 ≤ ∑ i, ν p ^ n * (v i ⬝ᵥ 1) ^ 2
    refine sum_le_sum fun i _ => ?_
    --> i : S;  x✝ : i ∈ univ  ⊢ ν i ^ n * (v i ⬝ᵥ 1) ^ 2 ≤ ν p ^ n * (v i ⬝ᵥ 1) ^ 2
    by_cases hi : v i ⬝ᵥ 1 = 0
    --> hi : v i ⬝ᵥ 1 = 0
    · simp [hi]
    --> hi : ¬v i ⬝ᵥ 1 = 0
    · have := a2 i; grw [hm i hi]
  have gap : ∀ i ≠ p, |ν i| ≤ θ * ν p := fun i hi => by
    --> i : S;  hi : i ≠ p
    rw [abs_of_nonneg (a2 i)]
    --> ⊢ ν i ≤ θ * ν p
    by_contra! hc
    --> hc : θ * ν p < ν i  ⊢ False
    have i0 := (mul_pos h0 p0).trans hc
    --> i0 : 0 < ν i
    obtain ⟨C, hC⟩ := hd (v i)
    --> C : ℝ
    --> hC : ∀ (n : ℕ), have T := T ^ (n + 1); 1 ⬝ᵥ T *ᵥ 1 * v i ⬝ᵥ T *ᵥ v i - v i ⬝ᵥ T *ᵥ 1 * 1 ⬝ᵥ T *ᵥ v i ≤ C ^ 2 * θ ^ n * (1 ⬝ᵥ T *ᵥ 1) ^ 2
    refine absurd (le_of_geom (a := ν i * ν p * (v p ⬝ᵥ 1) ^ 2) (b := 0) (C := (C * ν p * ∑ i, (v i ⬝ᵥ 1) ^ 2) ^ 2)
      (by positivity) ((div_lt_one i0).2 hc) fun n => ?_) (not_le.2 (by positivity))
    --> n : ℕ  ⊢ ν i * ν p * (v p ⬝ᵥ 1) ^ 2 ≤ 0 + (θ * ν p / ν i) ^ n * (C * ν p * ∑ i, (v i ⬝ᵥ 1) ^ 2) ^ 2
    specialize hC n
    --> hC : have T := T ^ (n + 1); 1 ⬝ᵥ T *ᵥ 1 * v i ⬝ᵥ T *ᵥ v i - v i ⬝ᵥ T *ᵥ 1 * 1 ⬝ᵥ T *ᵥ v i ≤ C ^ 2 * θ ^ n * (1 ⬝ᵥ T *ᵥ 1) ^ 2
    simp [h.form, h.orth, ← sq] at hC
    --> hC : (∑ x, ν x ^ (n + 1) * (v x ⬝ᵥ 1) ^ 2) * ν i ^ (n + 1) ≤ C ^ 2 * θ ^ n * (∑ x, ν x ^ (n + 1) * (v x ⬝ᵥ 1) ^ 2) ^ 2 + (ν i ^ (n + 1) * v i ⬝ᵥ 1) ^ 2
    have h2 := add_le_sum (fun i _ => nn (n + 1) i) (mem_univ i) (mem_univ p) hi
    --> h2 : ν i ^ (n + 1) * (v i ⬝ᵥ 1) ^ 2 + ν p ^ (n + 1) * (v p ⬝ᵥ 1) ^ 2 ≤ ∑ k, ν k ^ (n + 1) * (v k ⬝ᵥ 1) ^ 2
    grw [pow_le_pow_left₀ (sum_nonneg fun i _ => nn _ i) (hz (n + 1)) 2, ← h2] at hC
    --> hC : (ν i ^ (n + 1) * (v i ⬝ᵥ 1) ^ 2 + ν p ^ (n + 1) * (v p ⬝ᵥ 1) ^ 2) * ν i ^ (n + 1) ≤ C ^ 2 * θ ^ n * (ν p ^ (n + 1) * ∑ i, (v i ⬝ᵥ 1) ^ 2) ^ 2 + (ν i ^ (n + 1) * v i ⬝ᵥ 1) ^ 2
    rw [zero_add, div_pow, div_mul_eq_mul_div, le_div_iff₀ (by positivity), ← mul_le_mul_iff_right₀ (pow_pos p0 n)]
    --> ⊢ ν p ^ n * (ν i * ν p * (v p ⬝ᵥ 1) ^ 2 * ν i ^ n) ≤ ν p ^ n * ((θ * ν p) ^ n * (C * ν p * ∑ i, (v i ⬝ᵥ 1) ^ 2) ^ 2)
    linear_combination hC
  refine ⟨p, p0, (one_le_sq_iff_one_le_abs _).1 (le_of_geom (C := (1 : S → ℝ) ⬝ᵥ 1) h0.le h1 fun n => ?_), a2, gap⟩
  --> n : ℕ  ⊢ 1 ≤ (v p ⬝ᵥ 1) ^ 2 + θ ^ n * 1 ⬝ᵥ 1
  have h2 := (abs_le.1 (h.rank_one (by positivity) gap n 1 1)).2
  --> h2 : 1 ⬝ᵥ T ^ n *ᵥ 1 - ν p ^ n * (v p ⬝ᵥ 1 * v p ⬝ᵥ 1) ≤ (θ * ν p) ^ n * ((1 ⬝ᵥ 1 + 1 ⬝ᵥ 1) / 2)
  have h3 : v p ⬝ᵥ T ^ n *ᵥ v p ≤ 1 ⬝ᵥ T ^ n *ᵥ 1 := by
    simp only [mulVec, dotProduct, Finset.mul_sum, Pi.one_apply]
    --> ⊢ ∑ x, ∑ i, v p x * ((T ^ n) x i * v p i) ≤ ∑ x, ∑ i, 1 * ((T ^ n) x i * 1)
    refine sum_le_sum fun x _ => sum_le_sum fun y _ => (le_abs_self _).trans ?_
    --> x : S;  x✝¹ : x ∈ univ;  y : S;  x✝ : y ∈ univ
    --> ⊢ |v p x * ((T ^ n) x y * v p y)| ≤ 1 * ((T ^ n) x y * 1)
    have u := unit_le ((h.orth p p).trans (if_pos rfl))
    --> u : ∀ (x : S), |v p x| ≤ 1
    have := pow_apply_nonneg a5 n x y
    --> this : 0 ≤ (T ^ n) x y
    grw [abs_mul, abs_mul, u x, u y, abs_of_nonneg this]
  simp [h.form n (v p), h.orth] at h3
  --> h3 : ν p ^ n ≤ 1 ⬝ᵥ T ^ n *ᵥ 1
  rw [← mul_le_mul_iff_right₀ (pow_pos p0 n)]
  --> ⊢ ν p ^ n * 1 ≤ ν p ^ n * ((v p ⬝ᵥ 1) ^ 2 + θ ^ n * 1 ⬝ᵥ 1)
  linear_combination h2 + h3

def Ground (H : Matrix S S ℝ) (Δ : ℝ) (ψ : S → ℝ) (E : ℝ) : Prop :=
  ψ ⬝ᵥ ψ = 1 ∧ H *ᵥ ψ = E • ψ ∧ ∀ x, E * x ⬝ᵥ x + Δ * (x ⬝ᵥ x - (ψ ⬝ᵥ x) ^ 2) ≤ x ⬝ᵥ H *ᵥ x

lemma Ground.affine {Δ ψ E} (h : Ground T Δ ψ E) {a : ℝ} (ha : 0 ≤ a) (b : ℝ) : Ground (a • (b • 1 + T)) (a * Δ) ψ (a * (b + E)) := by
  refine ⟨h.1, ?_, fun x => ?_⟩ <;> simp [add_mulVec, smul_mulVec, h.2.1]
  --> ⊢ a • b • ψ + a • E • ψ = (a * (b + E)) • ψ
  · module
  --> x : S → ℝ
  --> ⊢ a * (b + E) * x ⬝ᵥ x + a * Δ * (x ⬝ᵥ x - (ψ ⬝ᵥ x) ^ 2) ≤ a * (b * x ⬝ᵥ x) + a * x ⬝ᵥ T *ᵥ x
  · linear_combination a * h.2.2 x

lemma Col.ground (H : Col e K U) (hJ : 0 < J) (hr : r * r = tanh J) {θ} (hθ : tanh J * exp (2 * K) = θ) (h1 : θ < 1) :
    ∃ p μ, Ground (-tm e r r U) ((1 - θ) * μ) p (-μ) ∧
      ∀ k, ∃ c, ∀ s, |c * (tm e r r U ^ k *ᵥ 1) s - p s| ≤ θ ^ k * Fintype.card S := by
  have h0 := hθ ▸ mul_pos (tanh_pos hJ) (exp_pos (2 * K))
  --> h0 : 0 < θ
  obtain ⟨ν, v, h⟩ := exists_eig (T := tm e r r U) tm_symm
  --> ν : S → ℝ;  v : S → S → ℝ;  h : Eig (tm e r r U) ν v
  obtain ⟨p, p0, c1, -, gap⟩ := H.gap hJ hr (hθ ▸ h1) h
  --> p : S;  p0 : 0 < ν p;  c1 : 1 ≤ |v p ⬝ᵥ 1|
  --> gap : ∀ (i : S), i ≠ p → |ν i| ≤ tanh J * rexp (2 * K) * ν p
  rw [hθ] at gap
  --> gap : ∀ (i : S), i ≠ p → |ν i| ≤ θ * ν p
  refine ⟨v p, ν p, ⟨by simp [h.orth], by simp [neg_mulVec, h.vec], fun x => ?_⟩, fun k => ⟨(ν p ^ k * v p ⬝ᵥ 1)⁻¹, fun s => ?_⟩⟩
  --> x : S → ℝ  ⊢ -ν p * x ⬝ᵥ x + (1 - θ) * ν p * (x ⬝ᵥ x - (v p ⬝ᵥ x) ^ 2) ≤ x ⬝ᵥ -tm e r r U *ᵥ x
  · have a := h.form 0 x x
    --> a : x ⬝ᵥ tm e r r U ^ 0 *ᵥ x = ∑ i, ν i ^ 0 * (v i ⬝ᵥ x * v i ⬝ᵥ x)
    have b := h.form 1 x x
    --> b : x ⬝ᵥ tm e r r U ^ 1 *ᵥ x = ∑ i, ν i ^ 1 * (v i ⬝ᵥ x * v i ⬝ᵥ x)
    have c := sum_le_sum fun i (hi : i ∈ univ.erase p) =>
      mul_le_mul_of_nonneg_right (le_of_abs_le (gap i (ne_of_mem_erase hi))) (mul_self_nonneg (v i ⬝ᵥ x))
    --> c : ∑ i ∈ univ.erase p, ν i * (v i ⬝ᵥ x * v i ⬝ᵥ x) ≤ ∑ i ∈ univ.erase p, θ * ν p * (v i ⬝ᵥ x * v i ⬝ᵥ x)
    simp [neg_mulVec, ← Finset.mul_sum] at a b c ⊢
    --> a : x ⬝ᵥ x = ∑ x_1, v x_1 ⬝ᵥ x * v x_1 ⬝ᵥ x
    --> b : x ⬝ᵥ tm e r r U *ᵥ x = ∑ x_1, ν x_1 * (v x_1 ⬝ᵥ x * v x_1 ⬝ᵥ x)
    --> c : ∑ i, ν i * (v i ⬝ᵥ x * v i ⬝ᵥ x) ≤ θ * ν p * (∑ i, v i ⬝ᵥ x * v i ⬝ᵥ x - v p ⬝ᵥ x * v p ⬝ᵥ x) + ν p * (v p ⬝ᵥ x * v p ⬝ᵥ x)
    --> ⊢ (1 - θ) * ν p * (x ⬝ᵥ x - (v p ⬝ᵥ x) ^ 2) + x ⬝ᵥ tm e r r U *ᵥ x ≤ ν p * x ⬝ᵥ x
    rw [← a, ← b] at c
    --> c : x ⬝ᵥ tm e r r U *ᵥ x ≤ θ * ν p * (x ⬝ᵥ x - v p ⬝ᵥ x * v p ⬝ᵥ x) + ν p * (v p ⬝ᵥ x * v p ⬝ᵥ x)
    linarith
  --> k : ℕ;  s : S
  --> ⊢ |(ν p ^ k * v p ⬝ᵥ 1)⁻¹ * (tm e r r U ^ k *ᵥ 1) s - v p s| ≤ θ ^ k * ↑(Fintype.card S)
  · have a := h.rank_one (by positivity) gap k (Pi.single s 1) 1
    --> a : |Pi.single s 1 ⬝ᵥ tm e r r U ^ k *ᵥ 1 - ν p ^ k * (v p ⬝ᵥ Pi.single s 1 * v p ⬝ᵥ 1)| ≤ (θ * ν p) ^ k * ((Pi.single s 1 ⬝ᵥ Pi.single s 1 + 1 ⬝ᵥ 1) / 2)
    have c0 : v p ⬝ᵥ 1 ≠ 0 := by grind
    have b : (1 + Fintype.card S : ℝ) / 2 ≤ Fintype.card S := by
      linarith [show (1 : ℝ) ≤ Fintype.card S by exact_mod_cast Fintype.card_pos_iff.2 ⟨s⟩]
    simp at a
    --> a : |(tm e r r U ^ k *ᵥ 1) s - ν p ^ k * (v p s * v p ⬝ᵥ 1)| ≤ (θ * ν p) ^ k * ((1 + ↑(Fintype.card S)) / 2)
    rw [← inv_mul_cancel_left₀ (mul_ne_zero (pow_pos p0 k).ne' c0) (v p s), ← mul_sub, abs_mul, mul_assoc, mul_comm _ (v p s)]
    --> ⊢ |(ν p ^ k * v p ⬝ᵥ 1)⁻¹| * |(tm e r r U ^ k *ᵥ 1) s - ν p ^ k * (v p s * v p ⬝ᵥ 1)| ≤ θ ^ k * ↑(Fintype.card S)
    grw [a, b, abs_inv, abs_mul, ← c1, abs_of_pos (pow_pos p0 k), mul_pow]
    --> ⊢ (ν p ^ k * 1)⁻¹ * (θ ^ k * ν p ^ k * ↑(Fintype.card S)) ≤ θ ^ k * ↑(Fintype.card S)
    field_simp; /-> ⊢ ↑(Fintype.card S) ≤ ↑(Fintype.card S) -/ rfl

end Pur

end
end

section -- P.Trotter

/-! The quantum chain as a limit of classical cylinders: it has a gap of 2/5. -/
noncomputable section
namespace Pur
open Finset Real Problem Matrix Filter Topology

variable {S W : Type} [Fintype S] [DecidableEq S] [Fintype W] [DecidableEq W] (e : S ≃ (W → Bool))

def flips : Matrix S S ℝ := ∑ w, of fun x y => (1 : Matrix S S ℝ) (fl e w x) y
def ham (V : S → ℝ) : Matrix S S ℝ := -diagonal V - (6 / 5 : ℝ) • flips e
def trot (V : S → ℝ) (δ : ℝ) : Matrix S S ℝ := tm e (1 - δ * (6 / 5)) (1 - δ * (6 / 5)) fun x => δ * V x

lemma ham_apply (V u x) : (ham e V *ᵥ u) x = -V x * u x - 6 / 5 * ∑ w, u (fl e w x) := by
  simp [ham, sub_mulVec, mulVec_diagonal, smul_mulVec, flips, sum_mulVec]
  --> ⊢ ∑ c, ((of fun x y => 1 (fl e c x) y) *ᵥ u) x = ∑ w, u (fl e w x)
  simp [mulVec, dotProduct, one_apply]

lemma mk_deriv (x y) : HasDerivAt (mk e · x y) (((1 / 2 : ℝ) • ((Fintype.card W : ℝ) • 1 - flips e)) x y) 1 := by
  refine (HasDerivAt.fun_finset_prod fun w _ => ((hasDerivAt_mul_const _).const_add 1).div_const 2).congr_deriv ?_
  --> ⊢ ∑ i, (∏ j ∈ univ.erase i, (1 + 1 * (Z (e x j) * Z (e y j))) / 2) • (Z (e x i) * Z (e y i) / 2) = … x y
  trans ∑ w, 1 / 2 * (mk e 1 x y - mk e 1 (fl e w x) y)
  --> ⊢ … = ∑ w, 1 / 2 * (mk e 1 x y - mk e 1 (fl e w x) y)
  · refine sum_congr rfl fun w _ => ?_
    --> w : W;  x✝ : w ∈ univ  ⊢ (∏ j ∈ univ.erase w, …) • (Z (e x w) * Z (e y w) / 2) = …
    simp only [mk, of_apply, Z_fl, sg, ← mul_prod_erase _ _ (mem_univ w), if_true, smul_eq_mul]
    --> ⊢ … * (Z (e x w) * Z (e y w) / 2) = 1 / 2 * ((1 + 1 * (Z (e x w) * Z (e y w))) / 2 * ∏ j ∈ univ.erase w, (1 + 1 * (Z (e x j) * Z (e y j))) / 2 - (1 + 1 * (-1 * Z (e x w) * Z (e y w))) / 2 * ∏ x_1 ∈ univ.erase w, (1 + 1 * ((if x_1 = w then -1 else 1) * Z (e x x_1) * Z (e y x_1))) / 2)
    conv_rhs => enter [2, 2]; rw [prod_congr rfl fun v hv => by rw [if_neg (ne_of_mem_erase hv), one_mul (Z _)]]
    --> ⊢ … = 1 / 2 * (… - … * ∏ v ∈ univ.erase w, (1 + 1 * (Z (e x v) * Z (e y v))) / 2)
    ring
  --> ⊢ ∑ w, 1 / 2 * (mk e 1 x y - mk e 1 (fl e w x) y) = ((1 / 2) • (↑(Fintype.card W) • 1 - flips e)) x y
  · simp [← Finset.mul_sum, flips, Matrix.sum_apply]

lemma trot_deriv (V) : Tendsto (fun δ : ℝ => δ⁻¹ • ((1 : ℝ) • 1 + -trot e V δ)) (𝓝[>] 0) (𝓝 ((6 / 5 * Fintype.card W : ℝ) • 1 + ham e V)) := by
  refine tendsto_pi_nhds.2 fun x => tendsto_pi_nhds.2 fun y => ?_
  --> x y : S  ⊢ Tendsto (fun i => (i⁻¹ • (1 • 1 + -trot e V i)) x y) (𝓝[>] 0) (𝓝 (… x y))
  have a (x y) := (mk_deriv e x y).comp_of_eq 0 ((hasDerivAt_mul_const (6 / 5 : ℝ)).const_sub 1) (by simp)
  --> a : ∀ (x y : S), HasDerivAt ((fun x_1 => mk e x_1 x y) ∘ fun x => 1 - x * (6 / 5)) (((1 / 2) • (↑(Fintype.card W) • 1 - flips e)) x y * -(6 / 5)) 0
  have b := HasDerivAt.fun_sum (u := univ) fun z _ => ((a x z).mul (hasDerivAt_mul_const (V z)).exp).mul (a z y)
  have c : HasDerivAt (fun δ => -trot e V δ x y) (((6 / 5 * Fintype.card W : ℝ) • 1 + ham e V) x y) 0 := by
    simp only [trot, tm, mul_apply (N := mk _ _), mul_diagonal]
    --> ⊢ HasDerivAt (fun δ => -∑ x_1, mk e (1 - δ * (6 / 5)) x x_1 * rexp (δ * V x_1) * mk e (1 - δ * (6 / 5)) x_1 y) … 0
    refine b.neg.congr_deriv ?_
    --> ⊢ -∑ i, ((((1 / 2) • (↑(Fintype.card W) • 1 - flips e)) x i * -(6 / 5) * rexp (0 * V i) + ((fun x_1 => mk e x_1 x i) ∘ fun x => 1 - x * (6 / 5)) 0 * (rexp (0 * V i) * V i)) * ((fun x => mk e x i y) ∘ fun x => 1 - x * (6 / 5)) 0 + (((fun x_1 => mk e x_1 x i) ∘ fun x => 1 - x * (6 / 5)) * fun x => rexp (x * V i)) 0 * (((1 / 2) • (↑(Fintype.card W) • 1 - flips e)) i y * -(6 / 5))) = … x y
    simp [sum_add_distrib, one_apply, ham, diagonal_apply]
    --> ⊢ 2⁻¹ * ((if x = y then ↑(Fintype.card W) else 0) - flips e x y) * (6 / 5) + ((-if x = y then V y else 0) + 2⁻¹ * ((if x = y then ↑(Fintype.card W) else 0) - flips e x y) * (6 / 5)) = (if x = y then 6 / 5 * ↑(Fintype.card W) else 0) + ((if x = y then -V x else 0) - 6 / 5 * flips e x y)
    split_ifs <;> subst_vars <;> ring
  refine c.tendsto_slope_zero_right.congr fun δ => ?_
  --> δ : ℝ  ⊢ δ⁻¹ • (-trot e V (0 + δ) x y - -trot e V 0 x y) = (δ⁻¹ • (1 • 1 + -trot e V δ)) x y
  simp [show trot e V 0 = 1 by simp [trot, tm], add_comm]

def small : Ultrafilter ℝ := .of (𝓝[>] 0)

lemma small_le : small ≤ 𝓝[>] (0 : ℝ) := Ultrafilter.of_le _

lemma small_Ioo {c : ℝ} (h : 0 < c) : ∀ᶠ δ in small, 0 < δ ∧ δ < c := small_le (Ioo_mem_nhdsGT h)

lemma tendsto_dot {l : Filter ℝ} {u v : ℝ → S → ℝ} {a b} (hu : Tendsto u l (𝓝 a)) (hv : Tendsto v l (𝓝 b)) :
    Tendsto (fun δ => u δ ⬝ᵥ v δ) l (𝓝 (a ⬝ᵥ b)) :=
  tendsto_finset_sum _ fun x _ => (hu.apply_nhds x).mul (hv.apply_nhds x)

lemma exists_tanh {t : ℝ} (h0 : 0 < t) (h1 : t < 1) : ∃ J > 0, t = tanh J :=
  ⟨artanh t, artanh_pos ⟨h0, h1⟩, (tanh_artanh ⟨by linarith, h1⟩).symm⟩

theorem exists_ground {V : S → ℝ} (hV : ∀ δ > 0, Col e δ fun x => δ * V x) : ∃ ψ E, Ground (ham e V) (2 / 5) ψ E ∧
    ∀ β : ℝ, ∀ᶠ δ : ℝ in small, ∀ k : ℕ, 3 * β ≤ k * δ → ∃ c, ∀ s, |c * (trot e V δ ^ k *ᵥ 1) s - ψ s| ≤ exp (-β) * (Fintype.card S + 1) := by
  set θ := fun δ : ℝ => (1 - δ * (6 / 5)) * (1 - δ * (6 / 5)) * exp (δ * 2)
  have t1 : Tendsto (fun δ => δ⁻¹ * (1 - θ δ)) small (𝓝 (2 / 5)) := by
    have a := (hasDerivAt_mul_const (x := 0) (6 / 5 : ℝ)).const_sub 1
    --> a : HasDerivAt (fun x => 1 - x * (6 / 5)) (-(6 / 5)) 0
    refine (((((a.mul a).mul (hasDerivAt_mul_const 2).exp).const_sub 1).congr_deriv ?_).tendsto_slope_zero_right.congr ?_).mono_left small_le <;>
      norm_num [θ]
  have e1 : ∀ᶠ δ in small, 0 < δ ∧ δ < 1 / 2 ∧ θ δ ≤ 1 - δ / 3 := by
    filter_upwards [small_Ioo one_half_pos, t1.eventually_const_le (u := 1 / 3) (by norm_num)] with δ a b
    --> δ : ℝ;  a : 0 < δ ∧ δ < 1 / 2;  b : 1 / 3 ≤ δ⁻¹ * (1 - θ δ)
    rw [le_inv_mul_iff₀ a.1] at b
    --> b : δ * (1 / 3) ≤ 1 - θ δ
    exact ⟨a.1, a.2, by linarith⟩
  obtain ⟨p, hp⟩ := (e1.mono fun δ ⟨a, b, c⟩ =>
    have h := (exists_tanh (t := (1 - δ * (6 / 5)) * (1 - δ * (6 / 5))) (by nlinarith) (by nlinarith)).choose_spec
    (hV δ a).ground h.1 h.2 (θ := θ δ) (by rw [← h.2, mul_comm 2]) (by linarith)).choice
  --> p : ℝ → S → ℝ
  --> hp : ∀ᶠ (x : ℝ) in ↑small, ∃ μ, Ground (-tm e (1 - x * (6 / 5)) (1 - x * (6 / 5)) fun x_1 => x * V x_1) ((1 - θ x) * μ) (p x) (-μ) ∧ ∀ (k : ℕ), ∃ c, ∀ (s : S), |c * ((tm e (1 - x * (6 / 5)) (1 - x * (6 / 5)) fun x_1 => x * V x_1) ^ k *ᵥ 1) s - p x s| ≤ θ x ^ k * ↑(Fintype.card S)
  obtain ⟨μ, hp⟩ := hp.choice
  --> μ : ℝ → ℝ;  hp : ∀ᶠ (x : ℝ) in ↑small, Ground … ((1 - θ x) * μ x) (p x) (-μ x) ∧ …
  obtain ⟨ψ, -, t2 : Tendsto p small (𝓝 ψ)⟩ := (isCompact_closedBall (0 : S → ℝ) 1).ultrafilter_le_nhds' (small.map p)
    (hp.mono fun δ h => mem_closedBall_zero_iff.2 ((pi_norm_le_iff_of_nonneg zero_le_one).2 (unit_le h.1.1)))
  --> ψ : S → ℝ;  t2 : Tendsto p (↑small) (𝓝 ψ)
  have t3 := (trot_deriv e V).mono_left small_le
  --> t3 : Tendsto (fun δ => δ⁻¹ • (1 • 1 + -trot e V δ)) (↑small) (𝓝 ((6 / 5 * ↑(Fintype.card W)) • 1 + ham e V))
  have g : ∀ᶠ δ in (small : Filter ℝ), Ground (δ⁻¹ • ((1 : ℝ) • 1 + -trot e V δ)) (δ⁻¹ * ((1 - θ δ) * μ δ)) (p δ) (δ⁻¹ * (1 + -μ δ)) :=
    (hp.and e1).mono fun δ h => h.1.1.affine (inv_pos.2 h.2.1).le 1
  set H := (6 / 5 * Fintype.card W : ℝ) • 1 + ham e V
  have t4 {u a} (h : Tendsto u small (𝓝 a)) : Tendsto (fun δ => (δ⁻¹ • ((1 : ℝ) • 1 + -trot e V δ)) *ᵥ u δ) small (𝓝 (H *ᵥ a)) :=
    tendsto_pi_nhds.2 fun x => tendsto_dot (tendsto_pi_nhds.1 t3 x) h
  have t5 : Tendsto (fun δ => δ⁻¹ * (1 + -μ δ)) small (𝓝 (ψ ⬝ᵥ H *ᵥ ψ)) :=
    (tendsto_dot t2 (t4 t2)).congr' (g.mono fun δ h => by simp only [h.2.1]; /-> δ : ℝ;  h : Ground (δ⁻¹ • (1 • 1 + -trot e V δ)) (δ⁻¹ * ((1 - θ δ) * μ δ)) (p δ) (δ⁻¹ * (1 + -μ δ))  ⊢ p δ ⬝ᵥ (δ⁻¹ * (1 + -μ δ)) • p δ = δ⁻¹ * (1 + -μ δ) -/ simp [h.1])
  have t6 : Tendsto μ small (𝓝 (1 - 0 * ψ ⬝ᵥ H *ᵥ ψ)) :=
    (((tendsto_id.mono_left (small_le.trans nhdsWithin_le_nhds)).mul t5).const_sub 1).congr' (e1.mono fun δ h => by simp [h.1.ne'])
  have G : Ground H (2 / 5) ψ (ψ ⬝ᵥ H *ᵥ ψ) := by
    refine ⟨tendsto_nhds_unique_of_eventuallyEq (tendsto_dot t2 t2) tendsto_const_nhds (g.mono fun _ h => h.1),
      tendsto_nhds_unique_of_eventuallyEq (t4 t2) (t5.smul t2) (g.mono fun _ h => h.2.1), fun x => ?_⟩
    --> x : S → ℝ  ⊢ ψ ⬝ᵥ H *ᵥ ψ * x ⬝ᵥ x + 2 / 5 * (x ⬝ᵥ x - (ψ ⬝ᵥ x) ^ 2) ≤ x ⬝ᵥ H *ᵥ x
    have c : Tendsto (fun _ => x) (small : Filter ℝ) (𝓝 x) := tendsto_const_nhds
    --> c : Tendsto (fun x_1 => x) (↑small) (𝓝 x)
    simpa using le_of_tendsto_of_tendsto ((t5.mul_const (x ⬝ᵥ x)).add ((t1.mul t6).mul (((tendsto_dot t2 c).pow 2).const_sub (x ⬝ᵥ x))))
      (tendsto_dot c (t4 c)) (g.mono fun _ h => by dsimp only; /-> x✝ : ℝ;  h : Ground (x✝⁻¹ • (1 • 1 + -trot e V x✝)) (x✝⁻¹ * ((1 - θ x✝) * μ x✝)) (p x✝) (x✝⁻¹ * (1 + -μ x✝))  ⊢ x✝⁻¹ * (1 + -μ x✝) * x ⬝ᵥ x + x✝⁻¹ * (1 - θ x✝) * μ x✝ * (x ⬝ᵥ x - (p x✝ ⬝ᵥ x) ^ 2) ≤ x ⬝ᵥ (x✝⁻¹ • (1 • 1 + -trot e V x✝)) *ᵥ x -/ linarith [h.2.2 x])
  have := G.affine zero_le_one (-(6 / 5 * Fintype.card W))
  --> this : Ground (1 • (-(6 / 5 * ↑(Fintype.card W)) • 1 + H)) (1 * (2 / 5)) ψ (1 * (-(6 / 5 * ↑(Fintype.card W)) + ψ ⬝ᵥ H *ᵥ ψ))
  rw [one_smul, neg_smul, neg_add_cancel_left, one_mul] at this
  --> this : Ground (ham e V) (2 / 5) ψ (1 * (-(6 / 5 * ↑(Fintype.card W)) + ψ ⬝ᵥ H *ᵥ ψ))
  refine ⟨ψ, _, this, fun β => ?_⟩
  --> β : ℝ
  filter_upwards [e1, hp, Metric.tendsto_nhds.1 t2 _ (exp_pos (-β))] with δ a b d k hk
  --> δ : ℝ;  a : 0 < δ ∧ δ < 1 / 2 ∧ θ δ ≤ 1 - δ / 3
  --> b : Ground (-tm e (1 - δ * (6 / 5)) (1 - δ * (6 / 5)) fun x => δ * V x) ((1 - θ δ) * μ δ) (p δ) (-μ δ) ∧ ∀ (k : ℕ), ∃ c, ∀ (s : S), |c * ((tm e (1 - δ * (6 / 5)) (1 - δ * (6 / 5)) fun x => δ * V x) ^ k *ᵥ 1) s - p δ s| ≤ θ δ ^ k * ↑(Fintype.card S)
  --> d : dist (p δ) ψ < rexp (-β);  k : ℕ;  hk : 3 * β ≤ ↑k * δ
  obtain ⟨c, hc⟩ := b.2 k
  --> c : ℝ
  --> hc : ∀ (s : S), |c * ((tm e (1 - δ * (6 / 5)) (1 - δ * (6 / 5)) fun x => δ * V x) ^ k *ᵥ 1) s - p δ s| ≤ θ δ ^ k * ↑(Fintype.card S)
  have : θ δ ^ k ≤ exp (-β) := by
    grw [pow_le_pow_left₀ (mul_nonneg (mul_self_nonneg _) (exp_nonneg _)) (a.2.2.trans (one_sub_le_exp_neg _)), ← exp_nat_mul]
    --> ⊢ rexp (↑k * -(δ / 3)) ≤ rexp (-β)
    gcongr; /-> ⊢ ↑k * -(δ / 3) ≤ -β -/ linarith
  refine ⟨c, fun s => ((abs_sub_le _ _ _).trans (add_le_add (hc s) ((dist_le_pi_dist _ _ s).trans d.le))).trans ?_⟩
  --> s : S  ⊢ θ δ ^ k * ↑(Fintype.card S) + rexp (-β) ≤ rexp (-β) * (↑(Fintype.card S) + 1)
  grw [this]; /-> ⊢ rexp (-β) * ↑(Fintype.card S) + rexp (-β) ≤ rexp (-β) * (↑(Fintype.card S) + 1) -/ linarith

end Pur

end
end

section -- P.Frob

/-! Frobenius norms, words, and products of matrices along words. -/
noncomputable section
namespace Pur
open Finset Matrix Kronecker RealInnerProductSpace

attribute [scoped instance] frobeniusNormedAddCommGroup frobeniusNormedSpace

variable {l m n o α : Type} [Fintype l] [Fintype m] [Fintype n] [Fintype o]

lemma sq_norm (X : Matrix m n ℝ) : ‖X‖ ^ 2 = ∑ i, ∑ j, X i j ^ 2 := by
  rw [frobenius_norm_def, ← Real.sqrt_eq_rpow, Real.sq_sqrt (by positivity)]; simp

scoped instance : InnerProductSpace ℝ (Matrix m n ℝ) where
  inner X Y := ∑ i, ∑ j, X i j * Y i j
  norm_sq_eq_re_inner X := by rw [sq_norm]; /-> ⊢ ∑ i, ∑ j, X i j ^ 2 = RCLike.re (∑ i, ∑ j, X i j * X i j) -/ simp [sq]
  conj_inner_symm X Y := by simp [mul_comm]
  add_left X Y Z := by simp [add_mul, sum_add_distrib]
  smul_left X Y r := by simp [Finset.mul_sum, mul_assoc]

lemma inner_def (X Y : Matrix m n ℝ) : ⟪X, Y⟫ = ∑ i, ∑ j, X i j * Y i j := rfl
lemma inner_vec (X Y : Matrix m n ℝ) : ⟪X, Y⟫ = vec X ⬝ᵥ vec Y := (Fintype.sum_prod_type_right fun p => vec X p * vec Y p).symm
lemma inner_tr (X Y : Matrix m n ℝ) : ⟪X, Y⟫ = trace (Xᵀ * Y) := by rw [inner_vec, vec_dotProduct_vec]
lemma inner_T (X : Matrix m n ℝ) (Y) : ⟪Xᵀ, Y⟫ = ⟪X, Yᵀ⟫ := sum_comm
lemma inner_lmul (A : Matrix l m ℝ) (X : Matrix m n ℝ) (Y) : ⟪A * X, Y⟫ = ⟪X, Aᵀ * Y⟫ := by simp [inner_tr, Matrix.mul_assoc]
lemma inner_rmul (X : Matrix l m ℝ) (A : Matrix m n ℝ) (Y) : ⟪X * A, Y⟫ = ⟪X, Y * Aᵀ⟫ := by
  simp [inner_tr, Matrix.mul_assoc, trace_mul_comm Aᵀ]
lemma inner_lmul' (A : Matrix l m ℝ) (X : Matrix m n ℝ) (Y) : ⟪Y, A * X⟫ = ⟪Aᵀ * Y, X⟫ := (inner_lmul Aᵀ _ _).symm
lemma inner_rmul' (X : Matrix l m ℝ) (A : Matrix m n ℝ) (Y) : ⟪Y, X * A⟫ = ⟪Y * Aᵀ, X⟫ := (inner_rmul _ Aᵀ _).symm
lemma nmul (A : Matrix l m ℝ) (X : Matrix m n ℝ) : ‖A * X‖ ≤ ‖A‖ * ‖X‖ := frobenius_norm_mul A X
@[simp] lemma nT (X : Matrix m n ℝ) : ‖Xᵀ‖ = ‖X‖ := frobenius_norm_transpose X

lemma norm_le_entries {X : Matrix n n ℝ} {c} (h0 : 0 ≤ c) (h : ∀ i j, |X i j| ≤ c) : ‖X‖ ≤ Fintype.card n * c := by
  refine le_of_sq_le_sq ?_ (by positivity)
  --> ⊢ ‖X‖ ^ 2 ≤ (↑(Fintype.card n) * c) ^ 2
  grw [sq_norm, sum_le_sum fun i _ => sum_le_sum fun j _ => sq_le_sq' (abs_le.1 (h i j)).1 (abs_le.1 (h i j)).2]
  --> ⊢ ∑ i, ∑ i, c ^ 2 ≤ (↑(Fintype.card n) * c) ^ 2
  simp; /-> ⊢ ↑(Fintype.card n) * (↑(Fintype.card n) * c ^ 2) ≤ (↑(Fintype.card n) * c) ^ 2 -/ linarith

section
variable {E F G : Type} [NormedAddCommGroup E] [NormedAddCommGroup F] [NormedAddCommGroup G] {s : Finset α}

def nrm (s : Finset α) (T : α → E) : ℝ := √(∑ a ∈ s, ‖T a‖ ^ 2)
lemma nrm_nonneg (s : Finset α) (T : α → E) : 0 ≤ nrm s T := Real.sqrt_nonneg _
lemma nrm_sq (s : Finset α) (T : α → E) : nrm s T ^ 2 = ∑ a ∈ s, ‖T a‖ ^ 2 := Real.sq_sqrt (by positivity)

lemma cs {x : α → G} (T : α → E) (U : α → F) (h : ∀ a, ‖x a‖ ≤ ‖T a‖ * ‖U a‖) : ‖∑ a ∈ s, x a‖ ≤ nrm s T * nrm s U :=
  (norm_sum_le_of_le _ fun a _ => h a).trans (Real.sum_mul_le_sqrt_mul_sqrt ..)

lemma cs_inner [InnerProductSpace ℝ E] (s) (T U : α → E) : |∑ a ∈ s, ⟪T a, U a⟫| ≤ nrm s T * nrm s U :=
  cs (G := ℝ) T U fun _ => norm_inner_le_norm _ _

lemma nrm_add [InnerProductSpace ℝ E] (s) (T U : α → E) : nrm s (fun a => T a + U a) ≤ nrm s T + nrm s U := by
  refine le_of_sq_le_sq ?_ (add_nonneg (nrm_nonneg ..) (nrm_nonneg ..))
  --> ⊢ (nrm s fun a => T a + U a) ^ 2 ≤ (nrm s T + nrm s U) ^ 2
  simp only [add_sq, nrm_sq, norm_add_sq_real, sum_add_distrib, ← Finset.mul_sum]
  --> ⊢ ∑ x ∈ s, ‖T x‖ ^ 2 + 2 * ∑ i ∈ s, ⟪T i, U i⟫ + ∑ x ∈ s, ‖U x‖ ^ 2 ≤ ∑ a ∈ s, ‖T a‖ ^ 2 + 2 * nrm s T * nrm s U + ∑ a ∈ s, ‖U a‖ ^ 2
  linarith [le_of_abs_le (cs_inner s T U)]

lemma nrm_le {T : α → E} {U : α → F} {c} (h0 : 0 ≤ c) (h : ∀ a, ‖T a‖ ≤ c * ‖U a‖) : nrm s T ≤ c * nrm s U := by
  refine le_of_sq_le_sq ?_ (mul_nonneg h0 (nrm_nonneg ..))
  --> ⊢ nrm s T ^ 2 ≤ (c * nrm s U) ^ 2
  rw [mul_pow, nrm_sq, nrm_sq, Finset.mul_sum]
  --> ⊢ ∑ a ∈ s, ‖T a‖ ^ 2 ≤ ∑ i ∈ s, c ^ 2 * ‖U i‖ ^ 2
  exact sum_le_sum fun a _ => by grw [h a, mul_pow]
end

@[irreducible] def words (k : ℕ) : Finset (List Bool) := (univ : Finset (Fin k → Bool)).map ⟨List.ofFn, List.ofFn_injective⟩

@[simp] lemma mem_words {k w} : w ∈ words k ↔ w.length = k := by
  simp only [words, mem_map]
  --> ⊢ (∃ a ∈ univ, { toFun := List.ofFn, inj' := ⋯ } a = w) ↔ w.length = k
  exact ⟨by rintro ⟨_, -, rfl⟩; simp, by rintro rfl; /-> ⊢ ∃ a ∈ univ, { toFun := List.ofFn, inj' := ⋯ } a = w -/ exact ⟨w.get, by simp⟩⟩

section
variable {E : Type} [AddCommMonoid E] (k j : ℕ) (F : List Bool → E)

lemma sum_words : ∑ w ∈ words k, F w = ∑ s : Fin k → Bool, F (List.ofFn s) := by simp [words]
@[simp] lemma words_zero : words 0 = {[]} := by ext; simp
lemma sum_add : ∑ w ∈ words (k + j), F w = ∑ u ∈ words k, ∑ v ∈ words j, F (u ++ v) := by
  simp [sum_words, ← (Fin.appendEquiv k j).sum_comp, Fintype.sum_prod_type, Fin.appendEquiv]
lemma sum_succ : ∑ w ∈ words (k + 1), F w = ∑ v ∈ words k, ∑ s, F (s :: v) := by
  simp [sum_words, ← (Fin.consEquiv fun _ : Fin (k + 1) => Bool).sum_comp, Fintype.sum_prod_type_right]
lemma sum_snoc : ∑ w ∈ words (k + 1), F w = ∑ v ∈ words k, ∑ s, F (v ++ [s]) := by
  rw [sum_add]; /-> ⊢ ∑ u ∈ words k, ∑ v ∈ words 1, F (u ++ v) = ∑ v ∈ words k, ∑ s, F (v ++ [s]) -/ simp [sum_succ]
lemma sum_rev : ∑ w ∈ words k, F w = ∑ w ∈ words k, F w.reverse :=
  sum_bijective _ List.reverse_bijective (by simp) (by simp)
end

variable [DecidableEq m] [DecidableEq n] (N : Bool → Matrix m m ℝ) (M : Bool → Matrix n n ℝ)

def pr (w : List Bool) : Matrix m m ℝ := (w.map N).prod
@[simp] lemma pr_nil : pr N [] = 1 := rfl
@[simp] lemma pr_cons (s w) : pr N (s :: w) = N s * pr N w := rfl
@[simp] lemma pr_append (u w) : pr N (u ++ w) = pr N u * pr N w := by simp [pr]
lemma pr_rev {N : Bool → Matrix m m ℝ} (h : ∀ s, (N s)ᵀ = N s) (w : List Bool) : pr N w.reverse = (pr N w)ᵀ := by
  induction w <;> simp [*]

/-- The `k`-th power of the mixed transfer operator. -/
def EE (k : ℕ) (X : Matrix m n ℝ) : Matrix m n ℝ := ∑ w ∈ words k, pr N w * X * (pr M w)ᵀ
def kr : Matrix (n × m) (n × m) ℝ := ∑ s, M s ⊗ₖ N s

lemma kr_pow (k) : kr N M ^ k = ∑ w ∈ words k, pr M w ⊗ₖ pr N w := by
  induction k with
  --> ⊢ kr N M ^ 0 = ∑ w ∈ words 0, kroneckerMap (fun x1 x2 => x1 * x2) (pr M w) (pr N w)
  | zero => simp
  --> ih : kr N M ^ k = ∑ w ∈ words k, kroneckerMap (fun x1 x2 => x1 * x2) (pr M w) (pr N w)
  --> ⊢ kr N M ^ (k + 1) = ∑ w ∈ words (k + 1), kroneckerMap (fun x1 x2 => x1 * x2) (pr M w) (pr N w)
  | succ k ih => rw [pow_succ', ih, sum_succ, Finset.mul_sum]; /-> ⊢ ∑ i ∈ words k, kr N M * kroneckerMap (fun x1 x2 => x1 * x2) (pr M i) (pr N i) = ∑ v ∈ words k, ∑ s, kroneckerMap (fun x1 x2 => x1 * x2) (pr M (s :: v)) (pr N (s :: v)) -/ simp [kr, add_mul, mul_kronecker_mul]

lemma vec_EE (k X) : vec (EE N M k X) = kr N M ^ k *ᵥ vec X := by
  simp [kr_pow, EE, vec_sum, sum_mulVec, kronecker_mulVec_vec]
@[simp] lemma EE_zero (X) : EE N M 0 X = X := by simp [EE]
lemma EE_one (X) : EE N M 1 X = ∑ s, N s * X * (M s)ᵀ := by simp [EE, sum_succ]
lemma EE_add (k j X) : EE N M (k + j) X = EE N M k (EE N M j X) := by simp [← vec_inj, vec_EE, pow_add]
lemma EE_succ (k X) : EE N M (k + 1) X = ∑ s, N s * EE N M k X * (M s)ᵀ := by rw [add_comm, EE_add, EE_one]
lemma EE_sub (k X Y) : EE N M k (X - Y) = EE N M k X - EE N M k Y := by simp [← vec_inj, vec_EE, mulVec_sub]
lemma EE_smul (k) (c : ℝ) (X) : EE N M k (c • X) = c • EE N M k X := by simp [EE, smul_sum]
lemma EE_T (k X) : (EE N M k X)ᵀ = EE M N k Xᵀ := by simp [EE, transpose_sum, Matrix.mul_assoc]
lemma kr_trace (k) : trace (kr N M ^ k) = ∑ w ∈ words k, trace (pr M w) * trace (pr N w) := by simp [kr_pow, trace_kronecker]

variable {N M}

lemma kr_symm (hN : ∀ s, (N s)ᵀ = N s) (hM : ∀ s, (M s)ᵀ = M s) : (kr N M)ᵀ = kr N M := by
  simp [kr, ← kroneckerMap_transpose, hN, hM]

lemma EE_symm (hN : ∀ s, (N s)ᵀ = N s) (hM : ∀ s, (M s)ᵀ = M s) (k X Y) : ⟪EE N M k X, Y⟫ = ⟪X, EE N M k Y⟫ := by
  simp only [inner_vec, vec_EE, dotProduct_mulVec, ← mulVec_transpose, transpose_pow, kr_symm hN hM]

def pur (X : Matrix l o ℝ) : ℝ := ‖X * Xᵀ‖ ^ 2 / (‖X‖ ^ 2) ^ 2

lemma pur_smul (X : Matrix l o ℝ) {c : ℝ} (h : c ≠ 0) : pur (c • X) = pur X := by
  simp [pur, norm_smul, mul_pow]; /-> ⊢ c ^ 2 * (c ^ 2 * ‖X * Xᵀ‖ ^ 2) / ((c ^ 2) ^ 2 * (‖X‖ ^ 2) ^ 2) = ‖X * Xᵀ‖ ^ 2 / (‖X‖ ^ 2) ^ 2 -/ field_simp

lemma pur_mul (A : Matrix l n ℝ) (B : Matrix o n ℝ) :
    pur (A * Bᵀ) = trace ((Aᵀ * A * (Bᵀ * B)) ^ 2) / trace (Aᵀ * A * (Bᵀ * B)) ^ 2 := by
  simp only [pur, ← real_inner_self_eq_norm_sq, inner_tr, sq (_ * _), transpose_mul, transpose_transpose, Matrix.mul_assoc]
  --> ⊢ (A * (Bᵀ * (B * (Aᵀ * (A * (Bᵀ * (B * Aᵀ))))))).trace / (B * (Aᵀ * (A * Bᵀ))).trace ^ 2 = (Aᵀ * (A * (Bᵀ * (B * (Aᵀ * (A * (Bᵀ * B))))))).trace / (Aᵀ * (A * (Bᵀ * B))).trace ^ 2
  rw [trace_mul_comm Aᵀ, trace_mul_comm B]
  --> ⊢ … / (Aᵀ * (A * Bᵀ) * B).trace ^ 2 = (A * (Bᵀ * (B * (Aᵀ * (A * (Bᵀ * B))))) * Aᵀ).trace / (Aᵀ * (A * (Bᵀ * B))).trace ^ 2
  simp only [Matrix.mul_assoc]

lemma pur_symm {X : Matrix n n ℝ} (h : Xᵀ = X) : pur X = trace ((X * X) ^ 2) / trace (X * X) ^ 2 := by
  simpa [h] using pur_mul X (1 : Matrix n n ℝ)

lemma pur_lip {X : Matrix l o ℝ} (h : ‖X‖ = 1) (c : ℝ) (Y) : |pur X - pur Y| ≤ 8 * ‖X - c • Y‖ := by
  have a {X : Matrix l o ℝ} (h : ‖X‖ = 1) : ‖X * Xᵀ‖ ≤ 1 := by simpa [h] using nmul X Xᵀ
  have b (X : Matrix l o ℝ) : 0 ≤ pur X ∧ pur X ≤ 1 := ⟨by unfold pur; /-> h : ‖X✝‖ = 1  ⊢ 0 ≤ ‖X * Xᵀ‖ ^ 2 / (‖X‖ ^ 2) ^ 2 -/ positivity,
    div_le_one_of_le₀ (by grw [nmul, nT, ← sq]) (by positivity)⟩
  by_cases h0 : c • Y = 0
  --> h0 : c • Y = 0
  · simp only [h0, sub_zero, h]; /-> ⊢ |pur X - pur Y| ≤ 8 * 1 -/ grind [b X, b Y]
  --> h0 : ¬c • Y = 0
  rw [← pur_smul Y (left_ne_zero_of_smul h0)]
  --> ⊢ |pur X - pur (c • Y)| ≤ 8 * ‖X - c • Y‖
  generalize c • Y = Y at *
  --> h0 : ¬Y = 0  ⊢ |pur X - pur Y| ≤ 8 * ‖X - Y‖
  have h1 := norm_ne_zero_iff.2 h0
  --> h1 : ‖Y‖ ≠ 0
  have h2 : ‖‖Y‖⁻¹ • Y‖ = 1 := by simp [norm_smul, h1]
  rw [← pur_smul Y (inv_ne_zero h1)]
  --> ⊢ |pur X - pur (‖Y‖⁻¹ • Y)| ≤ 8 * ‖X - Y‖
  set V := ‖Y‖⁻¹ • Y
  --> ⊢ |pur X - pur V| ≤ 8 * ‖X - Y‖
  have h3 : ‖X - V‖ ≤ 2 * ‖X - Y‖ := by
    grw [show X - V = X - Y - (‖X‖ - ‖Y‖) • V by simp [V, h, sub_smul, h1], norm_sub_le, norm_smul, h2, Real.norm_eq_abs,
      abs_norm_sub_norm_le]
    --> ⊢ ‖X - Y‖ + ‖X - Y‖ * 1 ≤ 2 * ‖X - Y‖
    linarith
  have h4 : ‖X * Xᵀ - V * Vᵀ‖ ≤ 2 * ‖X - V‖ := by
    grw [norm_sub_le_norm_sub_add_norm_sub _ (X * Vᵀ), ← Matrix.mul_sub, ← Matrix.sub_mul, nmul, nmul, ← transpose_sub, nT, nT, h, h2]
    --> ⊢ 1 * ‖X - V‖ + ‖X - V‖ * 1 ≤ 2 * ‖X - V‖
    linarith
  simp only [pur, h, h2, one_pow, div_one, sq_sub_sq, abs_mul]
  --> ⊢ |‖X * Xᵀ‖ + ‖V * Vᵀ‖| * |‖X * Xᵀ‖ - ‖V * Vᵀ‖| ≤ 8 * ‖X - Y‖
  grw [abs_norm_sub_norm_le, abs_of_nonneg (by positivity), a h, a h2, h4, h3]
  --> ⊢ (1 + 1) * (2 * (2 * ‖X - Y‖)) ≤ 8 * ‖X - Y‖
  linarith

end Pur

end
end

section -- P.Mps

/-! The Trotterised ground state is a matrix product state with a gapped transfer matrix. -/
noncomputable section
namespace Pur
open Finset Real Problem Matrix Kronecker RealInnerProductSpace

abbrev spins (n : ℕ) := Equiv.refl (Fin (n + 1) → Bool)
def line {n} (x : Fin (n + 1) → Bool) : ℝ := ∑ i : Fin n, Z (x i.castSucc) * Z (x i.succ)
/-- Minus the potential of a ring (`j`) or an open chain. -/
def pot (n) (j : Bool) (x : Fin (n + 1) → Bool) : ℝ :=
  line x + j.toNat * (Z (x (Fin.last n)) * Z (x 0)) + mag (spins n) x / 20

lemma pot_col (n j) (δ) (h : δ > 0) : Col (spins n) δ fun x => δ * pot n j x := by
  refine ⟨h.le, .addRight 1, Fin.snoc (fun _ => δ) (δ * j.toNat), δ / 20, by positivity, ?_, fun x => ?_⟩
  --> ⊢ ∀ (w : Fin (n + 1)), 0 ≤ Fin.snoc (fun x => δ) (δ * ↑j.toNat) w ∧ Fin.snoc (fun x => δ) (δ * ↑j.toNat) w ≤ δ
  · cases j <;> simp [Fin.forall_fin_succ', h.le]
  --> x : Fin (n + 1) → Bool
  --> ⊢ (fun x => δ * pot n j x) x = bonds (spins n) (Equiv.addRight 1) (Fin.snoc (fun x => δ) (δ * ↑j.toNat)) x + δ / 20 * mag (spins n) x
  · simp [bonds, Fin.sum_univ_castSucc, pot, line, ← Finset.mul_sum]; /-> ⊢ δ * (∑ i, Z (x i.castSucc) * Z (x i.succ) + ↑j.toNat * (Z (x (Fin.last n)) * Z (x 0)) + mag (spins n) x / 20) = δ * ∑ i, Z (x i.castSucc) * Z (x i.succ) + δ * ↑j.toNat * (Z (x (Fin.last n)) * Z (x 0)) + δ / 20 * mag (spins n) x -/ ring

def gs (n j) := (exists_ground _ (pot_col n j)).choose

variable {D : Type} [Fintype D] [DecidableEq D]

def ones : Matrix D D ℝ := of fun _ _ => 1

def site (M : ℕ) (δ K q r : ℝ) (s : Bool) := mk (spins M) r *
  diagonal (fun τ => (1 + q * (Z (τ 0) * Z s)) / 2 * exp (K * line τ + δ / 20 * mag (spins M) τ)) * mk (spins M) r

variable {δ K q r : ℝ}

lemma site_amp (hK : (1 - δ * (6 / 5)) * (1 - δ * (6 / 5)) = tanh K) (hr : r * r = tanh δ) (M n j) : ∃ c, ∀ s,
    (trot (spins n) (pot n j) δ ^ (M + 1) *ᵥ 1) s = c * trace (cond j 1 ones * pr (site M δ K (1 - δ * (6 / 5)) r) (List.ofFn s)) := by
  obtain ⟨c, -, h1⟩ := tm_pow (spins n) hK (fun x => δ * pot n j x) M
  --> c : ℝ
  --> h1 : ∀ (u v : (Fin (n + 1) → Bool) → ℝ), u ⬝ᵥ (tm (spins n) (1 - δ * (6 / 5)) (1 - δ * (6 / 5)) fun x => δ * pot n j x) ^ (M + 1) *ᵥ v = c * Zs (chain (spins n) M K fun x => δ * pot n j x) fun σ => (mk (spins n) (1 - δ * (6 / 5)) *ᵥ u) (σ 0) * (mk (spins n) (1 - δ * (6 / 5)) *ᵥ v) (σ (Fin.last M))
  obtain ⟨a, a0, ha⟩ : ∃ a > 0, ∀ x y, (mk (spins M) r * cond j 1 (ones (D := Fin (M + 1) → Bool)) * mk (spins M) r) x y = a * exp (δ * j.toNat * ovl (spins M) x y) := by
    cases j
    --> h1 : ∀ (u v : (Fin (n + 1) → Bool) → ℝ), u ⬝ᵥ (tm (spins n) (1 - δ * (6 / 5)) (1 - δ * (6 / 5)) fun x => δ * pot n false x) ^ (M + 1) *ᵥ v = c * Zs (chain (spins n) M K fun x => δ * pot n false x) …
    --> ⊢ ∃ a > 0, ∀ (x y : Fin (M + 1) → Bool), ((mk (spins M) r * bif false then 1 else ones) * mk (spins M) r) x y = a * rexp (δ * ↑false.toNat * ovl (spins M) x y)
    · simp [show ones = vecMulVec (1 : (Fin (M + 1) → Bool) → ℝ) 1 by ext; simp [ones], mul_vecMulVec, vecMulVec_mul,
        ← mulVec_transpose, -vecMulVec_one, -one_vecMulVec, vecMulVec_apply]
    --> h1 : ∀ (u v : (Fin (n + 1) → Bool) → ℝ), u ⬝ᵥ (tm (spins n) (1 - δ * (6 / 5)) (1 - δ * (6 / 5)) fun x => δ * pot n true x) ^ (M + 1) *ᵥ v = c * Zs (chain (spins n) M K fun x => δ * pot n true x) …
    --> ⊢ ∃ a > 0, ∀ (x y : Fin (M + 1) → Bool), ((mk (spins M) r * bif true then 1 else ones) * mk (spins M) r) x y = a * rexp (δ * ↑true.toNat * ovl (spins M) x y)
    · simp [mk_mul, hr, mk_tanh, cosh_pos]
  refine ⟨c / a / ((2 * cosh δ)⁻¹ ^ (M + 1)) ^ n, fun s => ?_⟩
  --> s : Fin (n + 1) → Bool  ⊢ … = c / a / ((2 * cosh δ)⁻¹ ^ (M + 1)) ^ n * …
  rw [← single_one_dotProduct s (_ *ᵥ 1), trot, h1, pr, List.map_ofFn, Function.comp_def]
  --> ⊢ (c * Zs (chain (spins n) M K fun x => δ * pot n j x) fun σ => (mk (spins n) (1 - δ * (6 / 5)) *ᵥ Pi.single s 1) (σ 0) * (mk (spins n) (1 - δ * (6 / 5)) *ᵥ 1) (σ (Fin.last M))) = … * ((bif j then 1 else ones) * (List.ofFn fun x => site M δ K (1 - δ * (6 / 5)) r (s x)).prod).trace
  simp only [site, path_sum, ha, mk_mul, hr, mk_tanh, Zs, Finset.mul_sum]
  --> ⊢ ∑ i, c * (rexp (chain (spins n) M K (fun x => δ * pot n j x) i) * (… (i 0) * … (i (Fin.last M)))) = ∑ i, … * ((a * rexp (δ * ↑j.toNat * ovl (spins M) (i (Fin.last n)) (i 0)) * ∏ i_1, (1 + (1 - δ * (6 / 5)) * (Z (i i_1 0) * Z (s i_1))) / 2 * rexp (K * line (i i_1) + δ / 20 * mag (spins M) (i i_1))) * ∏ x, (2 * cosh δ)⁻¹ ^ Fintype.card (Fin (M + 1)) * rexp (δ * ovl (spins M) (i x.castSucc) (i x.succ)))
  refine Fintype.sum_equiv (.piComm _) _ _ fun σ => ?_
  --> σ : Fin (M + 1) → Fin (n + 1) → Bool  ⊢ (long)
  have : chain (spins n) M K (fun x => δ * pot n j x) σ = δ * j.toNat * ovl (spins M) (σ · (Fin.last n)) (σ · 0) +
      ∑ i, (K * line (σ · i) + δ / 20 * mag (spins M) (σ · i)) + ∑ i : Fin n, δ * ovl (spins M) (σ · i.castSucc) (σ · i.succ) := by
    simp only [chain, pot, line, mag, ovl, sum_add_distrib, ← Finset.mul_sum, ← sum_div, Equiv.refl_apply]
    --> ⊢ δ * (∑ x, ∑ i, Z (σ x i.castSucc) * Z (σ x i.succ) + ↑j.toNat * ∑ i, Z (σ i (Fin.last n)) * Z (σ i 0) + (∑ i, ∑ w, Z (σ i w)) / 20) + K * ∑ i, ∑ w, Z (σ i.castSucc w) * Z (σ i.succ w) = δ * ↑j.toNat * ∑ w, Z (σ w (Fin.last n)) * Z (σ w 0) + (K * ∑ i, ∑ x, Z (σ x.castSucc i) * Z (σ x.succ i) + δ / 20 * ∑ i, ∑ w, Z (σ w i)) + δ * ∑ i, ∑ w, Z (σ w i.castSucc) * Z (σ w i.succ)
    rw [sum_comm, sum_comm (f := fun a b => Z (σ a b)), sum_comm (γ := Fin M)]
    --> ⊢ δ * (∑ y, ∑ x, Z (σ x y.castSucc) * Z (σ x y.succ) + … + (∑ y, ∑ x, Z (σ x y)) / 20) + K * ∑ y, ∑ x, Z (σ x.castSucc y) * Z (σ x.succ y) = …
    ring
  rw [this, exp_add, exp_add, exp_sum, exp_sum]
  simp only [prod_mul_distrib, Fin.prod_const, Fintype.card_fin, mk_vec_one, mulVec_single_one, col_apply, Pi.one_apply,
    show Equiv.piComm (fun _ _ => Bool) σ = fun i k => σ k i from rfl]
  simp only [mk, of_apply, Equiv.refl_apply]
  field_simp
  --> ⊢ (c * ∏ x, rexp (((K * line fun x_1 => σ x_1 x) * 20 + δ * mag (spins M) fun x_1 => σ x_1 x) / 20)) * ∏ x, (5 + (5 - δ * 6) * Z (σ 0 x) * Z (s x)) / (5 * 2) = (c * ∏ x, (5 + (5 - δ * 6) * Z (σ 0 x) * Z (s x)) / (5 * 2)) * ∏ x, rexp (((K * 20 * line fun k => σ k x) + δ * mag (spins M) fun k => σ k x) / 20)
  ring_nf

lemma site_kr (hδ : 0 < δ) (h0 : 0 < K) (hK : q * q = tanh K) (M r) : ∃ U, Col (two (spins M)) K U ∧
    kr (site M δ K q r) (site M δ K q r) = (2 * cosh K)⁻¹ • tm (two (spins M)) r r U := by
  refine ⟨_, ⟨h0.le, (Equiv.sumCongr (.subRight 1) (.addRight 1)).trans (.swap (.inl (Fin.last M)) (.inr 0)),
    Sum.elim (fun _ => K) (Fin.snoc (fun _ => K) 0), δ / 20, by positivity, by simp [Fin.forall_fin_succ', h0.le], fun _ => rfl⟩, ?_⟩
  --> ⊢ … = (2 * cosh K)⁻¹ • tm (two (spins M)) r r fun x => bonds (two (spins M)) (((Equiv.subRight 1).sumCongr (Equiv.addRight 1)).trans (Equiv.swap (Sum.inl (Fin.last M)) (Sum.inr 0))) ((fun x => K) ⊕ᵥ Fin.snoc (fun x => K) 0) x + δ / 20 * mag (two (spins M)) x
  simp only [kr, site, tm, mk_two, mul_kronecker_mul, diagonal_kronecker_diagonal, Fintype.sum_bool, ← add_mul, ← mul_add, diagonal_add]
  rw [← Matrix.smul_mul, ← Matrix.mul_smul, ← diagonal_smul]
  congr! 3
  ext ⟨x, y⟩
  --> x y : Fin (M + 1) → Bool  ⊢ (long)
  have e1 (i : Fin M) : i.succ - 1 = i.castSucc := by simp [sub_eq_iff_eq_add]
  have e2 : -1 = Fin.last M := neg_eq_of_add_eq_zero_left (Fin.last_add_one M)
  trans (2 * cosh K)⁻¹ * exp (K * (Z (x 0) * Z (y 0)) + (K * line x + δ / 20 * mag (spins M) x) + (K * line y + δ / 20 * mag (spins M) y))
  · rw [tanh_eq_sinh_div_cosh, eq_div_iff (cosh_pos K).ne'] at hK
    --> hK : q * q * cosh K = sinh K  ⊢ (long)
    simp only [exp_add]
    cases x 0 <;> cases y 0 <;> simp [← cosh_add_sinh K, ← cosh_sub_sinh K, ← hK] <;> field_simp <;> ring
  --> ⊢ (2 * cosh K)⁻¹ * rexp (K * (Z (x 0) * Z (y 0)) + (K * line x + δ / 20 * mag (spins M) x) + (K * line y + δ / 20 * mag (spins M) y)) = ((2 * cosh K)⁻¹ • fun x => rexp (… + δ / 20 * mag (two (spins M)) x)) (x, y)
  · refine congrArg ((2 * cosh K)⁻¹ * exp ·) ?_
    --> ⊢ … + … = bonds (two (spins M)) … … (x, y) + δ / 20 * mag (two (spins M)) (x, y)
    rw [bonds, Fintype.sum_sum_type, Fin.sum_univ_succ, Fin.sum_univ_castSucc]
    simp [e1, e2, Equiv.swap_apply_def, mag, line, ← Finset.mul_sum, mul_comm (Z (x (Fin.succ _)))]
    --> ⊢ K * (Z (x 0) * Z (y 0)) + (K * ∑ i, Z (x i.castSucc) * Z (x i.succ) + δ / 20 * ∑ w, Z (x w)) + (K * ∑ i, Z (y i.castSucc) * Z (y i.succ) + δ / 20 * ∑ w, Z (y w)) = K * (Z (x 0) * Z (y 0)) + K * ∑ i, Z (x i.castSucc) * Z (x i.succ) + K * ∑ i, Z (y i.castSucc) * Z (y i.succ) + δ / 20 * (∑ w, Z (x w) + ∑ w, Z (y w))
    ring

/-- What is known, without any numerics, about a matrix product state that is close to the ground states of up to `2 m` sites. -/
structure Gapped (m : ℕ) (N : Bool → Matrix D D ℝ) (Λ : Matrix D D ℝ) : Prop where
  unit : ‖Λ‖ = 1
  mix : ∀ k X Y, |⟪X, EE N N k Y⟫ - ⟪Λ, X⟫ * ⟪Λ, Y⟫| ≤ 0.834 ^ k * ((‖X‖ ^ 2 + ‖Y‖ ^ 2) / 2)
  fix : ∀ k, EE N N k Λ = Λ
  low : ∀ k, 1 ≤ trace (kr N N ^ k)
  high : ∀ k, trace (kr N N ^ (k + 1 + (k + 1))) ≤ exp (3200 * m ^ 2 * 0.834 ^ k)
  ends : ∀ k ≥ 3, ∃ c : ℝ, ‖Λ - c • EE N N (k + 1) ones‖ ^ 2 ≤ 3200 * m ^ 2 * 0.834 ^ k

lemma gapped_of {m : ℕ} {N : Bool → Matrix D D ℝ} {ν v p} (hN : ∀ s, (N s)ᵀ = N s) (h : Eig (kr N N) ν v) (h1 : ν p = 1)
    (h2 : 1 ≤ |v p ⬝ᵥ 1|) (h3 : ∀ i, 0 ≤ ν i) (h4 : ∀ i ≠ p, |ν i| ≤ 0.834)
    (h5 : ∀ k, (1 ⬝ᵥ kr N N ^ (k + 1) *ᵥ 1) ^ 2 * trace (kr N N ^ (k + 1 + (k + 1))) ≤
      (1 ⬝ᵥ kr N N ^ (k + 1 + (k + 1)) *ᵥ 1) ^ 2 * exp (3200 * m ^ 2 * 0.834 ^ k)) : ∃ Λ, Gapped m N Λ := by
  obtain ⟨Λ, hΛ⟩ := vec_bijective.2 (v p)
  --> Λ : Matrix D D ℝ;  hΛ : Λ.vec = v p
  have u : ‖Λ‖ = 1 := by simp [norm_eq_sqrt_real_inner, inner_vec, hΛ, h.orth, -inner_self_eq_norm_sq_to_K]
  have low (k) : 1 ≤ trace (kr N N ^ k) := by simpa [h.trace, h1] using single_le_sum (fun i _ => pow_nonneg (h3 i) k) (mem_univ p)
  set r := fun k => ∑ i ∈ univ.erase p, ν i ^ k * (v i ⬝ᵥ 1) ^ 2
  have z (k) : 1 ⬝ᵥ kr N N ^ k *ᵥ 1 = (v p ⬝ᵥ 1) ^ 2 + r k := by simp [r, h.form, h1, sq]
  have r0 (k) : 0 ≤ r k := sum_nonneg fun i _ => by have := h3 i; /-> k : ℕ;  i : D × D;  x✝ : i ∈ univ.erase p;  this : 0 ≤ ν i  ⊢ 0 ≤ ν i ^ k * (v i ⬝ᵥ 1) ^ 2 -/ positivity
  have r2 (k) : 2 * r (k + 4 + (k + 4)) ≤ r (k + 4) := by
    rw [Finset.mul_sum]
    --> ⊢ ∑ i ∈ univ.erase p, 2 * (ν i ^ (k + 4 + (k + 4)) * (v i ⬝ᵥ 1) ^ 2) ≤ r (k + 4)
    refine sum_le_sum fun i hi => ?_
    --> i : D × D;  hi : i ∈ univ.erase p
    --> ⊢ 2 * (ν i ^ (k + 4 + (k + 4)) * (v i ⬝ᵥ 1) ^ 2) ≤ ν i ^ (k + 4) * (v i ⬝ᵥ 1) ^ 2
    have := h3 i
    --> this : 0 ≤ ν i
    have a : 2 * ν i ^ (k + 4) ≤ 1 := by
      grw [le_of_abs_le (h4 i (ne_of_mem_erase hi)), pow_add, pow_le_one₀ (n := k)] <;> norm_num
    grw [pow_add _ (k + 4), ← mul_assoc, ← mul_assoc, a, one_mul]
  have r1 (k) : r (k + k) ≤ r k := sum_le_sum fun i hi => mul_le_mul_of_nonneg_right
    (pow_le_pow_of_le_one (h3 i) (by linarith [le_of_abs_le (h4 i (ne_of_mem_erase hi))]) (by simp)) (sq_nonneg _)
  have c0 : v p ⬝ᵥ 1 ≠ 0 := by grind
  simp only [z] at h5
  --> h5 : ∀ (k : ℕ), ((v p ⬝ᵥ 1) ^ 2 + r (k + 1)) ^ 2 * (kr N N ^ (k + 1 + (k + 1))).trace ≤ ((v p ⬝ᵥ 1) ^ 2 + r (k + 1 + (k + 1))) ^ 2 * rexp (3200 * ↑m ^ 2 * 0.834 ^ k)
  refine ⟨Λ, u, fun k X Y => ?_, fun k => by simp [← vec_inj, vec_EE, hΛ, h.pow, h.orth, h1], low, fun k => ?_, fun k hk => ⟨v p ⬝ᵥ 1 / ((v p ⬝ᵥ 1) ^ 2 + r (k + 1 + (k + 1))), ?_⟩⟩
  --> k : ℕ;  X Y : Matrix D D ℝ
  --> ⊢ |⟪X, EE N N k Y⟫ - ⟪Λ, X⟫ * ⟪Λ, Y⟫| ≤ 0.834 ^ k * ((‖X‖ ^ 2 + ‖Y‖ ^ 2) / 2)
  · simpa only [← real_inner_self_eq_norm_sq, inner_vec, vec_EE, hΛ, h1, one_pow, one_mul] using h.rank_one (by norm_num) h4 k (vec X) (vec Y)
  --> k : ℕ  ⊢ (kr N N ^ (k + 1 + (k + 1))).trace ≤ rexp (3200 * ↑m ^ 2 * 0.834 ^ k)
  all_goals
    have a := r0 (k + 1 + (k + 1))
    have b := low (k + 1 + (k + 1))
    specialize h5 k
  --> h5 : ((v p ⬝ᵥ 1) ^ 2 + r (k + 1)) ^ 2 * (kr N N ^ (k + 1 + (k + 1))).trace ≤ ((v p ⬝ᵥ 1) ^ 2 + r (k + 1 + (k + 1))) ^ 2 * rexp (3200 * ↑m ^ 2 * 0.834 ^ k)
  --> a : 0 ≤ r (k + 1 + (k + 1));  b : 1 ≤ (kr N N ^ (k + 1 + (k + 1))).trace
  · grw [← r1 (k + 1)] at h5
    --> h5 : … * (kr N N ^ (k + 1 + (k + 1))).trace ≤ ((v p ⬝ᵥ 1) ^ 2 + r (k + 1 + (k + 1))) ^ 2 * rexp (3200 * ↑m ^ 2 * 0.834 ^ k)
    exact le_of_mul_le_mul_left h5 (by positivity)
  --> h5 : ((v p ⬝ᵥ 1) ^ 2 + r (k + 1)) ^ 2 * (kr N N ^ (k + 1 + (k + 1))).trace ≤ ((v p ⬝ᵥ 1) ^ 2 + r (k + 1 + (k + 1))) ^ 2 * rexp (3200 * ↑m ^ 2 * 0.834 ^ k)
  --> hk : k ≥ 3;  a : 0 ≤ r (k + 1 + (k + 1));  b : 1 ≤ (kr N N ^ (k + 1 + (k + 1))).trace
  --> ⊢ ‖Λ - (v p ⬝ᵥ 1 / ((v p ⬝ᵥ 1) ^ 2 + r (k + 1 + (k + 1)))) • EE N N (k + 1) ones‖ ^ 2 ≤ 3200 * ↑m ^ 2 * 0.834 ^ k
  rw [norm_sub_sq_real, u, norm_smul, mul_pow, ← real_inner_self_eq_norm_sq (EE N N _ _), EE_symm hN hN, ← EE_add, inner_smul_right]
  --> ⊢ 1 ^ 2 - 2 * (v p ⬝ᵥ 1 / … * ⟪Λ, EE N N (k + 1) ones⟫) + ‖v p ⬝ᵥ 1 / ((v p ⬝ᵥ 1) ^ 2 + r (k + 1 + (k + 1)))‖ ^ 2 * ⟪ones, EE N N (k + 1 + (k + 1)) ones⟫ ≤ 3200 * ↑m ^ 2 * 0.834 ^ k
  simp only [inner_vec, vec_EE, hΛ, show vec (ones (D := D)) = 1 from rfl, z, norm_eq_abs, sq_abs]
  --> ⊢ 1 ^ 2 - 2 * (… * v p ⬝ᵥ kr N N ^ (k + 1) *ᵥ 1) + (v p ⬝ᵥ 1 / …) ^ 2 * ((v p ⬝ᵥ 1) ^ 2 + r (k + 1 + (k + 1))) ≤ 3200 * ↑m ^ 2 * 0.834 ^ k
  rw [show v p ⬝ᵥ kr N N ^ (k + 1) *ᵥ 1 = v p ⬝ᵥ 1 by simp [h.form, h.orth, h1]]
  --> ⊢ 1 ^ 2 - 2 * (… * v p ⬝ᵥ 1) + … ≤ 3200 * ↑m ^ 2 * 0.834 ^ k
  set y := (v p ⬝ᵥ 1) ^ 2 + r (k + 1 + (k + 1))
  --> ⊢ 1 ^ 2 - 2 * (v p ⬝ᵥ 1 / y * v p ⬝ᵥ 1) + (v p ⬝ᵥ 1 / y) ^ 2 * y ≤ 3200 * ↑m ^ 2 * 0.834 ^ k
  have y0 : 0 < y := by positivity
  set x := r (k + 1 + (k + 1)) / y
  have x0 : 0 ≤ x := by positivity
  have x1 : x ≤ 1 := (div_le_one y0).2 (le_add_of_nonneg_left (sq_nonneg _))
  refine le_trans (b := x) (le_of_eq (by simp only [x]; field_simp; ring)) ?_
  --> ⊢ x ≤ 3200 * ↑m ^ 2 * 0.834 ^ k
  obtain ⟨j, rfl⟩ := Nat.exists_eq_add_of_le' hk
  --> j : ℕ;  hk : j + 3 ≥ 3;  a : 0 ≤ r (j + 3 + 1 + (j + 3 + 1))
  --> b : 1 ≤ (kr N N ^ (j + 3 + 1 + (j + 3 + 1))).trace
  --> h5 : ((v p ⬝ᵥ 1) ^ 2 + r (j + 3 + 1)) ^ 2 * (kr N N ^ (j + 3 + 1 + (j + 3 + 1))).trace ≤ y ^ 2 * rexp (3200 * ↑m ^ 2 * 0.834 ^ (j + 3))
  --> ⊢ x ≤ 3200 * ↑m ^ 2 * 0.834 ^ (j + 3)
  have c : y * (1 + x) ≤ (v p ⬝ᵥ 1) ^ 2 + r (j + 3 + 1) := by
    rw [mul_add, mul_div_cancel₀ _ y0.ne']; /-> ⊢ y * 1 + r (j + 3 + 1 + (j + 3 + 1)) ≤ (v p ⬝ᵥ 1) ^ 2 + r (j + 3 + 1) -/ linarith [r2 j]
  grw [← b, ← c, mul_one, mul_pow, mul_le_mul_iff_right₀ (by positivity), ← log_le_iff_le_exp (by positivity), log_pow,
    ← le_log_one_add_of_nonneg x0] at h5
  --> h5 : ↑2 * (2 * x / (x + 2)) ≤ 3200 * ↑m ^ 2 * 0.834 ^ (j + 3)
  refine le_trans ?_ h5
  --> ⊢ x ≤ ↑2 * (2 * x / (x + 2))
  field_simp; push_cast; /-> ⊢ x * (x + 2) ≤ x * 2 * 2 -/ nlinarith

structure Prior (m : ℕ) (N : Bool → Matrix D D ℝ) (Λ : Matrix D D ℝ) : Prop extends Gapped m N Λ where
  symm : ∀ s, (N s)ᵀ = N s
  near : ∀ n < 2 * m, ∀ j, ∃ c, ∀ s, |c * trace (cond j 1 ones * pr N (List.ofFn s)) - gs n j s| ≤ 2 * (1 / 5) ^ m

theorem exists_prior {m} (hm : 1 ≤ m) : ∃ M N Λ, Prior (D := Fin (M + 1) → Bool) m N Λ := by
  have m1 : (1 : ℝ) ≤ m := by exact_mod_cast hm
  obtain ⟨δ, ⟨d0, d1⟩, hδ⟩ := ((small_Ioo (c := 0.0001) (by norm_num)).and (Filter.eventually_all.2 fun x : Fin (2 * m) × Bool =>
    (exists_ground _ (pot_col x.1 x.2)).choose_spec.choose_spec.2 (m * 3))).exists
  --> δ : ℝ
  --> hδ : ∀ (i : Fin (2 * m) × Bool) (k : ℕ), 3 * (↑m * 3) ≤ ↑k * δ → ∃ c, ∀ (s : Fin (↑i.1 + 1) → Bool), |c * (trot (spins ↑i.1) (pot (↑i.1) i.2) δ ^ k *ᵥ 1) s - ⋯.choose s| ≤ rexp (-(↑m * 3)) * (↑(Fintype.card (Fin (↑i.1 + 1) → Bool)) + 1)
  --> d0 : 0 < δ;  d1 : δ < 1e-4
  obtain ⟨M, M1, M2⟩ : ∃ M : ℕ, M * δ ≤ 9 * m ∧ 9 * m < (M + 1) * δ :=
    ⟨⌊9 * m / δ⌋₊, (le_div_iff₀ d0).1 (Nat.floor_le (by positivity)), (div_lt_iff₀ d0).1 (Nat.lt_floor_add_one _)⟩
  obtain ⟨K, K0, hK⟩ := exists_tanh (t := (1 - δ * (6 / 5)) * (1 - δ * (6 / 5))) (by nlinarith) (by nlinarith)
  --> K : ℝ;  K0 : K > 0;  hK : (1 - δ * (6 / 5)) * (1 - δ * (6 / 5)) = tanh K
  have t0 := tanh_pos d0
  --> t0 : 0 < tanh δ
  have hr := mul_self_sqrt t0.le
  --> hr : √(tanh δ) * √(tanh δ) = tanh δ
  have hθ : tanh δ * exp (2 * K) ≤ 0.834 := by
    have a (x) : exp (2 * x) * (1 - tanh x) = 1 + tanh x := by rw [tanh_eq, exp_neg, two_mul, exp_add]; field_simp; /-> ⊢ rexp x ^ 2 * (rexp x ^ 2 + 1 - (rexp x ^ 2 - 1)) = rexp x ^ 2 + 1 + (rexp x ^ 2 - 1) -/ ring
    have b : tanh δ ≤ 1.0002 * δ := by
      have := mul_le_mul_of_nonneg_right (one_sub_le_exp_neg (2 * δ)) (show 0 ≤ 1 + tanh δ by positivity)
      --> this : (1 - 2 * δ) * (1 + tanh δ) ≤ rexp (-(2 * δ)) * (1 + tanh δ)
      nth_rw 2 [← a] at this
      --> this : (1 - 2 * δ) * (1 + tanh δ) ≤ rexp (-(2 * δ)) * (rexp (2 * δ) * (1 - tanh δ))
      rw [exp_neg, inv_mul_cancel_left₀ (exp_ne_zero _)] at this
      --> this : (1 - 2 * δ) * (1 + tanh δ) ≤ 1 - tanh δ
      nlinarith only [this, d1, t0]
    have c := (a K).trans_le (add_le_add le_rfl (tanh_lt_one K).le)
    --> c : rexp (2 * K) * (1 - tanh K) ≤ 1 + 1
    rw [← hK] at c
    --> c : rexp (2 * K) * (1 - (1 - δ * (6 / 5)) * (1 - δ * (6 / 5))) ≤ 1 + 1
    grw [b]
    --> ⊢ 1.0002 * δ * rexp (2 * K) ≤ 0.834
    nlinarith only [c, d1, mul_pos d0 (exp_pos (2 * K))]
  obtain ⟨U, hU, hE⟩ := site_kr d0 K0 hK M √(tanh δ)
  --> U : (Fin (M + 1) → Bool) × (Fin (M + 1) → Bool) → ℝ;  hU : Col (two (spins M)) K U
  --> hE : kr (site M δ K (1 - δ * (6 / 5)) √(tanh δ)) (site M δ K (1 - δ * (6 / 5)) √(tanh δ)) = (2 * cosh K)⁻¹ • tm (two (spins M)) (√(tanh δ)) (√(tanh δ)) U
  obtain ⟨ν, v, h⟩ := exists_eig (T := tm (two (spins M)) √(tanh δ) √(tanh δ) U) tm_symm
  --> ν : (Fin (M + 1) → Bool) × (Fin (M + 1) → Bool) → ℝ
  --> v : (Fin (M + 1) → Bool) × (Fin (M + 1) → Bool) → (Fin (M + 1) → Bool) × (Fin (M + 1) → Bool) → ℝ
  --> h : Eig (tm (two (spins M)) (√(tanh δ)) (√(tanh δ)) U) ν v
  obtain ⟨p, p0, c1, n0, gap⟩ := hU.gap d0 hr (by linarith) h
  --> p : (Fin (M + 1) → Bool) × (Fin (M + 1) → Bool);  p0 : 0 < ν p;  c1 : 1 ≤ |v p ⬝ᵥ 1|
  --> n0 : ∀ (i : (Fin (M + 1) → Bool) × (Fin (M + 1) → Bool)), 0 ≤ ν i
  --> gap : ∀ (i : (Fin (M + 1) → Bool) × (Fin (M + 1) → Bool)), i ≠ p → |ν i| ≤ tanh δ * rexp (2 * K) * ν p
  have amp := site_amp hK hr M
  --> amp : ∀ (n : ℕ) (j : Bool), ∃ c, ∀ (s : Fin (n + 1) → Bool), (trot (spins n) (pot n j) δ ^ (M + 1) *ᵥ 1) s = c * ((bif j then 1 else ones) * pr (site M δ K (1 - δ * (6 / 5)) √(tanh δ)) (List.ofFn s)).trace
  have sy (s) : (site M δ K (1 - δ * (6 / 5)) √(tanh δ) s)ᵀ = site M δ K (1 - δ * (6 / 5)) √(tanh δ) s := by simp [site, mul_assoc]
  generalize site M δ K _ _ = N₀ at *
  --> N₀ : Bool → Matrix (Fin (M + 1) → Bool) (Fin (M + 1) → Bool) ℝ
  --> hE : kr N₀ N₀ = (2 * cosh K)⁻¹ • tm (two (spins M)) (√(tanh δ)) (√(tanh δ)) U
  --> amp : ∀ (n : ℕ) (j : Bool), ∃ c, ∀ (s : Fin (n + 1) → Bool), … = c * ((bif j then 1 else ones) * pr N₀ (List.ofFn s)).trace
  --> sy : ∀ (s : Bool), (N₀ s)ᵀ = N₀ s
  set a := √(2 * cosh K / ν p)
  set N := fun s => a • N₀ s
  have hN (s) : (N s)ᵀ = N s := by simp [N, sy]
  have hk : kr N N = (ν p)⁻¹ • tm (two (spins M)) √(tanh δ) √(tanh δ) U := by
    trans (a * a) • kr N₀ N₀
    --> ⊢ kr N N = (a * a) • kr N₀ N₀
    · simp [N, kr, smul_kronecker, kronecker_smul, smul_smul]
    --> ⊢ (a * a) • kr N₀ N₀ = (ν p)⁻¹ • tm (two (spins M)) (√(tanh δ)) (√(tanh δ)) U
    · rw [hE, mul_self_sqrt (by positivity), smul_smul]; congr 1; /-> ⊢ 2 * cosh K / ν p * (2 * cosh K)⁻¹ = (ν p)⁻¹ -/ field_simp
  obtain ⟨Λ, hΛ⟩ := gapped_of (m := m) (p := p) hN (hk ▸ h.smul (ν p)⁻¹) (by field_simp) c1 (fun i => by have := n0 i; /-> i : (Fin (M + 1) → Bool) × (Fin (M + 1) → Bool);  this : 0 ≤ ν i  ⊢ 0 ≤ (ν p)⁻¹ * ν i -/ positivity)
    (fun i hi => by grw [abs_mul, gap i hi, hθ, abs_of_pos (by positivity)]; field_simp; rfl) fun k => by
      --> k : ℕ
      --> ⊢ (1 ⬝ᵥ kr N N ^ (k + 1) *ᵥ 1) ^ 2 * (kr N N ^ (k + 1 + (k + 1))).trace ≤ (1 ⬝ᵥ kr N N ^ (k + 1 + (k + 1)) *ᵥ 1) ^ 2 * rexp (3200 * ↑m ^ 2 * 0.834 ^ k)
      have b := hU.ring d0 hr k
      --> b : have T := tm (two (spins M)) (√(tanh δ)) (√(tanh δ)) U ^ (k + 1); (1 ⬝ᵥ T *ᵥ 1) ^ 2 * (T * T).trace ≤ (1 ⬝ᵥ (T * T) *ᵥ 1) ^ 2 * rexp (8 * (δ * ↑(Fintype.card (Fin (M + 1) ⊕ Fin (M + 1)))) ^ 2 * (tanh δ * rexp (2 * K)) ^ k)
      have c : 8 * (δ * Fintype.card (Fin (M + 1) ⊕ Fin (M + 1))) ^ 2 ≤ 3200 * m ^ 2 := by
        grw [show δ * Fintype.card (Fin (M + 1) ⊕ Fin (M + 1)) ≤ 20 * m by simp; linarith]; /-> ⊢ 8 * (20 * ↑m) ^ 2 ≤ 3200 * ↑m ^ 2 -/ linarith
      simp only [← pow_add] at b
      --> b : (1 ⬝ᵥ … *ᵥ 1) ^ 2 * (tm (two (spins M)) (√(tanh δ)) (√(tanh δ)) U ^ (k + 1 + (k + 1))).trace ≤ (1 ⬝ᵥ tm (two (spins M)) (√(tanh δ)) (√(tanh δ)) U ^ (k + 1 + (k + 1)) *ᵥ 1) ^ 2 * …
      grw [c, hθ] at b
      --> b : … ≤ … * rexp (3200 * ↑m ^ 2 * 0.834 ^ k)
      simp only [hk, _root_.smul_pow, smul_mulVec, dotProduct_smul, trace_smul, smul_eq_mul]
      --> ⊢ ((ν p)⁻¹ ^ (k + 1) * 1 ⬝ᵥ tm (two (spins M)) (√(tanh δ)) (√(tanh δ)) U ^ (k + 1) *ᵥ 1) ^ 2 * ((ν p)⁻¹ ^ (k + 1 + (k + 1)) * (tm (two (spins M)) (√(tanh δ)) (√(tanh δ)) U ^ (k + 1 + (k + 1))).trace) ≤ ((ν p)⁻¹ ^ (k + 1 + (k + 1)) * 1 ⬝ᵥ tm (two (spins M)) (√(tanh δ)) (√(tanh δ)) U ^ (k + 1 + (k + 1)) *ᵥ 1) ^ 2 * rexp (3200 * ↑m ^ 2 * 0.834 ^ k)
      apply le_cast (mul_le_mul_of_nonneg_left b (sq_nonneg ((ν p)⁻¹ ^ (k + 1 + (k + 1))))) <;> ring
  --> Λ : Matrix (Fin (M + 1) → Bool) (Fin (M + 1) → Bool) ℝ;  hΛ : Gapped m N Λ
  refine ⟨M, N, Λ, hΛ, hN, fun n hn j => ?_⟩
  --> n : ℕ;  hn : n < 2 * m;  j : Bool
  --> ⊢ ∃ c, ∀ (s : Fin (n + 1) → Bool), |c * ((bif j then 1 else ones) * pr N (List.ofFn s)).trace - gs n j s| ≤ 2 * (1 / 5) ^ m
  obtain ⟨c, hc⟩ := hδ (⟨n, hn⟩, j) (M + 1) (by push_cast; /-> ⊢ 3 * (↑m * 3) ≤ (↑M + 1) * δ -/ linarith)
  --> c : ℝ
  --> hc : ∀ (s : Fin (↑(⟨n, hn⟩, j).1 + 1) → Bool), |c * (trot (spins ↑(⟨n, hn⟩, j).1) (pot ↑(⟨n, hn⟩, j).1 (⟨n, hn⟩, j).2) δ ^ (M + 1) *ᵥ 1) s - ⋯.choose s| ≤ rexp (-(↑m * 3)) * (↑(Fintype.card (Fin (↑(⟨n, hn⟩, j).1 + 1) → Bool)) + 1)
  obtain ⟨c', hc'⟩ := amp n j
  --> c' : ℝ
  --> hc' : ∀ (s : Fin (n + 1) → Bool), (trot (spins n) (pot n j) δ ^ (M + 1) *ᵥ 1) s = c' * ((bif j then 1 else ones) * pr N₀ (List.ofFn s)).trace
  have b (w) : pr N w = a ^ w.length • pr N₀ w := by induction w <;> simp [*, N, smul_smul, pow_succ]
  refine ⟨c * c' / a ^ (n + 1), fun s => le_cast (hc s) ?_ rfl |>.trans ?_⟩
  --> s : Fin (n + 1) → Bool
  --> ⊢ |c * c' / a ^ (n + 1) * … - gs n j s| = |c * (trot (spins ↑(⟨n, hn⟩, j).1) (pot ↑(⟨n, hn⟩, j).1 (⟨n, hn⟩, j).2) δ ^ (M + 1) *ᵥ 1) s - ⋯.choose s|
  · have : 0 < a := by positivity
    rw [hc', b, Matrix.mul_smul, trace_smul, List.length_ofFn, smul_eq_mul]
    --> ⊢ |c * c' / a ^ (n + 1) * (a ^ (n + 1) * ((bif j then 1 else ones) * pr N₀ (List.ofFn s)).trace) - gs n j s| = |c * (c' * ((bif j then 1 else ones) * pr N₀ (List.ofFn s)).trace) - ⋯.choose s|
    congr 2; /-> ⊢ c * c' / a ^ (n + 1) * (a ^ (n + 1) * ((bif j then 1 else ones) * pr N₀ (List.ofFn s)).trace) = c * (c' * ((bif j then 1 else ones) * pr N₀ (List.ofFn s)).trace) -/ field_simp
  --> s : Fin (n + 1) → Bool
  --> ⊢ rexp (-(↑m * 3)) * (↑(Fintype.card (Fin (↑(⟨n, hn⟩, j).1 + 1) → Bool)) + 1) ≤ 2 * (1 / 5) ^ m
  · have e3 : exp (-3) ≤ 1 / 20 := by
      grw [show (-3 : ℝ) = (3 : ℕ) * -1 by simp, exp_nat_mul, exp_neg_one_lt_d9]; /-> ⊢ 0.3678794412 ^ 3 ≤ 1 / 20 -/ norm_num
    have : 2 ^ (n + 1) + 1 ≤ 2 * 4 ^ m := by
      have := Nat.pow_le_pow_right two_pos hn
      --> this : 2 ^ n.succ ≤ 2 ^ (2 * m)
      rw [pow_mul] at this; simp at this; have := Nat.two_pow_pos (n + 1); /-> this✝ : 2 ^ (n + 1) ≤ 4 ^ m;  this : 0 < 2 ^ (n + 1) -/ omega
    grw [← mul_neg, exp_nat_mul, e3, show (Fintype.card (Fin (n + 1) → Bool) + 1 : ℝ) ≤ 2 * 4 ^ m by simp; /-> ⊢ 2 ^ (n + 1) + 1 ≤ 2 * 4 ^ m -/ exact_mod_cast this]
    --> ⊢ (1 / 20) ^ m * (2 * 4 ^ m) ≤ 2 * (1 / 5) ^ m
    rw [mul_left_comm, ← mul_pow]; /-> ⊢ 2 * (1 / 20 * 4) ^ m ≤ 2 * (1 / 5) ^ m -/ norm_num

end Pur

end
end

section -- P.Value

/-! The limit of the purities, and the ground state of a ring as a function of words. -/
noncomputable section
namespace Pur
open Finset Real Problem Matrix RealInnerProductSpace Filter Topology

lemma gs_ground (n j) : ∃ E, Ground (ham (spins n) (pot n j)) (2 / 5) (gs n j) E :=
  (exists_ground _ (pot_col n j)).choose_spec.imp fun _ h => h.1

lemma energy_eq {n} (ψ : State (n + 1)) : energy ψ = ψ ⬝ᵥ ham (spins n) (pot n false) *ᵥ ψ := by
  refine sum_congr rfl fun s _ => ?_
  --> s : Fin (n + 1) → Bool;  x✝ : s ∈ univ
  --> ⊢ ψ s * (potential s * ψ s - 6 / 5 * ∑ i, ψ (Function.update s i !s i)) = ψ s * (ham (spins n) (pot n false) *ᵥ ψ) s
  rw [ham_apply]
  --> ⊢ … = ψ s * (-pot n false s * ψ s - 6 / 5 * ∑ w, ψ (fl (spins n) w s))
  congr 3
  --> ⊢ potential s = -pot n false s
  rw [potential, sum_comm, Fin.sum_univ_succ]
  --> ⊢ -((∑ x, if ↑0 = ↑x + 1 then Z (s x) * Z (s 0) else 0) + ∑ i, ∑ x, if ↑i.succ = ↑x + 1 then Z (s x) * Z (s i.succ) else 0) - 1 / 20 * ∑ i, Z (s i) = -pot n false s
  have (i : Fin n) (j : Fin (n + 1)) : i.1 = j.1 ↔ i.castSucc = j := by simp [Fin.ext_iff]
  simp [pot, line, mag, this]; /-> ⊢ -∑ x, Z (s x.castSucc) * Z (s x.succ) - 20⁻¹ * ∑ i, Z (s i) = -((∑ i, Z (s i)) / 20) + -∑ x, Z (s x.castSucc) * Z (s x.succ) -/ ring

lemma groundStates_eq (n) : groundStates (n + 1) = {gs n false, -gs n false} := by
  obtain ⟨E, h1, h2, h3⟩ := gs_ground n false
  --> E : ℝ;  h1 : gs n false ⬝ᵥ gs n false = 1
  --> h2 : ham (spins n) (pot n false) *ᵥ gs n false = E • gs n false
  --> h3 : ∀ (x : (Fin (n + 1) → Bool) → ℝ), E * x ⬝ᵥ x + 2 / 5 * (x ⬝ᵥ x - (gs n false ⬝ᵥ x) ^ 2) ≤ x ⬝ᵥ ham (spins n) (pot n false) *ᵥ x
  generalize gs n false = p at *
  --> p : (Fin (n + 1) → Bool) → ℝ;  h1 : p ⬝ᵥ p = 1;  h2 : ham (spins n) (pot n false) *ᵥ p = E • p
  --> h3 : ∀ (x : (Fin (n + 1) → Bool) → ℝ), E * x ⬝ᵥ x + 2 / 5 * (x ⬝ᵥ x - (p ⬝ᵥ x) ^ 2) ≤ …
  --> ⊢ groundStates (n + 1) = {p, -p}
  have a (ψ : State (n + 1)) : ∑ s, ψ s ^ 2 = ψ ⬝ᵥ ψ := by simp [dotProduct, sq]
  have b (ψ) (h : ψ ⬝ᵥ ψ = 1) : (ψ - (p ⬝ᵥ ψ) • p) ⬝ᵥ (ψ - (p ⬝ᵥ ψ) • p) = 1 - (p ⬝ᵥ ψ) ^ 2 := by
    simp [h, h1, dotProduct_comm ψ p, sq]
  have c (ψ) (h : ψ ⬝ᵥ ψ = 1) : 0 ≤ 1 - (p ⬝ᵥ ψ) ^ 2 := by rw [← b ψ h, ← a]; /-> ⊢ 0 ≤ ∑ s, (ψ - (p ⬝ᵥ ψ) • p) s ^ 2 -/ positivity
  ext ψ
  --> ψ : State (n + 1)  ⊢ ψ ∈ groundStates (n + 1) ↔ ψ ∈ {p, -p}
  simp only [groundStates, a, energy_eq, Set.mem_setOf_eq]
  --> ⊢ (ψ ⬝ᵥ ψ = 1 ∧ ∀ (φ : State (n + 1)), φ ⬝ᵥ φ = 1 → ψ ⬝ᵥ ham (spins n) (pot n false) *ᵥ ψ ≤ φ ⬝ᵥ ham (spins n) (pot n false) *ᵥ φ) ↔ ψ ∈ {p, -p}
  constructor
  --> ⊢ … → ψ ∈ {p, -p}
  · rintro ⟨h, h'⟩
    --> h : ψ ⬝ᵥ ψ = 1
    --> h' : ∀ (φ : State (n + 1)), φ ⬝ᵥ φ = 1 → ψ ⬝ᵥ ham (spins n) (pot n false) *ᵥ ψ ≤ φ ⬝ᵥ ham (spins n) (pot n false) *ᵥ φ
    have e : (p ⬝ᵥ ψ) ^ 2 = 1 := by
      have := h' p h1
      --> this : ψ ⬝ᵥ ham (spins n) (pot n false) *ᵥ ψ ≤ p ⬝ᵥ ham (spins n) (pot n false) *ᵥ p
      simp [h1, h2] at this
      --> this : ψ ⬝ᵥ ham (spins n) (pot n false) *ᵥ ψ ≤ E
      linarith [h ▸ h3 ψ, c ψ h]
    have := b ψ h
    --> this : (ψ - (p ⬝ᵥ ψ) • p) ⬝ᵥ (ψ - (p ⬝ᵥ ψ) • p) = 1 - (p ⬝ᵥ ψ) ^ 2
    rw [e, sub_self, dotProduct_self_eq_zero, sub_eq_zero] at this
    --> this : ψ = (p ⬝ᵥ ψ) • p
    rcases sq_eq_one_iff.1 e with e | e <;> rw [this, e] <;> simp
  --> ⊢ ψ ∈ {p, -p} → ψ ⬝ᵥ ψ = 1 ∧ …
  · rintro (rfl | rfl) <;> simp [h1, h2, mulVec_neg] <;> intro φ h <;> linarith [h ▸ h3 φ, c φ h]

variable {D : Type} [Fintype D] [DecidableEq D] {m : ℕ} {N : Bool → Matrix D D ℝ} {Λ : Matrix D D ℝ}

lemma Prior.finite (h : Prior m N Λ) {k} (h3 : 3 ≤ k) (hk : k < m) : |groundPurity (k + 1) - pur Λ| ≤ 500 * m * 0.92 ^ k := by
  set X : Matrix (Fin (k + 1) → Bool) (Fin (k + 1) → Bool) ℝ := of fun a b => gs (k + 1 + k) false (Fin.append a b :)
  have u : ‖X‖ = 1 := by
    rw [← pow_eq_one_iff_of_nonneg (norm_nonneg _) two_ne_zero, sq_norm, ← (gs_ground (k + 1 + k) false).choose_spec.1, ← Fintype.sum_prod_type']
    --> ⊢ ∑ x, X x.1 x.2 ^ 2 = gs (k + 1 + k) false ⬝ᵥ gs (k + 1 + k) false
    exact Fintype.sum_equiv (Fin.appendEquiv _ _) _ _ fun _ => sq _
  have a : groundPurity (k + 1) = pur X := by
    rw [groundPurity, show groundStates (k + 1 + (k + 1)) = _ from groundStates_eq _, Set.image_pair, pur, u, sq_norm]
    --> ⊢ sSup {purity (k + 1) (gs ((k + 1).add k) false), purity (k + 1) (-gs ((k + 1).add k) false)} = (∑ i, ∑ j, (X * Xᵀ) i j ^ 2) / (1 ^ 2) ^ 2
    simp [purity, X, Matrix.mul_apply]
  set A : Matrix (Fin (k + 1) → Bool) D ℝ := of fun a x => ∑ y, pr N (List.ofFn a).reverse x y
  set B : Matrix (Fin (k + 1) → Bool) D ℝ := of fun a x => ∑ y, pr N (List.ofFn a) x y
  have b : Aᵀ * A = EE N N (k + 1) ones ∧ Bᵀ * B = EE N N (k + 1) ones := by
    unfold EE
    --> ⊢ Aᵀ * A = ∑ w ∈ words (k + 1), pr N w * ones * (pr N w)ᵀ ∧ Bᵀ * B = ∑ w ∈ words (k + 1), pr N w * ones * (pr N w)ᵀ
    nth_rw 1 [sum_rev]
    --> ⊢ Aᵀ * A = ∑ w ∈ words (k + 1), pr N w.reverse * ones * (pr N w.reverse)ᵀ ∧ …
    constructor <;> ext <;> simp only [A, B, sum_words, Matrix.sum_apply, Matrix.mul_apply, ones, of_apply, transpose_apply, mul_one, Finset.mul_sum]
  have c : pur (A * Bᵀ) = pur (EE N N (k + 1) ones) := by rw [pur_mul, b.1, b.2, pur_symm (X := EE N N (k + 1) ones) (EE_T N N _ ones)]
  obtain ⟨c1, h1⟩ := h.near (k + 1 + k) (by omega) false
  --> c1 : ℝ
  --> h1 : ∀ (s : Fin (k + 1 + k + 1) → Bool), |c1 * ((bif false then 1 else ones) * pr N (List.ofFn s)).trace - gs (k + 1 + k) false s| ≤ 2 * (1 / 5) ^ m
  obtain ⟨c2, h2⟩ := h.ends k h3
  --> c2 : ℝ;  h2 : ‖Λ - c2 • EE N N (k + 1) ones‖ ^ 2 ≤ 3200 * ↑m ^ 2 * 0.834 ^ k
  have e0 (a b) : |(X - c1 • (A * Bᵀ)) a b| ≤ 2 * (1 / 5) ^ m := by
    refine le_cast (h1 (Fin.append a b :)) ?_ rfl
    --> ⊢ |(X - c1 • (A * Bᵀ)) a b| = |c1 * ((bif false then 1 else ones) * pr N (List.ofFn (Fin.append a b))).trace - gs (k + 1 + k) false (Fin.append a b)|
    rw [abs_sub_comm, show List.ofFn (n := k + 1 + k + 1) _ = _ from List.ofFn_fin_append a b, trace_mul_comm]
    --> ⊢ |(X - c1 • (A * Bᵀ)) a b| = |… - c1 * (pr N (List.ofFn a ++ List.ofFn b) * bif false then 1 else ones).trace|
    simp only [X, A, B, Matrix.sub_apply, Matrix.smul_apply, pr_rev h.symm, pr_append, trace, diag_apply, cond_false, ones, Matrix.mul_apply,
      of_apply, transpose_apply, mul_one, sum_mul_sum, smul_eq_mul]
    --> ⊢ |… - c1 * ∑ j, ∑ i, ∑ j_1, pr N (List.ofFn a) i j * pr N (List.ofFn b) j j_1| = |gs (k + 1 + k) false (Fin.append a b) - c1 * ∑ x, ∑ j, ∑ j_1, pr N (List.ofFn a) x j_1 * pr N (List.ofFn b) j_1 j|
    rw [sum_comm, sum_congr rfl fun _ _ => sum_comm]
  have e1 := norm_le_entries (by positivity) e0
  --> e1 : ‖X - c1 • (A * Bᵀ)‖ ≤ ↑(Fintype.card (Fin (k + 1) → Bool)) * (2 * (1 / 5) ^ m)
  have e2 : ‖Λ - c2 • EE N N (k + 1) ones‖ ≤ 57 * m * 0.92 ^ k := le_of_sq_le_sq (by
    --> ⊢ ‖Λ - c2 • EE N N (k + 1) ones‖ ^ 2 ≤ (57 * ↑m * 0.92 ^ k) ^ 2
    grw [h2, mul_pow, mul_pow, pow_right_comm]; gcongr <;> norm_num) (by positivity)
  have e3 : Fintype.card (Fin (k + 1) → Bool) * (2 * (1 / 5 : ℝ) ^ m) ≤ m * 0.92 ^ k := by
    grw [pow_le_pow_of_le_one (by norm_num) (by norm_num) hk, ← show 1 ≤ m by omega, ← show (2 * (1 / 5) : ℝ) ≤ 0.92 by norm_num]
    --> ⊢ ↑(Fintype.card (Fin (k + 1) → Bool)) * (2 * (1 / 5) ^ k.succ) ≤ ↑1 * (2 * (1 / 5)) ^ k
    simp [pow_succ, mul_pow]; field_simp; /-> ⊢ 2 ^ 2 ≤ 5 -/ norm_num
  grw [a, abs_sub_le _ (pur (A * Bᵀ)), pur_lip u c1, c, abs_sub_comm, pur_lip h.unit c2, e1, e2, e3]
  --> ⊢ 8 * (↑m * 0.92 ^ k) + 8 * (57 * ↑m * 0.92 ^ k) ≤ 500 * ↑m * 0.92 ^ k
  linarith [show (0 : ℝ) ≤ m * 0.92 ^ k by positivity]

theorem Prior.limit {k} (h : Prior (k + 4) N Λ) : |value - pur Λ| ≤ 2e6 * 0.93 ^ k := by
  have g (k : ℕ) : ((k : ℝ) + 5) * 0.92 ^ (k + 3) ≤ 92 * 0.93 ^ k := by
    grw [show (0.93 : ℝ) = (1 + 1 / 92) * 0.92 by norm_num, mul_pow, ← one_add_mul_le_pow (by norm_num), ← mul_assoc,
      pow_le_pow_of_le_one (by norm_num) (by norm_num) (k.le_add_right 3)]
    --> ⊢ (↑k + 5) * 0.92 ^ k ≤ 92 * (1 + ↑k * (1 / 92)) * 0.92 ^ k
    gcongr; /-> ⊢ ↑k + 5 ≤ 92 * (1 + ↑k * (1 / 92)) -/ linarith
  have a (k) : dist (groundPurity (k + 4)) (groundPurity (k + 1 + 4)) ≤ 92000 * 0.93 ^ k := by
    obtain ⟨_, _, Λ, h⟩ := exists_prior (m := k + 5) (by omega)
    --> h✝ : Prior (k✝ + 4) N Λ✝;  w✝ : Bool → Matrix (Fin (w✝¹ + 1) → Bool) (Fin (w✝¹ + 1) → Bool) ℝ
    --> Λ : Matrix (Fin (w✝¹ + 1) → Bool) (Fin (w✝¹ + 1) → Bool) ℝ;  h : Prior (k + 5) w✝ Λ
    grw [dist_triangle_right _ _ (pur Λ), Real.dist_eq, Real.dist_eq, h.finite (by omega) (by omega), h.finite (by omega) (by omega),
      pow_le_pow_of_le_one (by norm_num) (by norm_num) (show k + 3 ≤ k + 1 + 3 by omega)]
    --> ⊢ 500 * ↑(k + 5) * 0.92 ^ (k + 3) + 500 * ↑(k + 5) * 0.92 ^ (k + 3) ≤ 92000 * 0.93 ^ k
    push_cast; /-> ⊢ 500 * (↑k + 5) * 0.92 ^ (k + 3) + 500 * (↑k + 5) * 0.92 ^ (k + 3) ≤ 92000 * 0.93 ^ k -/ linarith [g k]
  obtain ⟨P, hP⟩ := cauchySeq_tendsto_of_complete (cauchySeq_of_le_geometric (f := fun k => groundPurity (k + 4)) _ _ (by norm_num) a)
  --> P : ℝ;  hP : Tendsto (fun k => groundPurity (k + 4)) atTop (𝓝 P)
  have b := dist_le_of_le_geometric_of_tendsto _ _ (by norm_num) a hP k
  --> b : dist (groundPurity (k + 4)) P ≤ 92000 * 0.93 ^ k / (1 - 0.93)
  rw [dist_comm, Real.dist_eq] at b
  --> b : |P - groundPurity (k + 4)| ≤ 92000 * 0.93 ^ k / (1 - 0.93)
  grw [value, ((tendsto_add_atTop_iff_nat 4).1 hP).limsup_eq, abs_sub_le _ (groundPurity (k + 4)), b, h.finite (by omega) (by omega),
    show k + 4 ≤ k + 5 by omega]
  --> ⊢ 92000 * 0.93 ^ k / (1 - 0.93) + 500 * ↑(k + 5) * 0.92 ^ (k + 3) ≤ 2e6 * 0.93 ^ k
  have := g k
  --> this : (↑k + 5) * 0.92 ^ (k + 3) ≤ 92 * 0.93 ^ k
  norm_num at this ⊢
  --> this : (↑k + 5) * (23 / 25) ^ (k + 3) ≤ 92 * (93 / 100) ^ k
  --> ⊢ 92000 * (93 / 100) ^ k / (7 / 100) + 500 * (↑k + 5) * (23 / 25) ^ (k + 3) ≤ 2000000 * (93 / 100) ^ k
  linarith [show (0 : ℝ) ≤ (93 / 100) ^ k by positivity]

def Cyc (L : ℕ) (χ : List Bool → ℝ) : Prop := ∀ u v, u.length + v.length = L → χ (u ++ v) = χ (v ++ u)

/-- The term of the Hamiltonian on the first two sites. -/
def hloc (χ : List Bool → ℝ) : List Bool → ℝ
  | s :: t :: v => -(Z s * Z t + Z s / 20) * χ (s :: t :: v) - 6 / 5 * χ ((!s) :: t :: v)
  | _ => 0

def ip (L : ℕ) (χ χ' : List Bool → ℝ) : ℝ := ∑ w ∈ words L, χ w * χ' w

structure RingGS (L : ℕ) (ψ : List Bool → ℝ) (e : ℝ) : Prop where
  unit : ip L ψ ψ = 1
  cyc : Cyc L ψ
  rev : ∀ w, w.length = L → ψ w.reverse = ψ w
  eig : ∀ χ, Cyc L χ → ip L ψ (hloc χ) = e * ip L ψ χ
  gap : ∀ χ, Cyc L χ → 2 / 5 * (ip L χ χ - ip L ψ χ ^ 2) ≤ L * (ip L χ (hloc χ) - e * ip L χ χ)

lemma Cyc.shift {n χ} (h : Cyc (n + 1) χ) (x : Fin (n + 1) → Bool) (i) : χ (.ofFn fun k => x (k + i)) = χ (.ofFn x) := by
  rw [← (List.ofFn x).take_append_drop i, h _ _ (by simp), ← List.rotate_eq_drop_append_take (by simp)]
  --> ⊢ χ (List.ofFn fun k => x (k + i)) = χ ((List.ofFn x).rotate ↑i)
  refine congrArg χ (List.ext_getElem (by simp) fun k _ _ => ?_)
  --> k : ℕ;  x✝¹ : k < (List.ofFn fun k => x (k + i)).length;  x✝ : k < ((List.ofFn x).rotate ↑i).length
  --> ⊢ (List.ofFn fun k => x (k + i))[k] = ((List.ofFn x).rotate ↑i)[k]
  simp only [List.getElem_rotate, List.getElem_ofFn, List.length_ofFn]; /-> ⊢ x (⟨k, ⋯⟩ + i) = x ⟨(k + ↑i) % (n + 1), ⋯⟩ -/ rfl

lemma ham_cyc {n χ χ'} (h : Cyc (n + 2) χ) (h' : Cyc (n + 2) χ') :
    (fun x => χ (.ofFn x)) ⬝ᵥ ham (spins (n + 1)) (pot _ true) *ᵥ (fun x => χ' (.ofFn x)) = (n + 2 : ℕ) * ip (n + 2) χ (hloc χ') := by
  have a (x) : pot (n + 1) true x = ∑ i, (Z (x i) * Z (x (i + 1)) + Z (x i) / 20) := by
    rw [sum_add_distrib, Fin.sum_univ_castSucc]; /-> ⊢ pot (n + 1) true x = ∑ i, Z (x i.castSucc) * Z (x (i.castSucc + 1)) + Z (x (Fin.last (n + 1))) * Z (x (Fin.last (n + 1) + 1)) + ∑ x_1, Z (x x_1) / 20 -/ simp [pot, line, mag, sum_div]
  rw [← nsmul_eq_mul, ← Fin.sum_const]
  --> ⊢ … = ∑ _i, ip (n + 2) χ (hloc χ')
  simp only [dotProduct, ham_apply, a, ← sum_neg_distrib, Finset.sum_mul, Finset.mul_sum, ← sum_sub_distrib, ip, sum_words]
  --> ⊢ ∑ x, ∑ i, χ (List.ofFn x) * (-(Z (x i) * Z (x (i + 1)) + Z (x i) / 20) * χ' (List.ofFn x) - 6 / 5 * χ' (List.ofFn (fl (spins (n + 1)) i x))) = ∑ _i, ∑ s, χ (List.ofFn s) * hloc χ' (List.ofFn s)
  rw [sum_comm]
  --> ⊢ ∑ y, ∑ x, χ (List.ofFn x) * (-(Z (x y) * Z (x (y + 1)) + Z (x y) / 20) * χ' (List.ofFn x) - 6 / 5 * χ' (List.ofFn (fl (spins (n + 1)) y x))) = …
  refine sum_congr rfl fun i _ => Fintype.sum_bijective (fun x k => x (k + i)) (Equiv.addRight i).bijective.comp_right _ _ fun x => ?_
  --> i : Fin (n + 1 + 1);  x✝ : i ∈ univ;  x : Fin (n + 1 + 1) → Bool
  --> ⊢ χ (List.ofFn x) * (-(Z (x i) * Z (x (i + 1)) + Z (x i) / 20) * χ' (List.ofFn x) - 6 / 5 * χ' (List.ofFn (fl (spins (n + 1)) i x))) = χ (List.ofFn fun k => x (k + i)) * hloc χ' (List.ofFn fun k => x (k + i))
  rw [← h.shift x i, ← h'.shift x i, ← h'.shift (fl _ i x) i]
  --> ⊢ χ (List.ofFn fun k => x (k + i)) * (… * χ' (List.ofFn fun k => x (k + i)) - 6 / 5 * χ' (List.ofFn fun k => fl (spins (n + 1)) i x (k + i))) = …
  simp [hloc, fl, add_comm i]

lemma ham_symm {n} (V) : (ham (spins n) V)ᵀ = ham (spins n) V := by
  simp [ham, flips, transpose_sum]
  --> ⊢ ∑ i, (of fun x y => 1 (fl (spins n) i x) y)ᵀ = ∑ w, of fun x y => 1 (fl (spins n) w x) y
  congr! 1; ext x y; /-> x✝ : Fin (n + 1);  a✝ : x✝ ∈ univ;  x y : Fin (n + 1) → Bool  ⊢ (of fun x y => 1 (fl (spins n) x✝ x) y)ᵀ x y = of (fun x y => 1 (fl (spins n) x✝ x) y) x y -/ simp [Matrix.one_apply, (fl_fl _ _).eq_iff (x := y), eq_comm (a := y)]

def ringState (n : ℕ) (w : List Bool) : ℝ := gs n true fun i => w.getD i false

lemma ringState_ofFn {n} (x) : ringState n (.ofFn x) = gs n true x := by simp [ringState, -List.ofFn_succ, Fin.is_le]

lemma Prior.ring (h : Prior m N Λ) {n} (hn : n < 2 * m) : ∃ c, ∀ w, w.length = n + 1 → |c * trace (pr N w) - ringState n w| ≤ 2 * (1 / 5) ^ m := by
  refine (h.near n hn true).imp fun c hc w hw => ?_
  --> c : ℝ
  --> hc : ∀ (s : Fin (n + 1) → Bool), |c * ((bif true then 1 else ones) * pr N (List.ofFn s)).trace - gs n true s| ≤ 2 * (1 / 5) ^ m
  --> w : List Bool;  hw : w.length = n + 1
  rw [← mem_words, words, Finset.mem_map] at hw
  --> hw : ∃ a ∈ univ, { toFun := List.ofFn, inj' := ⋯ } a = w
  obtain ⟨x, -, rfl⟩ := hw
  --> x : Fin (n + 1) → Bool
  --> ⊢ |c * (pr N ({ toFun := List.ofFn, inj' := ⋯ } x)).trace - ringState n ({ toFun := List.ofFn, inj' := ⋯ } x)| ≤ 2 * (1 / 5) ^ m
  simpa [ringState_ofFn, -List.ofFn_succ] using hc x

lemma ringState_eq {n u v} (hu : u.length = n + 1) (hv : v.length = n + 1)
    (h : ∀ M (N : Bool → Matrix (Fin M → Bool) (Fin M → Bool) ℝ), (∀ s, (N s)ᵀ = N s) → trace (pr N u) = trace (pr N v)) :
    ringState n u = ringState n v := by
  refine eq_of_abs_sub_nonpos (le_of_geom (θ := 1 / 5) (C := 4 * (1 / 5) ^ (n + 1)) (by norm_num) (by norm_num) fun m => ?_)
  --> m : ℕ  ⊢ |ringState n u - ringState n v| ≤ 0 + (1 / 5) ^ m * (4 * (1 / 5) ^ (n + 1))
  obtain ⟨_, N, _, H⟩ := exists_prior (m := m + (n + 1)) (by omega)
  --> N : Bool → Matrix (Fin (w✝¹ + 1) → Bool) (Fin (w✝¹ + 1) → Bool) ℝ
  --> w✝ : Matrix (Fin (w✝¹ + 1) → Bool) (Fin (w✝¹ + 1) → Bool) ℝ;  H : Prior (m + (n + 1)) N w✝
  obtain ⟨c, hc⟩ := H.ring (n := n) (by omega)
  --> c : ℝ
  --> hc : ∀ (w : List Bool), w.length = n + 1 → |c * (pr N w).trace - ringState n w| ≤ 2 * (1 / 5) ^ (m + (n + 1))
  grw [abs_sub_le _ (c * trace (pr N u)), abs_sub_comm, hc u hu, h _ N H.symm, hc v hv, pow_add]
  --> ⊢ 2 * ((1 / 5) ^ m * (1 / 5) ^ (n + 1)) + 2 * ((1 / 5) ^ m * (1 / 5) ^ (n + 1)) ≤ …
  linarith

theorem ringGS (n) : ∃ e, RingGS (n + 2) (ringState (n + 1)) e := by
  obtain ⟨E, h1, h2, h3⟩ := gs_ground (n + 1) true
  --> E : ℝ;  h1 : gs (n + 1) true ⬝ᵥ gs (n + 1) true = 1
  --> h2 : ham (spins (n + 1)) (pot (n + 1) true) *ᵥ gs (n + 1) true = E • gs (n + 1) true
  --> h3 : ∀ (x : (Fin (n + 1 + 1) → Bool) → ℝ), E * x ⬝ᵥ x + 2 / 5 * (x ⬝ᵥ x - (gs (n + 1) true ⬝ᵥ x) ^ 2) ≤ x ⬝ᵥ ham (spins (n + 1)) (pot (n + 1) true) *ᵥ x
  have c : Cyc (n + 2) (ringState (n + 1)) := fun u v h =>
    ringState_eq (by simpa) (by simp; omega) fun _ _ _ => by simp only [pr_append]; /-> u v : List Bool;  h : u.length + v.length = n + 2;  x✝¹ : Bool → Matrix (Fin x✝² → Bool) (Fin x✝² → Bool) ℝ;  x✝ : ∀ (s : Bool), (x✝¹ s)ᵀ = x✝¹ s  ⊢ (pr x✝¹ u * pr x✝¹ v).trace = (pr x✝¹ v * pr x✝¹ u).trace -/ exact trace_mul_comm ..
  have a (χ χ') : (fun x : Fin (n + 2) → Bool => χ (List.ofFn x)) ⬝ᵥ (fun x => χ' (List.ofFn x)) = ip (n + 2) χ χ' := by rw [ip, sum_words]; /-> ⊢ ((fun x => χ (List.ofFn x)) ⬝ᵥ fun x => χ' (List.ofFn x)) = ∑ s, χ (List.ofFn s) * χ' (List.ofFn s) -/ rfl
  rw [← funext ringState_ofFn] at h1 h2 h3
  --> h1 : ((fun x => ringState (n + 1) (List.ofFn x)) ⬝ᵥ fun x => ringState (n + 1) (List.ofFn x)) = 1
  --> h2 : (… *ᵥ fun x => ringState (n + 1) (List.ofFn x)) = E • fun x => ringState (n + 1) (List.ofFn x)
  --> h3 : ∀ (x : (Fin (n + 1 + 1) → Bool) → ℝ), E * x ⬝ᵥ x + 2 / 5 * (x ⬝ᵥ x - ((fun x => ringState (n + 1) (List.ofFn x)) ⬝ᵥ x) ^ 2) ≤ …
  refine ⟨E / (n + 2 : ℕ), a .. ▸ h1, c, fun w h => ringState_eq (by simpa) h fun _ _ h => by simp [pr_rev h], fun χ h => ?_, fun χ h => ?_⟩
  --> χ : List Bool → ℝ;  h : Cyc (n + 2) χ
  --> ⊢ ip (n + 2) (ringState (n + 1)) (hloc χ) = E / ↑(n + 2) * ip (n + 2) (ringState (n + 1)) χ
  · have := ham_cyc c h
    --> this : ((fun x => ringState (n + 1) (List.ofFn x)) ⬝ᵥ ham (spins (n + 1)) (pot (n + 1) true) *ᵥ fun x => χ (List.ofFn x)) = ↑(n + 2) * ip (n + 2) (ringState (n + 1)) (hloc χ)
    rw [dotProduct_mulVec, ← mulVec_transpose, ham_symm, h2, smul_dotProduct, a, smul_eq_mul] at this
    --> this : E * ip (n + 2) (ringState (n + 1)) χ = ↑(n + 2) * ip (n + 2) (ringState (n + 1)) (hloc χ)
    field_simp; /-> ⊢ ip (n + 2) (ringState (n + 1)) (hloc χ) * ↑(n + 2) = E * ip (n + 2) (ringState (n + 1)) χ -/ linarith
  --> χ : List Bool → ℝ;  h : Cyc (n + 2) χ
  --> ⊢ 2 / 5 * (ip (n + 2) χ χ - ip (n + 2) (ringState (n + 1)) χ ^ 2) ≤ ↑(n + 2) * (ip (n + 2) χ (hloc χ) - E / ↑(n + 2) * ip (n + 2) χ χ)
  · have := h3 fun x => χ (.ofFn x)
    --> this : (E * (fun x => χ (List.ofFn x)) ⬝ᵥ fun x => χ (List.ofFn x)) + 2 / 5 * (((fun x => χ (List.ofFn x)) ⬝ᵥ fun x => χ (List.ofFn x)) - ((fun x => ringState (n + 1) (List.ofFn x)) ⬝ᵥ fun x => χ (List.ofFn x)) ^ 2) ≤ (fun x => χ (List.ofFn x)) ⬝ᵥ ham (spins (n + 1)) (pot (n + 1) true) *ᵥ fun x => χ (List.ofFn x)
    rw [ham_cyc h h, a, a] at this
    --> this : E * ip (n + 2) χ χ + 2 / 5 * (ip (n + 2) χ χ - ip (n + 2) (ringState (n + 1)) χ ^ 2) ≤ ↑(n + 2) * ip (n + 2) χ (hloc χ)
    field_simp; /-> ⊢ 2 * … ≤ 5 * (↑(n + 2) * ip (n + 2) χ (hloc χ) - ip (n + 2) χ χ * E) -/ linarith

end Pur

end
end

section -- P.Mix

/-! The transfer operator of a symmetric tensor that satisfies a drift inequality has a gap. -/
noncomputable section
namespace Pur
open Finset Matrix RealInnerProductSpace

variable {ι α : Type} [Fintype ι] [DecidableEq ι]

abbrev Mat (ι : Type) := Matrix ι ι ℝ
abbrev Site (ι : Type) := Bool → Mat ι

lemma le_of_sq_le_mul {x c : ℝ} (h0 : 0 ≤ c) (h : x ^ 2 ≤ c * x) : x ≤ c := by nlinarith
lemma norm_le_inner {X : Mat ι} {c} (h0 : 0 ≤ c) (h : ∀ Y, |⟪X, Y⟫| ≤ c * ‖Y‖) : ‖X‖ ≤ c := le_of_sq_le_mul h0 (by simpa using h X)
lemma inner_le (X Y : Mat ι) : |⟪X, Y⟫| ≤ ‖X‖ * ‖Y‖ := abs_real_inner_le_norm X Y
@[simp] lemma inner_single (a b) (Y : Mat ι) : ⟪single a b 1, Y⟫ = Y a b := by simp [inner_vec]
@[simp] lemma norm_single (a b) : ‖(single a b 1 : Mat ι)‖ = 1 := by rw [norm_eq_sqrt_real_inner, inner_single]; /-> ⊢ √(single a b 1 a b) = 1 -/ simp
lemma entry_le (Y : Mat ι) (a b) : |Y a b| ≤ ‖Y‖ := by simpa using inner_le (single a b 1) Y
lemma EE_plus (N M : Site ι) (k X Y) : EE N M k (X + Y) = EE N M k X + EE N M k Y := by simp [← vec_inj, vec_EE, mulVec_add]
lemma EE_scale (M : Site ι) (c : ℝ) (k X) : EE (c • M ·) (c • M ·) k X = (c * c) ^ k • EE M M k X := by induction k <;> simp [EE_succ, *]; /-> a✝ : EE (fun x => c • M x) (fun x => c • M x) n✝ X = (c * c) ^ n✝ • EE M M n✝ X  ⊢ c • (c * c) ^ n✝ • c • (M true * EE M M n✝ X * (M true)ᵀ) + c • (c * c) ^ n✝ • c • (M false * EE M M n✝ X * (M false)ᵀ) = (c * c) ^ (n✝ + 1) • (M true * EE M M n✝ X * (M true)ᵀ) + (c * c) ^ (n✝ + 1) • (M false * EE M M n✝ X * (M false)ᵀ) -/ module

def Drift (M : Site ι) (o : ι) (a b : ℝ) : Prop := ∀ Y : Mat ι, ∑ s, ‖Y * M s‖ ^ 2 ≤ a * ‖Y‖ ^ 2 + b * ∑ i, Y i o ^ 2
def wt (o : ι) : Mat ι := diagonal fun i => if i = o then 2.3 else 1

lemma le_wt (o : ι) (X : Mat ι) : ‖X‖ ≤ ‖X * wt o‖ ∧ ‖wt o * X * wt o‖ ≤ 6 * ‖X‖ := by
  constructor <;> refine le_of_sq_le_sq ?_ (by positivity) <;> simp only [mul_pow, sq_norm, wt, mul_diagonal, diagonal_mul, Finset.mul_sum] <;>
    gcongr ∑ a, ∑ b, ?_ with a _ b <;> split_ifs <;> linarith [sq_nonneg (X a b)]

variable {M : Site ι} {v : Mat ι} {o : ι}

lemma Drift.rayleigh (h : Drift M o 0.62 0.6001) (hM : ∀ s, (M s)ᵀ = M s) (v1 : ‖v‖ ^ 2 ≤ 1.0001) (v2 : 0.9868 ≤ v o o) (Y y : Mat ι) :
    |⟪Y, EE M M 1 Y⟫| ≤ 0.9295 * ‖Y‖ ^ 2 + 2.8 * ⟪v, Y⟫ ^ 2 ∧
    2 * ⟪y, Y⟫ + |⟪Y, EE M M 1 Y⟫| ≤ 2.71 * ‖wt o * y * wt o‖ ^ 2 + ‖Y‖ ^ 2 + 2.8 * ⟪v, Y⟫ ^ 2 := by
  have a (s) : |⟪Y, M s * Y * (M s)ᵀ⟫| ≤ (‖Y * M s‖ ^ 2 + ‖Yᵀ * M s‖ ^ 2) / 2 := by
    grw [← inner_rmul, inner_le, ← nT (_ * Y), transpose_mul, hM, ← two_mul_le_add_sq]; /-> ⊢ ‖Y * M s‖ * ‖Yᵀ * M s‖ ≤ 2 * ‖Y * M s‖ * ‖Yᵀ * M s‖ / 2 -/ linarith
  have c : Y o o ^ 2 ≤ 0.03 * ‖Y‖ ^ 2 + 9 * ⟪v, Y⟫ ^ 2 := by
    have a : ‖single o o 1 - v‖ ^ 2 ≤ 0.0265 := by rw [norm_sub_sq_real, inner_single, norm_single]; /-> ⊢ 1 ^ 2 - 2 * v o o + ‖v‖ ^ 2 ≤ 265e-4 -/ linarith
    have b := pow_le_pow_left₀ (abs_nonneg _) (inner_le (single o o 1 - v) Y) 2
    --> b : |⟪single o o 1 - v, Y⟫| ^ 2 ≤ (‖single o o 1 - v‖ * ‖Y‖) ^ 2
    grw [mul_pow, a, sq_abs, inner_sub_left, inner_single] at b
    --> b : (Y o o - ⟪v, Y⟫) ^ 2 ≤ 265e-4 * ‖Y‖ ^ 2
    linarith [sq_nonneg (Y o o - 9 * ⟪v, Y⟫), sq_nonneg ‖Y‖]
  let f (a b) := 0.30005 * ((if a = o then if b = o then Y a b ^ 2 else 0 else 0) - (if a = o then Y a b ^ 2 else 0) - if b = o then Y a b ^ 2 else 0)
  have b : 0 ≤ ∑ a, ∑ b, (f a b + 0.30005 * Y a b ^ 2) ∧
      0 ≤ ∑ a, ∑ b, (f a b + 0.37 * Y a b ^ 2 + 2.71 * (wt o * y * wt o) a b ^ 2 - 2 * (y a b * Y a b)) := by
    constructor <;> refine sum_nonneg fun a _ => sum_nonneg fun b _ => ?_ <;> simp only [f, wt, mul_diagonal, diagonal_mul] <;> split_ifs <;>
      linarith only [sq_nonneg (Y a b), sq_nonneg (y a b), sq_nonneg (Y a b - 2.71 * y a b), sq_nonneg (Y a b - 14.3 * y a b)]
  simp [f, sum_add_distrib, ← Finset.mul_sum, ← sq_norm, ← inner_def] at b
  --> b : 0 ≤ 0.30005 * (Y o o ^ 2 - ∑ x, Y o x ^ 2 - ∑ x, Y x o ^ 2) + 0.30005 * ‖Y‖ ^ 2 ∧ 2 * ⟪y, Y⟫ ≤ 0.30005 * (Y o o ^ 2 - ∑ x, Y o x ^ 2 - ∑ x, Y x o ^ 2) + 0.37 * ‖Y‖ ^ 2 + 2.71 * ‖wt o * y * wt o‖ ^ 2
  grw [EE_one, inner_sum, abs_sum_le_sum_abs, sum_le_sum fun s _ => a s, ← sum_div, sum_add_distrib, h Y, h Yᵀ]
  --> ⊢ (0.62 * ‖Y‖ ^ 2 + 0.6001 * ∑ i, Y i o ^ 2 + (0.62 * ‖Yᵀ‖ ^ 2 + 0.6001 * ∑ i, Yᵀ i o ^ 2)) / 2 ≤ 0.9295 * ‖Y‖ ^ 2 + 2.8 * ⟪v, Y⟫ ^ 2 ∧ 2 * ⟪y, Y⟫ + (0.62 * ‖Y‖ ^ 2 + 0.6001 * ∑ i, Y i o ^ 2 + (0.62 * ‖Yᵀ‖ ^ 2 + 0.6001 * ∑ i, Yᵀ i o ^ 2)) / 2 ≤ …
  simp; /-> ⊢ (… + (0.62 * ‖Y‖ ^ 2 + 0.6001 * ∑ i, Y o i ^ 2)) / 2 ≤ 0.9295 * ‖Y‖ ^ 2 + 2.8 * ⟪v, Y⟫ ^ 2 ∧ 2 * ⟪y, Y⟫ + (… + (0.62 * ‖Y‖ ^ 2 + 0.6001 * ∑ i, Y o i ^ 2)) / 2 ≤ … -/ constructor <;> linarith only [b, c, sq_nonneg ‖Y‖, sq_nonneg ⟪v, Y⟫]

structure Gap (M : Site ι) (v : Mat ι) : Prop where
  M_T : ∀ s, (M s)ᵀ = M s
  unit : ‖v‖ = 1
  fix : ∀ k, EE M M k v = v
  mix : ∀ k Y, ‖EE M M k Y - ⟪v, Y⟫ • v‖ ≤ 0.93 ^ k * ‖Y‖

namespace Gap
variable (h : Gap M v)
include h

lemma inner_EE (k Y) : ⟪v, EE M M k Y⟫ = ⟪v, Y⟫ := by rw [← EE_symm h.M_T h.M_T, h.fix]
lemma inv (Y) : 0.07 * ‖Y‖ ≤ ‖Y - EE M M 1 Y + ⟪v, Y⟫ • v‖ := by grw [sub_add, ← norm_sub_norm_le, h.mix]; /-> ⊢ 7e-2 * ‖Y‖ ≤ ‖Y‖ - 0.93 ^ 1 * ‖Y‖ -/ linarith

lemma solve {y} (hy : ⟪v, y⟫ = 0) : ∃ Y, ⟪v, Y⟫ = 0 ∧ Y - EE M M 1 Y = y := by
  let f : Mat ι →ₗ[ℝ] Mat ι := ⟨⟨fun Y => Y - EE M M 1 Y + ⟪v, Y⟫ • v, fun _ _ => by simp only [EE_plus, inner_add_right]; /-> ⊢ x✝¹ + x✝ - (EE M M 1 x✝¹ + EE M M 1 x✝) + (⟪v, x✝¹⟫ + ⟪v, x✝⟫) • v = x✝¹ - EE M M 1 x✝¹ + ⟪v, x✝¹⟫ • v + (x✝ - EE M M 1 x✝ + ⟪v, x✝⟫ • v) -/ module⟩,
    fun _ _ => by simp only [EE_smul, real_inner_smul_right, RingHom.id_apply]; /-> x✝¹ : ℝ  ⊢ x✝¹ • x✝ - x✝¹ • EE M M 1 x✝ + (x✝¹ * ⟪v, x✝⟫) • v = x✝¹ • (x✝ - EE M M 1 x✝ + ⟪v, x✝⟫ • v) -/ module⟩
  obtain ⟨Y, rfl⟩ := f.surjective_of_injective ((injective_iff_map_eq_zero f).2 fun Y a => norm_le_zero_iff.1 (by
    --> Y : Mat ι;  a : f Y = 0  ⊢ ‖Y‖ ≤ 0
    linarith [(h.inv Y).trans (norm_le_zero_iff.2 a)])) y
  --> Y : Mat ι;  hy : ⟪v, f Y⟫ = 0  ⊢ ∃ Y_1, ⟪v, Y_1⟫ = 0 ∧ Y_1 - EE M M 1 Y_1 = f Y
  simp [f, inner_add_right, inner_sub_right, h.inner_EE, real_inner_smul_right, h.unit] at hy
  --> hy : ⟪v, Y⟫ = 0
  exact ⟨Y, hy, by simp [f, hy]⟩

lemma v_T (o0 : v o o ≠ 0) : vᵀ = v := by
  have a := h.inv (vᵀ - ⟪v, vᵀ⟫ • v)
  --> a : 7e-2 * ‖vᵀ - ⟪v, vᵀ⟫ • v‖ ≤ ‖vᵀ - ⟪v, vᵀ⟫ • v - EE M M 1 (vᵀ - ⟪v, vᵀ⟫ • v) + ⟪v, vᵀ - ⟪v, vᵀ⟫ • v⟫ • v‖
  simp [EE_sub, EE_smul, ← EE_T, h.fix, inner_sub_right, real_inner_smul_right, h.unit] at a
  --> a : 7e-2 * ‖vᵀ - ⟪v, vᵀ⟫ • v‖ ≤ 0
  have b : vᵀ = ⟪v, vᵀ⟫ • v := eq_of_norm_sub_le_zero (by linarith)
  rwa [(right_eq_mul₀ o0).1 (congrFun₂ b o o), one_smul] at b
end Gap

lemma Drift.gap (h : Drift M o 0.62 0.6001) (hM : ∀ s, (M s)ᵀ = M s) {u x} (u1 : |‖u‖ ^ 2 - 1| ≤ 1e-5) (u2 : 0.9868 ≤ u o o)
    (hx : ‖EE M M 1 u - u‖ ≤ x) (x1 : x ≤ 1e-6) : ∃ (c : ℝ) (v : Mat ι), Gap (c • M ·) v ∧ |c - 1| ≤ x ∧ 0 ≤ ⟪v, u⟫ ∧ ‖u‖ ^ 2 - ⟪v, u⟫ ^ 2 ≤ 205 * x ^ 2 := by
  obtain ⟨ν, v, H⟩ := exists_eig (kr_symm hM hM)
  --> ν : ι × ι → ℝ;  v : ι × ι → ι × ι → ℝ;  H : Eig (kr M M) ν v
  choose Y hY using fun i => vec_bijective.2 (v i)
  --> Y : ι × ι → Matrix ι ι ℝ;  hY : ∀ (i : ι × ι), (Y i).vec = v i
  have O (i j) : ⟪Y i, Y j⟫ = if i = j then 1 else 0 := by simp only [inner_vec, hY, H.orth]
  have e (k i) : EE M M k (Y i) = ν i ^ k • Y i := by simp [← vec_inj, vec_EE, hY, H.pow, H.orth]
  have n (i) : ‖Y i‖ = 1 := by rw [norm_eq_sqrt_real_inner, O]; /-> ⊢ √(if i = i then 1 else 0) = 1 -/ simp
  have P (X) : ‖X‖ ^ 2 = ∑ i, ⟪Y i, X⟫ ^ 2 := by rw [← real_inner_self_eq_norm_sq]; /-> ⊢ ⟪X, X⟫ = ∑ i, ⟪Y i, X⟫ ^ 2 -/ simpa only [inner_vec, hY, sq, pow_zero, one_mulVec, one_mul] using H.form 0 _ _
  have E (k i X) : ⟪Y i, EE M M k X⟫ = ν i ^ k * ⟪Y i, X⟫ := by rw [← EE_symm hM hM, e, real_inner_smul_left]
  rw [abs_le] at u1
  --> u1 : -1e-5 ≤ ‖u‖ ^ 2 - 1 ∧ ‖u‖ ^ 2 - 1 ≤ 1e-5
  have R (Y) := (h.rayleigh hM (by linarith) u2 Y 0).1
  --> R : ∀ (Y : Mat ι), |⟪Y, EE M M 1 Y⟫| ≤ 0.9295 * ‖Y‖ ^ 2 + 2.8 * ⟪u, Y⟫ ^ 2
  have x0 := (norm_nonneg _).trans hx
  --> x0 : 0 ≤ x
  replace hx := pow_le_pow_left₀ (norm_nonneg _) hx 2
  --> hx : ‖EE M M 1 u - u‖ ^ 2 ≤ x ^ 2
  simp only [P, inner_sub_right, E, pow_one, ← sub_one_mul, mul_pow] at hx
  --> hx : ∑ x, (ν x - 1) ^ 2 * ⟪Y x, u⟫ ^ 2 ≤ x ^ 2
  obtain ⟨p, -, hp⟩ := exists_min_image univ (fun i => (ν i - 1) ^ 2) ⟨(o, o), mem_univ _⟩
  --> p : ι × ι;  hp : ∀ x' ∈ univ, (ν p - 1) ^ 2 ≤ (ν x' - 1) ^ 2
  replace hp : |ν p - 1| ≤ 1.1 * x := abs_le_of_sq_le_sq (by
    --> ⊢ (ν p - 1) ^ 2 ≤ (1.1 * x) ^ 2
    grw [← sum_le_sum fun i hi => mul_le_mul_of_nonneg_right (hp i hi) (sq_nonneg _), ← Finset.mul_sum, ← P] at hx
    --> hx : (ν p - 1) ^ 2 * ‖u‖ ^ 2 ≤ x ^ 2
    nlinarith only [hx, u1.1, sq_nonneg (ν p - 1)]) (by positivity)
  rw [abs_le] at hp
  --> hp : -(1.1 * x) ≤ ν p - 1 ∧ ν p - 1 ≤ 1.1 * x
  have g (i) (hi : i ≠ p) : |ν i| ≤ 0.9299 := by
    have r := R (Y i)
    --> r : |⟪Y i, EE M M 1 (Y i)⟫| ≤ 0.9295 * ‖Y i‖ ^ 2 + 2.8 * ⟪u, Y i⟫ ^ 2
    simp [e, inner_smul_right, n, abs_le] at r
    --> r : -(2.8 * ⟪u, Y i⟫ ^ 2) ≤ ν i + 0.9295 ∧ ν i ≤ 0.9295 + 2.8 * ⟪u, Y i⟫ ^ 2
    refine abs_le.2 ⟨?_, ?_⟩ <;> by_contra! a
    --> a : ν i < -0.9299  ⊢ False
    · grw [← single_le_sum (fun _ _ => by positivity) (mem_univ i), ← show 1 ≤ (ν i - 1) ^ 2 by nlinarith only [a], x1, real_inner_comm] at hx
      --> hx : 1 * ⟪u, Y i⟫ ^ 2 ≤ 1e-6 ^ 2
      linarith
    --> a : 0.9299 < ν i  ⊢ False
    have b : 0 < ⟪u, Y i⟫ ^ 2 := by linarith
    have := le_of_abs_le (R (⟪u, Y i⟫ • Y p - ⟪u, Y p⟫ • Y i))
    --> this : ⟪⟪u, Y i⟫ • Y p - ⟪u, Y p⟫ • Y i, EE M M 1 (⟪u, Y i⟫ • Y p - ⟪u, Y p⟫ • Y i)⟫ ≤ 0.9295 * ‖⟪u, Y i⟫ • Y p - ⟪u, Y p⟫ • Y i‖ ^ 2 + 2.8 * ⟪u, ⟪u, Y i⟫ • Y p - ⟪u, Y p⟫ • Y i⟫ ^ 2
    simp only [← real_inner_self_eq_norm_sq, EE_sub, EE_smul, e, inner_sub_left, inner_sub_right, real_inner_smul_left,
      real_inner_smul_right, O, hi, hi.symm, if_true, if_false] at this
    --> this : ⟪u, Y i⟫ * (ν p ^ 1 * (⟪u, Y i⟫ * 1)) - ⟪u, Y i⟫ * (ν p ^ 1 * (⟪u, Y p⟫ * 0)) - (⟪u, Y p⟫ * (ν i ^ 1 * (⟪u, Y i⟫ * 0)) - ⟪u, Y p⟫ * (ν i ^ 1 * (⟪u, Y p⟫ * 1))) ≤ 0.9295 * (⟪u, Y i⟫ * (⟪u, Y i⟫ * 1) - ⟪u, Y i⟫ * (⟪u, Y p⟫ * 0) - (⟪u, Y p⟫ * (⟪u, Y i⟫ * 0) - ⟪u, Y p⟫ * (⟪u, Y p⟫ * 1))) + 2.8 * (⟪u, Y i⟫ * ⟪u, Y p⟫ - ⟪u, Y p⟫ * ⟪u, Y i⟫) ^ 2
    nlinarith only [this, a, b, hp.1, x1, sq_nonneg ⟪u, Y p⟫]
  have p0 : 0.99999 ≤ ν p := by linarith
  obtain ⟨c, c0, hc⟩ : ∃ c, 0 ≤ c ∧ c * c * ν p = 1 := ⟨√(ν p)⁻¹, by positivity, by rw [Real.mul_self_sqrt (by positivity)]; /-> ⊢ (ν p)⁻¹ * ν p = 1 -/ field_simp⟩
  have S := EE_scale M c
  --> S : ∀ (k : ℕ) (X : Matrix ι ι ℝ), EE (fun x => c • M x) (fun x => c • M x) k X = (c * c) ^ k • EE M M k X
  obtain ⟨σ, σ1, s0⟩ : ∃ σ : ℝ, σ * σ = 1 ∧ 0 ≤ σ * ⟪Y p, u⟫ :=
    (le_total 0 ⟪Y p, u⟫).elim (fun _ => ⟨1, by simpa⟩) fun _ => ⟨-1, by simpa⟩
  refine ⟨c, σ • Y p, ⟨by simp [hM], by rcases mul_self_eq_one_iff.1 σ1 with rfl | rfl <;> simp [n],
    fun k => by rw [EE_smul, S, e, smul_smul (_ ^ k), ← mul_pow, hc]; simp, fun k X => le_of_sq_le_sq ?_ (by positivity)⟩, ?_, by rwa [real_inner_smul_left], ?_⟩
  --> k : ℕ;  X : Matrix ι ι ℝ
  --> ⊢ ‖EE (fun x => c • M x) (fun x => c • M x) k X - ⟪σ • Y p, X⟫ • σ • Y p‖ ^ 2 ≤ (0.93 ^ k * ‖X‖) ^ 2
  · rw [mul_pow, P, P, Finset.mul_sum, real_inner_smul_left, smul_smul, mul_right_comm, σ1]
    --> ⊢ ∑ i, ⟪Y i, … - (1 * ⟪Y p, X⟫) • Y p⟫ ^ 2 ≤ ∑ i, (0.93 ^ k) ^ 2 * ⟪Y i, X⟫ ^ 2
    refine sum_le_sum fun i _ => ?_
    --> i : ι × ι;  x✝ : i ∈ univ
    --> ⊢ ⟪Y i, EE (fun x => c • M x) (fun x => c • M x) k X - (1 * ⟪Y p, X⟫) • Y p⟫ ^ 2 ≤ (0.93 ^ k) ^ 2 * ⟪Y i, X⟫ ^ 2
    simp only [inner_sub_right, S, real_inner_smul_right, E, O, ← mul_assoc, ← mul_pow]
    --> ⊢ ((c * c * ν i) ^ k * ⟪Y i, X⟫ - 1 * ⟪Y p, X⟫ * if i = p then 1 else 0) ^ 2 ≤ (0.93 ^ k * ⟪Y i, X⟫) ^ 2
    split_ifs with hi
    --> hi : i = p  ⊢ ((c * c * ν i) ^ k * ⟪Y i, X⟫ - 1 * ⟪Y p, X⟫ * 1) ^ 2 ≤ (0.93 ^ k * ⟪Y i, X⟫) ^ 2
    · simp [hi, hc, sq_nonneg]
    --> hi : ¬i = p  ⊢ ((c * c * ν i) ^ k * ⟪Y i, X⟫ - 1 * ⟪Y p, X⟫ * 0) ^ 2 ≤ (0.93 ^ k * ⟪Y i, X⟫) ^ 2
    grw [mul_zero, sub_zero, sq_le_sq]
    --> ⊢ |(c * c * ν i) ^ k * ⟪Y i, X⟫| ≤ |0.93 ^ k * ⟪Y i, X⟫|
    simp only [abs_mul _ (ν i), abs_mul (_ ^ k), abs_pow, abs_mul_self]
    --> ⊢ (c * c * |ν i|) ^ k * |⟪Y i, X⟫| ≤ |0.93| ^ k * |⟪Y i, X⟫|
    gcongr ?_ ^ _ * _
    --> ⊢ c * c * |ν i| ≤ |0.93|
    grw [g i hi, ← le_abs_self]; /-> ⊢ c * c * 0.9299 ≤ 0.93 -/ nlinarith only [hc, p0]
  --> ⊢ |c - 1| ≤ x
  · have c1 : 0.99 ≤ c := le_of_sq_le_sq (by nlinarith only [hc, hp.2, x1, p0]) c0
    have : |(c - 1) * ((c + 1) * ν p)| ≤ 1.1 * x := abs_le.2 ⟨by linarith, by linarith⟩
    grw [abs_mul, ← le_abs_self (_ * _), ← p0, ← add_le_add c1 (le_refl 1)] at this
    --> this : |c - 1| * ((0.99 + 1) * 0.99999) ≤ 1.1 * x
    linarith
  --> ⊢ ‖u‖ ^ 2 - ⟪σ • Y p, u⟫ ^ 2 ≤ 205 * x ^ 2
  grw [← sum_le_univ_sum_of_nonneg (s := univ.erase p) fun _ => by positivity, ← sum_le_sum (f := fun i => 0.0049 * ⟪Y i, u⟫ ^ 2) fun i hi => by
    --> hx : ∑ x ∈ univ.erase p, (ν x - 1) ^ 2 * ⟪Y x, u⟫ ^ 2 ≤ x ^ 2;  i : ι × ι;  hi : i ∈ univ.erase p
    --> ⊢ 49e-4 * ⟪Y i, u⟫ ^ 2 ≤ (ν i - 1) ^ 2 * ⟪Y i, u⟫ ^ 2
    gcongr; nlinarith only [le_of_abs_le (g i (ne_of_mem_erase hi))], sum_erase_eq_sub (mem_univ _), ← Finset.mul_sum, ← P] at hx
  --> hx : 49e-4 * ‖u‖ ^ 2 - 49e-4 * ⟪Y p, u⟫ ^ 2 ≤ x ^ 2
  rw [real_inner_smul_left, mul_pow, sq σ, σ1]; /-> ⊢ ‖u‖ ^ 2 - 1 * ⟪Y p, u⟫ ^ 2 ≤ 205 * x ^ 2 -/ linarith [sq_nonneg x]

/-- Closes the two layers of a transfer operator with `X` and `Y`. -/
def close (X Y : Mat ι) : (Mat ι → Mat ι) →ₗ[ℝ] ℝ where
  toFun f := ∑ a, ∑ b, f (X * single a b 1 * Yᵀ) a b
  map_add' := by simp [sum_add_distrib]
  map_smul' := by simp [Finset.mul_sum]

lemma close_mul (X Y : Mat ι) (s : Finset α) (P Q : α → Mat ι) :
    close X Y (fun V => ∑ i ∈ s, P i * V * (Q i)ᵀ) = ∑ i ∈ s, trace (P i * X) * trace (Q i * Y) := by
  have (A B : Mat ι) (a c) : A a a * B c c = (A * single a c (1 : ℝ) * Bᵀ) a c := by simp [mul_apply, single, ite_and]
  rw [← sum_fn, map_sum]
  --> ⊢ (∑ x ∈ s, (close X Y) fun V => P x * V * (Q x)ᵀ) = ∑ i ∈ s, (P i * X).trace * (Q i * Y).trace
  simp only [trace, diag_apply, sum_mul_sum, this]
  --> ⊢ … = ∑ i ∈ s, ∑ x, ∑ x_1, (P i * X * single x x_1 1 * (Q i * Y)ᵀ) x x_1
  simp [close, mul_assoc]

lemma close_rank (X Y a b : Mat ι) : close X Y (⟪b, ·⟫ • a) = ⟪bᵀ * X * a, Y⟫ := by
  trans ⟪Xᵀ * b * Y, a⟫
  --> ⊢ ((close X Y) fun x => ⟪b, x⟫ • a) = ⟪Xᵀ * b * Y, a⟫
  · simp only [close, LinearMap.coe_mk, AddHom.coe_mk, Matrix.smul_apply, real_inner_comm _ b, inner_rmul _ Yᵀ, inner_lmul X, inner_single, mul_assoc Xᵀ]; /-> ⊢ ∑ x, ∑ x_1, (Xᵀ * (b * Yᵀᵀ)) x x_1 • a x x_1 = ⟪Xᵀ * (b * Y), a⟫ -/ rfl
  --> ⊢ ⟪Xᵀ * b * Y, a⟫ = ⟪bᵀ * X * a, Y⟫
  rw [real_inner_comm, inner_lmul']; /-> ⊢ ⟪(Xᵀ * b)ᵀ * a, Y⟫ = ⟪bᵀ * X * a, Y⟫ -/ simp

lemma close_le (n : Fintype.card ι ≤ 4800) (X Y : Mat ι) {f g ζ} (h0 : 0 ≤ ζ) (h : ∀ V, ‖f V - g V‖ ≤ ζ * ‖V‖) :
    |close X Y f - close X Y g| ≤ 4800 ^ 2 * ζ * (‖X‖ * ‖Y‖) := by
  rw [← map_sub]
  --> ⊢ |(close X Y) (f - g)| ≤ 4800 ^ 2 * ζ * (‖X‖ * ‖Y‖)
  refine (norm_sum_le_of_le univ fun a _ => norm_sum_le_of_le univ fun b _ => (Real.norm_eq_abs _).trans_le <|
    (entry_le _ a b).trans ((h _).trans (c := ζ * (‖X‖ * ‖Y‖)) (by grw [nmul, nmul]; simp))).trans ?_
  --> ⊢ ∑ b, ∑ b, ζ * (‖X‖ * ‖Y‖) ≤ 4800 ^ 2 * ζ * (‖X‖ * ‖Y‖)
  simp; grw [n, n]; push_cast; /-> ⊢ 4800 * (4800 * (ζ * (‖X‖ * ‖Y‖))) ≤ 4800 ^ 2 * ζ * (‖X‖ * ‖Y‖) -/ linarith

lemma Gap.gram (h : Gap M v) (n : Fintype.card ι ≤ 4800) (k X Y) :
    |∑ w ∈ words k, trace (pr M w * X) * trace (pr M w * Y) - ⟪vᵀ * X * v, Y⟫| ≤ 4800 ^ 2 * 0.93 ^ k * (‖X‖ * ‖Y‖) := by
  rw [← close_mul, ← close_rank]; /-> ⊢ |((close X Y) fun V => ∑ i ∈ words k, pr M i * V * (pr M i)ᵀ) - (close X Y) fun x => ⟪v, x⟫ • v| ≤ 4800 ^ 2 * 0.93 ^ k * (‖X‖ * ‖Y‖) -/ exact close_le n X Y (by positivity) (h.mix k)

lemma n1 (n : Fintype.card ι ≤ 4800) : ‖(1 : Mat ι)‖ ≤ 70 := le_of_sq_le_sq (by simp [sq_norm, one_apply]; grw [n]; norm_num) (by simp)

lemma pow_small {a b : ℝ} {k} (n j : ℕ) (hk : n * j ≤ k) (h : 0 ≤ a ∧ a ≤ 1 ∧ (a ^ n) ^ j ≤ b) : a ^ k ≤ b := by
  grw [← h.2.2, ← pow_mul, pow_le_pow_of_le_one h.1 h.2.1 hk]

end Pur

end
end

section -- P.Base

/-! A canonical symmetric matrix product state, and the projections of a state of the ring on its windows. -/
noncomputable section
namespace Pur
open Finset Matrix RealInnerProductSpace

variable {ι : Type} [Fintype ι] [DecidableEq ι]

abbrev Ten (ι : Type) := List Bool → Mat ι
def nr (k : ℕ) (X : Ten ι) : ℝ := nrm (words k) X
def dot (k : ℕ) (X Y : Ten ι) : ℝ := ∑ u ∈ words k, ⟪X u, Y u⟫
lemma nr_sq (k) (X : Ten ι) : nr k X ^ 2 = ∑ w ∈ words k, ‖X w‖ ^ 2 := nrm_sq ..
omit [DecidableEq ι] in @[simp] lemma nr_nonneg (k) (X : Ten ι) : 0 ≤ nr k X := nrm_nonneg ..
open Lean Qq Mathlib.Meta.Positivity in @[positivity nr _ _] def evalNr : PositivityExt where
  eval _ p e := match p with
    | none => pure .none
    | some _ => pure (.nonnegative (mkAppN (mkConst ``nr_nonneg) e.getAppArgs))
@[simp] lemma nr_zero (X : Ten ι) : nr 0 X = ‖X []‖ := by simp [nr, nrm]
lemma dot_le (k) (X Y : Ten ι) : |dot k X Y| ≤ nr k X * nr k Y := cs_inner ..
lemma ip_nonneg (k δ) : 0 ≤ ip k δ δ := sum_nonneg fun _ _ => mul_self_nonneg _

@[simp] def t1 (X : Site ι) (w : List Bool) : Mat ι := X (w.getD 0 false)
@[simp] def t2 (X : Bool → Site ι) (w : List Bool) : Mat ι := X (w.getD 0 false) (w.getD 1 false)
lemma nr1_sq (X : Site ι) : nr 1 (t1 X) ^ 2 = ∑ s, ‖X s‖ ^ 2 := by simp [nr_sq, sum_succ]
lemma nr2_sq (X : Bool → Site ι) : nr 2 (t2 X) ^ 2 = ∑ s, ∑ t, ‖X s t‖ ^ 2 := by rw [sum_comm]; /-> ⊢ nr 2 (t2 X) ^ 2 = ∑ y, ∑ x, ‖X x y‖ ^ 2 -/ simp [nr_sq, sum_succ]

def Tl (k : ℕ) (Y : Ten ι) (D : ℝ) : Prop := 0 ≤ D ∧ ∀ X : Mat ι, ∑ w ∈ words k, ‖X * Y w‖ ^ 2 ≤ D ^ 2 * ‖X‖ ^ 2
/-- Contracts the last `k` sites of `q` with `Y`. -/
def rc (k : ℕ) (Y q : Ten ι) : Ten ι := fun u => ∑ w ∈ words k, q (u ++ w) * (Y w)ᵀ

lemma Tl.le {k D} {Y : Ten ι} (h : Tl k Y D) (n q) : nr n (rc k Y q) ≤ D * nr (n + k) q := by
  refine le_of_sq_le_mul (mul_nonneg h.1 (nr_nonneg ..)) ?_
  --> ⊢ nr n (rc k Y q) ^ 2 ≤ D * nr (n + k) q * nr n (rc k Y q)
  refine le_cast (le_of_abs_le (cs_inner (words n ×ˢ words k) (fun x => rc k Y q x.1 * Y x.2) fun x => q (x.1 ++ x.2))) ?_ rfl |>.trans
    (le_of_sq_le_sq ?_ (by simp [mul_nonneg, h.1]))
  --> ⊢ nr n (rc k Y q) ^ 2 = ∑ a ∈ words n ×ˢ words k, ⟪rc k Y q a.1 * Y a.2, q (a.1 ++ a.2)⟫
  · simp only [sum_product, inner_rmul, ← inner_sum, nr_sq, ← real_inner_self_eq_norm_sq]; /-> ⊢ ∑ x ∈ words n, ⟪rc k Y q x, rc k Y q x⟫ = ∑ x ∈ words n, ⟪rc k Y q x, ∑ i ∈ words k, q (x ++ i) * (Y i)ᵀ⟫ -/ rfl
  --> ⊢ ((nrm (words n ×ˢ words k) fun x => rc k Y q x.1 * Y x.2) * nrm (words n ×ˢ words k) fun x => q (x.1 ++ x.2)) ^ 2 ≤ (D * nr (n + k) q * nr n (rc k Y q)) ^ 2
  simp only [mul_pow, nr_sq, nrm_sq, sum_product, sum_add]
  --> ⊢ (∑ x ∈ words n, ∑ x_1 ∈ words k, ‖rc k Y q x * Y x_1‖ ^ 2) * ∑ x ∈ words n, ∑ x_1 ∈ words k, ‖q (x ++ x_1)‖ ^ 2 ≤ (D ^ 2 * ∑ u ∈ words n, ∑ v ∈ words k, ‖q (u ++ v)‖ ^ 2) * ∑ w ∈ words n, ‖rc k Y q w‖ ^ 2
  grw [h.2, ← Finset.mul_sum]; /-> ⊢ (D ^ 2 * ∑ i ∈ words n, ‖rc k Y q i‖ ^ 2) * … ≤ … -/ linarith

structure Tensor (ι : Type) where
  C : Site ι
  lam : ι → ℝ
  (F γ : Mat ι)
  o : ι
  gm : ℝ

namespace Tensor
variable (T : Tensor ι) (ψ : List Bool → ℝ)
def Ψ := diagonal T.lam
def Γ := T.γ * T.γᵀ
def B (s : Bool) := T.Γ * T.C s
def M (s : Bool) := T.γᵀ * T.C s * T.γ
def v := T.Fᵀ * T.F
def N (w : List Bool) := pr T.B w * T.Γ
def φ (w : List Bool) : ℝ := trace (pr T.B w)
def Q : Ten ι := fun u => ∑ v ∈ words (12000 - u.length), ψ (u ++ v) • (T.N v)ᵀ
@[simp] lemma Ψ_T : T.Ψᵀ = T.Ψ := diagonal_transpose _
@[simp] lemma Γ_T : T.Γᵀ = T.Γ := by simp [Γ]

lemma inner_Q (u X) : ⟪T.Q ψ u, X⟫ = ∑ v ∈ words (12000 - u.length), ψ (u ++ v) * trace (T.N v * X) := by
  simp only [Q, sum_inner, real_inner_smul_left]; /-> ⊢ ∑ x ∈ words (12000 - u.length), ψ (u ++ x) * ⟪(T.N x)ᵀ, X⟫ = … -/ simp only [inner_tr, transpose_transpose]

lemma Q_right {u k} (hk : u.length + k ≤ 12000) : rc k (pr T.B) (T.Q ψ) u = T.Q ψ u := by
  rw [Q, show 12000 - u.length = k + (12000 - (u.length + k)) by omega, sum_add]
  --> ⊢ rc k (pr T.B) (T.Q ψ) u = ∑ u_1 ∈ words k, ∑ v ∈ words (12000 - (u.length + k)), ψ (u ++ (u_1 ++ v)) • (T.N (u_1 ++ v))ᵀ
  exact sum_congr rfl fun w hw => by simp [Q, mem_words.1 hw, Finset.sum_mul, N, mul_assoc]
end Tensor

structure Ok (T : Tensor ι) : Prop extends Gap T.M T.v where
  symm : ∀ s, (T.C s)ᵀ = T.C s
  pos : ∀ i, 0 < T.lam i
  card : Fintype.card ι ≤ 4800
  FF : T.Ψ = T.F * T.Fᵀ
  Fγ : T.Fᵀ * T.γ = 1
  quad : Drift T.M T.o 0.62 0.6001
  top : 0.9868 ≤ T.v T.o T.o
  γ_le : ∀ Y : Mat ι, ‖Y * T.γ‖ ^ 2 ≤ T.gm * ‖Y‖ ^ 2
  γ_top : ∀ Y : Mat ι, ∑ i, (Y * T.γ) i T.o ^ 2 ≤ 1.05 * ‖Y‖ ^ 2
  gm_le : T.gm ≤ 2e47

lemma cancel {F G : Mat ι} (h : Fᵀ * G = 1) : (Fᵀ * G = 1 ∧ G * Fᵀ = 1 ∧ Gᵀ * F = 1 ∧ F * Gᵀ = 1) ∧
    ∀ X : Mat ι, Fᵀ * (G * X) = X ∧ G * (Fᵀ * X) = X ∧ Gᵀ * (F * X) = X ∧ F * (Gᵀ * X) = X := by
  have a : Gᵀ * F = 1 := by simpa [-transpose_eq_one] using congrArg transpose h
  simp [← mul_assoc, h, a, mul_eq_one_comm.1 h, mul_eq_one_comm.1 a]

namespace Ok
open Tensor
variable {T : Tensor ι} (h : Ok T) {δ : List Bool → ℝ} {i k : ℕ}
include h

lemma ΨΓ : T.Ψ * T.Γ = 1 := by simp [h.FF, Γ, mul_assoc, cancel h.Fγ]
lemma ΓΨ : T.Γ * T.Ψ = 1 := mul_eq_one_comm.1 h.ΨΓ
lemma ΨΓ' (X) : T.Ψ * (T.Γ * X : Mat ι) = X := by rw [← mul_assoc, h.ΨΓ, one_mul]
lemma ΓΨ' (X) : T.Γ * (T.Ψ * X : Mat ι) = X := by rw [← mul_assoc, h.ΓΨ, one_mul]
lemma B_eq (s) : T.B s = T.γ * T.M s * T.Fᵀ := by simp [B, M, Γ, mul_assoc, cancel h.Fγ]
lemma pr_eq (w) : pr T.B w = T.γ * pr T.M w * T.Fᵀ := by induction w <;> simp [mul_assoc, *, h.B_eq, cancel h.Fγ]
lemma N_eq (w) : T.N w = T.γ * pr T.M w * T.γᵀ := by simp [N, h.pr_eq, Γ, mul_assoc, cancel h.Fγ]
lemma φ_M (w) : T.φ w = trace (pr T.M w) := by rw [φ, h.pr_eq, trace_mul_cycle, h.Fγ, one_mul]
lemma N_rev (w : List Bool) : T.N w.reverse = (T.N w)ᵀ := by simp [h.N_eq, pr_rev h.M_T, mul_assoc]
lemma pr_rev (w : List Bool) : T.Ψ * pr T.B w.reverse = (pr T.B w)ᵀ * T.Ψ := by
  simpa [N, mul_assoc, h.ΓΨ, h.ΨΓ'] using congrArg (T.Ψ * · * T.Ψ) (h.N_rev w)
omit h in lemma _root_.Pur.norm_gram {D : Type} [Fintype D] (U : Matrix D ι ℝ) : ‖U * Uᵀ‖ = ‖Uᵀ * U‖ ∧ ‖U * Uᵀ * (U * Uᵀ)‖ = ‖Uᵀ * U * (Uᵀ * U)‖ := by
  simp only [norm_eq_sqrt_real_inner, inner_tr, transpose_mul, transpose_transpose, Matrix.mul_assoc, trace_mul_comm U, and_self]
lemma nΨ : ‖T.Ψ‖ = 1 := by rw [h.FF, (norm_gram _).1, ← v, h.unit]
lemma nγ : ‖T.γ‖ ^ 2 ≤ 1e51 := by grw [← one_mul T.γ, h.γ_le, h.gm_le, n1 h.card]; /-> ⊢ 2e47 * 70 ^ 2 ≤ 1e51 -/ norm_num

lemma BB' (k) : ∑ w ∈ words k, pr T.B w * (pr T.B w)ᵀ = 1 := by
  simpa [h.pr_eq, EE, v, Finset.mul_sum, Finset.sum_mul, mul_assoc, cancel h.Fγ] using congrArg (T.γ * · * T.γᵀ) (h.fix k)
lemma BB : ∑ s, T.B s * (T.B s)ᵀ = 1 := by simpa [sum_succ] using h.BB' 1
lemma inner_pr (k) (X Y : Mat ι) : ∑ w ∈ words k, ⟪X * pr T.B w, Y * pr T.B w⟫ = ⟪X, Y⟫ := by
  simp only [inner_rmul, ← inner_sum, mul_assoc, ← Finset.mul_sum, h.BB', mul_one]
lemma sq_pr (k) (Y : Mat ι) : ∑ w ∈ words k, ‖Y * pr T.B w‖ ^ 2 = ‖Y‖ ^ 2 := by simpa using h.inner_pr k Y Y
lemma sq_B (Y : Mat ι) : ∑ s, ‖Y * T.B s‖ ^ 2 = ‖Y‖ ^ 2 := by simpa [sum_succ] using h.sq_pr 1 Y
lemma sq_pr' (k) (Y : Mat ι) : ∑ w ∈ words k, ‖(pr T.B w.reverse)ᵀ * Y‖ ^ 2 = ‖Y‖ ^ 2 := by
  rw [← nT Y, ← h.sq_pr k, sum_rev]; /-> ⊢ ∑ w ∈ words k, ‖(pr T.B w.reverse.reverse)ᵀ * Y‖ ^ 2 = ∑ w ∈ words k, ‖Yᵀ * pr T.B w‖ ^ 2 -/ simp only [← nT (_ * Y), transpose_mul, transpose_transpose, List.reverse_reverse]
lemma tl_pr (k) : Tl k (pr T.B) 1 := by simp [Tl, h.sq_pr]

lemma drift (k) (Y : Mat ι) : ∑ w ∈ words k, ‖Y * pr T.B w * T.γ‖ ^ 2 ≤ (0.62 ^ k * T.gm + 1.7) * ‖Y‖ ^ 2 := by
  induction k with
  --> ⊢ ∑ w ∈ words 0, ‖Y * pr T.B w * T.γ‖ ^ 2 ≤ (0.62 ^ 0 * T.gm + 1.7) * ‖Y‖ ^ 2
  | zero => simp; /-> ⊢ ‖Y * T.γ‖ ^ 2 ≤ (T.gm + 1.7) * ‖Y‖ ^ 2 -/ linarith [h.γ_le Y, sq_nonneg ‖Y‖]
  | succ k ih =>
    --> ih : ∑ w ∈ words k, ‖Y * pr T.B w * T.γ‖ ^ 2 ≤ (0.62 ^ k * T.gm + 1.7) * ‖Y‖ ^ 2
    --> ⊢ ∑ w ∈ words (k + 1), ‖Y * pr T.B w * T.γ‖ ^ 2 ≤ (0.62 ^ (k + 1) * T.gm + 1.7) * ‖Y‖ ^ 2
    have a (Y : Mat ι) : ∑ s, ‖Y * pr T.B [s] * T.γ‖ ^ 2 ≤ 0.62 * ‖Y * T.γ‖ ^ 2 + 0.6001 * (1.05 * ‖Y‖ ^ 2) := by
      grw [← h.γ_top, ← h.quad _]; /-> ⊢ ∑ s, ‖Y * pr T.B [s] * T.γ‖ ^ 2 ≤ ∑ s, ‖Y * T.γ * T.M s‖ ^ 2 -/ simp [h.B_eq, mul_assoc, h.Fγ]
    simp only [sum_snoc, pr_append, ← mul_assoc]
    --> ⊢ ∑ x ∈ words k, ∑ x_1, ‖Y * pr T.B x * pr T.B [x_1] * T.γ‖ ^ 2 ≤ (0.62 ^ (k + 1) * T.gm + 1.7) * ‖Y‖ ^ 2
    grw [sum_le_sum fun w _ => a _]
    --> ⊢ ∑ i ∈ words k, (0.62 * ‖Y * pr T.B i * T.γ‖ ^ 2 + 0.6001 * (1.05 * ‖Y * pr T.B i‖ ^ 2)) ≤ …
    simp only [sum_add_distrib, ← Finset.mul_sum]
    --> ⊢ 0.62 * ∑ i ∈ words k, ‖Y * pr T.B i * T.γ‖ ^ 2 + 0.6001 * (1.05 * ∑ i ∈ words k, ‖Y * pr T.B i‖ ^ 2) ≤ …
    grw [ih, h.sq_pr, pow_succ _ k]
    --> ⊢ 0.62 * ((0.62 ^ k * T.gm + 1.7) * ‖Y‖ ^ 2) + 0.6001 * (1.05 * ‖Y‖ ^ 2) ≤ (0.62 ^ k * 0.62 * T.gm + 1.7) * ‖Y‖ ^ 2
    linarith [sq_nonneg ‖Y‖]

lemma drift' (hk : 227 ≤ k) (Y : Mat ι) : ∑ w ∈ words k, ‖Y * T.γ * pr T.M w‖ ^ 2 ≤ 3.2 * ‖Y‖ ^ 2 := by
  refine (le_cast (h.drift k Y) (by simp [h.pr_eq, mul_assoc, h.Fγ]) rfl).trans ?_
  --> ⊢ (0.62 ^ k * T.gm + 1.7) * ‖Y‖ ^ 2 ≤ 3.2 * ‖Y‖ ^ 2
  grw [h.gm_le, pow_le_pow_of_le_one (by norm_num) (by norm_num) hk]; gcongr; /-> ⊢ 0.62 ^ 227 * 2e47 + 1.7 ≤ 3.2 -/ norm_num

lemma gram_le (X : Mat ι) : ∑ v ∈ words (227 + (346 + 227)), trace (T.N v * X) ^ 2 ≤ 1.01 * ‖X‖ ^ 2 := by
  have g (Y) := sub_le_iff_le_add.1 (le_of_abs_le (h.gram h.card 346 Y Y))
  --> g : ∀ (Y : Matrix ι ι ℝ), ∑ w ∈ words 346, (pr T.M w * Y).trace * (pr T.M w * Y).trace ≤ 4800 ^ 2 * 0.93 ^ 346 * (‖Y‖ * ‖Y‖) + ⟪T.vᵀ * Y * T.v, Y⟫
  have d := h.drift' le_rfl
  --> d : ∀ (Y : Mat ι), ∑ w ∈ words 227, ‖Y * T.γ * pr T.M w‖ ^ 2 ≤ 3.2 * ‖Y‖ ^ 2
  grw [pow_small (a := 0.93) (k := 346) (b := 2e-11) 173 2 le_rfl (by norm_num)] at g
  --> g : ∀ (Y : Matrix ι ι ℝ), … ≤ 4800 ^ 2 * 2e-11 * (‖Y‖ * ‖Y‖) + ⟪T.vᵀ * Y * T.v, Y⟫
  generalize 227 = n, 346 = k at *
  --> n k : ℕ;  g : ∀ (Y : Matrix ι ι ℝ), ∑ w ∈ words k, … ≤ …
  --> d : ∀ (Y : Mat ι), ∑ w ∈ words n, ‖Y * T.γ * pr T.M w‖ ^ 2 ≤ 3.2 * ‖Y‖ ^ 2
  --> ⊢ ∑ v ∈ words (n + (k + n)), (T.N v * X).trace ^ 2 ≤ 1.01 * ‖X‖ ^ 2
  rw [sum_add]
  --> ⊢ ∑ u ∈ words n, ∑ v ∈ words (k + n), (T.N (u ++ v) * X).trace ^ 2 ≤ 1.01 * ‖X‖ ^ 2
  simp only [sum_add k, sum_comm (s := words k)]
  --> ⊢ ∑ x ∈ words n, ∑ y ∈ words n, ∑ x_1 ∈ words k, (T.N (x ++ (x_1 ++ y)) * X).trace ^ 2 ≤ 1.01 * ‖X‖ ^ 2
  trans ∑ a ∈ words n, ∑ b ∈ words n, (4800 ^ 2 * 2e-11 * ‖(X * T.γ * pr T.M a)ᵀ * T.γ * pr T.M b‖ ^ 2 +
    ⟪(X * pr T.B a)ᵀ * pr T.B b, (X * pr T.B a)ᵀ * pr T.B b⟫)
  --> ⊢ … ≤ ∑ a ∈ words n, ∑ b ∈ words n, (4800 ^ 2 * 2e-11 * ‖(X * T.γ * pr T.M a)ᵀ * T.γ * pr T.M b‖ ^ 2 + ⟪(X * pr T.B a)ᵀ * pr T.B b, (X * pr T.B a)ᵀ * pr T.B b⟫)
  · refine sum_le_sum fun a _ => (sum_rev ..).trans_le (sum_le_sum fun b _ => ?_)
    --> a : List Bool;  x✝¹ : a ∈ words n;  b : List Bool;  x✝ : b ∈ words n
    --> ⊢ ∑ x ∈ words k, (T.N (a ++ (x ++ b.reverse)) * X).trace ^ 2 ≤ … + …
    refine le_cast (g ((X * T.γ * pr T.M a)ᵀ * T.γ * pr T.M b)ᵀ) (sum_congr rfl fun u _ => ?_) ?_
    --> u : List Bool;  x✝ : u ∈ words k
    --> ⊢ (T.N (a ++ (u ++ b.reverse)) * X).trace ^ 2 = (pr T.M u * ((X * T.γ * pr T.M a)ᵀ * T.γ * pr T.M b)ᵀ).trace * (pr T.M u * ((X * T.γ * pr T.M a)ᵀ * T.γ * pr T.M b)ᵀ).trace
    · rw [← sq, h.N_eq, pr_append, ← mul_assoc T.γ, mul_assoc (T.γ * _), mul_assoc (T.γ * _), trace_mul_comm (T.γ * _)]
      --> ⊢ (pr T.M (u ++ b.reverse) * T.γᵀ * X * (T.γ * pr T.M a)).trace ^ 2 = … ^ 2
      simp [mul_assoc, Pur.pr_rev h.M_T]
    --> ⊢ … = 4800 ^ 2 * 2e-11 * (‖((X * T.γ * pr T.M a)ᵀ * T.γ * pr T.M b)ᵀ‖ * ‖((X * T.γ * pr T.M a)ᵀ * T.γ * pr T.M b)ᵀ‖) + ⟪T.vᵀ * ((X * T.γ * pr T.M a)ᵀ * T.γ * pr T.M b)ᵀ * T.v, ((X * T.γ * pr T.M a)ᵀ * T.γ * pr T.M b)ᵀ⟫
    rw [nT, ← sq, add_right_inj, ← inner_T, inner_rmul' _ (pr T.B b), inner_rmul', inner_rmul', ← inner_T, ← inner_T, inner_rmul', inner_rmul', inner_rmul']
    --> ⊢ ⟪((X * pr T.B a)ᵀ * pr T.B b * (pr T.B b)ᵀ)ᵀ * (pr T.B a)ᵀ, X⟫ = ⟪((… * T.v)ᵀ * (pr T.M b)ᵀ * T.γᵀ)ᵀ * (pr T.M a)ᵀ * T.γᵀ, X⟫
    simp [h.pr_eq, v, mul_assoc]
  --> ⊢ ∑ a ∈ words n, ∑ b ∈ words n, (4800 ^ 2 * 2e-11 * ‖(X * T.γ * pr T.M a)ᵀ * T.γ * pr T.M b‖ ^ 2 + ⟪(X * pr T.B a)ᵀ * pr T.B b, (X * pr T.B a)ᵀ * pr T.B b⟫) ≤ 1.01 * ‖X‖ ^ 2
  simp only [sum_add_distrib, ← Finset.mul_sum, real_inner_self_eq_norm_sq, h.sq_pr, nT]
  --> ⊢ 4800 ^ 2 * 2e-11 * ∑ i ∈ words n, ∑ i_1 ∈ words n, ‖(X * T.γ * pr T.M i)ᵀ * T.γ * pr T.M i_1‖ ^ 2 + ‖X‖ ^ 2 ≤ 1.01 * ‖X‖ ^ 2
  grw [sum_le_sum fun _ _ => d _]
  --> ⊢ 4800 ^ 2 * 2e-11 * ∑ i ∈ words n, 3.2 * ‖(X * T.γ * pr T.M i)ᵀ‖ ^ 2 + ‖X‖ ^ 2 ≤ 1.01 * ‖X‖ ^ 2
  simp only [nT, ← Finset.mul_sum]
  --> ⊢ 4800 ^ 2 * 2e-11 * (3.2 * ∑ i ∈ words n, ‖X * T.γ * pr T.M i‖ ^ 2) + ‖X‖ ^ 2 ≤ 1.01 * ‖X‖ ^ 2
  linarith only [d X, sq_nonneg ‖X‖]

lemma Q_top : nr 11200 (T.Q δ) ^ 2 ≤ 1.01 * ip 12000 δ δ := by
  obtain ⟨k, m, e, f, l, g⟩ : ∃ k m, 11200 = k ∧ 12000 = k + m ∧ 12000 - k = m ∧ ∀ X, ∑ v ∈ words m, trace (T.N v * X) ^ 2 ≤ 1.01 * ‖X‖ ^ 2 :=
    ⟨_, _, rfl, by simp, by simp, h.gram_le⟩
  rw [e, f, nr_sq, ip, sum_add, Finset.mul_sum]
  --> ⊢ ∑ w ∈ words k, ‖T.Q δ w‖ ^ 2 ≤ ∑ i ∈ words k, 1.01 * ∑ v ∈ words m, δ (i ++ v) * δ (i ++ v)
  refine sum_le_sum fun u hu => le_of_sq_le_mul (by simp only [← sq]; positivity) ?_
  --> u : List Bool;  hu : u ∈ words k
  --> ⊢ (‖T.Q δ u‖ ^ 2) ^ 2 ≤ (1.01 * ∑ v ∈ words m, δ (u ++ v) * δ (u ++ v)) * ‖T.Q δ u‖ ^ 2
  have a := congrArg (· ^ 2) (T.inner_Q δ u (T.Q δ u)) |>.trans_le (sum_mul_sq_le_sq_mul_sq ..)
  --> a : ⟪T.Q δ u, T.Q δ u⟫ ^ 2 ≤ (∑ i ∈ words (12000 - u.length), δ (u ++ i) ^ 2) * ∑ i ∈ words (12000 - u.length), (T.N i * T.Q δ u).trace ^ 2
  grw [mem_words.1 hu, l, g, real_inner_self_eq_norm_sq] at a
  --> a : (‖T.Q δ u‖ ^ 2) ^ 2 ≤ (∑ i ∈ words m, δ (u ++ i) ^ 2) * (1.01 * ‖T.Q δ u‖ ^ 2)
  simp only [← sq]; /-> ⊢ (‖T.Q δ u‖ ^ 2) ^ 2 ≤ (1.01 * ∑ x ∈ words m, δ (u ++ x) ^ 2) * ‖T.Q δ u‖ ^ 2 -/ linarith only [a]

lemma Q_Ψ : ⟪T.Ψ, T.Q δ []⟫ = ip 12000 δ T.φ := by
  rw [real_inner_comm, inner_Q]; /-> ⊢ ∑ v ∈ words (12000 - [].length), δ ([] ++ v) * (T.N v * T.Ψ).trace = ip 12000 δ T.φ -/ simp [ip, N, φ, mul_assoc, h.ΓΨ]

lemma far (hk : 6000 ≤ k) (X) : |∑ w ∈ words k, T.φ w * trace (pr T.M w * X) - ⟪T.vᵀ * T.v, X⟫| ≤ 1e-160 * ‖X‖ := by
  refine (le_cast (h.gram h.card k 1 X) (by simp only [h.φ_M, mul_one]) rfl).trans ?_
  --> ⊢ 4800 ^ 2 * 0.93 ^ k * (‖1‖ * ‖X‖) ≤ 1e-160 * ‖X‖
  grw [pow_small (b := 1e-170) 100 60 hk (by norm_num), n1 h.card]; /-> ⊢ 4800 ^ 2 * 1e-170 * (70 * ‖X‖) ≤ 1e-160 * ‖X‖ -/ linarith [norm_nonneg X]

lemma φφ (hk : 6000 ≤ k) : |ip k T.φ T.φ - 1| ≤ 1e-100 := by
  refine (le_cast (h.far hk 1) (by simp [ip, h.φ_M, inner_lmul, h.unit]) rfl).trans (by grw [n1 h.card]; /-> ⊢ 1e-160 * 70 ≤ 1e-100 -/ norm_num)

lemma Q_φ : ‖T.Q T.φ [] - T.Ψ‖ ≤ 1e-100 := norm_le_inner (by positivity) fun X => by
  --> ⊢ |⟪T.Q T.φ [] - T.Ψ, X⟫| ≤ 1e-100 * ‖X‖
  refine (le_cast (h.far (k := 12000) (by simp) (T.γᵀ * X * T.γ)) ?_ rfl).trans ?_
  --> ⊢ |⟪T.Q T.φ [] - T.Ψ, X⟫| = |∑ w ∈ words 12000, T.φ w * (pr T.M w * (T.γᵀ * X * T.γ)).trace - ⟪T.vᵀ * T.v, T.γᵀ * X * T.γ⟫|
  · rw [inner_sub_left, inner_Q, inner_rmul', inner_lmul']
    --> ⊢ |∑ v ∈ words (12000 - [].length), T.φ ([] ++ v) * (T.N v * X).trace - ⟪T.Ψ, X⟫| = |… - ⟪T.γᵀᵀ * (T.vᵀ * T.v * T.γᵀ), X⟫|
    simp [h.N_eq, v, h.FF, Matrix.mul_assoc, cancel h.Fγ, trace_mul_comm T.γ]
  --> ⊢ 1e-160 * ‖T.γᵀ * X * T.γ‖ ≤ 1e-100 * ‖X‖
  grw [nmul, nmul, nT, mul_right_comm, ← sq, h.nγ]; /-> ⊢ 1e-160 * (1e51 * ‖X‖) ≤ 1e-100 * ‖X‖ -/ linarith [norm_nonneg X]

lemma overlap {Y} (hY : ⟪T.Ψ, Y⟫ = 0) : ∑ w ∈ words (227 + (94 + 227)), ⟪Y * pr T.B w, (pr T.B w.reverse)ᵀ * Y⟫ ≤ 0.0112 * ‖Y‖ ^ 2 := by
  have d := h.drift' le_rfl
  --> d : ∀ (Y : Mat ι), ∑ w ∈ words 227, ‖Y * T.γ * pr T.M w‖ ^ 2 ≤ 3.2 * ‖Y‖ ^ 2
  generalize 227 = n at *
  --> n : ℕ;  d : ∀ (Y : Mat ι), ∑ w ∈ words n, ‖Y * T.γ * pr T.M w‖ ^ 2 ≤ 3.2 * ‖Y‖ ^ 2
  --> ⊢ ∑ w ∈ words (n + (94 + n)), ⟪Y * pr T.B w, (pr T.B w.reverse)ᵀ * Y⟫ ≤ 112e-4 * ‖Y‖ ^ 2
  have a (P Q : Mat ι) : ‖EE T.M T.M n ((P * T.γ)ᵀ * (Q * T.γ))‖ ≤ 3.2 * (‖P‖ * ‖Q‖) := by
    rw [EE, sum_rev]
    --> ⊢ ‖∑ w ∈ words n, pr T.M w.reverse * ((P * T.γ)ᵀ * (Q * T.γ)) * (pr T.M w.reverse)ᵀ‖ ≤ 3.2 * (‖P‖ * ‖Q‖)
    refine (cs (P * T.γ * pr T.M ·) (Q * T.γ * pr T.M ·) fun w => ?_).trans (le_of_sq_le_sq ?_ (by positivity))
    --> w : List Bool  ⊢ ‖…‖ ≤ ‖P * T.γ * pr T.M w‖ * ‖Q * T.γ * pr T.M w‖
    · grw [← nT (P * _ * _), ← nmul]; /-> ⊢ … ≤ ‖(P * T.γ * pr T.M w)ᵀ * (Q * T.γ * pr T.M w)‖ -/ simp [Pur.pr_rev h.M_T, mul_assoc]
    --> ⊢ ((nrm (words n) fun x => P * T.γ * pr T.M x) * nrm (words n) fun x => Q * T.γ * pr T.M x) ^ 2 ≤ (3.2 * (‖P‖ * ‖Q‖)) ^ 2
    · grw [mul_pow, nrm_sq, nrm_sq, d, d]; /-> ⊢ 3.2 * ‖P‖ ^ 2 * (3.2 * ‖Q‖ ^ 2) ≤ (3.2 * (‖P‖ * ‖Q‖)) ^ 2 -/ linarith
  have b := h.mix 94 (EE T.M T.M n ((T.Ψ * T.γ)ᵀ * (Y * T.γ)))
  --> b : ‖EE T.M T.M 94 (EE T.M T.M n ((T.Ψ * T.γ)ᵀ * (Y * T.γ))) - ⟪T.v, EE T.M T.M n ((T.Ψ * T.γ)ᵀ * (Y * T.γ))⟫ • T.v‖ ≤ 0.93 ^ 94 * ‖EE T.M T.M n ((T.Ψ * T.γ)ᵀ * (Y * T.γ))‖
  have c : ⟪T.v, (T.Ψ * T.γ)ᵀ * (Y * T.γ)⟫ = 0 := by rw [inner_lmul', inner_rmul', ← hY]; /-> ⊢ ⟪(T.Ψ * T.γ)ᵀᵀ * T.v * T.γᵀ, Y⟫ = ⟪T.Ψ, Y⟫ -/ simp [v, mul_assoc, cancel h.Fγ]
  rw [h.inner_EE, c, zero_smul, sub_zero] at b
  --> b : ‖EE T.M T.M 94 (EE T.M T.M n ((T.Ψ * T.γ)ᵀ * (Y * T.γ)))‖ ≤ 0.93 ^ 94 * ‖EE T.M T.M n ((T.Ψ * T.γ)ᵀ * (Y * T.γ))‖
  have e := real_inner_le_norm (EE T.M T.M 94 (EE T.M T.M n ((T.Ψ * T.γ)ᵀ * (Y * T.γ)))) (EE T.M T.M n ((Yᵀ * T.γ)ᵀ * (T.Ψ * T.γ)))
  --> e : ⟪EE T.M T.M 94 (EE T.M T.M n ((T.Ψ * T.γ)ᵀ * (Y * T.γ))), EE T.M T.M n ((Yᵀ * T.γ)ᵀ * (T.Ψ * T.γ))⟫ ≤ ‖EE T.M T.M 94 (EE T.M T.M n ((T.Ψ * T.γ)ᵀ * (Y * T.γ)))‖ * ‖EE T.M T.M n ((Yᵀ * T.γ)ᵀ * (T.Ψ * T.γ))‖
  grw [b, a, a, h.nΨ, nT, ← EE_symm h.M_T h.M_T, ← EE_add _ _ 94, ← EE_add] at e
  --> e : ⟪EE T.M T.M (n + (94 + n)) ((T.Ψ * T.γ)ᵀ * (Y * T.γ)), (Yᵀ * T.γ)ᵀ * (T.Ψ * T.γ)⟫ ≤ 0.93 ^ 94 * (3.2 * (1 * ‖Y‖)) * (3.2 * (‖Y‖ * 1))
  generalize n + (94 + n) = m at e
  --> m : ℕ;  e : ⟪EE T.M T.M m ((T.Ψ * T.γ)ᵀ * (Y * T.γ)), (Yᵀ * T.γ)ᵀ * (T.Ψ * T.γ)⟫ ≤ …
  --> ⊢ ∑ w ∈ words m, ⟪Y * pr T.B w, (pr T.B w.reverse)ᵀ * Y⟫ ≤ 112e-4 * ‖Y‖ ^ 2
  refine (le_cast e ?_ rfl).trans (by linarith only [sq_nonneg ‖Y‖])
  --> ⊢ … = ⟪EE T.M T.M m ((T.Ψ * T.γ)ᵀ * (Y * T.γ)), (Yᵀ * T.γ)ᵀ * (T.Ψ * T.γ)⟫
  rw [EE, sum_inner, sum_rev]
  --> ⊢ ∑ w ∈ words m, ⟪Y * pr T.B w.reverse, (pr T.B w.reverse.reverse)ᵀ * Y⟫ = ∑ i ∈ words m, ⟪pr T.M i * ((T.Ψ * T.γ)ᵀ * (Y * T.γ)) * (pr T.M i)ᵀ, (Yᵀ * T.γ)ᵀ * (T.Ψ * T.γ)⟫
  refine sum_congr rfl fun w _ => ?_
  --> w : List Bool;  x✝ : w ∈ words m
  --> ⊢ … = ⟪pr T.M w * ((T.Ψ * T.γ)ᵀ * (Y * T.γ)) * (pr T.M w)ᵀ, (Yᵀ * T.γ)ᵀ * (T.Ψ * T.γ)⟫
  rw [inner_lmul' _ Y, transpose_mul Yᵀ, ← mul_assoc (T.γᵀ * _), inner_rmul', inner_rmul', inner_lmul']
  --> ⊢ ⟪(pr T.B w.reverse.reverse)ᵀᵀ * (Y * pr T.B w.reverse), Y⟫ = ⟪T.γᵀᵀ * (… * T.γᵀ * T.Ψᵀ), Yᵀᵀ⟫
  simp [h.pr_eq, Pur.pr_rev h.M_T, h.FF, mul_assoc, cancel h.Fγ]

variable (c : Cyc 12000 δ)
include c

lemma Q_left {u} (hk : u.length + k ≤ 12000) : ∑ w ∈ words k, pr T.B w.reverse * T.Q δ (w ++ u) = T.Q δ u := by
  rw [Q, show 12000 - u.length = 12000 - (k + u.length) + k by omega, sum_add, sum_comm]
  --> ⊢ … = ∑ y ∈ words k, ∑ x ∈ words (12000 - (k + u.length)), δ (u ++ (x ++ y)) • (T.N (x ++ y))ᵀ
  refine sum_congr rfl fun w hw => ?_
  --> w : List Bool;  hw : w ∈ words k
  --> ⊢ pr T.B w.reverse * T.Q δ (w ++ u) = ∑ x ∈ words (12000 - (k + u.length)), δ (u ++ (x ++ w)) • (T.N (x ++ w))ᵀ
  rw [Q, Finset.mul_sum, List.length_append, mem_words.1 hw]
  --> ⊢ ∑ i ∈ words (12000 - (k + u.length)), pr T.B w.reverse * δ (w ++ u ++ i) • (T.N i)ᵀ = …
  refine sum_congr rfl fun v hv => ?_
  --> v : List Bool;  hv : v ∈ words (12000 - (k + u.length))
  --> ⊢ pr T.B w.reverse * δ (w ++ u ++ v) • (T.N v)ᵀ = δ (u ++ (v ++ w)) • (T.N (v ++ w))ᵀ
  rw [List.append_assoc, c w _ (by simp_all; omega), ← h.N_rev, ← h.N_rev]
  --> ⊢ pr T.B w.reverse * δ (u ++ v ++ w) • T.N v.reverse = δ (u ++ (v ++ w)) • T.N (v ++ w).reverse
  simp [N, mul_assoc]

lemma superadd (o : ip 12000 δ T.φ = 0) (hk : k + 548 + i ≤ 12000) :
    nr k (T.Q δ) ^ 2 + nr i (T.Q δ) ^ 2 ≤ nr (k + 548 + i) (T.Q δ) ^ 2 + 0.0224 * ‖T.Q δ []‖ ^ 2 := by
  have a := h.overlap (h.Q_Ψ.trans o)
  --> a : ∑ w ∈ words (227 + (94 + 227)), ⟪T.Q δ [] * pr T.B w, (pr T.B w.reverse)ᵀ * T.Q δ []⟫ ≤ 112e-4 * ‖T.Q δ []‖ ^ 2
  simp only [Nat.reduceAdd] at a
  --> a : ∑ w ∈ words 548, ⟪T.Q δ [] * pr T.B w, (pr T.B w.reverse)ᵀ * T.Q δ []⟫ ≤ 112e-4 * ‖T.Q δ []‖ ^ 2
  generalize 548 = n at *
  --> n : ℕ;  hk : k + n + i ≤ 12000
  --> a : ∑ w ∈ words n, ⟪T.Q δ [] * pr T.B w, (pr T.B w.reverse)ᵀ * T.Q δ []⟫ ≤ 112e-4 * ‖T.Q δ []‖ ^ 2
  --> ⊢ nr k (T.Q δ) ^ 2 + nr i (T.Q δ) ^ 2 ≤ nr (k + n + i) (T.Q δ) ^ 2 + 224e-4 * ‖T.Q δ []‖ ^ 2
  have R {u k} (hk : u.length + k ≤ 12000) (X) : ∑ w ∈ words k, ⟪T.Q δ (u ++ w), X * pr T.B w⟫ = ⟪T.Q δ u, X⟫ := by
    rw [← T.Q_right δ hk, rc, sum_inner]; /-> ⊢ ∑ w ∈ words k, ⟪T.Q δ (u ++ w), X * pr T.B w⟫ = ∑ i ∈ words k, ⟪T.Q δ (u ++ i) * (pr T.B i)ᵀ, X⟫ -/ simp only [inner_rmul']
  have L {u k} (hk : u.length + k ≤ 12000) (X) : ∑ w ∈ words k, ⟪T.Q δ (w ++ u), (pr T.B w.reverse)ᵀ * X⟫ = ⟪T.Q δ u, X⟫ := by
    rw [← h.Q_left c hk, sum_inner]; /-> ⊢ … = ∑ i ∈ words k, ⟪pr T.B i.reverse * T.Q δ (i ++ u), X⟫ -/ simp only [inner_lmul]
  have b : 0 ≤ ∑ u ∈ words k, ∑ w ∈ words n, ∑ z ∈ words i,
    ‖T.Q δ (u ++ w ++ z) - (T.Q δ u * pr T.B (w ++ z) + (pr T.B (u ++ w).reverse)ᵀ * T.Q δ z)‖ ^ 2 := by positivity
  have b1 := sum_congr (s₁ := words k) rfl fun u hu => R (u := u) (k := n + i) (by rw [mem_words.1 hu]; omega) (T.Q δ u)
  --> b1 : ∑ u ∈ words k, ∑ w ∈ words (n + i), ⟪T.Q δ (u ++ w), T.Q δ u * pr T.B w⟫ = ∑ u ∈ words k, ⟪T.Q δ u, T.Q δ u⟫
  have b2 := sum_congr (s₁ := words i) rfl fun u hu => L (u := u) (k := k + n) (by rw [mem_words.1 hu]; omega) (T.Q δ u)
  --> b2 : ∑ u ∈ words i, ∑ w ∈ words (k + n), ⟪T.Q δ (w ++ u), (pr T.B w.reverse)ᵀ * T.Q δ u⟫ = ∑ u ∈ words i, ⟪T.Q δ u, T.Q δ u⟫
  have b3 := sum_congr (s₁ := words k) rfl fun u _ => h.sq_pr (n + i) (T.Q δ u)
  --> b3 : ∑ u ∈ words k, ∑ w ∈ words (n + i), ‖T.Q δ u * pr T.B w‖ ^ 2 = ∑ u ∈ words k, ‖T.Q δ u‖ ^ 2
  have b4 := sum_congr (s₁ := words i) rfl fun u _ => h.sq_pr' (k + n) (T.Q δ u)
  --> b4 : ∑ u ∈ words i, ∑ w ∈ words (k + n), ‖(pr T.B w.reverse)ᵀ * T.Q δ u‖ ^ 2 = ∑ u ∈ words i, ‖T.Q δ u‖ ^ 2
  have b5 (w) : ∑ u ∈ words k, ∑ z ∈ words i, ⟪T.Q δ u * pr T.B (w ++ z), (pr T.B (u ++ w).reverse)ᵀ * T.Q δ z⟫ =
      ⟪T.Q δ [] * pr T.B w, (pr T.B w.reverse)ᵀ * T.Q δ []⟫ := by
    rw [inner_rmul, ← L (k := k) (by simp; /-> ⊢ k ≤ 12000 -/ omega)]
    --> ⊢ … = ∑ w_1 ∈ words k, ⟪T.Q δ (w_1 ++ []), (pr T.B w_1.reverse)ᵀ * ((pr T.B w.reverse)ᵀ * T.Q δ [] * (pr T.B w)ᵀ)⟫
    refine sum_congr rfl fun u _ => ?_
    --> u : List Bool;  x✝ : u ∈ words k  ⊢ … = ⟪T.Q δ (u ++ []), (pr T.B u.reverse)ᵀ * …⟫
    rw [inner_lmul', inner_rmul', inner_lmul', real_inner_comm, ← R (k := i) (by simp; /-> ⊢ i ≤ 12000 -/ omega)]
    --> ⊢ … = ∑ w_1 ∈ words i, ⟪T.Q δ ([] ++ w_1), (pr T.B w.reverse)ᵀᵀ * ((pr T.B u.reverse)ᵀᵀ * T.Q δ (u ++ []) * (pr T.B w)ᵀᵀ) * pr T.B w_1⟫
    exact sum_congr rfl fun z _ => by rw [inner_lmul', real_inner_comm]; /-> z : List Bool;  x✝ : z ∈ words i  ⊢ ⟪T.Q δ z, (pr T.B (u ++ w).reverse)ᵀᵀ * (T.Q δ u * pr T.B (w ++ z))⟫ = ⟪T.Q δ ([] ++ z), … * pr T.B z⟫ -/ simp [mul_assoc]
  rw [sum_comm, sum_add] at b2 b4
  --> b2 : ∑ u ∈ words k, ∑ v ∈ words n, ∑ x ∈ words i, ⟪T.Q δ (u ++ v ++ x), (pr T.B (u ++ v).reverse)ᵀ * T.Q δ x⟫ = ∑ u ∈ words i, ⟪T.Q δ u, T.Q δ u⟫
  --> b4 : ∑ u ∈ words k, ∑ v ∈ words n, ∑ x ∈ words i, ‖(pr T.B (u ++ v).reverse)ᵀ * T.Q δ x‖ ^ 2 = ∑ u ∈ words i, ‖T.Q δ u‖ ^ 2
  simp only [sum_add, ← List.append_assoc] at b1 b3
  --> b1 : ∑ x ∈ words k, ∑ x_1 ∈ words n, ∑ x_2 ∈ words i, ⟪T.Q δ (x ++ x_1 ++ x_2), T.Q δ x * pr T.B (x_1 ++ x_2)⟫ = ∑ u ∈ words k, ⟪T.Q δ u, T.Q δ u⟫
  --> b3 : ∑ x ∈ words k, ∑ u ∈ words n, ∑ v ∈ words i, ‖T.Q δ x * pr T.B (u ++ v)‖ ^ 2 = ∑ u ∈ words k, ‖T.Q δ u‖ ^ 2
  rw [← sum_congr rfl fun w _ => b5 w, sum_comm] at a
  --> a : ∑ y ∈ words k, ∑ x ∈ words n, ∑ z ∈ words i, ⟪T.Q δ y * pr T.B (x ++ z), (pr T.B (y ++ x).reverse)ᵀ * T.Q δ z⟫ ≤ 112e-4 * ‖T.Q δ []‖ ^ 2
  simp only [norm_sub_sq_real, norm_add_sq_real, inner_add_right, sum_add_distrib, sum_sub_distrib, ← Finset.mul_sum, b1, b2, b3, b4,
    real_inner_self_eq_norm_sq] at b
  --> b : 0 ≤ ∑ x ∈ words k, ∑ x_1 ∈ words n, ∑ x_2 ∈ words i, ‖T.Q δ (x ++ x_1 ++ x_2)‖ ^ 2 - 2 * (∑ x ∈ words k, ‖T.Q δ x‖ ^ 2 + ∑ x ∈ words i, ‖T.Q δ x‖ ^ 2) + (∑ u ∈ words k, ‖T.Q δ u‖ ^ 2 + 2 * ∑ i_1 ∈ words k, ∑ i_2 ∈ words n, ∑ i ∈ words i, ⟪T.Q δ i_1 * pr T.B (i_2 ++ i), (pr T.B (i_1 ++ i_2).reverse)ᵀ * T.Q δ i⟫ + ∑ u ∈ words i, ‖T.Q δ u‖ ^ 2)
  simp only [nr_sq, sum_add]; /-> ⊢ ∑ w ∈ words k, ‖T.Q δ w‖ ^ 2 + ∑ w ∈ words i, ‖T.Q δ w‖ ^ 2 ≤ ∑ u ∈ words k, ∑ v ∈ words n, ∑ v_1 ∈ words i, ‖T.Q δ (u ++ v ++ v_1)‖ ^ 2 + 224e-4 * ‖T.Q δ []‖ ^ 2 -/ linarith only [a, b]

lemma Q_le (o : ip 12000 δ T.φ = 0) {j : ℕ} (hk : i + j * (548 + i) ≤ 11200) : (1 + 0.977 * j) * nr i (T.Q δ) ^ 2 ≤ 1.01 * ip 12000 δ δ := by
  have m {i k} (a : i ≤ k) (hk : k ≤ 12000) : nr i (T.Q δ) ^ 2 ≤ nr k (T.Q δ) ^ 2 := by
    obtain ⟨k, rfl⟩ := Nat.exists_eq_add_of_le a
    --> a : i ≤ i + k;  hk : i + k ≤ 12000  ⊢ nr i (T.Q δ) ^ 2 ≤ nr (i + k) (T.Q δ) ^ 2
    refine le_cast (pow_le_pow_left₀ (nr_nonneg ..) ((h.tl_pr k).le i (T.Q δ)) 2) ?_ (by simp)
    --> ⊢ nr i (T.Q δ) ^ 2 = nr i (rc k (pr T.B) (T.Q δ)) ^ 2
    simp only [nr_sq]; /-> ⊢ ∑ w ∈ words i, ‖T.Q δ w‖ ^ 2 = ∑ w ∈ words i, ‖rc k (pr T.B) (T.Q δ) w‖ ^ 2 -/ exact sum_congr rfl fun u hu => by rw [T.Q_right]; /-> u : List Bool;  hu : u ∈ words i  ⊢ u.length + k ≤ 12000 -/ rwa [mem_words.1 hu]
  grw [← h.Q_top, ← m hk (by simp)]
  --> ⊢ (1 + 0.977 * ↑j) * nr i (T.Q δ) ^ 2 ≤ nr (i + j * (548 + i)) (T.Q δ) ^ 2
  induction j with
  --> hk : i + 0 * (548 + i) ≤ 11200
  --> ⊢ (1 + 0.977 * ↑0) * nr i (T.Q δ) ^ 2 ≤ nr (i + 0 * (548 + i)) (T.Q δ) ^ 2
  | zero => simp
  | succ j ih =>
    --> ih : i + j * (548 + i) ≤ 11200 → (1 + 0.977 * ↑j) * nr i (T.Q δ) ^ 2 ≤ nr (i + j * (548 + i)) (T.Q δ) ^ 2
    --> hk : i + (j + 1) * (548 + i) ≤ 11200
    --> ⊢ (1 + 0.977 * ↑(j + 1)) * nr i (T.Q δ) ^ 2 ≤ nr (i + (j + 1) * (548 + i)) (T.Q δ) ^ 2
    rw [add_one_mul, ← add_assoc, ← add_assoc] at hk ⊢
    --> hk : i + j * (548 + i) + 548 + i ≤ 11200
    --> ⊢ (1 + 0.977 * ↑(j + 1)) * nr i (T.Q δ) ^ 2 ≤ nr (i + j * (548 + i) + 548 + i) (T.Q δ) ^ 2
    have := m i.zero_le (by omega)
    --> this : nr 0 (T.Q δ) ^ 2 ≤ nr i (T.Q δ) ^ 2
    rw [nr_zero] at this
    --> this : ‖T.Q δ []‖ ^ 2 ≤ nr i (T.Q δ) ^ 2
    have a := h.superadd c o (hk.trans (by simp))
    --> a : nr (i + j * (548 + i)) (T.Q δ) ^ 2 + nr i (T.Q δ) ^ 2 ≤ nr (i + j * (548 + i) + 548 + i) (T.Q δ) ^ 2 + 224e-4 * ‖T.Q δ []‖ ^ 2
    grw [this] at a
    --> a : … ≤ … + 224e-4 * nr i (T.Q δ) ^ 2
    rw [Nat.cast_succ]; /-> ⊢ (1 + 0.977 * (↑j + 1)) * nr i (T.Q δ) ^ 2 ≤ nr (i + j * (548 + i) + 548 + i) (T.Q δ) ^ 2 -/ linarith only [ih (by omega), a, sq_nonneg (nr i (T.Q δ))]

end Ok
end Pur

end
end

section -- P.Leak

/-! The translates of a residual are nearly orthogonal. -/
noncomputable section
namespace Pur
open Finset Matrix RealInnerProductSpace Tensor

variable {ι : Type} [Fintype ι] [DecidableEq ι]

namespace Tensor
variable (T : Tensor ι)
def con (x : Site ι) : Mat ι := ∑ s, T.B s * x s
def Left (n : ℕ) (q : Ten ι) : Prop := ∀ u, u.length < n → T.con (q <| · :: u) = q u
@[simp] def ext (x : Site ι) : Ten ι
  | [] => 0
  | t :: u => x t * pr T.B u
/-- The sum of the translates of `X` within a window. -/
@[simp] def ρ (X : Bool → Site ι) : Ten ι
  | [] => 0
  | s :: u => T.ext (X s) u + (T.B s)ᵀ * ρ X u
def Cov (X : Bool → Site ι) (a N η : ℝ) : Prop := ∀ J q, T.Left (J + 1) q →
  |∑ j ∈ range J, dot 2 (rc j (pr T.B) q) (t2 X)| ≤ nr (J + 1) q * (√(J + a) * N) + (∑ j ∈ range J, nr 2 (rc j (pr T.B) q)) * η
end Tensor

variable {T : Tensor ι} {X X' V : Bool → Site ι} {a N N' η η' : ℝ}

lemma dot_add (q : Ten ι) : dot 2 q (t2 (X + X')) = dot 2 q (t2 X) + dot 2 q (t2 X') := by simp [dot, inner_add_right, sum_add_distrib]

lemma Tensor.Cov.add (h : T.Cov X a N η) (h' : T.Cov X' a N' η') (e : V = X + X') : T.Cov V a (N + N') (η + η') := fun J q l => by
  --> ⊢ |∑ j ∈ range J, dot 2 (rc j (pr T.B) q) (t2 V)| ≤ nr (J + 1) q * (√(↑J + a) * (N + N')) + (∑ j ∈ range J, nr 2 (rc j (pr T.B) q)) * (η + η')
  simp only [e, dot_add, sum_add_distrib]
  --> ⊢ |∑ x ∈ range J, dot 2 (rc x (pr T.B) q) (t2 X) + ∑ x ∈ range J, dot 2 (rc x (pr T.B) q) (t2 X')| ≤ …
  grw [abs_add_le, h J q l, h' J q l]; /-> ⊢ nr (J + 1) q * (√(↑J + a) * N) + … * η + (nr (J + 1) q * (√(↑J + a) * N') + (∑ j ∈ range J, nr 2 (rc j (pr T.B) q)) * η') ≤ nr (J + 1) q * (√(↑J + a) * (N + N')) + (∑ j ∈ range J, nr 2 (rc j (pr T.B) q)) * (η + η') -/ linarith

lemma crude (h : nr 2 (t2 X) ≤ η) : T.Cov X a 0 η := fun J q _ => by
  --> ⊢ |∑ j ∈ range J, dot 2 (rc j (pr T.B) q) (t2 X)| ≤ nr (J + 1) q * (√(↑J + a) * 0) + (∑ j ∈ range J, nr 2 (rc j (pr T.B) q)) * η
  grw [abs_sum_le_sum_abs, dot_le, ← Finset.sum_mul, h] <;> simp [sum_nonneg]

lemma dot_ρ {J q} (l : T.Left (J + 1) q) : ∑ j ∈ range J, dot 2 (rc j (pr T.B) q) (t2 X) = dot (J + 1) q (T.ρ X) := by
  induction J with
  --> l : T.Left (0 + 1) q  ⊢ ∑ j ∈ range 0, dot 2 (rc j (pr T.B) q) (t2 X) = dot (0 + 1) q (T.ρ X)
  | zero => simp [dot, sum_succ]
  | succ J ih =>
    --> ih : T.Left (J + 1) q → ∑ j ∈ range J, dot 2 (rc j (pr T.B) q) (t2 X) = dot (J + 1) q (T.ρ X)
    --> l : T.Left (J + 1 + 1) q
    --> ⊢ ∑ j ∈ range (J + 1), dot 2 (rc j (pr T.B) q) (t2 X) = dot (J + 1 + 1) q (T.ρ X)
    rw [sum_range_succ_comm, ih fun u hu => l u (by omega), dot, dot, dot, sum_succ (J + 1)]
    --> ⊢ ∑ u ∈ words 2, ⟪rc J (pr T.B) q u, t2 X u⟫ + ∑ u ∈ words (J + 1), ⟪q u, T.ρ X u⟫ = ∑ v ∈ words (J + 1), ∑ s, ⟪q (s :: v), T.ρ X (s :: v)⟫
    simp only [ρ, inner_add_right, sum_add_distrib]
    --> ⊢ … = ∑ x ∈ words (J + 1), ∑ x_1, ⟪q (x_1 :: x), T.ext (X x_1) x⟫ + ∑ x ∈ words (J + 1), ∑ x_1, ⟪q (x_1 :: x), (T.B x_1)ᵀ * T.ρ X x⟫
    refine congrArg₂ _ ?_ (sum_congr rfl fun u hu => ?_)
    --> ⊢ ∑ u ∈ words 2, ⟪rc J (pr T.B) q u, t2 X u⟫ = ∑ x ∈ words (J + 1), ∑ x_1, ⟪q (x_1 :: x), T.ext (X x_1) x⟫
    · simp [sum_succ, rc, sum_inner, inner_rmul, sum_add_distrib]
    --> u : List Bool;  hu : u ∈ words (J + 1)  ⊢ ⟪q u, T.ρ X u⟫ = ∑ x, ⟪q (x :: u), (T.B x)ᵀ * T.ρ X u⟫
    · rw [← l u (by simp [mem_words.1 hu]), con, sum_inner]; /-> ⊢ ∑ i, ⟪T.B i * q (i :: u), T.ρ X u⟫ = ∑ x, ⟪q (x :: u), (T.B x)ᵀ * T.ρ X u⟫ -/ simp only [inner_lmul]

namespace Ok
variable (h : Ok T)
include h

lemma con_A (x : Site ι) (y) : T.con (fun s => x s + (T.B s)ᵀ * y) = T.con x + y := by
  simp only [con, mul_add, sum_add_distrib, ← Matrix.mul_assoc, ← Finset.sum_mul, h.BB, one_mul]

lemma sq_A (x : Site ι) (y) : ∑ s, ‖x s + (T.B s)ᵀ * y‖ ^ 2 = ∑ s, ‖x s‖ ^ 2 + 2 * ⟪T.con x, y⟫ + ‖y‖ ^ 2 := by
  rw [← h.sq_pr' 1 y]; simp [norm_add_sq_real, sum_succ, con, inner_add_left, inner_lmul]; /-> ⊢ ‖x true‖ ^ 2 + 2 * ⟪x true, (T.B true)ᵀ * y⟫ + ‖(T.B true)ᵀ * y‖ ^ 2 + (‖x false‖ ^ 2 + 2 * ⟪x false, (T.B false)ᵀ * y⟫ + ‖(T.B false)ᵀ * y‖ ^ 2) = ‖x true‖ ^ 2 + ‖x false‖ ^ 2 + 2 * (⟪x true, (T.B true)ᵀ * y⟫ + ⟪x false, (T.B false)ᵀ * y⟫) + (‖(T.B true)ᵀ * y‖ ^ 2 + ‖(T.B false)ᵀ * y‖ ^ 2) -/ ring

lemma con_le (x : Site ι) : ‖T.con x‖ ≤ nr 1 (t1 x) := le_of_sq_le_sq (by
  --> ⊢ ‖T.con x‖ ^ 2 ≤ nr 1 (t1 x) ^ 2
  have := (h.sq_A x (-T.con x)).le.trans' (c := 0) (by positivity)
  --> this : 0 ≤ ∑ s, ‖x s‖ ^ 2 + 2 * ⟪T.con x, -T.con x⟫ + ‖-T.con x‖ ^ 2
  simp [nr1_sq] at this ⊢; linarith) (by simp)

lemma nr_B (Y : Mat ι) : nr 1 (t1 (Y * T.B ·)) = ‖Y‖ := by rw [← sq_eq_sq₀ (by simp) (by simp), nr1_sq, h.sq_B]

lemma sq_ρ {r : Site ι} {k y} {Y : ℕ → Mat ι} (rT : ∀ s, (r s)ᵀ = r s) (kT : kᵀ = k) (VT : ∀ s t, (V s t)ᵀ = V t s) (V0 : ∀ t, T.con (V · t) = 0)
    (y0 : T.con r + k = y) (y1 : y = Y 0 - Y 1) (hY : ∀ j, T.con (Y j * T.B ·) = Y (j + 1))
    (hX : ∀ s t, X s t = (r s + (T.B s)ᵀ * k) * T.B t + V s t) (J : ℕ) :
    nr (J + 1) (T.ρ X) ^ 2 ≤ J * ((nr 1 (t1 r) + ‖k‖) ^ 2 + nr 2 (t2 V) ^ 2) + 2 * ∑ j ∈ range J, ⟪yᵀ, Y 0 - Y j⟫ := by
  have B1 (Y : Mat ι) : T.con (fun s => (T.B s)ᵀ * Y) = Y := by simpa [con] using h.con_A 0 Y
  have a1 (s) : T.con (fun t => (X s t)ᵀ) = r s + k * T.B s := by simp [hX, VT, add_comm (_ * _) (V _ _), h.con_A, V0, rT, kT]
  have a2 (t u) : T.con (X · t * u) = y * (T.B t * u) := by
    rw [← y0, ← h.con_A, ← add_zero (_ * _), ← zero_mul u, ← V0 t]; simp only [con, hX, Fintype.sum_bool]; /-> ⊢ T.B true * (((r true + (T.B true)ᵀ * k) * T.B t + V true t) * u) + T.B false * (((r false + (T.B false)ᵀ * k) * T.B t + V false t) * u) = (T.B true * (r true + (T.B true)ᵀ * k) + T.B false * (r false + (T.B false)ᵀ * k)) * (T.B t * u) + (T.B true * V true t + T.B false * V false t) * u -/ noncomm_ring
  have a3 (J) : ∃ l, ‖l‖ ≤ ‖k‖ ∧ ∑ w ∈ words (J + 1), pr T.B w * (T.ρ X w)ᵀ = Y 0 - Y J - k + l := by
    induction J with
    --> ⊢ ∃ l, ‖l‖ ≤ ‖k‖ ∧ ∑ w ∈ words (0 + 1), pr T.B w * (T.ρ X w)ᵀ = Y 0 - Y 0 - k + l
    | zero => exact ⟨k, by simp [sum_succ]⟩
    | succ J ih =>
      --> ih : ∃ l, ‖l‖ ≤ ‖k‖ ∧ ∑ w ∈ words (J + 1), pr T.B w * (T.ρ X w)ᵀ = Y 0 - Y J - k + l
      --> ⊢ ∃ l, ‖l‖ ≤ ‖k‖ ∧ ∑ w ∈ words (J + 1 + 1), pr T.B w * (T.ρ X w)ᵀ = Y 0 - Y (J + 1) - k + l
      obtain ⟨l, l1, l2⟩ := ih
      --> l : Matrix ι ι ℝ;  l1 : ‖l‖ ≤ ‖k‖
      --> l2 : ∑ w ∈ words (J + 1), pr T.B w * (T.ρ X w)ᵀ = Y 0 - Y J - k + l
      refine ⟨T.con (l * T.B ·), by grw [h.con_le, h.nr_B, l1], ?_⟩
      --> ⊢ ∑ w ∈ words (J + 1 + 1), pr T.B w * (T.ρ X w)ᵀ = Y 0 - Y (J + 1) - k + T.con fun x => l * T.B x
      have b (s) : ∑ u ∈ words (J + 1), pr T.B u * (T.ρ X (s :: u))ᵀ = r s + (Y 0 - Y J + l) * T.B s := by
        simp only [ρ, transpose_add, mul_add, sum_add_distrib, transpose_mul, transpose_transpose, ← mul_assoc, ← Finset.sum_mul, l2]
        --> ⊢ ∑ x ∈ words (J + 1), pr T.B x * (T.ext (X s) x)ᵀ + (Y 0 - Y J - k + l) * T.B s = r s + (Y 0 - Y J + l) * T.B s
        rw [sum_succ, sum_comm]
        --> ⊢ ∑ y, ∑ x ∈ words J, pr T.B (y :: x) * (T.ext (X s) (y :: x))ᵀ + (Y 0 - Y J - k + l) * T.B s = r s + (Y 0 - Y J + l) * T.B s
        simp only [Tensor.ext, pr_cons, transpose_mul, mul_assoc (T.B _), ← mul_assoc (pr _ _), ← Finset.mul_sum, ← Finset.sum_mul, h.BB', one_mul]
        --> ⊢ ∑ x, T.B x * (X s x)ᵀ + (Y 0 - Y J - k + l) * T.B s = r s + (Y 0 - Y J + l) * T.B s
        rw [← con, a1]; /-> ⊢ r s + k * T.B s + (Y 0 - Y J - k + l) * T.B s = r s + (Y 0 - Y J + l) * T.B s -/ noncomm_ring
      rw [sum_succ, sum_comm, ← hY, eq_sub_of_add_eq' (y0.trans y1), ← hY 0]
      --> ⊢ ∑ y, ∑ x ∈ words (J + 1), pr T.B (y :: x) * (T.ρ X (y :: x))ᵀ = (Y 0 - T.con fun x => Y J * T.B x) - ((Y 0 - T.con fun x => Y 0 * T.B x) - T.con r) + T.con fun x => l * T.B x
      simp only [pr_cons, mul_assoc, ← Finset.mul_sum, b, con, Fintype.sum_bool]; /-> ⊢ T.B true * (r true + (Y 0 - Y J + l) * T.B true) + T.B false * (r false + (Y 0 - Y J + l) * T.B false) = Y 0 - (T.B true * (Y J * T.B true) + T.B false * (Y J * T.B false)) - (Y 0 - (T.B true * (Y 0 * T.B true) + T.B false * (Y 0 * T.B false)) - (T.B true * r true + T.B false * r false)) + (T.B true * (l * T.B true) + T.B false * (l * T.B false)) -/ noncomm_ring
  have a4 : ∑ s, ∑ t, ‖X s t‖ ^ 2 = nr 1 (t1 r) ^ 2 + 2 * ⟪y - k, k⟫ + ‖k‖ ^ 2 + nr 2 (t2 V) ^ 2 := by
    rw [← y0, add_sub_cancel_right, nr1_sq, ← h.sq_A, nr2_sq, ← sum_add_distrib]
    --> ⊢ ∑ s, ∑ t, ‖X s t‖ ^ 2 = ∑ x, (‖r x + (T.B x)ᵀ * k‖ ^ 2 + ∑ t, ‖V x t‖ ^ 2)
    refine sum_congr rfl fun s _ => ?_
    --> s : Bool;  x✝ : s ∈ univ  ⊢ ∑ t, ‖X s t‖ ^ 2 = ‖r s + (T.B s)ᵀ * k‖ ^ 2 + ∑ t, ‖V s t‖ ^ 2
    have := h.sq_A (V · s) (r s + (T.B s)ᵀ * k)ᵀ
    --> this : ∑ s_1, ‖V s_1 s + (T.B s_1)ᵀ * (r s + (T.B s)ᵀ * k)ᵀ‖ ^ 2 = ∑ s_1, ‖V s_1 s‖ ^ 2 + 2 * ⟪T.con fun x => V x s, (r s + (T.B s)ᵀ * k)ᵀ⟫ + ‖(r s + (T.B s)ᵀ * k)ᵀ‖ ^ 2
    rw [V0] at this
    --> this : … = ∑ s_1, ‖V s_1 s‖ ^ 2 + 2 * ⟪0, (r s + (T.B s)ᵀ * k)ᵀ⟫ + ‖(r s + (T.B s)ᵀ * k)ᵀ‖ ^ 2
    simpa only [← VT s, ← transpose_mul, ← transpose_add, nT, inner_zero_left, mul_zero, add_zero, zero_add, hX, add_comm] using this
  have a5 : ‖y‖ ≤ nr 1 (t1 r) + ‖k‖ := by grw [← y0, norm_add_le, h.con_le]
  induction J with
  --> ⊢ nr (0 + 1) (T.ρ X) ^ 2 ≤ ↑0 * ((nr 1 (t1 r) + ‖k‖) ^ 2 + nr 2 (t2 V) ^ 2) + 2 * ∑ j ∈ range 0, ⟪yᵀ, Y 0 - Y j⟫
  | zero => simp [nr_sq, sum_succ, -sq_nonpos_iff]
  | succ J ih =>
    --> ih : nr (J + 1) (T.ρ X) ^ 2 ≤ ↑J * ((nr 1 (t1 r) + ‖k‖) ^ 2 + nr 2 (t2 V) ^ 2) + 2 * ∑ j ∈ range J, ⟪yᵀ, Y 0 - Y j⟫
    --> ⊢ nr (J + 1 + 1) (T.ρ X) ^ 2 ≤ ↑(J + 1) * … + 2 * ∑ j ∈ range (J + 1), ⟪yᵀ, Y 0 - Y j⟫
    obtain ⟨l, l1, l2⟩ := a3 J
    --> l : Matrix ι ι ℝ;  l1 : ‖l‖ ≤ ‖k‖
    --> l2 : ∑ w ∈ words (J + 1), pr T.B w * (T.ρ X w)ᵀ = Y 0 - Y J - k + l
    have b : nr (J + 1 + 1) (T.ρ X) ^ 2 = ∑ s, ∑ t, ‖X s t‖ ^ 2 + 2 * ⟪yᵀ, Y 0 - Y J - k + l⟫ + nr (J + 1) (T.ρ X) ^ 2 := by
      rw [nr_sq, nr_sq, sum_succ, ← l2, inner_sum]
      --> ⊢ ∑ v ∈ words (J + 1), ∑ s, ‖T.ρ X (s :: v)‖ ^ 2 = ∑ s, ∑ t, ‖X s t‖ ^ 2 + 2 * ∑ i ∈ words (J + 1), ⟪yᵀ, pr T.B i * (T.ρ X i)ᵀ⟫ + ∑ w ∈ words (J + 1), ‖T.ρ X w‖ ^ 2
      simp only [ρ, h.sq_A, sum_add_distrib, add_left_inj, ← Finset.mul_sum, inner_T y, transpose_mul, ← inner_rmul, transpose_transpose]
      --> ⊢ ∑ x ∈ words (J + 1), ∑ s, ‖T.ext (X s) x‖ ^ 2 + 2 * ∑ i ∈ words (J + 1), ⟪T.con fun s => T.ext (X s) i, T.ρ X i⟫ = ∑ s, ∑ t, ‖X s t‖ ^ 2 + 2 * ∑ x ∈ words (J + 1), ⟪y * pr T.B x, T.ρ X x⟫
      simp only [sum_succ, Tensor.ext, a2, pr_cons, add_left_inj, sum_comm (s := words J), h.sq_pr]
      --> ⊢ ∑ x, ∑ x_1, ‖X x_1 x‖ ^ 2 = ∑ s, ∑ t, ‖X s t‖ ^ 2
      exact sum_comm
    have c := real_inner_le_norm yᵀ l
    --> c : ⟪yᵀ, l⟫ ≤ ‖yᵀ‖ * ‖l‖
    grw [l1, nT, a5] at c
    --> c : ⟪yᵀ, l⟫ ≤ (nr 1 (t1 r) + ‖k‖) * ‖k‖
    rw [b, a4, sum_range_succ, inner_add_right, inner_sub_right _ _ k, inner_T y k, kT, inner_sub_left, real_inner_self_eq_norm_sq]
    --> ⊢ nr 1 (t1 r) ^ 2 + 2 * (⟪y, k⟫ - ‖k‖ ^ 2) + ‖k‖ ^ 2 + nr 2 (t2 V) ^ 2 + 2 * (⟪yᵀ, Y 0 - Y J⟫ - ⟪y, k⟫ + ⟪yᵀ, l⟫) + nr (J + 1) (T.ρ X) ^ 2 ≤ … + 2 * (∑ x ∈ range J, ⟪yᵀ, Y 0 - Y x⟫ + ⟪yᵀ, Y 0 - Y J⟫)
    push_cast; /-> ⊢ … ≤ (↑J + 1) * … + … -/ linarith only [ih, c]

lemma cov₀ {r : Site ι} {k y} (rT : ∀ s, (r s)ᵀ = r s) (kT : kᵀ = k) (VT : ∀ s t, (V s t)ᵀ = V t s) (V0 : ∀ t, T.con (V · t) = 0)
    (y0 : T.con r + k = T.γ * y * T.Fᵀ) (y1 : ⟪T.v, y⟫ = 0) {w} (y2 : ‖wt T.o * y * wt T.o‖ ≤ w) (a0 : 0 ≤ a) (N0 : 0 ≤ N)
    (N1 : (nr 1 (t1 r) + ‖k‖) ^ 2 + nr 2 (t2 V) ^ 2 + 5.42 * w ^ 2 ≤ N ^ 2) (N2 : 155 * w ^ 2 ≤ a * N ^ 2) :
    T.Cov (fun s t => (r s + (T.B s)ᵀ * k) * T.B t + V s t) a N 0 := fun J q l => by
  --> ⊢ |∑ j ∈ range J, dot 2 (rc j (pr T.B) q) (t2 fun s t => (r s + (T.B s)ᵀ * k) * T.B t + V s t)| ≤ nr (J + 1) q * (√(↑J + a) * N) + (∑ j ∈ range J, nr 2 (rc j (pr T.B) q)) * 0
  obtain ⟨Y, Y0, Y1⟩ := h.solve y1
  --> Y : Mat ι;  Y0 : ⟪T.v, Y⟫ = 0;  Y1 : Y - EE T.M T.M 1 Y = y
  have b := h.quad.rayleigh h.M_T (by norm_num [h.unit]) h.top Y y
  --> b : |⟪Y, EE T.M T.M 1 Y⟫| ≤ 0.9295 * ‖Y‖ ^ 2 + 2.8 * ⟪T.v, Y⟫ ^ 2 ∧ 2 * ⟪y, Y⟫ + |⟪Y, EE T.M T.M 1 Y⟫| ≤ 2.71 * ‖wt T.o * y * wt T.o‖ ^ 2 + ‖Y‖ ^ 2 + 2.8 * ⟪T.v, Y⟫ ^ 2
  grw [Y0, y2, ← le_abs_self] at b
  --> b : ⟪Y, EE T.M T.M 1 Y⟫ ≤ 0.9295 * ‖Y‖ ^ 2 + 2.8 * 0 ^ 2 ∧ 2 * ⟪y, Y⟫ + ⟪Y, EE T.M T.M 1 Y⟫ ≤ 2.71 * w ^ 2 + ‖Y‖ ^ 2 + 2.8 * 0 ^ 2
  have c (X Y : Mat ι) : ⟪(T.γ * X * T.Fᵀ)ᵀ, T.γ * Y * T.Fᵀ⟫ = ⟪X, Yᵀ⟫ := by rw [inner_rmul', inner_lmul', ← inner_T]; /-> ⊢ ⟪T.γᵀ * ((T.γ * X * T.Fᵀ)ᵀ * T.Fᵀᵀ), Y⟫ = ⟪Xᵀ, Y⟫ -/ simp [mul_assoc, cancel h.Fγ]
  have d : ∑ j ∈ range J, ⟪y, (EE T.M T.M j Y)ᵀ⟫ = ⟪Y, (EE T.M T.M 0 Y)ᵀ⟫ - ⟪Y, (EE T.M T.M J Y)ᵀ⟫ := by
    rw [← sum_range_sub' fun j => ⟪Y, (EE T.M T.M j Y)ᵀ⟫]
    --> ⊢ ∑ j ∈ range J, ⟪y, (EE T.M T.M j Y)ᵀ⟫ = ∑ i ∈ range J, (⟪Y, (EE T.M T.M i Y)ᵀ⟫ - ⟪Y, (EE T.M T.M (i + 1) Y)ᵀ⟫)
    simp only [← Y1, inner_sub_left, EE_T, EE_symm h.M_T h.M_T, ← EE_add, add_comm]
  have e := h.mix J Y
  --> e : ‖EE T.M T.M J Y - ⟪T.v, Y⟫ • T.v‖ ≤ 0.93 ^ J * ‖Y‖
  grw [Y0, zero_smul, sub_zero, pow_le_one₀ (by norm_num) (by norm_num), ← nT] at e
  --> e : ‖(EE T.M T.M J Y)ᵀ‖ ≤ 1 * ‖Y‖
  have f := (h.quad.rayleigh h.M_T (by norm_num [h.unit]) h.top Yᵀ y).2
  --> f : 2 * ⟪y, Yᵀ⟫ + |⟪Yᵀ, EE T.M T.M 1 Yᵀ⟫| ≤ 2.71 * ‖wt T.o * y * wt T.o‖ ^ 2 + ‖Yᵀ‖ ^ 2 + 2.8 * ⟪T.v, Yᵀ⟫ ^ 2
  grw [← EE_T, inner_T, transpose_transpose, ← inner_T T.v, h.v_T (o := T.o) (by linarith only [h.top]), Y0, y2, ← le_abs_self, nT] at f
  --> f : 2 * ⟪y, Yᵀ⟫ + ⟪Y, EE T.M T.M 1 Y⟫ ≤ 2.71 * w ^ 2 + ‖Y‖ ^ 2 + 2.8 * 0 ^ 2
  have g := congrArg (⟪Y, ·⟫) Y1
  --> g : ⟪Y, Y - EE T.M T.M 1 Y⟫ = ⟪Y, y⟫
  simp only [inner_sub_right, real_inner_self_eq_norm_sq, real_inner_comm y] at g
  --> g : ‖Y‖ ^ 2 - ⟪Y, EE T.M T.M 1 Y⟫ = ⟪y, Y⟫
  grw [dot_ρ l, dot_le, mul_zero, add_zero]
  --> ⊢ nr (J + 1) q * nr (J + 1) (T.ρ …) ≤ nr (J + 1) q * (√(↑J + a) * N)
  refine mul_le_mul_of_nonneg_left (le_of_sq_le_sq ?_ (by positivity)) (by simp)
  --> ⊢ nr (J + 1) (T.ρ fun s t => (r s + (T.B s)ᵀ * k) * T.B t + V s t) ^ 2 ≤ (√(↑J + a) * N) ^ 2
  grw [h.sq_ρ (Y := (T.γ * EE T.M T.M · Y * T.Fᵀ)) rT kT VT V0 y0 (by simp [← Y1, mul_sub, sub_mul])
    (fun _ => by simp [con, h.B_eq, EE_succ, h.M_T, mul_add, add_mul, mul_assoc, cancel h.Fγ]) fun _ _ => rfl, mul_pow, Real.sq_sqrt (by positivity)]
  --> ⊢ ↑J * ((nr 1 (t1 r) + ‖k‖) ^ 2 + nr 2 (t2 V) ^ 2) + 2 * ∑ j ∈ range J, ⟪(T.γ * y * T.Fᵀ)ᵀ, T.γ * EE T.M T.M 0 Y * T.Fᵀ - T.γ * EE T.M T.M j Y * T.Fᵀ⟫ ≤ (↑J + a) * N ^ 2
  simp only [inner_sub_right, c, sum_sub_distrib, d, EE_zero, sum_const, card_range, nsmul_eq_mul]
  --> ⊢ … + 2 * (↑J * ⟪y, Yᵀ⟫ - (⟪Y, Yᵀ⟫ - ⟪Y, (EE T.M T.M J Y)ᵀ⟫)) ≤ (↑J + a) * N ^ 2
  grw [show ⟪y, Yᵀ⟫ ≤ 2.71 * w ^ 2 by linarith only [b, f, g], real_inner_le_norm Y (EE _ _ _ _)ᵀ, e, ← (abs_le.1 (inner_le Y Yᵀ)).1, nT]
  --> ⊢ … + 2 * (↑J * (2.71 * w ^ 2) - (-(‖Y‖ * ‖Y‖) - ‖Y‖ * (1 * ‖Y‖))) ≤ (↑J + a) * N ^ 2
  linarith only [mul_le_mul_of_nonneg_left N1 J.cast_nonneg, N2, b, g, sq_nonneg w]

lemma project (VT : ∀ s t, (V s t)ᵀ = V t s) {c} (hc : nr 1 (t1 fun t => T.con (V · t)) ≤ c) : ∃ e : Bool → Site ι,
    (∀ s t, (e s t)ᵀ = e t s) ∧ (∀ t, T.con (e · t) = T.con (V · t)) ∧ nr 2 (t2 e) ≤ 1.42 * c := by
  have c0 := (nr_nonneg ..).trans hc
  --> c0 : 0 ≤ c
  obtain ⟨a, ha⟩ : ∃ a : Site ι, ∀ t, T.con (V · t) = (a t)ᵀ := ⟨fun t => (T.con (V · t))ᵀ, by simp⟩
  have s : (T.con a)ᵀ = T.con a := by
    rw [show a = fun t => (T.con (V · t))ᵀ by simp [ha]]; simp [con, VT]; /-> ⊢ (T.B true * V true true + T.B false * V false true) * (T.B true)ᵀ + (T.B true * V true false + T.B false * V false false) * (T.B false)ᵀ = T.B true * (V true true * (T.B true)ᵀ + V true false * (T.B false)ᵀ) + T.B false * (V false true * (T.B true)ᵀ + V false false * (T.B false)ᵀ) -/ noncomm_ring
  have z (t) : T.con (fun s => (a s + (T.B s)ᵀ * -T.con a) * T.B t) = 0 := by
    simp only [con, ← mul_assoc, ← Finset.sum_mul]; rw [← con, ← con, h.con_A]; /-> ⊢ (T.con a + -T.con a) * T.B t = 0 -/ simp
  refine ⟨fun s t => (a s + (T.B s)ᵀ * -T.con a) * T.B t + (T.B s)ᵀ * (a t)ᵀ, fun _ _ => by simp [s]; /-> x✝¹ x✝ : Bool  ⊢ (T.B x✝)ᵀ * ((a x✝¹)ᵀ + -(T.con a * T.B x✝¹)) + a x✝ * T.B x✝¹ = (a x✝ + -((T.B x✝)ᵀ * T.con a)) * T.B x✝¹ + (T.B x✝)ᵀ * (a x✝¹)ᵀ -/ noncomm_ring,
    by simp only [h.con_A, z, ha, zero_add, implies_true], le_of_sq_le_sq ?_ (by positivity)⟩
  --> ⊢ nr 2 (t2 fun s t => (a s + (T.B s)ᵀ * -T.con a) * T.B t + (T.B s)ᵀ * (a t)ᵀ) ^ 2 ≤ (1.42 * c) ^ 2
  replace hc := pow_le_pow_left₀ (by simp) hc 2
  --> hc : nr 1 (t1 fun t => T.con fun x => V x t) ^ 2 ≤ c ^ 2
  rw [nr2_sq, sum_comm]
  --> ⊢ ∑ y, ∑ x, ‖(a x + (T.B x)ᵀ * -T.con a) * T.B y + (T.B x)ᵀ * (a y)ᵀ‖ ^ 2 ≤ (1.42 * c) ^ 2
  simp only [h.sq_A, z, inner_zero_left, mul_zero, add_zero, sum_add_distrib, nT, nr1_sq, ha] at hc ⊢
  --> hc : ∑ x, ‖a x‖ ^ 2 ≤ c ^ 2
  --> ⊢ ∑ x, ∑ s, ‖(a s + (T.B s)ᵀ * -T.con a) * T.B x‖ ^ 2 + ∑ x, ‖a x‖ ^ 2 ≤ (1.42 * c) ^ 2
  rw [sum_comm]
  --> ⊢ ∑ y, ∑ x, ‖(a y + (T.B y)ᵀ * -T.con a) * T.B x‖ ^ 2 + ∑ x, ‖a x‖ ^ 2 ≤ (1.42 * c) ^ 2
  simp only [h.sq_B, h.sq_A, inner_neg_right, norm_neg, real_inner_self_eq_norm_sq]
  --> ⊢ ∑ s, ‖a s‖ ^ 2 + 2 * -‖T.con a‖ ^ 2 + ‖T.con a‖ ^ 2 + ∑ x, ‖a x‖ ^ 2 ≤ (1.42 * c) ^ 2
  linarith [sq_nonneg c, sq_nonneg ‖T.con a‖]

lemma split (b : Mat ι) : ∃ k y : Mat ι, kᵀ = k ∧ b = k + T.γ * y * T.Fᵀ ∧ ⟪T.v, y⟫ = 0 ∧ ‖k‖ ≤ 1.42 * ‖b‖ ∧ ‖y‖ ≤ 1.42 * ‖b‖ := by
  have a {x} {f : ι → ι → ℝ} (e : x ^ 2 = ∑ i, ∑ j, f i j) (h : ∀ i j, f i j + f j i ≤ 2 * (b i j ^ 2 + b j i ^ 2)) : x ≤ 1.42 * ‖b‖ := by
    have := sum_le_sum (s := univ) fun i _ => sum_le_sum (s := univ) fun j _ => h i j
    --> this : ∑ i, ∑ i_1, (f i i_1 + f i_1 i) ≤ ∑ i, ∑ i_1, 2 * (b i i_1 ^ 2 + b i_1 i ^ 2)
    simp only [← Finset.mul_sum, sum_add_distrib] at this
    --> this : ∑ x, ∑ x_1, f x x_1 + ∑ x, ∑ x_1, f x_1 x ≤ 2 * (∑ x, ∑ x_1, b x x_1 ^ 2 + ∑ x, ∑ x_1, b x_1 x ^ 2)
    rw [sum_comm (f := fun i j => f j i), sum_comm (f := fun i j => b j i ^ 2), ← sq_norm] at this
    --> this : ∑ x, ∑ x_1, f x x_1 + ∑ y, ∑ x, f y x ≤ 2 * (‖b‖ ^ 2 + ‖b‖ ^ 2)
    exact le_of_sq_le_sq (by linarith [sq_nonneg ‖b‖]) (by positivity)
  let k : Mat ι := of fun i j => if T.lam j < T.lam i then b i j else if T.lam i < T.lam j then b j i else (b i j + b j i) / 2
  have G : T.Γ = diagonal (T.lam ·)⁻¹ := by rw [← h.ΓΨ' (diagonal _)]; /-> ⊢ T.Γ = T.Γ * (T.Ψ * diagonal (fun x => T.lam x)⁻¹) -/ simp [Ψ, (h.pos _).ne']
  refine ⟨k, T.Fᵀ * (b - k) * T.γ, by ext; simp [k]; grind, by simp [mul_assoc, cancel h.Fγ], ?_, a (sq_norm k) fun i j => ?_,
    a (f := fun i j => T.lam i / T.lam j * (b - k) i j ^ 2) ?_ fun i j => ?_⟩
  --> ⊢ ⟪T.v, T.Fᵀ * (b - k) * T.γ⟫ = 0
  · rw [inner_rmul', inner_lmul']; /-> ⊢ ⟪T.Fᵀᵀ * (T.v * T.γᵀ), b - k⟫ = 0 -/ simp [v, mul_assoc, cancel h.Fγ, ← h.FF, inner_def, Ψ, diagonal_apply, k]
  --> i j : ι  ⊢ k i j ^ 2 + k j i ^ 2 ≤ 2 * (b i j ^ 2 + b j i ^ 2)
  · simp only [k, of_apply]; /-> ⊢ (if T.lam j < T.lam i then b i j else if T.lam i < T.lam j then b j i else (b i j + b j i) / 2) ^ 2 + (if T.lam i < T.lam j then b j i else if T.lam j < T.lam i then b i j else (b j i + b i j) / 2) ^ 2 ≤ 2 * (b i j ^ 2 + b j i ^ 2) -/ split_ifs <;> linarith [sq_nonneg (b i j), sq_nonneg (b j i), sq_nonneg (b i j - b j i)]
  --> ⊢ ‖T.Fᵀ * (b - k) * T.γ‖ ^ 2 = ∑ i, ∑ j, T.lam i / T.lam j * (b - k) i j ^ 2
  · generalize b - k = X
    --> X : Mat ι  ⊢ ‖T.Fᵀ * X * T.γ‖ ^ 2 = ∑ i, ∑ j, T.lam i / T.lam j * X i j ^ 2
    trans ⟪X, T.Ψ * X * T.Γ⟫
    --> ⊢ ‖T.Fᵀ * X * T.γ‖ ^ 2 = ⟪X, T.Ψ * X * T.Γ⟫
    · rw [← real_inner_self_eq_norm_sq, inner_rmul, inner_lmul]; /-> ⊢ ⟪X, T.Fᵀᵀ * (T.Fᵀ * X * T.γ * T.γᵀ)⟫ = ⟪X, T.Ψ * X * T.Γ⟫ -/ simp [h.FF, Γ, mul_assoc]
    --> ⊢ ⟪X, T.Ψ * X * T.Γ⟫ = ∑ i, ∑ j, T.lam i / T.lam j * X i j ^ 2
    simp only [G, Ψ, inner_def, mul_diagonal, diagonal_mul, Pi.inv_apply]; congr! 2; /-> x✝¹ : ι;  a✝¹ : x✝¹ ∈ univ;  x✝ : ι;  a✝ : x✝ ∈ univ  ⊢ X x✝¹ x✝ * (T.lam x✝¹ * X x✝¹ x✝ * (T.lam x✝)⁻¹) = T.lam x✝¹ / T.lam x✝ * X x✝¹ x✝ ^ 2 -/ ring
  --> i j : ι
  --> ⊢ T.lam i / T.lam j * (b - k) i j ^ 2 + T.lam j / T.lam i * (b - k) j i ^ 2 ≤ 2 * (b i j ^ 2 + b j i ^ 2)
  have d {i j} (l : T.lam i ≤ T.lam j) (x) := mul_le_of_le_one_left (sq_nonneg x) ((div_le_one (h.pos j)).2 l)
  --> d : ∀ {i j : ι}, T.lam i ≤ T.lam j → ∀ (x : ℝ), T.lam i / T.lam j * x ^ 2 ≤ x ^ 2
  obtain l | l | l := lt_trichotomy (T.lam i) (T.lam j)
  --> l : T.lam i < T.lam j
  · simp [k, l, l.not_gt]; /-> ⊢ T.lam i / T.lam j * (b i j - b j i) ^ 2 ≤ 2 * (b i j ^ 2 + b j i ^ 2) -/ linarith [d l.le (b i j - b j i), sq_nonneg (b i j + b j i)]
  --> l : T.lam i = T.lam j
  · simp [k, l, (h.pos j).ne']; /-> ⊢ (b i j - (b i j + b j i) / 2) ^ 2 + (b j i - (b j i + b i j) / 2) ^ 2 ≤ 2 * (b i j ^ 2 + b j i ^ 2) -/ linarith [sq_nonneg (b i j - b j i), sq_nonneg (b i j + b j i)]
  --> l : T.lam j < T.lam i
  · simp [k, l, l.not_gt]; /-> ⊢ T.lam j / T.lam i * (b j i - b i j) ^ 2 ≤ 2 * (b i j ^ 2 + b j i ^ 2) -/ linarith [d l.le (b j i - b i j), sq_nonneg (b i j + b j i)]

lemma cov {r : Site ι} {k y} {n m c b x w} (rT : ∀ s, (r s)ᵀ = r s) (kT : kᵀ = k) (VT : ∀ s t, (V s t)ᵀ = V t s)
    (hn : nr 1 (t1 r) ^ 2 + nr 2 (t2 V) ^ 2 ≤ n ^ 2) (hk : ‖k‖ ≤ m) (hc : nr 1 (t1 fun t => T.con (V · t)) ≤ c)
    (hb : ‖T.con r + k - T.γ * y * T.Fᵀ‖ ≤ b) (hx : |⟪T.v, y⟫| ≤ x) (hw : ‖wt T.o * y * wt T.o‖ ≤ w)
    (H : 0 ≤ a ∧ 0 ≤ n ∧ 0 ≤ N ∧ 1.42 * (c + b) + x ≤ η ∧ (n + m + η) ^ 2 + 5.42 * (w + 6 * η) ^ 2 ≤ N ^ 2 ∧ 155 * (w + 6 * η) ^ 2 ≤ a * N ^ 2) :
    T.Cov (fun s t => (r s + (T.B s)ᵀ * k) * T.B t + V s t) a N η := by
  obtain ⟨a0, n0, N0, H1, H2, H3⟩ := H
  --> a0 : 0 ≤ a;  n0 : 0 ≤ n;  N0 : 0 ≤ N;  H1 : 1.42 * (c + b) + x ≤ η
  --> H2 : (n + m + η) ^ 2 + 5.42 * (w + 6 * η) ^ 2 ≤ N ^ 2;  H3 : 155 * (w + 6 * η) ^ 2 ≤ a * N ^ 2
  obtain ⟨e, e1, e2, e3⟩ := h.project VT hc
  --> e : Bool → Site ι;  e1 : ∀ (s t : Bool), (e s t)ᵀ = e t s
  --> e2 : ∀ (t : Bool), (T.con fun x => e x t) = T.con fun x => V x t;  e3 : nr 2 (t2 e) ≤ 1.42 * c
  obtain ⟨l, z, l1, l2, l3, l4, l5⟩ := h.split (T.con r + k - T.γ * y * T.Fᵀ)
  --> l z : Mat ι;  l1 : lᵀ = l;  l2 : T.con r + k - T.γ * y * T.Fᵀ = l + T.γ * z * T.Fᵀ;  l3 : ⟪T.v, z⟫ = 0
  --> l4 : ‖l‖ ≤ 1.42 * ‖T.con r + k - T.γ * y * T.Fᵀ‖;  l5 : ‖z‖ ≤ 1.42 * ‖T.con r + k - T.γ * y * T.Fᵀ‖
  grw [hb] at l4 l5
  --> l4 : ‖l‖ ≤ 1.42 * b;  l5 : ‖z‖ ≤ 1.42 * b
  have l6 : ‖l + ⟪T.v, y⟫ • T.Ψ‖ ≤ 1.42 * b + x := by grw [norm_add_le, norm_smul, h.nΨ, l4]; /-> ⊢ 1.42 * b + ‖⟪T.v, y⟫‖ * 1 ≤ 1.42 * b + x -/ simpa
  have c0 := (nr_nonneg ..).trans hc
  --> c0 : 0 ≤ c
  have b0 := (norm_nonneg _).trans l6
  --> b0 : 0 ≤ 1.42 * b + x
  have m0 := (norm_nonneg _).trans hk
  --> m0 : 0 ≤ m
  rw [← add_zero N, ← zero_add η]
  --> ⊢ T.Cov (fun s t => (r s + (T.B s)ᵀ * k) * T.B t + V s t) a (N + 0) (0 + η)
  refine (h.cov₀ (k := k - (l + ⟪T.v, y⟫ • T.Ψ)) (V := V - e) (y := y + (z - ⟪T.v, y⟫ • T.v)) rT (by simp [kT, l1]) (by simp [VT, e1])
    (fun t => by simpa only [con, Pi.sub_apply, mul_sub, sum_sub_distrib, sub_eq_zero] using (e2 t).symm) ?_
    (by simp [inner_add_right, inner_sub_right, real_inner_smul_right, l3, h.unit]) ?_ a0 N0 (le_trans ?_ H2) H3).add
    (X' := e + fun s t => (T.B s)ᵀ * (l + ⟪T.v, y⟫ • T.Ψ) * T.B t) (crude ((nrm_add _ (t2 e) _).trans ?_)) ?_
  --> ⊢ T.con r + (k - (l + ⟪T.v, y⟫ • T.Ψ)) = T.γ * (y + (z - ⟪T.v, y⟫ • T.v)) * T.Fᵀ
  · rw [← add_sub_assoc, eq_add_of_sub_eq l2]; simp [mul_add, add_mul, mul_sub, sub_mul, v, h.FF, Matrix.mul_assoc, cancel h.Fγ]; /-> ⊢ l + T.γ * (z * T.Fᵀ) + T.γ * (y * T.Fᵀ) - (l + ⟪T.Fᵀ * T.F, y⟫ • (T.F * T.Fᵀ)) = T.γ * (y * T.Fᵀ) + (T.γ * (z * T.Fᵀ) - ⟪T.Fᵀ * T.F, y⟫ • (T.F * T.Fᵀ)) -/ abel
  --> ⊢ ‖wt T.o * (y + (z - ⟪T.v, y⟫ • T.v)) * wt T.o‖ ≤ w + 6 * η
  · grw [mul_add (wt _), add_mul, norm_add_le, hw, (le_wt ..).2, norm_sub_le, l5, norm_smul, h.unit, Real.norm_eq_abs]; /-> ⊢ w + 6 * (1.42 * b + |⟪T.v, y⟫| * 1) ≤ w + 6 * η -/ linarith
  --> ⊢ (nr 1 (t1 r) + ‖k - (l + ⟪T.v, y⟫ • T.Ψ)‖) ^ 2 + nr 2 (t2 (V - e)) ^ 2 + 5.42 * (w + 6 * η) ^ 2 ≤ (n + m + η) ^ 2 + 5.42 * (w + 6 * η) ^ 2
  · have f : nr 2 (t2 (V - e)) ≤ nr 2 (t2 V) + nr 2 (t2 e) := by simpa [nr, nrm, sub_eq_add_neg] using nrm_add (words 2) (t2 V) (t2 (-e))
    rw [add_le_add_iff_right]
    --> ⊢ (nr 1 (t1 r) + ‖k - (l + ⟪T.v, y⟫ • T.Ψ)‖) ^ 2 + nr 2 (t2 (V - e)) ^ 2 ≤ (n + m + η) ^ 2
    grw [f, e3, norm_sub_le, hk, l6, ← show 1.42 * c + (1.42 * b + x) ≤ η by linarith]
    --> ⊢ (nr 1 (t1 r) + (m + (1.42 * b + x))) ^ 2 + (nr 2 (t2 V) + 1.42 * c) ^ 2 ≤ (n + m + (1.42 * c + (1.42 * b + x))) ^ 2
    have r1 : nr 1 (t1 r) ≤ n := le_of_sq_le_sq (by linarith only [hn, sq_nonneg (nr 2 (t2 V))]) n0
    have r2 : nr 2 (t2 V) ≤ n := le_of_sq_le_sq (by linarith only [hn, sq_nonneg (nr 1 (t1 r))]) n0
    have p := add_nonneg m0 b0
    --> p : 0 ≤ m + (1.42 * b + x)
    linarith only [hn, mul_le_mul_of_nonneg_left r1 p, mul_le_mul_of_nonneg_left r2 c0, mul_nonneg c0 p]
  --> ⊢ (nrm (words 2) (t2 e) + nrm (words 2) fun a => (fun s t => (T.B s)ᵀ * (l + ⟪T.v, y⟫ • T.Ψ) * T.B t) (a.getD 0 false) (a.getD 1 false)) ≤ η
  · refine (add_le_add e3 (le_cast l6 ?_ rfl)).trans (by linarith)
    --> ⊢ (nrm (words 2) …) = ‖l + ⟪T.v, y⟫ • T.Ψ‖
    generalize l + _ = l
    --> l1 : l✝ᵀ = l✝;  l2 : T.con r + k - T.γ * y * T.Fᵀ = l✝ + T.γ * z * T.Fᵀ;  l4 : ‖l✝‖ ≤ 1.42 * b
    --> l6 : ‖l✝ + ⟪T.v, y⟫ • T.Ψ‖ ≤ 1.42 * b + x
    --> ⊢ (nrm (words 2) fun a => (fun s t => (T.B s)ᵀ * l * T.B t) (a.getD 0 false) (a.getD 1 false)) = ‖l‖
    refine (sq_eq_sq₀ (nrm_nonneg ..) (by simp)).1 ((nr2_sq fun s t => (T.B s)ᵀ * l * T.B t).trans ?_)
    --> ⊢ ∑ s, ∑ t, ‖(T.B s)ᵀ * l * T.B t‖ ^ 2 = ‖l‖ ^ 2
    simp only [h.sq_B]; rw [← h.sq_pr' 1]; /-> ⊢ ∑ x, ‖(T.B x)ᵀ * l‖ ^ 2 = ∑ w ∈ words 1, ‖(pr T.B w.reverse)ᵀ * l‖ ^ 2 -/ simp [sum_succ]
  --> ⊢ … = (fun s t => (r s + (T.B s)ᵀ * (k - (l + ⟪T.v, y⟫ • T.Ψ))) * T.B t + (V - e) s t) + (e + fun s t => (T.B s)ᵀ * (l + ⟪T.v, y⟫ • T.Ψ) * T.B t)
  · funext s t; generalize l + _ = l; simp; /-> l1 : l✝ᵀ = l✝;  l2 : T.con r + k - T.γ * y * T.Fᵀ = l✝ + T.γ * z * T.Fᵀ;  l4 : ‖l✝‖ ≤ 1.42 * b;  l6 : ‖l✝ + ⟪T.v, y⟫ • T.Ψ‖ ≤ 1.42 * b + x;  s t : Bool  ⊢ … = (r s + (T.B s)ᵀ * (k - l)) * T.B t + (V s t - e s t) + (e s t + (T.B s)ᵀ * l * T.B t) -/ noncomm_ring

end Ok
end Pur

end
end

section -- P.Link

/-! The purity of the true state, to second order around the matrix product state. -/
noncomputable section
namespace Pur
open Finset Matrix RealInnerProductSpace Tensor

variable {ι D : Type} [Fintype ι] [DecidableEq ι] [Fintype D] [DecidableEq D]

lemma taylor {x : Mat ι} (hx : xᵀ = x) (y : Mat ι) : ‖y * yᵀ‖ ^ 2 + 3 * ‖x * x‖ ^ 2 - 4 * ⟪x * x * x, y⟫ =
    2 * ‖x * (y - x)‖ ^ 2 + ‖x * (y - x)ᵀ + (y - x) * yᵀ‖ ^ 2 := by
  rw [show x * (y - x)ᵀ + (y - x) * yᵀ = y * yᵀ - x * x by simp [mul_sub, sub_mul, hx], mul_sub, norm_sub_sq_real, norm_sub_sq_real,
    ← real_inner_self_eq_norm_sq (x * y), inner_lmul x y, inner_lmul x y, inner_rmul y, real_inner_comm]
  --> ⊢ ‖y * yᵀ‖ ^ 2 + 3 * ‖x * x‖ ^ 2 - 4 * ⟪y, x * x * x⟫ = 2 * (⟪y, xᵀ * (x * y)⟫ - 2 * ⟪y, xᵀ * (x * x)⟫ + ‖x * x‖ ^ 2) + (‖y * yᵀ‖ ^ 2 - 2 * ⟪y, x * x * yᵀᵀ⟫ + ‖x * x‖ ^ 2)
  simp only [hx, mul_assoc, transpose_transpose]; /-> ⊢ ‖y * yᵀ‖ ^ 2 + 3 * ‖x * x‖ ^ 2 - 4 * ⟪y, x * (x * x)⟫ = 2 * (⟪y, x * (x * y)⟫ - 2 * ⟪y, x * (x * x)⟫ + ‖x * x‖ ^ 2) + (‖y * yᵀ‖ ^ 2 - 2 * ⟪y, x * (x * y)⟫ + ‖x * x‖ ^ 2) -/ ring

lemma root_ge {z x : ℝ} {n : ℕ} (h0 : 0 ≤ z) (x0 : 0 ≤ x) (x1 : x ≤ 0.001) (h : 1 - x ≤ z ^ n) : n * (1 - z) ≤ 1.002 * x := by
  by_contra! a
  --> a : 1.002 * x < ↑n * (1 - z)  ⊢ False
  have b : z ^ n * (n * (1 - z) + 1) ≤ 1 := by
    grw [Real.add_one_le_exp, Real.exp_nat_mul, ← mul_pow]
    --> ⊢ (z * Real.exp (1 - z)) ^ n ≤ 1
    refine pow_le_one₀ (by positivity) ?_
    --> ⊢ z * Real.exp (1 - z) ≤ 1
    simpa [← Real.exp_add] using mul_le_mul_of_nonneg_right (Real.add_one_le_exp (z - 1)) (Real.exp_nonneg (1 - z))
  nlinarith

lemma dominant [Nonempty ι] {a : ι → ℝ} (h0 : ∀ i, 0 ≤ a i) {x} (h1 : 0.5 ≤ ∑ i, a i ^ 2) (h2 : (∑ i, a i) ^ 2 ≤ ∑ i, a i ^ 2 + x) :
    ∃ p, ∑ i ∈ univ.erase p, a i ^ 2 ≤ 2 * x ^ 2 := by
  obtain ⟨p, hp⟩ := Finite.exists_max a
  --> p : ι;  hp : ∀ (x : ι), a x ≤ a p
  have b : ∑ i, a i ^ 2 ≤ (∑ i, a i) * a p := by rw [Finset.sum_mul]; /-> ⊢ ∑ i, a i ^ 2 ≤ ∑ i, a i * a p -/ exact sum_le_sum fun i _ => by nlinarith [h0 i, hp i]
  have c (s) : ∑ i ∈ s, a i ^ 2 ≤ _ := sum_sq_le_sq_sum_of_nonneg fun i _ => h0 i
  --> c : ∀ (s : Finset ι), ∑ i ∈ s, a i ^ 2 ≤ (∑ i ∈ s, a i) ^ 2
  have n (s) : 0 ≤ ∑ i ∈ s, a i := sum_nonneg fun i _ => h0 i
  refine ⟨p, ?_⟩
  --> ⊢ ∑ i ∈ univ.erase p, a i ^ 2 ≤ 2 * x ^ 2
  grw [← show (∑ i, a i) * ∑ i ∈ univ.erase p, a i ≤ x by simp; linarith, mul_pow, ← c univ, ← h1, c]
  --> ⊢ (∑ i ∈ univ.erase p, a i) ^ 2 ≤ 2 * (0.5 * (∑ i ∈ univ.erase p, a i) ^ 2)
  exacts [by linarith, mul_nonneg (n _) (n _)]

variable {N : Bool → Mat D} {Λ : Mat D}

structure Tiny (T : Tensor ι) (ε : ℝ) : Prop extends Ok T where
  ε0 : 1e-46 ≤ ε
  ε1 : ε ≤ 1e-30
  gm : T.gm * ε ≤ 1000

namespace Tiny
variable {T : Tensor ι} {ε : ℝ} (h : Tiny T ε) {ψ : List Bool → ℝ}
include h

lemma εpos : 0 < ε := by linarith [h.ε0]
lemma ε2 : ε ^ 2 ≤ 1e-30 * ε := by nlinarith [h.εpos, h.ε1]
lemma ε3 : 1e-92 ≤ ε ^ 2 := by grw [← h.ε0]; /-> ⊢ 1e-92 ≤ 1e-46 ^ 2 -/ norm_num

lemma defect {U : Matrix D ι ℝ} {k} {z : ℝ} (e : EE N T.B k U = z • U) (V : Mat ι) :
    ∑ w ∈ words k, ‖V * (Uᵀ * (pr N w * U - z • (U * pr T.B w)))‖ ^ 2 = ⟪U * (Vᵀ * V) * Uᵀ, EE N N k (U * Uᵀ)⟫ - z ^ 2 * ‖V * (Uᵀ * U)‖ ^ 2 := by
  set O := U * (Vᵀ * V) * Uᵀ
  --> ⊢ … = ⟪O, EE N N k (U * Uᵀ)⟫ - z ^ 2 * ‖V * (Uᵀ * U)‖ ^ 2
  have a (X Y : Matrix D ι ℝ) : ⟪V * (Uᵀ * X), V * (Uᵀ * Y)⟫ = ⟪O, X * Yᵀ⟫ := by
    rw [real_inner_comm, inner_lmul', inner_lmul', inner_rmul']; /-> ⊢ ⟪Uᵀᵀ * (Vᵀ * (V * (Uᵀ * Y))), X⟫ = ⟪O * Yᵀᵀ, X⟫ -/ simp [O, Matrix.mul_assoc]
  have c := congrArg (⟪O, · * Uᵀ⟫) e
  --> c : ⟪O, EE N T.B k U * Uᵀ⟫ = ⟪O, z • U * Uᵀ⟫
  have d := h.sq_pr k (V * (Uᵀ * U))
  --> d : ∑ w ∈ words k, ‖V * (Uᵀ * U) * pr T.B w‖ ^ 2 = ‖V * (Uᵀ * U)‖ ^ 2
  simp only [Matrix.mul_sub, Matrix.mul_smul, norm_sub_sq_real]
  --> ⊢ ∑ x ∈ words k, (‖V * (Uᵀ * (pr N x * U))‖ ^ 2 - 2 * ⟪V * (Uᵀ * (pr N x * U)), z • (V * (Uᵀ * (U * pr T.B x)))⟫ + ‖z • (V * (Uᵀ * (U * pr T.B x)))‖ ^ 2) = …
  simp only [← real_inner_self_eq_norm_sq, real_inner_smul_left, real_inner_smul_right, a, EE, Matrix.sum_mul, inner_sum,
    Matrix.smul_mul, sum_add_distrib, sum_sub_distrib, ← Finset.mul_sum, transpose_mul, Matrix.mul_assoc] at c d ⊢
  --> c : ∑ i ∈ words k, ⟪O, pr N i * (U * ((pr T.B i)ᵀ * Uᵀ))⟫ = z * ⟪O, U * Uᵀ⟫
  --> d : ∑ x ∈ words k, ⟪O, U * (pr T.B x * ((pr T.B x)ᵀ * Uᵀ))⟫ = ⟪O, U * Uᵀ⟫
  --> ⊢ ∑ x ∈ words k, ⟪O, pr N x * (U * (Uᵀ * (pr N x)ᵀ))⟫ - 2 * (z * ∑ i ∈ words k, ⟪O, pr N i * (U * ((pr T.B i)ᵀ * Uᵀ))⟫) + z * (z * ∑ i ∈ words k, ⟪O, U * (pr T.B i * ((pr T.B i)ᵀ * Uᵀ))⟫) = ∑ i ∈ words k, ⟪O, pr N i * (U * (Uᵀ * (pr N i)ᵀ))⟫ - z ^ 2 * ⟪O, U * Uᵀ⟫
  rw [c, d]; /-> ⊢ … - 2 * (z * (z * ⟪O, U * Uᵀ⟫)) + z * (z * ⟪O, U * Uᵀ⟫) = … -/ ring

lemma mixed (H : Prior 6000 N Λ) {c} (hc : ∀ w, w.length = 12000 → |c * trace (pr N w) - ψ w| ≤ 2 * (1 / 5) ^ 6000)
    (u : ip 12000 ψ ψ = 1) (ov : (1 - (300 * ε) ^ 2) * ip 12000 T.φ T.φ ≤ ip 12000 ψ T.φ ^ 2) :
    ∃ (U : Matrix D ι ℝ) (μ q : ℝ), (∀ k, EE N T.B k U = μ ^ k • U) ∧ 1 - 90100 * ε ^ 2 ≤ μ ^ 24000 ∧ ‖T.Q ψ [] - q • (Uᵀ * U)‖ ≤ ε ^ 2 := by
  have e0 := h.εpos
  --> e0 : 0 < ε
  have e1 : ε ^ 2 ≤ 1e-60 := by linarith [h.ε1, h.ε2]
  have e2 := sq_nonneg ε
  --> e2 : 0 ≤ ε ^ 2
  set δ := fun w => ψ w - c * trace (pr N w)
  have d1 : ip 12000 δ δ ≤ (ε ^ 2 / 10) ^ 2 := by
    grw [ip, sum_le_sum (g := fun _ => (2 * (1 / 5) ^ 6000) ^ 2) fun w hw => by grw [← hc w (mem_words.1 hw), abs_sub_comm, sq_abs, sq],
      sum_words, sum_const, card_univ, Fintype.card_pi_const, Fintype.card_bool, nsmul_eq_mul, ← h.ε0]
    --> ⊢ ↑(2 ^ 12000) * (2 * (1 / 5) ^ 6000) ^ 2 ≤ (1e-46 ^ 2 / 10) ^ 2
    set_option exponentiation.threshold 13000 in norm_num
  have d2 (χ) (a : ip 12000 χ χ ≤ 4) : |ip 12000 δ χ| ≤ ε ^ 2 / 5 := abs_le_of_sq_le_sq (by
    --> χ : List Bool → ℝ;  a : ip 12000 χ χ ≤ 4  ⊢ ip 12000 δ χ ^ 2 ≤ (ε ^ 2 / 5) ^ 2
    refine (sum_mul_sq_le_sq_mul_sq ..).trans (le_cast (mul_le_mul d1 a (ip_nonneg ..) (sq_nonneg _)) ?_ (by ring))
    --> ⊢ (∑ i ∈ words 12000, δ i ^ 2) * ∑ i ∈ words 12000, χ i ^ 2 = ip 12000 δ δ * ip 12000 χ χ
    simp only [sq, ip]) (by positivity)
  have t1 := abs_le.1 (h.φφ (k := 12000) (by simp))
  --> t1 : -1e-100 ≤ ip 12000 T.φ T.φ - 1 ∧ ip 12000 T.φ T.φ - 1 ≤ 1e-100
  have c1 : c ^ 2 ≤ 1 + ε ^ 2 := by
    have a : c ^ 2 * trace (kr N N ^ 12000) = ip 12000 ψ ψ - 2 * ip 12000 δ ψ + ip 12000 δ δ := by
      simp only [kr_trace, ip, Finset.mul_sum, ← sum_sub_distrib, ← sum_add_distrib, δ]; /-> ⊢ ∑ i ∈ words 12000, c ^ 2 * ((pr N i).trace * (pr N i).trace) = ∑ x ∈ words 12000, (ψ x * ψ x - 2 * ((ψ x - c * (pr N x).trace) * ψ x) + (ψ x - c * (pr N x).trace) * (ψ x - c * (pr N x).trace)) -/ exact sum_congr rfl fun _ _ => by ring
    grw [le_mul_of_one_le_right (sq_nonneg c) (H.low 12000), a, u, d1]
    --> ⊢ 1 - 2 * ip 12000 δ ψ + (ε ^ 2 / 10) ^ 2 ≤ 1 + ε ^ 2
    nlinarith only [(abs_le.1 (d2 ψ (by simp [u]))).1, e1, e2]
  obtain ⟨ν, v, E⟩ := exists_eig (kr_symm H.symm h.M_T)
  --> ν : ι × D → ℝ;  v : ι × D → ι × D → ℝ;  E : Eig (kr N T.M) ν v
  have x1 := h.ε3
  --> x1 : 1e-92 ≤ ε ^ 2
  have s1 : ip 12000 δ T.φ = ip 12000 ψ T.φ - c * ∑ i, (ν i ^ 6000) ^ 2 := by
    simp only [← pow_mul, ← E.trace, kr_trace, ip, Finset.mul_sum, Nat.reduceMul, ← sum_sub_distrib, δ, h.φ_M]
    --> ⊢ ∑ x ∈ words 12000, (ψ x - c * (pr N x).trace) * (pr T.M x).trace = ∑ x ∈ words 12000, (ψ x * (pr T.M x).trace - c * ((pr T.M x).trace * (pr N x).trace))
    exact sum_congr rfl fun _ _ => by ring
  have s2 : (∑ i, ν i ^ 6000) ^ 2 ≤ 1 + 3 * ε ^ 2 := by
    have a : trace (kr N N ^ 6000) ≤ 1 + ε ^ 2 := by
      grw [H.high 2999, pow_small (a := 0.834) (k := 2999) (b := 1e-110) 100 14 (by simp) (by norm_num), Real.exp_bound_div_one_sub_of_interval, ← h.ε0] <;> norm_num
    refine le_trans (b := ip 6000 T.φ T.φ * trace (kr N N ^ 6000)) ?_ ?_
    --> ⊢ (∑ i, ν i ^ 6000) ^ 2 ≤ ip 6000 T.φ T.φ * (kr N N ^ 6000).trace
    · simp only [← E.trace, kr_trace, ip, h.φ_M, ← sq]; /-> ⊢ (∑ w ∈ words 6000, (pr T.M w).trace * (pr N w).trace) ^ 2 ≤ (∑ x ∈ words 6000, (pr T.M x).trace ^ 2) * ∑ x ∈ words 6000, (pr N x).trace ^ 2 -/ apply sum_mul_sq_le_sq_mul_sq
    --> ⊢ ip 6000 T.φ T.φ * (kr N N ^ 6000).trace ≤ 1 + 3 * ε ^ 2
    have := zero_le_one.trans (H.low 6000)
    --> this : 0 ≤ (kr N N ^ 6000).trace
    grw [sub_le_iff_le_add.1 (le_of_abs_le (h.φφ le_rfl)), a] <;> nlinarith only [x1, e1, e2]
  have s3 : 1 - 45030 * ε ^ 2 ≤ ∑ i, (ν i ^ 6000) ^ 2 := by
    have a := (abs_sub_abs_le_abs_sub ..).trans (s1 ▸ d2 T.φ (by linarith only [t1.2]))
    --> a : |ip 12000 ψ T.φ| - |c * ∑ i, (ν i ^ 6000) ^ 2| ≤ ε ^ 2 / 5
    have b : 1 - 45027 * ε ^ 2 ≤ |ip 12000 ψ T.φ| := le_of_sq_le_sq (by rw [sq_abs]; nlinarith only [ov, t1.1, t1.2, x1, e1, e2]) (abs_nonneg _)
    grw [← b, abs_mul, show |c| ≤ 1 + ε ^ 2 from abs_le_of_sq_le_sq (by nlinarith only [c1, e2]) (by positivity), abs_of_nonneg (by positivity)] at a
    --> a : 1 - 45027 * ε ^ 2 - (1 + ε ^ 2) * ∑ i, (ν i ^ 6000) ^ 2 ≤ ε ^ 2 / 5
    generalize ∑ i, (ν i ^ 6000) ^ 2 = S at a
    --> S : ℝ;  a : 1 - 45027 * ε ^ 2 - (1 + ε ^ 2) * S ≤ ε ^ 2 / 5  ⊢ 1 - 45030 * ε ^ 2 ≤ S
    nlinarith only [a, e2]
  have : Nonempty (ι × D) := by
    by_contra! a
    --> a : IsEmpty (ι × D)  ⊢ False
    rw [Fintype.sum_empty] at s3; /-> s3 : 1 - 45030 * ε ^ 2 ≤ 0 -/ linarith only [s3, x1, e1]
  obtain ⟨p, hp⟩ := dominant (a := (ν · ^ 6000)) (x := 46000 * ε ^ 2) (fun _ => by positivity) (by linarith only [s3, x1, e1])
    (by linarith only [s2, s3, e2])
  --> p : ι × D;  hp : ∑ i ∈ univ.erase p, (ν i ^ 6000) ^ 2 ≤ 2 * (46000 * ε ^ 2) ^ 2
  choose Y hY using fun i => vec_bijective.2 (v i)
  --> Y : ι × D → Matrix D ι ℝ;  hY : ∀ (i : ι × D), (Y i).vec = v i
  refine ⟨Y p * T.γᵀ, ν p, c * (ν p ^ 6000) ^ 2, fun k => ?_, ?_, ?_⟩
  --> k : ℕ  ⊢ EE N T.B k (Y p * T.γᵀ) = ν p ^ k • (Y p * T.γᵀ)
  · rw [← Matrix.smul_mul, ← show EE N T.M k (Y p) = ν p ^ k • Y p by simp [← vec_inj, vec_EE, hY, E.pow, E.orth]]
    --> ⊢ EE N T.B k (Y p * T.γᵀ) = EE N T.M k (Y p) * T.γᵀ
    simp [EE, Matrix.sum_mul, Matrix.mul_assoc, h.pr_eq, cancel h.Fγ]
  --> ⊢ 1 - 90100 * ε ^ 2 ≤ ν p ^ 24000
  · rw [sum_erase_eq_sub (mem_univ _)] at hp
    --> hp : ∑ x, (ν x ^ 6000) ^ 2 - (ν p ^ 6000) ^ 2 ≤ 2 * (46000 * ε ^ 2) ^ 2
    rw [show 24000 = 6000 * 2 * 2 from rfl, pow_mul, pow_mul]
    --> ⊢ 1 - 90100 * ε ^ 2 ≤ ((ν p ^ 6000) ^ 2) ^ 2
    generalize (ν p ^ 6000) ^ 2 = y at *
    --> y : ℝ;  hp : ∑ x, (ν x ^ 6000) ^ 2 - y ≤ 2 * (46000 * ε ^ 2) ^ 2  ⊢ 1 - 90100 * ε ^ 2 ≤ y ^ 2
    linarith only [hp, s3, x1, e2, mul_le_mul_of_nonneg_right e1 e2, sq_nonneg (y - 1)]
  --> ⊢ ‖T.Q ψ [] - (c * (ν p ^ 6000) ^ 2) • ((Y p * T.γᵀ)ᵀ * (Y p * T.γᵀ))‖ ≤ ε ^ 2
  have a (k) : ∑ w ∈ words (k * 2), trace (pr N w) • (pr T.M w)ᵀ = ∑ i, (ν i ^ k) ^ 2 • ((Y i)ᵀ * Y i) := by
    ext a b
    --> a b : ι
    --> ⊢ (∑ w ∈ words (k * 2), (pr N w).trace • (pr T.M w)ᵀ) a b = (∑ i, (ν i ^ k) ^ 2 • ((Y i)ᵀ * Y i)) a b
    have := Fintype.sum_congr _ _ fun x => E.form (k * 2) (Pi.single (b, x) 1) (Pi.single (a, x) 1)
    --> this : ∑ a_1, Pi.single (b, a_1) 1 ⬝ᵥ kr N T.M ^ (k * 2) *ᵥ Pi.single (a, a_1) 1 = ∑ a_1, ∑ i, ν i ^ (k * 2) * (v i ⬝ᵥ Pi.single (b, a_1) 1 * v i ⬝ᵥ Pi.single (a, a_1) 1)
    simp [kr_pow, Matrix.sum_apply, ← hY] at this
    --> this : ∑ x, ∑ c ∈ words (k * 2), pr T.M c b a * pr N c x x = ∑ x, ∑ x_1, ν x_1 ^ (k * 2) * (Y x_1 x b * Y x_1 x a)
    rw [sum_comm, sum_comm (γ := D)] at this
    --> this : ∑ y ∈ words (k * 2), ∑ x, pr T.M y b a * pr N y x x = ∑ y, ∑ x, ν y ^ (k * 2) * (Y y x b * Y y x a)
    simpa [Matrix.sum_apply, mul_apply, trace, ← pow_mul, Finset.mul_sum, mul_comm] using this
  have b : T.Q ψ [] = T.Q δ [] + c • ∑ i, (ν i ^ 6000) ^ 2 • ((Y i * T.γᵀ)ᵀ * (Y i * T.γᵀ)) := by
    have := congrArg (T.γ * · * T.γᵀ) (a 6000)
    --> this : (T.γ * ∑ w ∈ words (6000 * 2), (pr N w).trace • (pr T.M w)ᵀ) * T.γᵀ = (T.γ * ∑ i, (ν i ^ 6000) ^ 2 • ((Y i)ᵀ * Y i)) * T.γᵀ
    simp [Finset.mul_sum, Finset.sum_mul, Matrix.mul_assoc] at this
    --> this : ∑ x ∈ words 12000, (pr N x).trace • (T.γ * ((pr T.M x)ᵀ * T.γᵀ)) = ∑ x, (ν x ^ 6000) ^ 2 • (T.γ * ((Y x)ᵀ * (Y x * T.γᵀ)))
    simp [Q, δ, sub_smul, mul_smul, ← smul_sum, h.N_eq, Matrix.mul_assoc, this]
  have n (i) : ‖(Y i * T.γᵀ)ᵀ * (Y i * T.γᵀ)‖ ≤ T.gm * ‖(1 : Mat ι)‖ ^ 2 := by
    grw [nmul, nT, ← sq, nmul, mul_pow, ← h.γ_le, ← real_inner_self_eq_norm_sq, inner_vec, hY, E.orth]; /-> ⊢ (if i = i then 1 else 0) * ‖T.γᵀ‖ ^ 2 ≤ ‖1 * T.γ‖ ^ 2 -/ simp
  have q : ‖T.Q δ []‖ ≤ ε ^ 2 / 2 := le_of_sq_le_sq (by
    --> ⊢ ‖T.Q δ []‖ ^ 2 ≤ (ε ^ 2 / 2) ^ 2
    grw [← T.Q_right δ (k := 11200) (by simp), ← nr_zero, (h.tl_pr _).le, one_mul, zero_add, h.Q_top, d1]
    --> ⊢ 1.01 * (ε ^ 2 / 10) ^ 2 ≤ (ε ^ 2 / 2) ^ 2
    linarith only [sq_nonneg (ε ^ 2)]) (by positivity)
  have := (norm_nonneg _).trans (n p)
  --> this : 0 ≤ T.gm * ‖1‖ ^ 2
  grw [b, add_sub_assoc, mul_smul, ← smul_sub, ← sum_erase_add _ _ (mem_univ p), add_sub_cancel_right, norm_add_le, q, norm_smul, norm_sum_le]
  --> ⊢ ε ^ 2 / 2 + ‖c‖ * ∑ i ∈ univ.erase p, ‖(ν i ^ 6000) ^ 2 • ((Y i * T.γᵀ)ᵀ * (Y i * T.γᵀ))‖ ≤ ε ^ 2
  simp only [norm_smul, Real.norm_eq_abs, abs_sq]
  --> ⊢ ε ^ 2 / 2 + |c| * ∑ x ∈ univ.erase p, (ν x ^ 6000) ^ 2 * ‖(Y x * T.γᵀ)ᵀ * (Y x * T.γᵀ)‖ ≤ ε ^ 2
  grw [n, ← Finset.sum_mul, hp, show |c| ≤ 2 from abs_le_of_sq_le_sq (by linarith only [c1, e1]) (by simp)]
  --> ⊢ ε ^ 2 / 2 + 2 * (2 * (46000 * ε ^ 2) ^ 2 * (T.gm * ‖1‖ ^ 2)) ≤ ε ^ 2
  have g := mul_le_mul h.gm (pow_le_pow_left₀ (by simp) (n1 h.card) 2) (sq_nonneg _) (by simp)
  --> g : T.gm * ε * ‖1‖ ^ 2 ≤ 1000 * 70 ^ 2
  linear_combination 4 * 46000 ^ 2 * ε ^ 3 * g + 5e16 * ε ^ 2 * h.ε1 + (5e16 - 4 * 46000 ^ 2 * 49e5) * ε ^ 2 * e0.le + (0.5 - 5e-14) * e2

lemma dual (H : Gapped 6000 N Λ) {U : Matrix D ι ℝ} {μ : ℝ} (hU : ∀ k, EE N T.B k U = μ ^ k • U) (hμ : 1 - 90100 * ε ^ 2 ≤ μ ^ 24000)
    (hN : ∀ s, (N s)ᵀ = N s) {Q} (hQ : Uᵀ * U = Q) (u : ‖Q‖ = 1) (p0 : 0.94 ≤ ‖Q * Q‖ ^ 2) :
    |pur Λ - ‖Q * Q‖ ^ 2 + 16000 * ε ^ 2| ≤ 21500 * ε ^ 2 := by
  have e1 : ε ^ 2 ≤ 1e-60 := by linarith only [h.ε1, h.ε2]
  have e2 := sq_nonneg ε
  --> e2 : 0 ≤ ε ^ 2
  have s : Qᵀ = Q := by simp [← hQ]
  have p1 : ‖Q * Q‖ ≤ 1 := by grw [nmul, u, one_mul]
  have z (k n : ℕ) (a : k * 2 * n = 24000) : n * (1 - (μ ^ k) ^ 2) ≤ 1.002 * (90100 * ε ^ 2) :=
    root_ge (sq_nonneg _) (by positivity) (by linarith only [e1]) (by rwa [← pow_mul, ← pow_mul, ← mul_assoc, a])
  have z1 := z 48 250 rfl
  --> z1 : ↑250 * (1 - (μ ^ 48) ^ 2) ≤ 1.002 * (90100 * ε ^ 2)
  have z2 := z 1200 10 rfl
  --> z2 : ↑10 * (1 - (μ ^ 1200) ^ 2) ≤ 1.002 * (90100 * ε ^ 2)
  have f1 := (h.defect (hU 48) 1).le.trans' (sum_nonneg fun _ _ => sq_nonneg _)
  --> f1 : 0 ≤ ⟪U * (1ᵀ * 1) * Uᵀ, EE N N 48 (U * Uᵀ)⟫ - (μ ^ 48) ^ 2 * ‖1 * (Uᵀ * U)‖ ^ 2
  have f2 := (h.defect (hU 1200) Q).le.trans' (sum_nonneg fun _ _ => sq_nonneg _)
  --> f2 : 0 ≤ ⟪U * (Qᵀ * Q) * Uᵀ, EE N N 1200 (U * Uᵀ)⟫ - (μ ^ 1200) ^ 2 * ‖Q * (Uᵀ * U)‖ ^ 2
  have f3 := (h.defect (hU 1200) Q).ge.trans ((h.defect (hU 1200) 1).le.trans' (sum_le_sum fun _ _ => by grw [one_mul, nmul Q, u, one_mul]))
  --> f3 : ⟪U * (Qᵀ * Q) * Uᵀ, EE N N 1200 (U * Uᵀ)⟫ - (μ ^ 1200) ^ 2 * ‖Q * (Uᵀ * U)‖ ^ 2 ≤ ⟪U * (1ᵀ * 1) * Uᵀ, EE N N 1200 (U * Uᵀ)⟫ - (μ ^ 1200) ^ 2 * ‖1 * (Uᵀ * U)‖ ^ 2
  have a : U * (Q * Q) * Uᵀ = U * Uᵀ * (U * Uᵀ) * (U * Uᵀ) := by simp [← hQ, Matrix.mul_assoc]
  obtain ⟨ux, px⟩ := norm_gram U
  --> ux : ‖U * Uᵀ‖ = ‖Uᵀ * U‖;  px : ‖U * Uᵀ * (U * Uᵀ)‖ = ‖Uᵀ * U * (Uᵀ * U)‖
  have ty := taylor (x := U * Uᵀ) (by simp)
  --> ty : ∀ (y : Mat D), ‖y * yᵀ‖ ^ 2 + 3 * ‖U * Uᵀ * (U * Uᵀ)‖ ^ 2 - 4 * ⟪U * Uᵀ * (U * Uᵀ) * (U * Uᵀ), y⟫ = 2 * ‖U * Uᵀ * (y - U * Uᵀ)‖ ^ 2 + ‖U * Uᵀ * (y - U * Uᵀ)ᵀ + (y - U * Uᵀ) * yᵀ‖ ^ 2
  simp only [hQ, s, transpose_one, Matrix.mul_one, Matrix.one_mul, u, a] at ux px f1 f2 f3
  --> ux : ‖U * Uᵀ‖ = 1;  px : ‖U * Uᵀ * (U * Uᵀ)‖ = ‖Q * Q‖
  --> f1 : 0 ≤ ⟪U * Uᵀ, EE N N 48 (U * Uᵀ)⟫ - (μ ^ 48) ^ 2 * 1 ^ 2
  --> f2 : 0 ≤ ⟪U * Uᵀ * (U * Uᵀ) * (U * Uᵀ), EE N N 1200 (U * Uᵀ)⟫ - (μ ^ 1200) ^ 2 * ‖Q * Q‖ ^ 2
  --> f3 : ⟪U * Uᵀ * (U * Uᵀ) * (U * Uᵀ), EE N N 1200 (U * Uᵀ)⟫ - (μ ^ 1200) ^ 2 * ‖Q * Q‖ ^ 2 ≤ ⟪U * Uᵀ, EE N N 1200 (U * Uᵀ)⟫ - (μ ^ 1200) ^ 2 * 1 ^ 2
  generalize U * Uᵀ = X at *
  --> X : Matrix D D ℝ;  a : U * (Q * Q) * Uᵀ = X * X * X
  --> ty : ∀ (y : Mat D), ‖y * yᵀ‖ ^ 2 + 3 * ‖X * X‖ ^ 2 - 4 * ⟪X * X * X, y⟫ = 2 * ‖X * (y - X)‖ ^ 2 + ‖X * (y - X)ᵀ + (y - X) * yᵀ‖ ^ 2
  --> ux : ‖X‖ = 1;  px : ‖X * X‖ = ‖Q * Q‖;  f1 : 0 ≤ ⟪X, EE N N 48 X⟫ - (μ ^ 48) ^ 2 * 1 ^ 2
  --> f2 : 0 ≤ ⟪X * X * X, EE N N 1200 X⟫ - (μ ^ 1200) ^ 2 * ‖Q * Q‖ ^ 2
  --> f3 : ⟪X * X * X, EE N N 1200 X⟫ - (μ ^ 1200) ^ 2 * ‖Q * Q‖ ^ 2 ≤ ⟪X, EE N N 1200 X⟫ - (μ ^ 1200) ^ 2 * 1 ^ 2
  have x3 : ‖X * X * X‖ ≤ 1 := by grw [nmul, px, p1, ux, one_mul]
  have m (Y) (hY : ‖Y‖ ≤ 1) : |⟪Y, EE N N 1200 X⟫ - ⟪Λ, Y⟫ * ⟪Λ, X⟫| ≤ ε ^ 2 := by
    grw [H.mix, hY, ux, pow_small (b := 1e-92) 100 12 le_rfl (by norm_num), ← h.ε0]; /-> ⊢ 1e-92 * ((1 ^ 2 + 1 ^ 2) / 2) ≤ 1e-46 ^ 2 -/ norm_num
  have m1 := le_of_abs_le (H.mix 48 (X - ⟪Λ, X⟫ • Λ) (X - ⟪Λ, X⟫ • Λ))
  --> m1 : ⟪X - ⟪Λ, X⟫ • Λ, EE N N 48 (X - ⟪Λ, X⟫ • Λ)⟫ - ⟪Λ, X - ⟪Λ, X⟫ • Λ⟫ * ⟪Λ, X - ⟪Λ, X⟫ • Λ⟫ ≤ 0.834 ^ 48 * ((‖X - ⟪Λ, X⟫ • Λ‖ ^ 2 + ‖X - ⟪Λ, X⟫ • Λ‖ ^ 2) / 2)
  grw [show (0.834 : ℝ) ^ 48 ≤ 0.001 by norm_num] at m1
  --> m1 : … ≤ 1e-3 * …
  simp only [norm_sub_sq_real, EE_sub, EE_smul, inner_sub_left, inner_sub_right, real_inner_smul_left, real_inner_smul_right,
    ← EE_symm hN hN _ Λ, H.fix, real_inner_self_eq_norm_sq, norm_smul, H.unit, ux, real_inner_comm Λ X, mul_one, Real.norm_eq_abs, sq_abs] at m1
  --> m1 : ⟪X, EE N N 48 X⟫ - ⟪Λ, X⟫ * ⟪Λ, X⟫ - (⟪Λ, X⟫ * ⟪Λ, X⟫ - ⟪Λ, X⟫ ^ 2) - (⟪Λ, X⟫ - ⟪Λ, X⟫ * 1 ^ 2) * (⟪Λ, X⟫ - ⟪Λ, X⟫ * 1 ^ 2) ≤ 1e-3 * ((1 ^ 2 - 2 * (⟪Λ, X⟫ * ⟪Λ, X⟫) + ⟪Λ, X⟫ ^ 2 + (1 ^ 2 - 2 * (⟪Λ, X⟫ * ⟪Λ, X⟫) + ⟪Λ, X⟫ ^ 2)) / 2)
  have m2 := le_of_abs_le (m X ux.le)
  --> m2 : ⟪X, EE N N 1200 X⟫ - ⟪Λ, X⟫ * ⟪Λ, X⟫ ≤ ε ^ 2
  have m3 := abs_le.1 (m _ x3)
  --> m3 : -ε ^ 2 ≤ ⟪X * X * X, EE N N 1200 X⟫ - ⟪Λ, X * X * X⟫ * ⟪Λ, X⟫ ∧ ⟪X * X * X, EE N N 1200 X⟫ - ⟪Λ, X * X * X⟫ * ⟪Λ, X⟫ ≤ ε ^ 2
  obtain ⟨σ, σ1, c0⟩ : ∃ σ : ℝ, σ * σ = 1 ∧ 0 ≤ σ * ⟪Λ, X⟫ :=
    (le_total 0 ⟪Λ, X⟫).elim (fun _ => ⟨1, by simpa⟩) fun _ => ⟨-1, by simpa⟩
  have ul : ‖σ • Λ‖ = 1 := by rcases mul_self_eq_one_iff.1 σ1 with rfl | rfl <;> simp [H.unit]
  have y1 := (ty (σ • Λ)).ge.trans' (c := 0) (by positivity)
  --> y1 : 0 ≤ ‖σ • Λ * (σ • Λ)ᵀ‖ ^ 2 + 3 * ‖X * X‖ ^ 2 - 4 * ⟪X * X * X, σ • Λ⟫
  have y2 := (ty (σ • Λ)).le
  --> y2 : ‖σ • Λ * (σ • Λ)ᵀ‖ ^ 2 + 3 * ‖X * X‖ ^ 2 - 4 * ⟪X * X * X, σ • Λ⟫ ≤ 2 * ‖X * (σ • Λ - X)‖ ^ 2 + ‖X * (σ • Λ - X)ᵀ + (σ • Λ - X) * (σ • Λ)ᵀ‖ ^ 2
  grw [norm_add_le, nmul X (_ - X), nmul X _ᵀ, nmul (_ - X), nT, nT, ux, ul, one_mul, mul_one, ← two_mul, mul_pow, norm_sub_sq_real, ux, ul] at y2
  --> y2 : … ≤ 2 * (1 ^ 2 - 2 * ⟪σ • Λ, X⟫ + 1 ^ 2) + 2 ^ 2 * (1 ^ 2 - 2 * ⟪σ • Λ, X⟫ + 1 ^ 2)
  have c1 := le_of_abs_le (inner_le (σ • Λ) X)
  --> c1 : ⟪σ • Λ, X⟫ ≤ ‖σ • Λ‖ * ‖X‖
  have s1 := inner_le (σ • Λ) (X * X * X)
  --> s1 : |⟪σ • Λ, X * X * X⟫| ≤ ‖σ • Λ‖ * ‖X * X * X‖
  grw [x3, abs_le] at s1
  --> s1 : -(‖σ • Λ‖ * 1) ≤ ⟪σ • Λ, X * X * X⟫ ∧ ⟪σ • Λ, X * X * X⟫ ≤ ‖σ • Λ‖ * 1
  have k (Y) : ⟪Λ, Y⟫ * ⟪Λ, X⟫ = σ * ⟪Λ, Y⟫ * (σ * ⟪Λ, X⟫) := by rw [mul_mul_mul_comm, σ1, one_mul]
  simp only [sq ⟪Λ, X⟫, k, one_pow, mul_one] at m1 m2 m3
  --> m1 : ⟪X, EE N N 48 X⟫ - σ * ⟪Λ, X⟫ * (σ * ⟪Λ, X⟫) - (σ * ⟪Λ, X⟫ * (σ * ⟪Λ, X⟫) - σ * ⟪Λ, X⟫ * (σ * ⟪Λ, X⟫)) - (⟪Λ, X⟫ - ⟪Λ, X⟫) * (⟪Λ, X⟫ - ⟪Λ, X⟫) ≤ 1e-3 * ((1 - 2 * (σ * ⟪Λ, X⟫ * (σ * ⟪Λ, X⟫)) + σ * ⟪Λ, X⟫ * (σ * ⟪Λ, X⟫) + (1 - 2 * (σ * ⟪Λ, X⟫ * (σ * ⟪Λ, X⟫)) + σ * ⟪Λ, X⟫ * (σ * ⟪Λ, X⟫))) / 2)
  --> m2 : ⟪X, EE N N 1200 X⟫ - σ * ⟪Λ, X⟫ * (σ * ⟪Λ, X⟫) ≤ ε ^ 2
  --> m3 : -ε ^ 2 ≤ ⟪X * X * X, EE N N 1200 X⟫ - σ * ⟪Λ, X * X * X⟫ * (σ * ⟪Λ, X⟫) ∧ ⟪X * X * X, EE N N 1200 X⟫ - σ * ⟪Λ, X * X * X⟫ * (σ * ⟪Λ, X⟫) ≤ ε ^ 2
  simp only [transpose_smul, smul_mul_smul_comm, σ1, one_smul, px, real_inner_comm (σ • Λ), real_inner_smul_left, ul, ux, mul_one] at y1 y2 c1 s1
  --> y1 : 0 ≤ ‖Λ * Λᵀ‖ ^ 2 + 3 * ‖Q * Q‖ ^ 2 - 4 * (σ * ⟪Λ, X * X * X⟫)
  --> y2 : ‖Λ * Λᵀ‖ ^ 2 + 3 * ‖Q * Q‖ ^ 2 - 4 * (σ * ⟪Λ, X * X * X⟫) ≤ 2 * (1 ^ 2 - 2 * (σ * ⟪Λ, X⟫) + 1 ^ 2) + 2 ^ 2 * (1 ^ 2 - 2 * (σ * ⟪Λ, X⟫) + 1 ^ 2)
  --> c1 : σ * ⟪Λ, X⟫ ≤ 1;  s1 : -1 ≤ σ * ⟪Λ, X * X * X⟫ ∧ σ * ⟪Λ, X * X * X⟫ ≤ 1
  rw [pur, H.unit, abs_le]
  --> ⊢ -(21500 * ε ^ 2) ≤ ‖Λ * Λᵀ‖ ^ 2 / (1 ^ 2) ^ 2 - ‖Q * Q‖ ^ 2 + 16000 * ε ^ 2 ∧ ‖Λ * Λᵀ‖ ^ 2 / (1 ^ 2) ^ 2 - ‖Q * Q‖ ^ 2 + 16000 * ε ^ 2 ≤ 21500 * ε ^ 2
  replace p1 := pow_le_one₀ (n := 2) (norm_nonneg _) p1
  --> p1 : ‖Q * Q‖ ^ 2 ≤ 1
  push_cast at z1 z2
  --> z1 : 250 * (1 - (μ ^ 48) ^ 2) ≤ 1.002 * (90100 * ε ^ 2)
  --> z2 : 10 * (1 - (μ ^ 1200) ^ 2) ≤ 1.002 * (90100 * ε ^ 2)
  clear * - e1 e2 p0 p1 z1 z2 f1 f2 f3 m1 m2 m3 c0 c1 s1 y1 y2
  generalize σ * ⟪Λ, X⟫ = c, σ * ⟪Λ, X * X * X⟫ = s, (μ ^ 48) ^ 2 = z', (μ ^ 1200) ^ 2 = z, ‖Q * Q‖ ^ 2 = p, ε ^ 2 = e at *
  --> c s z' z p e : ℝ;  p0 : 0.94 ≤ p;  e1 : e ≤ 1e-60;  e2 : 0 ≤ e
  --> z1 : 250 * (1 - z') ≤ 1.002 * (90100 * e);  z2 : 10 * (1 - z) ≤ 1.002 * (90100 * e)
  --> f1 : 0 ≤ ⟪X, EE N N 48 X⟫ - z' * 1 ^ 2;  f2 : 0 ≤ ⟪X * X * X, EE N N 1200 X⟫ - z * p
  --> f3 : ⟪X * X * X, EE N N 1200 X⟫ - z * p ≤ ⟪X, EE N N 1200 X⟫ - z * 1 ^ 2;  c0 : 0 ≤ c
  --> m1 : ⟪X, EE N N 48 X⟫ - c * c - (c * c - c * c) - … ≤ 1e-3 * ((1 - 2 * (c * c) + c * c + (1 - 2 * (c * c) + c * c)) / 2)
  --> m2 : ⟪X, EE N N 1200 X⟫ - c * c ≤ e
  --> m3 : -e ≤ ⟪X * X * X, EE N N 1200 X⟫ - s * c ∧ ⟪X * X * X, EE N N 1200 X⟫ - s * c ≤ e
  --> y1 : 0 ≤ ‖Λ * Λᵀ‖ ^ 2 + 3 * p - 4 * s
  --> y2 : ‖Λ * Λᵀ‖ ^ 2 + 3 * p - 4 * s ≤ 2 * (1 ^ 2 - 2 * c + 1 ^ 2) + 2 ^ 2 * (1 ^ 2 - 2 * c + 1 ^ 2)
  --> c1 : c ≤ 1;  s1 : -1 ≤ s ∧ s ≤ 1;  p1 : p ≤ 1
  --> ⊢ -(21500 * e) ≤ ‖Λ * Λᵀ‖ ^ 2 / (1 ^ 2) ^ 2 - p + 16000 * e ∧ ‖Λ * Λᵀ‖ ^ 2 / (1 ^ 2) ^ 2 - p + 16000 * e ≤ 21500 * e
  have g2 : 1 - c * c ≤ 362 * e := by linarith only [z1, f1, m1, e2]
  have g3 : 1 - c ≤ 182 * e := by nlinarith only [g2, c1, show 0.999 ≤ c by nlinarith only [g2, c0, e1]]
  have g4 : z ≤ 1 + e := by nlinarith only [f2, f3, m2, c0, c1]
  constructor
  --> ⊢ -(21500 * e) ≤ ‖Λ * Λᵀ‖ ^ 2 / (1 ^ 2) ^ 2 - p + 16000 * e
  · linarith only [y1, f2, m3.2, g3, z2, e2, mul_nonneg (sub_nonneg.2 c1) (sub_nonneg.2 s1.1),
      mul_nonneg (sub_nonneg.2 z2) (sub_nonneg.2 p0), mul_nonneg e2 (sub_nonneg.2 p1)]
  --> ⊢ ‖Λ * Λᵀ‖ ^ 2 / (1 ^ 2) ^ 2 - p + 16000 * e ≤ 21500 * e
  · linarith only [y2, f3, m2, m3.1, g3, e2, mul_nonneg (sub_nonneg.2 c1) (sub_nonneg.2 s1.2), mul_le_one₀ c1 c0 c1,
      mul_nonneg (sub_nonneg.2 z2) (sub_nonneg.2 p1), mul_nonneg e2 (sub_nonneg.2 p0)]

lemma primal {Q : Mat ι} (u : ‖Q‖ = 1) (d : ‖Q - T.Ψ‖ ≤ 67 * ε) :
    |‖Q * Qᵀ‖ ^ 2 - ‖T.Ψ * T.Ψ‖ ^ 2 - 4 * ⟪T.Ψ * T.Ψ * T.Ψ - ‖T.Ψ * T.Ψ‖ ^ 2 • T.Ψ, Q⟫ - 9000 * ε ^ 2| ≤ 18000 * ε ^ 2 := by
  have p1 : ‖T.Ψ * T.Ψ‖ ^ 2 ≤ 1 := by grw [nmul, h.nΨ]; /-> ⊢ (1 * 1) ^ 2 ≤ 1 -/ norm_num
  have y := taylor T.Ψ_T Q
  --> y : ‖Q * Qᵀ‖ ^ 2 + 3 * ‖T.Ψ * T.Ψ‖ ^ 2 - 4 * ⟪T.Ψ * T.Ψ * T.Ψ, Q⟫ = 2 * ‖T.Ψ * (Q - T.Ψ)‖ ^ 2 + ‖T.Ψ * (Q - T.Ψ)ᵀ + (Q - T.Ψ) * Qᵀ‖ ^ 2
  have n := norm_sub_sq_real T.Ψ Q
  --> n : ‖T.Ψ - Q‖ ^ 2 = ‖T.Ψ‖ ^ 2 - 2 * ⟪T.Ψ, Q⟫ + ‖Q‖ ^ 2
  rw [norm_sub_rev, u, h.nΨ] at n
  --> n : ‖Q - T.Ψ‖ ^ 2 = 1 ^ 2 - 2 * ⟪T.Ψ, Q⟫ + 1 ^ 2
  have y1 := y.ge.trans' (c := 0) (by positivity)
  --> y1 : 0 ≤ ‖Q * Qᵀ‖ ^ 2 + 3 * ‖T.Ψ * T.Ψ‖ ^ 2 - 4 * ⟪T.Ψ * T.Ψ * T.Ψ, Q⟫
  have y2 := y.le
  --> y2 : ‖Q * Qᵀ‖ ^ 2 + 3 * ‖T.Ψ * T.Ψ‖ ^ 2 - 4 * ⟪T.Ψ * T.Ψ * T.Ψ, Q⟫ ≤ 2 * ‖T.Ψ * (Q - T.Ψ)‖ ^ 2 + ‖T.Ψ * (Q - T.Ψ)ᵀ + (Q - T.Ψ) * Qᵀ‖ ^ 2
  generalize Q - T.Ψ = X at *
  --> X : Mat ι;  d : ‖X‖ ≤ 67 * ε
  --> y : ‖Q * Qᵀ‖ ^ 2 + 3 * ‖T.Ψ * T.Ψ‖ ^ 2 - 4 * ⟪T.Ψ * T.Ψ * T.Ψ, Q⟫ = 2 * ‖T.Ψ * X‖ ^ 2 + ‖T.Ψ * Xᵀ + X * Qᵀ‖ ^ 2
  --> n : ‖X‖ ^ 2 = 1 ^ 2 - 2 * ⟪T.Ψ, Q⟫ + 1 ^ 2
  --> y2 : ‖Q * Qᵀ‖ ^ 2 + 3 * ‖T.Ψ * T.Ψ‖ ^ 2 - 4 * ⟪T.Ψ * T.Ψ * T.Ψ, Q⟫ ≤ 2 * ‖T.Ψ * X‖ ^ 2 + ‖T.Ψ * Xᵀ + X * Qᵀ‖ ^ 2
  replace d := pow_le_pow_left₀ (by simp) d 2
  --> d : ‖X‖ ^ 2 ≤ (67 * ε) ^ 2
  grw [norm_add_le, nmul T.Ψ X, nmul T.Ψ Xᵀ, nmul X, nT, nT, u, h.nΨ] at y2
  --> y2 : ‖Q * Qᵀ‖ ^ 2 + 3 * ‖T.Ψ * T.Ψ‖ ^ 2 - 4 * ⟪T.Ψ * T.Ψ * T.Ψ, Q⟫ ≤ 2 * (1 * ‖X‖) ^ 2 + (1 * ‖X‖ + ‖X‖ * 1) ^ 2
  rw [inner_sub_left, real_inner_smul_left, abs_le, show ⟪T.Ψ, Q⟫ = 1 - ‖X‖ ^ 2 / 2 by linarith]
  --> ⊢ -(18000 * ε ^ 2) ≤ ‖Q * Qᵀ‖ ^ 2 - ‖T.Ψ * T.Ψ‖ ^ 2 - 4 * (⟪T.Ψ * T.Ψ * T.Ψ, Q⟫ - ‖T.Ψ * T.Ψ‖ ^ 2 * (1 - ‖X‖ ^ 2 / 2)) - 9000 * ε ^ 2 ∧ ‖Q * Qᵀ‖ ^ 2 - ‖T.Ψ * T.Ψ‖ ^ 2 - 4 * (⟪T.Ψ * T.Ψ * T.Ψ, Q⟫ - ‖T.Ψ * T.Ψ‖ ^ 2 * (1 - ‖X‖ ^ 2 / 2)) - 9000 * ε ^ 2 ≤ 18000 * ε ^ 2
  constructor <;> nlinarith only [y1, y2, d, p1, sq_nonneg ‖X‖, sq_nonneg ‖T.Ψ * T.Ψ‖]

end Tiny
end Pur

end
end

section -- P.Near

/-! The true state is near the matrix product state, and its purity is nearly linear in the difference. -/
noncomputable section
namespace Pur
open Finset Matrix RealInnerProductSpace Tensor

variable {ι : Type} [Fintype ι] [DecidableEq ι] {T : Tensor ι} {ε e c x y D : ℝ} {ψ δ χ : List Bool → ℝ} {k j : ℕ} {X : Bool → Site ι} {a N η : ℝ}

structure Near (T : Tensor ι) (ε : ℝ) (ψ δ : List Bool → ℝ) (c : ℝ) : Prop extends Tiny T ε where
  eq : ∀ w, ψ w = δ w + c * T.φ w
  cyc : Cyc 12000 δ
  orth : ip 12000 δ T.φ = 0
  small : ip 12000 δ δ ≤ (300 * ε) ^ 2
  c1 : |c - 1| ≤ 1e-24 * ε

lemma Q_lin (h : ∀ w, ψ w = δ w + c * χ w) (u) : T.Q ψ u = T.Q δ u + c • T.Q χ u := by
  simp only [Q, h, add_smul, mul_smul, sum_add_distrib, smul_sum]
lemma ip_lin (h : ∀ w, ψ w = δ w + c * χ w) (k) :
    ip k ψ χ = ip k δ χ + c * ip k χ χ ∧ ip k ψ ψ = ip k δ δ + 2 * c * ip k δ χ + c ^ 2 * ip k χ χ := by
  simp only [ip, h, Finset.mul_sum, ← sum_add_distrib]
  --> ⊢ ∑ x ∈ words k, (δ x + c * χ x) * χ x = ∑ x ∈ words k, (δ x * χ x + c * (χ x * χ x)) ∧ ∑ x ∈ words k, (δ x + c * χ x) * (δ x + c * χ x) = ∑ x ∈ words k, (δ x * δ x + 2 * c * (δ x * χ x) + c ^ 2 * (χ x * χ x))
  constructor <;> exact sum_congr rfl fun _ _ => by ring

lemma Ok.left (h : Ok T) (c : Cyc 12000 δ) (hk : k ≤ 12000) : T.Left k (T.Q δ) := fun u hu => by
  --> ⊢ (T.con fun x => T.Q δ (x :: u)) = T.Q δ u
  rw [← h.Q_left c (u := u) (k := 1) (by omega)]; /-> ⊢ (T.con fun x => T.Q δ (x :: u)) = ∑ w ∈ words 1, pr T.B w.reverse * T.Q δ (w ++ u) -/ simp [con, sum_succ]

lemma Tensor.Cov.le (H : T.Cov X a N η) (h : Ok T) (c : Cyc 12000 δ) (o : ip 12000 δ T.φ = 0) (a1 : a ≤ 29) (N0 : 0 ≤ N) (η0 : 0 ≤ η) :
    |dot 2 (T.Q δ) (t2 X)| ≤ √(ip 12000 δ δ) * (0.00951 * N + 0.222 * η) := by
  have e {j} (hj : j ∈ range 11199) {u} (hu : u ∈ words 2) := T.Q_right δ (u := u) (k := j) (by simp at hj hu; /-> j : ℕ;  u : List Bool;  hj : j < 11199;  hu : u.length = 2  ⊢ u.length + j ≤ 12000 -/ omega)
  --> e : ∀ {j : ℕ}, j ∈ range 11199 → ∀ {u : List Bool}, u ∈ words 2 → rc j (pr T.B) (T.Q δ) u = T.Q δ u
  have b := H 11199 _ (h.left c (by simp))
  --> b : |∑ j ∈ range 11199, dot 2 (rc j (pr T.B) (T.Q δ)) (t2 X)| ≤ nr (11199 + 1) (T.Q δ) * (√(↑11199 + a) * N) + (∑ j ∈ range 11199, nr 2 (rc j (pr T.B) (T.Q δ))) * η
  have d := Real.sq_sqrt (ip_nonneg 12000 δ)
  --> d : √(ip 12000 δ δ) ^ 2 = ip 12000 δ δ
  have d0 := Real.sqrt_nonneg (ip 12000 δ δ)
  --> d0 : 0 ≤ √(ip 12000 δ δ)
  generalize √(ip 12000 δ δ) = x at *
  --> x : ℝ;  d : x ^ 2 = ip 12000 δ δ;  d0 : 0 ≤ x
  --> ⊢ |dot 2 (T.Q δ) (t2 X)| ≤ x * (951e-5 * N + 0.222 * η)
  rw [sum_eq_card_nsmul (b := dot 2 (T.Q δ) (t2 X)) fun j hj => by exact sum_congr rfl fun u hu => by rw [e hj hu],
    sum_eq_card_nsmul (b := nr 2 (T.Q δ)) fun j hj => by exact congrArg Real.sqrt (sum_congr rfl fun u hu => by rw [e hj hu])] at b
  --> b : |#(range 11199) • dot 2 (T.Q δ) (t2 X)| ≤ … + #(range 11199) • nr 2 (T.Q δ) * η
  simp only [card_range, nsmul_eq_mul, abs_mul, Nat.cast_ofNat, Nat.abs_ofNat, Nat.reduceAdd] at b
  --> b : 11199 * |dot 2 (T.Q δ) (t2 X)| ≤ nr 11200 (T.Q δ) * (√(11199 + a) * N) + 11199 * nr 2 (T.Q δ) * η
  have f := h.Q_le c o (i := 2) (j := 20) (by simp)
  --> f : (1 + 0.977 * ↑20) * nr 2 (T.Q δ) ^ 2 ≤ 1.01 * ip 12000 δ δ
  grw [show nr 11200 (T.Q δ) ≤ 1.005 * x from le_of_sq_le_sq (by linarith only [h.Q_top (δ := δ), d, sq_nonneg x]) (by positivity),
    show nr 2 (T.Q δ) ≤ 0.222 * x from le_of_sq_le_sq (by push_cast at f; linarith only [f, d, sq_nonneg x]) (by positivity),
    show √(11199 + a) ≤ 105.97 from Real.sqrt_le_iff.2 ⟨by norm_num, by linarith only [a1]⟩] at b
  --> b : 11199 * |dot 2 (T.Q δ) (t2 X)| ≤ 1.005 * x * (105.97 * N) + 11199 * (0.222 * x) * η
  linarith only [b, mul_nonneg d0 N0]

lemma Tensor.φ_cyc (T : Tensor ι) : Cyc k T.φ := fun u v _ => by simp only [φ, pr_append]; /-> ⊢ (pr T.B u * pr T.B v).trace = (pr T.B v * pr T.B u).trace -/ apply trace_mul_comm

/-- The matrix element of the Hamiltonian per site, minus `e`. -/
def hm (L : ℕ) (e : ℝ) (χ χ' : List Bool → ℝ) : ℝ := ip L χ (hloc χ') - e * ip L χ χ'
lemma hm_lin (h : ∀ w, ψ w = δ w + c * χ w) (χ') : hm k e ψ χ' = hm k e δ χ' + c * hm k e χ χ' ∧ ip k ψ χ' = ip k δ χ' + c * ip k χ χ' := by
  simp only [hm, ip, h, add_mul, sum_add_distrib, mul_assoc, ← Finset.mul_sum, and_true]; /-> ⊢ ∑ x ∈ words k, δ x * hloc χ' x + c * ∑ i ∈ words k, χ i * hloc χ' i - e * (∑ x ∈ words k, δ x * χ' x + c * ∑ i ∈ words k, χ i * χ' i) = ∑ x ∈ words k, δ x * hloc χ' x - e * ∑ x ∈ words k, δ x * χ' x + c * (∑ w ∈ words k, χ w * hloc χ' w - e * ∑ w ∈ words k, χ w * χ' w) -/ ring

lemma Tiny.near (h : Tiny T ε) (H : RingGS 12000 ψ e) {e'} (he : e' - e ≤ 2e-5) (a0 : 0 ≤ ip 12000 ψ T.φ) (w : hm 12000 e' T.φ T.φ ≤ ε)
    (t : ∀ δ, Cyc 12000 δ → ip 12000 δ T.φ = 0 → |hm 12000 e' δ T.φ| ≤ √(ip 12000 δ δ) * (0.00996 * ε)) :
    ∃ δ c, Near T ε ψ δ c ∧ ip 12000 δ δ ≤ -30010 * hm 12000 e' δ T.φ := by
  have e0 := h.εpos
  --> e0 : 0 < ε
  obtain ⟨n0, n1⟩ := abs_le.1 (h.φφ (k := 12000) (by simp))
  --> n0 : -1e-100 ≤ ip 12000 T.φ T.φ - 1;  n1 : ip 12000 T.φ T.φ - 1 ≤ 1e-100
  obtain ⟨c, c0, hc⟩ : ∃ c, 0 ≤ c ∧ c * ip 12000 T.φ T.φ = ip 12000 ψ T.φ := ⟨_, div_nonneg a0 (ip_nonneg ..), div_mul_cancel₀ _ (by linarith only [n0])⟩
  obtain ⟨δ, eq, cδ⟩ : ∃ δ, (∀ w, ψ w = δ w + c * T.φ w) ∧ Cyc 12000 δ :=
    ⟨fun w => ψ w - c * T.φ w, by simp, fun u v h => by simp only [H.cyc u v h, T.φ_cyc u v h]⟩
  obtain ⟨o, u⟩ := ip_lin eq 12000
  --> o : ip 12000 ψ T.φ = ip 12000 δ T.φ + c * ip 12000 T.φ T.φ
  --> u : ip 12000 ψ ψ = ip 12000 δ δ + 2 * c * ip 12000 δ T.φ + c ^ 2 * ip 12000 T.φ T.φ
  replace o : ip 12000 δ T.φ = 0 := by linarith only [o, hc]
  suffices a : _ ∧ _ ∧ _ from ⟨δ, c, ⟨h, eq, cδ, o, a.1, a.2.1⟩, a.2.2⟩
  --> ⊢ ip 12000 δ δ ≤ (300 * ε) ^ 2 ∧ |c - 1| ≤ 1e-24 * ε ∧ ip 12000 δ δ ≤ -30010 * hm 12000 e' δ T.φ
  replace t := (abs_le.1 (t δ cδ o)).1
  --> t : -(√(ip 12000 δ δ) * (996e-5 * ε)) ≤ hm 12000 e' δ T.φ
  have hd := Real.sq_sqrt (ip_nonneg 12000 δ)
  --> hd : √(ip 12000 δ δ) ^ 2 = ip 12000 δ δ
  have d0 := Real.sqrt_nonneg (ip 12000 δ δ)
  --> d0 : 0 ≤ √(ip 12000 δ δ)
  obtain ⟨L, l, hL⟩ : ∃ L : ℕ, 12000 = L ∧ (L : ℝ) = 12e3 := ⟨_, rfl, by norm_num⟩
  rw [l] at H w n0 n1 hc o u t hd d0 ⊢
  --> d0 : 0 ≤ √(ip L δ δ);  hd : √(ip L δ δ) ^ 2 = ip L δ δ
  --> t : -(√(ip L δ δ) * (996e-5 * ε)) ≤ hm L e' δ T.φ
  --> u : ip L ψ ψ = ip L δ δ + 2 * c * ip L δ T.φ + c ^ 2 * ip L T.φ T.φ;  o : ip L δ T.φ = 0
  --> hc : c * ip L T.φ T.φ = ip L ψ T.φ;  n1 : ip L T.φ T.φ - 1 ≤ 1e-100;  n0 : -1e-100 ≤ ip L T.φ T.φ - 1
  --> w : hm L e' T.φ T.φ ≤ ε;  H : RingGS L ψ e
  --> ⊢ ip L δ δ ≤ (300 * ε) ^ 2 ∧ |c - 1| ≤ 1e-24 * ε ∧ ip L δ δ ≤ -30010 * hm L e' δ T.φ
  clear a0 cδ l
  generalize √(ip L δ δ) = d at *
  --> d : ℝ;  d0 : 0 ≤ d;  hd : d ^ 2 = ip L δ δ;  t : -(d * (996e-5 * ε)) ≤ hm L e' δ T.φ
  rw [H.unit, o] at u
  --> u : 1 = ip L δ δ + 2 * c * 0 + c ^ 2 * ip L T.φ T.φ
  rw [← hd] at u ⊢
  --> u : 1 = d ^ 2 + 2 * c * 0 + c ^ 2 * ip L T.φ T.φ
  --> ⊢ d ^ 2 ≤ (300 * ε) ^ 2 ∧ |c - 1| ≤ 1e-24 * ε ∧ d ^ 2 ≤ -30010 * hm L e' δ T.φ
  have g := H.gap _ T.φ_cyc
  --> g : 2 / 5 * (ip L T.φ T.φ - ip L ψ T.φ ^ 2) ≤ ↑L * (ip L T.φ (hloc T.φ) - e * ip L T.φ T.φ)
  have v := (hm_lin eq T.φ (k := L) (e := e')).1
  --> v : hm L e' ψ T.φ = hm L e' δ T.φ + c * hm L e' T.φ T.φ
  rw [hm, H.eig _ T.φ_cyc] at v
  --> v : e * ip L ψ T.φ - e' * ip L ψ T.φ = hm L e' δ T.φ + c * hm L e' T.φ T.φ
  rw [← hc] at v g
  --> g : 2 / 5 * (ip L T.φ T.φ - (c * ip L T.φ T.φ) ^ 2) ≤ ↑L * (ip L T.φ (hloc T.φ) - e * ip L T.φ T.φ)
  --> v : e * (c * ip L T.φ T.φ) - e' * (c * ip L T.φ T.φ) = hm L e' δ T.φ + c * hm L e' T.φ T.φ
  rw [hL, show ip L T.φ (hloc T.φ) = hm L e' T.φ T.φ + e' * ip L T.φ T.φ by simp [hm]] at g
  --> g : … ≤ 12e3 * (hm L e' T.φ T.φ + e' * ip L T.φ T.φ - e * ip L T.φ T.φ)
  generalize hm L e' δ T.φ = x, hm L e' T.φ T.φ = y, ip L T.φ T.φ = n at *
  --> x y n : ℝ;  hc : c * n = ip L ψ T.φ;  n1 : n - 1 ≤ 1e-100;  n0 : -1e-100 ≤ n - 1;  w : y ≤ ε
  --> u : 1 = d ^ 2 + 2 * c * 0 + c ^ 2 * n;  t : -(d * (996e-5 * ε)) ≤ x
  --> g : 2 / 5 * (n - (c * n) ^ 2) ≤ 12e3 * (y + e' * n - e * n)
  --> v : e * (c * n) - e' * (c * n) = x + c * y
  --> ⊢ d ^ 2 ≤ (300 * ε) ^ 2 ∧ |c - 1| ≤ 1e-24 * ε ∧ d ^ 2 ≤ -30010 * x
  have n2 : 0.9999 ≤ n := by linarith only [n0]
  replace g : n * d ^ 2 ≤ 30000 * (y + (e' - e) * n) := by linear_combination 5 / 2 * g - n * u
  grw [← mul_le_mul_of_nonneg_right n2 (sq_nonneg d)] at g
  --> g : 0.9999 * d ^ 2 ≤ 30000 * (y + (e' - e) * n)
  have f := mul_le_mul_of_nonneg_left g c0
  --> f : c * (0.9999 * d ^ 2) ≤ c * (30000 * (y + (e' - e) * n))
  grw [he, w, h.ε1] at g
  --> g : 0.9999 * d ^ 2 ≤ 30000 * (1e-30 + 2e-5 * n)
  have b : 0.3 ≤ c := le_of_sq_le_sq (by nlinarith only [g, u, n1, n2]) c0
  have k : c * d ≤ 299 * ε := by
    obtain rfl | d0 := d0.eq_or_lt
    --> d0 : 0 ≤ 0;  hd : 0 ^ 2 = ip L δ δ;  u : 1 = 0 ^ 2 + 2 * c * 0 + c ^ 2 * n
    --> t : -(0 * (996e-5 * ε)) ≤ x;  g : 0.9999 * 0 ^ 2 ≤ 30000 * (1e-30 + 2e-5 * n)
    --> f : c * (0.9999 * 0 ^ 2) ≤ c * (30000 * (y + (e' - e) * n))  ⊢ c * 0 ≤ 299 * ε
    · linarith only [e0]
    --> d0 : 0 < d
    exact le_of_mul_le_mul_right (by linarith only [f, v, t, mul_pos d0 e0]) d0
  have d2 : d ^ 2 ≤ 1e-24 * ε := by grw [show d ≤ 1000 * ε by nlinarith only [k, b, d0]]; /-> ⊢ (1000 * ε) ^ 2 ≤ 1e-24 * ε -/ linarith only [h.ε2]
  replace b : 0.9999 ≤ c := le_of_sq_le_sq (by nlinarith only [d2, h.ε1, u, n1, n2]) c0
  refine ⟨pow_le_pow_left₀ d0 (by nlinarith only [k, b, d0]) 2, ?_, by nlinarith only [f, v, b, sq_nonneg d]⟩
  --> ⊢ |c - 1| ≤ 1e-24 * ε
  have : |(c - 1) * ((c + 1) * n)| ≤ 1.5e-24 * ε := by rw [abs_le]; /-> ⊢ -(15e-25 * ε) ≤ (c - 1) * ((c + 1) * n) ∧ (c - 1) * ((c + 1) * n) ≤ 15e-25 * ε -/ constructor <;> linarith only [u, d2, n0, n1, h.ε0, sq_nonneg d]
  grw [abs_mul, ← le_abs_self (_ * n), ← n2, ← add_le_add b (le_refl 1)] at this
  --> this : |c - 1| * ((0.9999 + 1) * 0.9999) ≤ 15e-25 * ε
  linarith only [this, e0]

namespace Near
variable (h : Near T ε ψ δ c)
include h

lemma Q1 (hk : k ≤ 2) : nr k (T.Q δ) ≤ 66.6 * ε := le_of_sq_le_sq (by
  --> ⊢ nr k (T.Q δ) ^ 2 ≤ (66.6 * ε) ^ 2
  have := h.Q_le h.cyc h.orth (i := k) (j := 20) (by omega)
  --> this : (1 + 0.977 * ↑20) * nr k (T.Q δ) ^ 2 ≤ 1.01 * ip 12000 δ δ
  push_cast at this; linarith only [this, h.small, sq_nonneg ε]) (by linarith [h.εpos])

lemma link {D : Type} [Fintype D] [DecidableEq D] {N} {Λ : Mat D} (H : Prior 6000 N Λ) {c'}
    (hc : ∀ w, w.length = 12000 → |c' * trace (pr N w) - ψ w| ≤ 2 * (1 / 5) ^ 6000) (u : ip 12000 ψ ψ = 1) {g} (p0 : 0.945 ≤ ‖T.Ψ * T.Ψ‖ ^ 2)
    (hg : ‖g - (4 : ℝ) • (T.Ψ * T.Ψ * T.Ψ - ‖T.Ψ * T.Ψ‖ ^ 2 • T.Ψ)‖ ≤ ε) :
    |value - ‖T.Ψ * T.Ψ‖ ^ 2 - ⟪T.Q δ [], g⟫ + 7000 * ε ^ 2| ≤ 39700 * ε ^ 2 := by
  obtain ⟨U, μ, q, hU, hμ, a⟩ := h.mixed H hc u (by
    --> ⊢ (1 - (300 * ε) ^ 2) * ip 12000 T.φ T.φ ≤ ip 12000 ψ T.φ ^ 2
    have := ip_nonneg 12000 T.φ
    --> this : 0 ≤ ip 12000 T.φ T.φ
    grw [← h.small, ← u, (ip_lin h.eq _).2, (ip_lin h.eq _).1, h.orth]; /-> ⊢ (ip 12000 δ δ + 2 * c * 0 + c ^ 2 * ip 12000 T.φ T.φ - ip 12000 δ δ) * ip 12000 T.φ T.φ ≤ (0 + c * ip 12000 T.φ T.φ) ^ 2 -/ linarith only)
  --> U : Matrix D ι ℝ;  μ q : ℝ;  hU : ∀ (k : ℕ), EE N T.B k U = μ ^ k • U
  --> hμ : 1 - 90100 * ε ^ 2 ≤ μ ^ 24000;  a : ‖T.Q ψ [] - q • (Uᵀ * U)‖ ≤ ε ^ 2
  clear hc u
  have e0 := h.εpos
  --> e0 : 0 < ε
  have e1 := h.ε1
  --> e1 : ε ≤ 1e-30
  have e2 := h.ε2
  --> e2 : ε ^ 2 ≤ 1e-30 * ε
  have q1 := h.Q1 zero_le_two
  --> q1 : nr 0 (T.Q δ) ≤ 66.6 * ε
  have q2 := h.Q_Ψ.trans h.orth
  --> q2 : ⟪T.Ψ, T.Q δ []⟫ = 0
  have c1 := abs_le.1 h.c1
  --> c1 : -(1e-24 * ε) ≤ c - 1 ∧ c - 1 ≤ 1e-24 * ε
  generalize hV : q • (Uᵀ * U) = V at a
  --> V : Matrix ι ι ℝ;  hV : q • (Uᵀ * U) = V;  a : ‖T.Q ψ [] - V‖ ≤ ε ^ 2
  obtain ⟨E, E1, E2⟩ : ∃ E, ‖E‖ ≤ 2 * ε ^ 2 ∧ V = T.Ψ + (T.Q δ [] + (c - 1) • T.Ψ + E) := by
    refine ⟨c • (T.Q T.φ [] - T.Ψ) - (T.Q ψ [] - V), ?_, by rw [Q_lin h.eq]; /-> ⊢ V = T.Ψ + (T.Q δ [] + (c - 1) • T.Ψ + (c • (T.Q T.φ [] - T.Ψ) - (T.Q δ [] + c • T.Q T.φ [] - V))) -/ module⟩
    --> ⊢ ‖c • (T.Q T.φ [] - T.Ψ) - (T.Q ψ [] - V)‖ ≤ 2 * ε ^ 2
    grw [norm_sub_le, a, norm_smul, h.Q_φ, Real.norm_of_nonneg] <;> linarith only [c1, e1, h.ε3]
  clear a
  rw [nr_zero] at q1
  --> q1 : ‖T.Q δ []‖ ≤ 66.6 * ε
  generalize T.Q δ [] = Q at *
  --> Q : Mat ι;  q1 : ‖Q‖ ≤ 66.6 * ε;  q2 : ⟪T.Ψ, Q⟫ = 0;  E2 : V = T.Ψ + (Q + (c - 1) • T.Ψ + E)
  --> ⊢ |value - ‖T.Ψ * T.Ψ‖ ^ 2 - ⟪Q, g⟫ + 7000 * ε ^ 2| ≤ 39700 * ε ^ 2
  have v1 : ‖V - T.Ψ‖ ≤ 66.7 * ε := by
    grw [E2, add_sub_cancel_left, norm_add₃_le, norm_smul, h.nΨ, Real.norm_eq_abs, h.c1]; /-> ⊢ ‖Q‖ + 1e-24 * ε * 1 + ‖E‖ ≤ 66.7 * ε -/ linarith
  have v2 : |‖V‖ - 1| ≤ 1e-9 * ε := by
    have b := inner_le T.Ψ E
    --> b : |⟪T.Ψ, E⟫| ≤ ‖T.Ψ‖ * ‖E‖
    have c := pow_le_pow_left₀ (norm_nonneg _) v1 2
    --> h : Near T ε ψ δ c✝;  c1 : -(1e-24 * ε) ≤ c✝ - 1 ∧ c✝ - 1 ≤ 1e-24 * ε
    --> E2 : V = T.Ψ + (Q + (c✝ - 1) • T.Ψ + E);  c : ‖V - T.Ψ‖ ^ 2 ≤ (66.7 * ε) ^ 2
    have d := norm_sub_sq_real T.Ψ V
    --> d : ‖T.Ψ - V‖ ^ 2 = ‖T.Ψ‖ ^ 2 - 2 * ⟪T.Ψ, V⟫ + ‖V‖ ^ 2
    grw [le_mul_of_one_le_right (abs_nonneg _) (show 1 ≤ |‖V‖ + 1| from le_trans (by simp) (le_abs_self _)), ← abs_mul]
    --> ⊢ |(‖V‖ - 1) * (‖V‖ + 1)| ≤ 1e-9 * ε
    rw [norm_sub_rev, congrArg (⟪T.Ψ, ·⟫) E2] at d
    --> d : ‖V - T.Ψ‖ ^ 2 = ‖T.Ψ‖ ^ 2 - 2 * ⟪T.Ψ, T.Ψ + (Q + (c✝ - 1) • T.Ψ + E)⟫ + ‖V‖ ^ 2
    simp only [abs_le, inner_add_right, real_inner_smul_right, real_inner_self_eq_norm_sq, h.nΨ] at b d ⊢
    --> b : -(1 * ‖E‖) ≤ ⟪T.Ψ, E⟫ ∧ ⟪T.Ψ, E⟫ ≤ 1 * ‖E‖
    --> d : ‖V - T.Ψ‖ ^ 2 = 1 ^ 2 - 2 * (1 ^ 2 + (⟪T.Ψ, Q⟫ + (c✝ - 1) * 1 ^ 2 + ⟪T.Ψ, E⟫)) + ‖V‖ ^ 2
    --> ⊢ -(1e-9 * ε) ≤ (‖V‖ - 1) * (‖V‖ + 1) ∧ (‖V‖ - 1) * (‖V‖ + 1) ≤ 1e-9 * ε
    constructor <;> linarith [sq_nonneg ‖V - T.Ψ‖]
  have v0 : 0 < ‖V‖ := by linarith [(abs_le.1 v2).1]
  have q0 : 0 ≤ q := by
    have b := (abs_le.1 (inner_le T.Ψ (V - T.Ψ))).1
    --> b : -(‖T.Ψ‖ * ‖V - T.Ψ‖) ≤ ⟪T.Ψ, V - T.Ψ⟫
    grw [v1, inner_sub_right, real_inner_self_eq_norm_sq, h.nΨ, ← hV, real_inner_smul_right] at b
    --> b : -(1 * (66.7 * ε)) ≤ q * ⟪T.Ψ, Uᵀ * U⟫ - 1 ^ 2
    refine (pos_of_mul_pos_left (b := ⟪T.Ψ, Uᵀ * U⟫) (by linarith) ?_).le
    --> ⊢ 0 ≤ ⟪T.Ψ, Uᵀ * U⟫
    rw [h.FF, inner_lmul', ← Matrix.mul_assoc, inner_rmul]; /-> ⊢ 0 ≤ ⟪Uᵀᵀ * T.F, U * T.Fᵀᵀ⟫ -/ exact real_inner_self_nonneg
  obtain ⟨W, hW⟩ : ∃ W, ‖V‖⁻¹ • V = W := ⟨_, rfl⟩
  have w1 : ‖W‖ = 1 := by simp [← hW, norm_smul, v0.ne']
  have w2 : V - W = (‖V‖ - 1) • W := by simp [← hW, sub_smul, v0.ne']
  have w3 : ‖W - T.Ψ‖ ≤ 67 * ε := by grw [norm_sub_le_norm_sub_add_norm_sub _ V, norm_sub_rev, w2, norm_smul, w1, Real.norm_eq_abs]; /-> ⊢ |‖V‖ - 1| * 1 + ‖V - T.Ψ‖ ≤ 67 * ε -/ linarith
  have p1 := h.primal w1 w3
  --> p1 : |‖W * Wᵀ‖ ^ 2 - ‖T.Ψ * T.Ψ‖ ^ 2 - 4 * ⟪T.Ψ * T.Ψ * T.Ψ - ‖T.Ψ * T.Ψ‖ ^ 2 • T.Ψ, W⟫ - 9000 * ε ^ 2| ≤ 18000 * ε ^ 2
  rw [← real_inner_smul_left, real_inner_comm, show Wᵀ = W by simp [← hW, ← hV]] at p1
  --> p1 : |‖W * W‖ ^ 2 - ‖T.Ψ * T.Ψ‖ ^ 2 - ⟪W, 4 • (T.Ψ * T.Ψ * T.Ψ - ‖T.Ψ * T.Ψ‖ ^ 2 • T.Ψ)⟫ - 9000 * ε ^ 2| ≤ 18000 * ε ^ 2
  generalize hG : (4 : ℝ) • (T.Ψ * T.Ψ * T.Ψ - ‖T.Ψ * T.Ψ‖ ^ 2 • T.Ψ) = G at p1 hg
  --> G : Matrix ι ι ℝ;  hG : 4 • (T.Ψ * T.Ψ * T.Ψ - ‖T.Ψ * T.Ψ‖ ^ 2 • T.Ψ) = G
  --> p1 : |‖W * W‖ ^ 2 - ‖T.Ψ * T.Ψ‖ ^ 2 - ⟪W, G⟫ - 9000 * ε ^ 2| ≤ 18000 * ε ^ 2;  hg : ‖g - G‖ ≤ ε
  have g1 : ‖G‖ ≤ 8 := by grw [← hG, norm_smul, norm_sub_le, norm_smul, norm_pow, norm_norm, nmul (_ * _), nmul, h.nΨ]; /-> ⊢ ‖4‖ * (1 * 1 * 1 + (1 * 1) ^ 2 * 1) ≤ 8 -/ norm_num
  have g2 : ⟪T.Ψ, G⟫ = 0 := by rw [← hG, real_inner_smul_right, inner_sub_right, inner_rmul', real_inner_smul_right]; /-> ⊢ 4 * (⟪T.Ψ * T.Ψᵀ, T.Ψ * T.Ψ⟫ - ‖T.Ψ * T.Ψ‖ ^ 2 * ⟪T.Ψ, T.Ψ⟫) = 0 -/ simp [h.nΨ]
  have g3 := inner_le (W - T.Ψ) G
  --> g3 : |⟪W - T.Ψ, G⟫| ≤ ‖W - T.Ψ‖ * ‖G‖
  grw [w3, g1, inner_sub_left, g2, sub_zero] at g3
  --> g3 : |⟪W, G⟫| ≤ 67 * ε * 8
  have p2 := h.dual H.toGapped (U := √(‖V‖⁻¹ * q) • U) (fun k => by rw [EE_smul, hU, smul_comm]) hμ H.symm (by
    --> ⊢ (√(‖V‖⁻¹ * q) • U)ᵀ * √(‖V‖⁻¹ * q) • U = W
    rw [transpose_smul, Matrix.smul_mul, Matrix.mul_smul, smul_smul, Real.mul_self_sqrt (by positivity), mul_smul, hV, hW]) w1
    (by linarith only [(abs_le.1 p1).1, (abs_le.1 g3).1, p0, e1, e2])
  --> p2 : |pur Λ - ‖W * W‖ ^ 2 + 16000 * ε ^ 2| ≤ 21500 * ε ^ 2
  have p3 : |value - pur Λ| ≤ ε ^ 2 := by
    grw [H.limit (k := 5996), pow_small (a := 0.93) (k := 5996) (b := 1e-100) 100 50 (by simp) (by norm_num), ← h.ε3]; /-> ⊢ 2e6 * 1e-100 ≤ 1e-92 -/ norm_num
  have p4 : |⟪Q, g - G⟫ - ⟪E, G⟫ + ⟪V - W, G⟫| ≤ 90 * ε ^ 2 := by
    grw [abs_add_le, abs_sub, w2, real_inner_smul_left, abs_mul, g3, inner_le Q, inner_le E, hg, E1, v2, g1, q1]
    --> ⊢ 66.6 * ε * ε + 2 * ε ^ 2 * 8 + 1e-9 * ε * (67 * ε * 8) ≤ 90 * ε ^ 2
    linarith only [sq_nonneg ε]
  simp only [E2, inner_add_left, real_inner_smul_left, g2, inner_sub_left, inner_sub_right, abs_le] at p1 p2 p3 p4 ⊢
  --> p1 : -(18000 * ε ^ 2) ≤ … ∧ ‖W * W‖ ^ 2 - ‖T.Ψ * T.Ψ‖ ^ 2 - ⟪W, G⟫ - 9000 * ε ^ 2 ≤ 18000 * ε ^ 2
  --> p2 : -(21500 * ε ^ 2) ≤ pur Λ - ‖W * W‖ ^ 2 + 16000 * ε ^ 2 ∧ pur Λ - ‖W * W‖ ^ 2 + 16000 * ε ^ 2 ≤ 21500 * ε ^ 2
  --> p3 : -ε ^ 2 ≤ value - pur Λ ∧ value - pur Λ ≤ ε ^ 2
  --> p4 : -(90 * ε ^ 2) ≤ ⟪Q, g⟫ - ⟪Q, G⟫ - ⟪E, G⟫ + (0 + (⟪Q, G⟫ + (c - 1) * 0 + ⟪E, G⟫) - ⟪W, G⟫) ∧ ⟪Q, g⟫ - ⟪Q, G⟫ - ⟪E, G⟫ + (0 + (⟪Q, G⟫ + (c - 1) * 0 + ⟪E, G⟫) - ⟪W, G⟫) ≤ 90 * ε ^ 2
  --> ⊢ -(39700 * ε ^ 2) ≤ … ∧ value - ‖T.Ψ * T.Ψ‖ ^ 2 - ⟪Q, g⟫ + 7000 * ε ^ 2 ≤ 39700 * ε ^ 2
  constructor <;> linarith only [p1, p2, p3, p4, sq_nonneg ε]

end Near
end Pur

end
end

section -- P.Adj

/-! The residuals of the state and of its adjoint, and the exact identities that they satisfy. -/
noncomputable section
namespace Pur
open Finset Matrix RealInnerProductSpace Tensor Problem

variable {ι : Type} [Fintype ι] [DecidableEq ι]

def cat (k : ℕ) (X Y : Ten ι) (w : List Bool) : Mat ι := X (w.take k) * Y (w.drop k)

lemma sum_blocks (x : ℕ → ℝ) (l : ℕ → ℕ) (n) : ∑ j ∈ range (∑ i ∈ range n, l i), x j = ∑ J ∈ range n, ∑ j ∈ range (l J), x (∑ i ∈ range J, l i + j) := by
  induction n <;> simp [sum_range_add, *]

lemma sum_cat {E : Type} [AddCommMonoid E] (k j) (X Y : Ten ι) (F : List Bool → Mat ι → E) :
    ∑ w ∈ words (k + j), F w (cat k X Y w) = ∑ u ∈ words k, ∑ v ∈ words j, F (u ++ v) (X u * Y v) := by
  rw [sum_add]; /-> ⊢ ∑ u ∈ words k, ∑ v ∈ words j, F (u ++ v) (cat k X Y (u ++ v)) = … -/ exact sum_congr rfl fun u hu => by simp [cat, ← mem_words.1 hu]

@[simp] def dpr (M M' : Site ι) : Ten ι
  | [] => 0
  | s :: w => M' s * pr M w + M s * dpr M M' w
def hop (e z : ℝ) (U : Site ι) (s : Bool) : Mat ι := -(Z s * z + Z s / 20 + e) • U s - (6 / 5 : ℝ) • U (!s)
def res (e : ℝ) (b U X : Site ι) (s t : Bool) : Mat ι := (hop e (Z t) U s + X s) * b t - (b s)ᵀ * X t

/-- `X` is the environment times `C`. Primes, and `P` for `Ψ`, are derivatives in the direction of the adjoint, whose source is `g`. -/
structure Adjoint (ι : Type) extends T : Tensor ι where
  (X X' C' : Site ι)
  (P g : Mat ι)
  e : ℝ

namespace Adjoint
variable (A : Adjoint ι)
def B' (s : Bool) : Mat ι := A.Γ * (A.C' s - A.P * A.B s)
def R := res A.e A.B A.C A.X
def r (s : Bool) : Mat ι := hop A.e 0 A.C s + A.X s + (A.X s)ᵀ
def R' (s t : Bool) : Mat ι := res A.e A.B A.C' A.X' s t + res A.e A.B' A.C A.X s t + A.r s * A.B' t - (A.B s)ᵀ * A.g * A.B t
def dp := dpr A.B A.B'
@[simp] lemma dp_nil : A.dp [] = 0 := rfl
@[simp] lemma dp_cons (s w) : A.dp (s :: w) = A.B' s * pr A.B w + A.B s * A.dp w := rfl
def φ' (w) := trace (A.dp w)
def N' (v : List Bool) : Mat ι := A.dp v * A.Γ - A.N v * A.P * A.Γ
def tl (j : ℕ) : Ten ι := cat j (pr A.B) (t1 A.B')
def ins (U U' : Site ι) (w : List Bool) : ℝ := trace (A.N w.tail * t1 U' w) + trace (A.N' w.tail * t1 U w)

lemma dp_append (u v) : A.dp (u ++ v) = A.dp u * pr A.B v + pr A.B u * A.dp v := by
  induction u <;> simp [*, mul_add, add_mul, mul_assoc, add_assoc]
lemma N'_append (u v) : A.N' (u ++ v) = A.dp u * A.N v + pr A.B u * A.N' v := by simp only [N', N, dp_append, pr_append]; /-> ⊢ (A.dp u * pr A.B v + pr A.B u * A.dp v) * A.Γ - pr A.B u * pr A.B v * A.Γ * A.P * A.Γ = A.dp u * (pr A.B v * A.Γ) + pr A.B u * (A.dp v * A.Γ - pr A.B v * A.Γ * A.P * A.Γ) -/ noncomm_ring
end Adjoint

def Tensor.Fn (T : Tensor ι) (ψ : List Bool → ℝ) (k j : ℕ) (X Y : Ten ι) : ℝ := ∑ u ∈ words k, ∑ w ∈ words j, ⟪T.Q ψ (u ++ w), X u * Y w⟫

open Adjoint
variable {A : Adjoint ι} {ε e : ℝ} {ψ : List Bool → ℝ}

lemma inner_right (T : Tensor ι) (ψ) {u : List Bool} (hu : u.length < 12000) (X) : ∑ s, ⟪T.Q ψ (u ++ [s]), X * T.B s⟫ = ⟪T.Q ψ u, X⟫ := by
  rw [← T.Q_right ψ (k := 1) hu]; /-> ⊢ ∑ s, ⟪T.Q ψ (u ++ [s]), X * T.B s⟫ = ⟪rc 1 (pr T.B) (T.Q ψ) u, X⟫ -/ simp [sum_succ, rc, inner_add_left, inner_rmul]

lemma F_dp {k J} (hJ : k + J ≤ 12000) (X) : A.Fn ψ k J X A.dp = ∑ j ∈ range J, A.Fn ψ k (j + 1) X (A.tl j) := by
  induction J with
  --> hJ : k + 0 ≤ 12000  ⊢ A.Fn ψ k 0 X A.dp = ∑ j ∈ range 0, A.Fn ψ k (j + 1) X (A.tl j)
  | zero => simp [Fn]
  | succ J ih =>
    --> ih : k + J ≤ 12000 → A.Fn ψ k J X A.dp = ∑ j ∈ range J, A.Fn ψ k (j + 1) X (A.tl j)
    --> hJ : k + (J + 1) ≤ 12000
    --> ⊢ A.Fn ψ k (J + 1) X A.dp = ∑ j ∈ range (J + 1), A.Fn ψ k (j + 1) X (A.tl j)
    rw [sum_range_succ, ← ih (by omega)]
    --> ⊢ A.Fn ψ k (J + 1) X A.dp = A.Fn ψ k J X A.dp + A.Fn ψ k (J + 1) X (A.tl J)
    simp only [Fn, sum_snoc, ← sum_add_distrib]
    --> ⊢ ∑ x ∈ words k, ∑ v ∈ words J, ∑ s, ⟪A.Q ψ (x ++ (v ++ [s])), X x * A.dp (v ++ [s])⟫ = ∑ x ∈ words k, ∑ x_1 ∈ words J, (⟪A.Q ψ (x ++ x_1), X x * A.dp x_1⟫ + ∑ s, ⟪A.Q ψ (x ++ (x_1 ++ [s])), X x * A.tl J (x_1 ++ [s])⟫)
    refine sum_congr rfl fun u hu => sum_congr rfl fun w hw => ?_
    --> u : List Bool;  hu : u ∈ words k;  w : List Bool;  hw : w ∈ words J
    --> ⊢ ∑ s, ⟪A.Q ψ (u ++ (w ++ [s])), X u * A.dp (w ++ [s])⟫ = ⟪A.Q ψ (u ++ w), X u * A.dp w⟫ + ∑ s, ⟪A.Q ψ (u ++ (w ++ [s])), X u * A.tl J (w ++ [s])⟫
    rw [mem_words] at hu hw
    --> hu : u.length = k;  hw : w.length = J
    rw [← inner_right _ ψ (u := u ++ w) (by simp; /-> ⊢ u.length + w.length < 12000 -/ omega)]
    --> ⊢ … = ∑ s, ⟪A.Q ψ (u ++ w ++ [s]), X u * A.dp w * A.B s⟫ + …
    simp [tl, cat, ← hw, dp_append, mul_add, inner_add_right, mul_assoc]; ring

namespace Ok
variable (h : Ok A.T)
include h

lemma inner_left (c : Cyc 12000 ψ) {u : List Bool} (hu : u.length < 12000) (X) : ∑ s, ⟪A.Q ψ (s :: u), (A.B s)ᵀ * X⟫ = ⟪A.Q ψ u, X⟫ := by
  rw [← h.Q_left c (k := 1) hu]; /-> ⊢ ∑ s, ⟪A.Q ψ (s :: u), (A.B s)ᵀ * X⟫ = ⟪∑ w ∈ words 1, pr A.B w.reverse * A.Q ψ (w ++ u), X⟫ -/ simp [sum_succ, inner_add_left, inner_lmul]

lemma ip_dp (c : Cyc 12000 ψ) : ip 12000 ψ A.φ' = 12000 * dot 1 (A.Q ψ) (t1 (A.Ψ * A.B' ·)) := by
  trans A.Fn ψ 0 12000 (fun _ => A.Ψ) A.dp
  --> ⊢ ip 12000 ψ A.φ' = A.Fn ψ 0 12000 (fun x => A.Ψ) A.dp
  · simp only [Fn, words_zero, sum_singleton]
    --> ⊢ ip 12000 ψ A.φ' = ∑ x ∈ words 12000, ⟪A.Q ψ ([] ++ x), A.Ψ * A.dp x⟫
    exact sum_congr rfl fun w hw => by simp [inner_Q, mem_words.1 hw, N, h.ΓΨ', φ']
  --> ⊢ A.Fn ψ 0 12000 (fun x => A.Ψ) A.dp = 12000 * dot 1 (A.Q ψ) (t1 fun x => A.Ψ * A.B' x)
  rw [F_dp le_rfl, sum_eq_card_nsmul (b := dot 1 (A.Q ψ) (t1 (A.Ψ * A.B' ·))) fun j hj => ?_]
  --> ⊢ #(range 12000) • dot 1 (A.Q ψ) (t1 fun x => A.Ψ * A.B' x) = 12000 * dot 1 (A.Q ψ) (t1 fun x => A.Ψ * A.B' x)
  · simp
  --> j : ℕ;  hj : j ∈ range 12000
  --> ⊢ A.Fn ψ 0 (j + 1) (fun x => A.Ψ) (A.tl j) = dot 1 (A.Q ψ) (t1 fun x => A.Ψ * A.B' x)
  simp only [Fn, words_zero, sum_singleton, tl, List.nil_append]
  --> ⊢ ∑ x ∈ words (j + 1), ⟪A.Q ψ x, A.Ψ * cat j (pr A.B) (t1 A.B') x⟫ = dot 1 (A.Q ψ) (t1 fun x => A.Ψ * A.B' x)
  rw [sum_cat (F := fun w X => ⟪A.Q ψ w, A.Ψ * X⟫), sum_comm]
  --> ⊢ ∑ y ∈ words 1, ∑ x ∈ words j, ⟪A.Q ψ (x ++ y), A.Ψ * (pr A.B x * t1 A.B' y)⟫ = …
  refine sum_congr rfl fun u hu => ?_
  --> u : List Bool;  hu : u ∈ words 1
  --> ⊢ ∑ x ∈ words j, ⟪A.Q ψ (x ++ u), A.Ψ * (pr A.B x * t1 A.B' u)⟫ = ⟪A.Q ψ u, t1 (fun x => A.Ψ * A.B' x) u⟫
  rw [← h.Q_left c (u := u) (k := j) (by simp_all; omega), sum_inner]
  --> ⊢ … = ∑ i ∈ words j, ⟪pr A.B i.reverse * A.Q ψ (i ++ u), t1 (fun x => A.Ψ * A.B' x) u⟫
  refine sum_congr rfl fun w _ => ?_
  --> w : List Bool;  x✝ : w ∈ words j
  --> ⊢ ⟪A.Q ψ (w ++ u), A.Ψ * (pr A.B w * t1 A.B' u)⟫ = ⟪pr A.B w.reverse * A.Q ψ (w ++ u), t1 (fun x => A.Ψ * A.B' x) u⟫
  simp [inner_lmul, ← mul_assoc, ← h.pr_rev]

variable (hC : ∀ s, (A.C' s)ᵀ = A.C' s) (hP : A.Pᵀ = A.P)
include hC hP

lemma N_snoc (v s) : A.N (v ++ [s]) = A.N v * (A.B s)ᵀ ∧ A.N' (v ++ [s]) = A.N' v * (A.B s)ᵀ + A.N v * (A.B' s)ᵀ := by
  constructor <;> simp [N', N, dp_append, B', B, h.symm, hC, hP] <;> noncomm_ring

lemma N'_rev (v : List Bool) : A.N' v.reverse = (A.N' v)ᵀ := by
  induction v with
  --> ⊢ A.N' [].reverse = (A.N' [])ᵀ
  | nil => simp [N', N, hP, mul_assoc]
  --> s : Bool;  ih : A.N' v.reverse = (A.N' v)ᵀ  ⊢ A.N' (s :: v).reverse = (A.N' (s :: v))ᵀ
  | cons s v ih => simp [(h.N_snoc hC hP _ _).2, ih, h.N_rev, show A.N' (s :: v) = _ from A.N'_append [s] v, add_comm]

lemma tele (c : Cyc 12000 ψ) (U U' X X' : Site ι) {χ} (hχ : ∀ s v, χ (s :: v) = A.ins U U' (s :: v)) :
    ip 12000 ψ (hloc χ) - A.e * ip 12000 ψ χ = dot 2 (A.Q ψ) (t2 fun s t => res A.e A.B U' X' s t + res A.e A.B' U X s t) +
      ∑ u ∈ words 2, ∑ v ∈ words 11998, ψ (u ++ v) * trace (A.N' v * t2 (res A.e A.B U X) u) := by
  have a : ip 12000 ψ (A.ins X X') = ∑ v ∈ words 11999, ∑ s, ψ (s :: v) * A.ins X X' (v ++ [s]) :=
    (sum_snoc 11999 _).trans (sum_congr rfl fun v hv => sum_congr rfl fun s _ => by rw [c v _ (by simpa using hv)]; /-> v : List Bool;  hv : v ∈ words 11999;  s : Bool;  x✝ : s ∈ univ  ⊢ ψ ([s] ++ v) * A.ins X X' (v ++ [s]) = ψ (s :: v) * A.ins X X' (v ++ [s]) -/ rfl)
  refine add_right_cancel (b := ip 12000 ψ (A.ins X X')) ?_
  --> ⊢ … + ip 12000 ψ (A.ins X X') = … + ip 12000 ψ (A.ins X X')
  nth_rw 2 [a]
  --> ⊢ … = … + ∑ v ∈ words 11999, ∑ s, ψ (s :: v) * A.ins X X' (v ++ [s])
  rw [dot, sum_congr rfl fun u hu => by rw [inner_Q, mem_words.1 hu]]
  --> ⊢ … = ∑ u ∈ words 2, ∑ v ∈ words (12000 - 2), ψ (u ++ v) * (A.N v * t2 (fun s t => …) u).trace + … + …
  simp only [sum_comm (s := words 2), Nat.reduceSub]
  --> ⊢ … = ∑ y ∈ words 11998, ∑ x ∈ words 2, ψ (x ++ y) * (A.N y * t2 … x).trace + ∑ y ∈ words 11998, ∑ x ∈ words 2, ψ (x ++ y) * (A.N' y * t2 (res A.e A.B U X) x).trace + …
  simp only [ip, sum_succ 11999, sum_succ 11998, sum_succ 1, sum_succ 0, words_zero, sum_singleton, Finset.mul_sum, ← sum_sub_distrib, ← sum_add_distrib]
  --> ⊢ ∑ x ∈ words 11998, ∑ x_1, ∑ x_2, (ψ (x_2 :: x_1 :: x) * hloc χ (x_2 :: x_1 :: x) - A.e * (ψ (x_2 :: x_1 :: x) * χ (x_2 :: x_1 :: x)) + ψ (x_2 :: x_1 :: x) * A.ins X X' (x_2 :: x_1 :: x)) = ∑ x ∈ words 11998, ∑ x_1, ∑ x_2, (ψ ([x_2, x_1] ++ x) * (A.N x * t2 … [x_2, x_1]).trace + ψ ([x_2, x_1] ++ x) * (A.N' x * t2 (res A.e A.B U X) [x_2, x_1]).trace + ψ (x_2 :: x_1 :: x) * A.ins X X' (x_1 :: x ++ [x_2]))
  refine sum_congr rfl fun v _ => sum_congr rfl fun t _ => sum_congr rfl fun s _ => ?_
  --> v : List Bool;  x✝² : v ∈ words 11998;  t : Bool;  x✝¹ : t ∈ univ;  s : Bool;  x✝ : s ∈ univ
  --> ⊢ ψ (s :: t :: v) * hloc χ (s :: t :: v) - A.e * (ψ (s :: t :: v) * χ (s :: t :: v)) + ψ (s :: t :: v) * A.ins X X' (s :: t :: v) = ψ ([s, t] ++ v) * (A.N v * t2 … [s, t]).trace + ψ ([s, t] ++ v) * (A.N' v * t2 (res A.e A.B U X) [s, t]).trace + ψ (s :: t :: v) * A.ins X X' (t :: v ++ [s])
  simp only [hloc, hχ, ins, List.tail_cons, List.cons_append, h.N_snoc hC hP, show A.N' (t :: v) = _ from A.N'_append [t] v,
    show A.N (t :: v) = A.B t * A.N v from mul_assoc _ _ _]
  have b (N M Y : Mat ι) : trace (M * (N * Y)) = trace (N * (Y * M)) := by rw [trace_mul_comm, mul_assoc]
  simp [res, hop, mul_add, add_mul, mul_sub, sub_mul, Matrix.mul_assoc, b (A.N v), b (A.N' v)]
  ring

lemma tele0 (c : Cyc 12000 ψ) : hm 12000 A.e ψ A.φ = dot 2 (A.Q ψ) (t2 A.R) := by
  have z (b : Site ι) (s t) : res A.e b 0 0 s t = 0 := by simp [res, hop]
  simpa [z, R, hm] using h.tele hC hP c 0 A.C 0 A.X (χ := A.φ) fun s v => by rw [φ, pr_cons, trace_mul_comm]; /-> s : Bool;  v : List Bool  ⊢ (pr A.B v * A.B s).trace = A.ins 0 A.C (s :: v) -/ simp [ins, B, N, mul_assoc]

lemma halves (cy : Cyc 12000 ψ) (rev : ∀ w, w.length = 12000 → ψ w.reverse = ψ w) (R : Bool → Site ι) : ∑ u ∈ words 2, ∑ v ∈ words 11998, ψ (u ++ v) * trace (A.N' v * t2 R u) =
    A.Fn ψ 2 5999 (t2 R) A.dp - A.Fn ψ 2 5999 (t2 R) (A.N · * A.P) + A.Fn ψ 2 5999 (t2 fun s t => (R t s)ᵀ) A.dp := by
  obtain ⟨J, e, f, g⟩ : ∃ J, 5999 = J ∧ 11998 = J + J ∧ 12000 - (0 + 1 + 1 + J) = J := ⟨5999, by omega⟩
  simp only [Fn, sum_succ 1, sum_succ 0, words_zero, sum_singleton]
  --> ⊢ ∑ s, ∑ s_1, ∑ v ∈ words 11998, ψ ([s_1, s] ++ v) * (A.N' v * t2 R [s_1, s]).trace = ∑ s, ∑ s_1, ∑ w ∈ words 5999, ⟪A.Q ψ ([s_1, s] ++ w), t2 R [s_1, s] * A.dp w⟫ - ∑ s, ∑ s_1, ∑ x ∈ words 5999, ⟪A.Q ψ ([s_1, s] ++ x), t2 R [s_1, s] * (A.N x * A.P)⟫ + ∑ s, ∑ s_1, ∑ w ∈ words 5999, ⟪A.Q ψ ([s_1, s] ++ w), t2 (fun s t => (R t s)ᵀ) [s_1, s] * A.dp w⟫
  rw [e, f]; clear e f
  --> ⊢ ∑ s, ∑ s_1, ∑ v ∈ words (J + J), … = ∑ s, ∑ s_1, ∑ w ∈ words J, … - ∑ s, ∑ s_1, ∑ x ∈ words J, … + ∑ s, ∑ s_1, ∑ w ∈ words J, …
  conv_rhs => rhs; rw [sum_comm]; enter [2, t, 2, s]; rw [sum_congr rfl fun w hw => by rw [inner_Q, List.length_append, mem_words.1 hw]]
              --> t s : Bool
              --> | ∑ w ∈ words J, ∑ v ∈ words (12000 - ([t, s].length + J)), ψ ([t, s] ++ w ++ v) * (A.N v * (t2 (fun s t => (R t s)ᵀ) [t, s] * A.dp w)).trace
              rw [sum_comm, sum_rev]
  --> ⊢ … = … + ∑ t, ∑ s, ∑ w ∈ words (12000 - ([t, s].length + J)), ∑ x ∈ words J, ψ ([t, s] ++ x ++ w.reverse) * (A.N w.reverse * (t2 (fun s t => (R t s)ᵀ) [t, s] * A.dp x)).trace
  simp only [sum_add J J, List.length_cons, List.length_nil, g, ← sum_sub_distrib, ← sum_add_distrib]
  --> ⊢ ∑ x, ∑ x_1, ∑ u ∈ words J, ∑ v ∈ words J, ψ ([x_1, x] ++ (u ++ v)) * (A.N' (u ++ v) * t2 R [x_1, x]).trace = ∑ x, ∑ x_1, ∑ x_2 ∈ words J, (⟪A.Q ψ ([x_1, x] ++ x_2), t2 R [x_1, x] * A.dp x_2⟫ - ⟪A.Q ψ ([x_1, x] ++ x_2), t2 R [x_1, x] * (A.N x_2 * A.P)⟫ + ∑ x_3 ∈ words J, ψ ([x, x_1] ++ x_3 ++ x_2.reverse) * (A.N x_2.reverse * (t2 (fun s t => (R t s)ᵀ) [x, x_1] * A.dp x_3)).trace)
  refine sum_congr rfl fun t _ => sum_congr rfl fun s _ => sum_congr rfl fun v hv => ?_
  --> t : Bool;  x✝¹ : t ∈ univ;  s : Bool;  x✝ : s ∈ univ;  v : List Bool;  hv : v ∈ words J
  --> ⊢ ∑ v_1 ∈ words J, ψ ([s, t] ++ (v ++ v_1)) * (A.N' (v ++ v_1) * t2 R [s, t]).trace = ⟪A.Q ψ ([s, t] ++ v), t2 R [s, t] * A.dp v⟫ - ⟪A.Q ψ ([s, t] ++ v), t2 R [s, t] * (A.N v * A.P)⟫ + ∑ x ∈ words J, ψ ([t, s] ++ x ++ v.reverse) * (A.N v.reverse * (t2 (fun s t => (R t s)ᵀ) [t, s] * A.dp x)).trace
  rw [mem_words] at hv
  --> hv : v.length = J
  conv_rhs => rhs; rw [sum_rev]
  --> ⊢ … = … + ∑ w ∈ words J, ψ ([t, s] ++ w.reverse ++ v.reverse) * (A.N v.reverse * (t2 (fun s t => (R t s)ᵀ) [t, s] * A.dp w.reverse)).trace
  simp only [inner_Q, List.length_append, hv, List.length_cons, List.length_nil, g, ← sum_sub_distrib, ← sum_add_distrib]
  --> ⊢ … = ∑ x ∈ words J, (ψ ([s, t] ++ v ++ x) * (A.N x * (t2 R [s, t] * A.dp v)).trace - ψ ([s, t] ++ v ++ x) * (A.N x * (t2 R [s, t] * (A.N v * A.P))).trace + ψ ([t, s] ++ x.reverse ++ v.reverse) * (A.N v.reverse * (t2 (fun s t => (R t s)ᵀ) [t, s] * A.dp x.reverse)).trace)
  refine sum_congr rfl fun w hw => ?_
  --> w : List Bool;  hw : w ∈ words J
  --> ⊢ ψ ([s, t] ++ (v ++ w)) * (A.N' (v ++ w) * t2 R [s, t]).trace = ψ ([s, t] ++ v ++ w) * (A.N w * (t2 R [s, t] * A.dp v)).trace - ψ ([s, t] ++ v ++ w) * (A.N w * (t2 R [s, t] * (A.N v * A.P))).trace + ψ ([t, s] ++ w.reverse ++ v.reverse) * (A.N v.reverse * (t2 (fun s t => (R t s)ᵀ) [t, s] * A.dp w.reverse)).trace
  rw [mem_words] at hw
  --> hw : w.length = J
  have a : ψ ([t, s] ++ w.reverse ++ v.reverse) = ψ (s :: t :: (v ++ w)) := by
    rw [List.append_assoc, cy, ← rev] <;> simp [hv, hw] <;> omega
  have b := h.N'_rev hC hP w.reverse
  --> b : A.N' w.reverse.reverse = (A.N' w.reverse)ᵀ
  rw [w.reverse_reverse] at b
  --> b : A.N' w = (A.N' w.reverse)ᵀ
  rw [a, N'_append, b, ← trace_transpose (A.N v.reverse * _), transpose_mul, trace_mul_comm _ (A.N _)ᵀ, trace_mul_comm (A.N w), trace_mul_comm (A.N w)]
  --> ⊢ ψ ([s, t] ++ (v ++ w)) * ((A.dp v * A.N w + pr A.B v * (A.N' w.reverse)ᵀ) * t2 R [s, t]).trace = ψ ([s, t] ++ v ++ w) * (t2 R [s, t] * A.dp v * A.N w).trace - ψ ([s, t] ++ v ++ w) * (t2 R [s, t] * (A.N v * A.P) * A.N w).trace + ψ (s :: t :: (v ++ w)) * ((A.N v.reverse)ᵀ * …ᵀ).trace
  simp [N', h.N_rev, hP, Matrix.mul_assoc, trace_mul_comm (R s t)]
  --> ⊢ ψ (s :: t :: (v ++ w)) * ((A.dp v * A.N w + pr A.B v * (A.Γ * (A.dp w.reverse)ᵀ - A.Γ * (A.P * A.N w))) * R s t).trace = ψ (s :: t :: (v ++ w)) * (A.dp v * (A.N w * R s t)).trace - ψ (s :: t :: (v ++ w)) * (A.N v * (A.P * (A.N w * R s t))).trace + ψ (s :: t :: (v ++ w)) * (A.N v * ((A.dp w.reverse)ᵀ * R s t)).trace
  simp [N, add_mul, mul_sub, sub_mul, Matrix.mul_assoc]
  ring

lemma tele1 (cy : Cyc 12000 ψ) (rev : ∀ w, w.length = 12000 → ψ w.reverse = ψ w) : ⟪A.Q ψ [], A.g⟫ + dot 2 (A.Q ψ) (t2 A.R') = hm 12000 A.e ψ A.φ' +
    A.Fn ψ 2 5999 (t2 A.R) (A.N · * A.P) + A.Fn ψ 1 (5999 + 1) (t1 A.r) (A.tl 5999) - 2 * ∑ j ∈ range 5999, A.Fn ψ 2 (j + 1) (t2 A.R) (A.tl j) := by
  have a := h.tele hC hP cy A.C A.C' A.X A.X' (χ := A.φ') fun s v => by
    --> s : Bool;  v : List Bool  ⊢ A.φ' (s :: v) = A.ins A.C A.C' (s :: v)
    simp [φ', ins, trace_mul_comm (A.B s), trace_mul_comm (A.B' s)]
    --> ⊢ (pr A.B v * A.B' s).trace + (A.dp v * A.B s).trace = (A.N v * A.C' s).trace + (A.N' v * A.C s).trace
    simp [N', N, B', B, mul_sub, sub_mul, mul_assoc]; /-> ⊢ (pr A.B v * (A.Γ * A.C' s)).trace - (pr A.B v * (A.Γ * (A.P * (A.Γ * A.C s)))).trace + (A.dp v * (A.Γ * A.C s)).trace = (pr A.B v * (A.Γ * A.C' s)).trace + (trace (A.dp v * (A.Γ * A.C s)) - trace (pr A.B v * (A.Γ * (A.P * (A.Γ * A.C s))))) -/ ring
  --> a : ip 12000 ψ (hloc A.φ') - A.e * ip 12000 ψ A.φ' = dot 2 (A.Q ψ) (t2 fun s t => res A.e A.B A.C' A.X' s t + res A.e A.B' A.C A.X s t) + ∑ u ∈ words 2, ∑ v ∈ words 11998, ψ (u ++ v) * (A.N' v * t2 (res A.e A.B A.C A.X) u).trace
  rw [← hm, h.halves hC hP cy rev, ← R] at a
  --> a : hm 12000 A.e ψ A.φ' = … + ((A.Fn ψ 2 5999 (t2 A.R) A.dp - A.Fn ψ 2 5999 (t2 A.R) fun x => A.N x * A.P) + A.Fn ψ 2 5999 (t2 fun s t => (A.R t s)ᵀ) A.dp)
  have b : A.Fn ψ 1 (5999 + 1) (t1 A.r) (A.tl 5999) = A.Fn ψ 1 (5999 + 1) (t1 A.r) A.dp - A.Fn ψ 1 5999 (t1 A.r) A.dp := by
    rw [F_dp, F_dp, sum_range_succ_sub_sum] <;> simp
  have r (s t) : (A.R t s)ᵀ = A.R s t - A.r s * A.B t + (A.B s)ᵀ * A.r t := by
    simp [R, res, r, hop, B, h.symm, mul_add, add_mul, mul_sub, sub_mul, Matrix.mul_assoc]; module
  have c : A.Fn ψ 2 5999 (t2 A.R) A.dp + A.Fn ψ 1 5999 (t1 A.r) A.dp + dot 2 (A.Q ψ) (t2 (A.r · * A.B' ·)) =
      A.Fn ψ 2 5999 (t2 fun s t => (A.R t s)ᵀ) A.dp + A.Fn ψ 1 (5999 + 1) (t1 A.r) A.dp := by
    rw [dot, sum_congr rfl fun u hu => by rw [← A.Q_right ψ (u := u) (k := 5999) (by simp [mem_words.1 hu]), rc, sum_inner]]
    --> ⊢ … + ∑ u ∈ words 2, ∑ i ∈ words 5999, ⟪A.Q ψ (u ++ i) * (pr A.B i)ᵀ, t2 (fun x1 x2 => A.r x1 * A.B' x2) u⟫ = …
    simp only [Fn, sum_succ 5999, sum_comm (s := words 2), sum_comm (s := words 1), ← sum_add_distrib]
    --> ⊢ ∑ x ∈ words 5999, (∑ x_1 ∈ words 2, ⟪A.Q ψ (x_1 ++ x), t2 A.R x_1 * A.dp x⟫ + ∑ x_1 ∈ words 1, ⟪A.Q ψ (x_1 ++ x), t1 A.r x_1 * A.dp x⟫ + ∑ x_1 ∈ words 2, ⟪A.Q ψ (x_1 ++ x) * (pr A.B x)ᵀ, t2 (fun x1 x2 => A.r x1 * A.B' x2) x_1⟫) = ∑ x ∈ words 5999, (∑ x_1 ∈ words 2, ⟪A.Q ψ (x_1 ++ x), t2 (fun s t => (A.R t s)ᵀ) x_1 * A.dp x⟫ + ∑ y, ∑ x_1 ∈ words 1, ⟪A.Q ψ (x_1 ++ y :: x), t1 A.r x_1 * A.dp (y :: x)⟫)
    refine sum_congr rfl fun w hw => ?_
    --> w : List Bool;  hw : w ∈ words 5999
    --> ⊢ ∑ x ∈ words 2, ⟪A.Q ψ (x ++ w), t2 A.R x * A.dp w⟫ + ∑ x ∈ words 1, ⟪A.Q ψ (x ++ w), t1 A.r x * A.dp w⟫ + ∑ x ∈ words 2, ⟪A.Q ψ (x ++ w) * (pr A.B w)ᵀ, t2 (fun x1 x2 => A.r x1 * A.B' x2) x⟫ = ∑ x ∈ words 2, ⟪A.Q ψ (x ++ w), t2 (fun s t => (A.R t s)ᵀ) x * A.dp w⟫ + ∑ y, ∑ x ∈ words 1, ⟪A.Q ψ (x ++ y :: w), t1 A.r x * A.dp (y :: w)⟫
    have l (t) := h.inner_left cy (u := t :: w) (by simp [mem_words.1 hw]) (A.r t * A.dp w)
    --> l : ∀ (t : Bool), ∑ s, ⟪A.Q ψ (s :: t :: w), (A.B s)ᵀ * (A.r t * A.dp w)⟫ = ⟪A.Q ψ (t :: w), A.r t * A.dp w⟫
    simp [sum_succ, r, ← l, inner_rmul, mul_add, add_mul, sub_mul, inner_add_right, inner_sub_right, mul_assoc]; ring
  have d : ⟪A.Q ψ [], A.g⟫ + dot 2 (A.Q ψ) (t2 A.R') =
      dot 2 (A.Q ψ) (t2 fun s t => res A.e A.B A.C' A.X' s t + res A.e A.B' A.C A.X s t) + dot 2 (A.Q ψ) (t2 (A.r · * A.B' ·)) := by
    rw [← inner_right _ _ (by simp)]
    --> ⊢ ∑ s, ⟪A.Q ψ ([] ++ [s]), A.g * A.B s⟫ + dot 2 (A.Q ψ) (t2 A.R') = …
    have l (t) := h.inner_left cy (u := [t]) (by simp)
    --> l : ∀ (t : Bool) (X : Mat ι), ∑ s, ⟪A.Q ψ [s, t], (A.B s)ᵀ * X⟫ = ⟪A.Q ψ [t], X⟫
    simp [dot, sum_succ, R', ← l, inner_add_right, inner_sub_right, mul_assoc]; ring
  rw [← F_dp (by simp)]
  --> ⊢ … = … - 2 * A.Fn ψ 2 5999 (t2 A.R) A.dp
  linarith

end Ok

variable {T : Tensor ι} {δ : List Bool → ℝ} {k j : ℕ} {a N η d : ℝ}

lemma Fn_eq (X Y) : T.Fn δ k j X Y = dot k (rc j Y (T.Q δ)) X := by simp only [Fn, dot, rc, sum_inner, inner_rmul']
lemma rc_tl (q) : rc k (pr A.B) (rc (j + 1) (A.tl j) q) = rc (k + j + 1) (A.tl (k + j)) q := by
  funext u
  --> u : List Bool  ⊢ rc k (pr A.B) (rc (j + 1) (A.tl j) q) u = rc (k + j + 1) (A.tl (k + j)) q u
  simp only [rc, tl, fun u j => sum_cat j 1 (pr A.B) (t1 A.B') fun w X => q (u ++ w) * Xᵀ, sum_add k j]
  --> ⊢ ∑ x ∈ words k, (∑ u_1 ∈ words j, ∑ v ∈ words 1, q (u ++ x ++ (u_1 ++ v)) * (pr A.B u_1 * t1 A.B' v)ᵀ) * (pr A.B x)ᵀ = ∑ u_1 ∈ words k, ∑ v ∈ words j, ∑ v_1 ∈ words 1, q (u ++ (u_1 ++ v ++ v_1)) * (pr A.B (u_1 ++ v) * t1 A.B' v_1)ᵀ
  simp [Finset.sum_mul, mul_assoc]

def share (k : ℕ) : ℝ := √(1.01 / (1 + 0.977 * ((11200 - k) / (548 + k) : ℕ)))

namespace Ok
variable (h : Ok A.T) (c : Cyc 12000 δ) (o : ip 12000 δ A.φ = 0)
include h c o

lemma rc_le {Y n} (t : Tl j Y d) (hn : k + j ≤ n) (n1 : n ≤ 11200) : nr k (rc j Y (A.Q δ)) ≤ d * (share n * √(ip 12000 δ δ)) := by
  refine (t.le ..).trans (mul_le_mul_of_nonneg_left ?_ t.1)
  --> ⊢ nr (k + j) (A.Q δ) ≤ share n * √(ip 12000 δ δ)
  rw [share, ← Real.sqrt_mul (by positivity), div_mul_eq_mul_div]
  --> ⊢ nr (k + j) (A.Q δ) ≤ √(1.01 * ip 12000 δ δ / (1 + 0.977 * ↑((11200 - n) / (548 + n))))
  exact Real.le_sqrt_of_sq_le ((le_div_iff₀' (by positivity)).2 (h.Q_le c o (by grw [hn, Nat.div_mul_le_self]; /-> ⊢ n + (11200 - n) ≤ 11200 -/ omega)))

lemma block (H : A.Cov A.R a N η) (N0 : 0 ≤ N) (η0 : 0 ≤ η) (t : ∀ i ≥ j, Tl (i + 1) (A.tl i) d) (hk : j + k ≤ 5999) :
    |∑ i ∈ range k, A.Fn δ 2 (j + i + 1) (t2 A.R) (A.tl (j + i))| ≤ √(ip 12000 δ δ) * (d * share (j + k + 2) * (√(k + a) * N + k * η)) := by
  have b := H k (rc (j + 1) (A.tl j) (A.Q δ)) fun u hu => by
    --> u : List Bool;  hu : u.length < k + 1
    --> ⊢ (A.con fun x => rc (j + 1) (A.tl j) (A.Q δ) (x :: u)) = rc (j + 1) (A.tl j) (A.Q δ) u
    simp only [con, rc, Finset.mul_sum]; rw [sum_comm]
    --> ⊢ ∑ y ∈ words (j + 1), ∑ x, A.B x * (A.Q δ (x :: u ++ y) * (A.tl j y)ᵀ) = ∑ w ∈ words (j + 1), A.Q δ (u ++ w) * (A.tl j w)ᵀ
    exact sum_congr rfl fun w hw => by rw [← h.left c le_rfl (u ++ w) (by simp [mem_words.1 hw]; omega)]; /-> w : List Bool;  hw : w ∈ words (j + 1)  ⊢ ∑ x, A.B x * (A.Q δ (x :: u ++ w) * (A.tl j w)ᵀ) = (A.con fun x => A.Q δ (x :: (u ++ w))) * (A.tl j w)ᵀ -/ simp [con, add_mul, mul_assoc]
  --> b : |∑ j_1 ∈ range k, dot 2 (rc j_1 (pr A.B) (rc (j + 1) (A.tl j) (A.Q δ))) (t2 A.R)| ≤ nr (k + 1) (rc (j + 1) (A.tl j) (A.Q δ)) * (√(↑k + a) * N) + (∑ j_1 ∈ range k, nr 2 (rc j_1 (pr A.B) (rc (j + 1) (A.tl j) (A.Q δ)))) * η
  simp only [rc_tl, ← Fn_eq, add_comm _ j] at b
  --> b : |∑ x ∈ range k, A.Fn δ 2 (j + x + 1) (t2 A.R) (A.tl (j + x))| ≤ … + (∑ x ∈ range k, nr 2 (rc (j + x + 1) (A.tl (j + x)) (A.Q δ))) * η
  grw [b, h.rc_le c o (t j le_rfl) (n := j + k + 2) (by omega) (by omega), sum_le_card_nsmul _ _ _ fun i hi =>
    h.rc_le c o (t (j + i) (by simp)) (k := 2) (n := j + k + 2) (by rw [mem_range] at hi; omega) (by omega), card_range, nsmul_eq_mul]
  --> ⊢ d * (share (j + k + 2) * √(ip 12000 δ δ)) * (√(↑k + a) * N) + ↑k * (d * (share (j + k + 2) * √(ip 12000 δ δ))) * η ≤ …
  linarith only

lemma anti {X Y} (t : Tl j Y d) (hk : k + j ≤ 11200) : |A.Fn δ k j X Y| ≤ 1.005 * √(ip 12000 δ δ) * d * nr k X := by
  have := t.1
  --> this : 0 ≤ d
  grw [Fn_eq, dot_le, h.rc_le c o t hk le_rfl, show share 11200 ≤ 1.005 from Real.sqrt_le_iff.2 (by norm_num)]; /-> ⊢ d * (1.005 * √(ip 12000 δ δ)) * nr k X ≤ 1.005 * √(ip 12000 δ δ) * d * nr k X -/ linarith only

omit c o in lemma tl_P (hP : ‖A.γᵀ * A.P‖ ≤ 1.0006 * d) (hk : 300 ≤ k) : Tl k (A.N · * A.P) (1.31 * d) := ⟨by linarith [norm_nonneg (A.γᵀ * A.P)], fun X => by
  --> ⊢ ∑ w ∈ words k, ‖X * (fun x => A.N x * A.P) w‖ ^ 2 ≤ (1.31 * d) ^ 2 * ‖X‖ ^ 2
  simp only [Tensor.N, Γ, ← mul_assoc]
  --> ⊢ ∑ x ∈ words k, ‖X * pr A.B x * A.γ * A.γᵀ * A.P‖ ^ 2 ≤ (1.31 * d) ^ 2 * ‖X‖ ^ 2
  simp only [mul_assoc _ A.γᵀ A.P]
  --> ⊢ ∑ x ∈ words k, ‖X * pr A.B x * A.γ * (A.γᵀ * A.P)‖ ^ 2 ≤ (1.31 * d) ^ 2 * ‖X‖ ^ 2
  grw [nmul _ (A.γᵀ * A.P), hP]
  --> ⊢ ∑ x ∈ words k, (‖X * pr A.B x * A.γ‖ * (1.0006 * d)) ^ 2 ≤ (1.31 * d) ^ 2 * ‖X‖ ^ 2
  simp only [mul_pow, ← Finset.sum_mul]
  --> ⊢ (∑ i ∈ words k, ‖X * pr A.B i * A.γ‖ ^ 2) * (1.0006 ^ 2 * d ^ 2) ≤ 1.31 ^ 2 * d ^ 2 * ‖X‖ ^ 2
  grw [h.drift, h.gm_le, pow_small (b := 1e-50) 100 3 hk (by norm_num)]
  --> ⊢ (1e-50 * 2e47 + 1.7) * ‖X‖ ^ 2 * (1.0006 ^ 2 * d ^ 2) ≤ 1.31 ^ 2 * d ^ 2 * ‖X‖ ^ 2
  linarith only [sq_nonneg (‖X‖ * d)]⟩

theorem delta (hC : ∀ s, (A.C' s)ᵀ = A.C' s) (hP : A.Pᵀ = A.P) (rev : ∀ w, w.length = 12000 → δ w.reverse = δ w) {κ N' η' p n : ℝ}
    (H : A.Cov A.R a N η) (H' : A.Cov (A.R' + κ • A.R) 29 N' η') (N0 : 0 ≤ N ∧ 0 ≤ η ∧ 0 ≤ N' ∧ 0 ≤ η') (hp : ‖A.γᵀ * A.P‖ ≤ 1.0006 * p)
    (hr : nr 1 (t1 A.r) ≤ n) (hR : nr 2 (t2 A.R) ≤ n) {l : ℕ → ℕ} {d : ℕ → ℝ} (hl : ∑ i ∈ range (k + 1), l i = 5999)
    (t : ∀ j < k + 1, ∀ i ≥ ∑ i ∈ range j, l i, Tl (i + 1) (A.tl i) (d j)) :
    |⟪A.Q δ [], A.g⟫ - hm 12000 A.e δ A.φ' - κ * hm 12000 A.e δ A.φ| ≤ √(ip 12000 δ δ) * (0.00951 * N' + 0.222 * η' + 1.005 * (1.31 * p + d k) * n +
      2 * ∑ j ∈ range (k + 1), d j * share (∑ i ∈ range j, l i + l j + 2) * (√(l j + a) * N + l j * η)) := by
  have a1 := h.tele1 hC hP c rev
  --> a1 : ⟪A.Q δ [], A.g⟫ + dot 2 (A.Q δ) (t2 A.R') = (hm 12000 A.e δ A.φ' + A.Fn δ 2 5999 (t2 A.R) fun x => A.N x * A.P) + A.Fn δ 1 (5999 + 1) (t1 A.r) (A.tl 5999) - 2 * ∑ j ∈ range 5999, A.Fn δ 2 (j + 1) (t2 A.R) (A.tl j)
  have a2 := H'.le h c o le_rfl N0.2.2.1 N0.2.2.2
  --> a2 : |dot 2 (A.Q δ) (t2 (A.R' + κ • A.R))| ≤ √(ip 12000 δ δ) * (951e-5 * N' + 0.222 * η')
  rw [dot_add, show dot 2 (A.Q δ) (t2 (κ • A.R)) = κ * dot 2 (A.Q δ) (t2 A.R) by simp [dot, real_inner_smul_right, Finset.mul_sum], ← h.tele0 hC hP c] at a2
  --> a2 : |dot 2 (A.Q δ) (t2 A.R') + κ * hm 12000 A.e δ A.φ| ≤ √(ip 12000 δ δ) * (951e-5 * N' + 0.222 * η')
  have s {j} (hj : j < k + 1) : ∑ i ∈ range j, l i + l j ≤ 5999 := by rw [← hl, ← sum_range_succ]; /-> ⊢ ∑ x ∈ range (j + 1), l x ≤ ∑ i ∈ range (k + 1), l i -/ exact sum_le_sum_of_subset (range_mono hj)
  have t1 := h.tl_P hp (k := 5999) (by simp)
  --> t1 : Tl 5999 (fun x => A.N x * A.P) (1.31 * p)
  have t2 := t k (by simp) 5999 (le_of_add_le_left (s (by simp)))
  --> t2 : Tl (5999 + 1) (A.tl 5999) (d k)
  have a3 := (h.anti c o t1 (by simp)).trans (mul_le_mul_of_nonneg_left hR (mul_nonneg (by positivity) t1.1))
  --> a3 : |A.Fn δ 2 5999 (Pur.t2 A.R) fun x => A.N x * A.P| ≤ 1.005 * √(ip 12000 δ δ) * (1.31 * p) * n
  have a4 := (h.anti c o t2 (by simp)).trans (mul_le_mul_of_nonneg_left hr (mul_nonneg (by positivity) t2.1))
  --> a4 : |A.Fn δ 1 (5999 + 1) (Pur.t1 A.r) (A.tl 5999)| ≤ 1.005 * √(ip 12000 δ δ) * d k * n
  have a5 := (abs_sum_le_sum_abs ..).trans (sum_le_sum fun j hj => h.block c o H N0.1 N0.2.1 (t j (mem_range.1 hj)) (s (mem_range.1 hj)))
  --> a5 : |∑ i ∈ range (k + 1), ∑ i_1 ∈ range (l i), A.Fn δ 2 (∑ i ∈ range i, l i + i_1 + 1) (Pur.t2 A.R) (A.tl (∑ i ∈ range i, l i + i_1))| ≤ ∑ i ∈ range (k + 1), √(ip 12000 δ δ) * (d i * share (∑ i ∈ range i, l i + l i + 2) * (√(↑(l i) + a) * N + ↑(l i) * η))
  rw [← sum_blocks (fun j => A.Fn δ 2 (j + 1) _ (A.tl j)), hl, ← Finset.mul_sum] at a5
  --> a5 : |∑ j ∈ range 5999, A.Fn δ 2 (j + 1) (Pur.t2 A.R) (A.tl j)| ≤ √(ip 12000 δ δ) * ∑ i ∈ range (k + 1), … * (√(↑(l i) + a) * N + ↑(l i) * η)
  rw [abs_le] at a2 a3 a4 a5 ⊢
  --> a2 : -(√(ip 12000 δ δ) * (951e-5 * N' + 0.222 * η')) ≤ dot 2 (A.Q δ) (Pur.t2 A.R') + κ * hm 12000 A.e δ A.φ ∧ dot 2 (A.Q δ) (Pur.t2 A.R') + κ * hm 12000 A.e δ A.φ ≤ …
  --> a3 : (-(… * n) ≤ A.Fn δ 2 5999 (Pur.t2 A.R) fun x => A.N x * A.P) ∧ (A.Fn δ 2 5999 (Pur.t2 A.R) fun x => A.N x * A.P) ≤ 1.005 * √(ip 12000 δ δ) * (1.31 * p) * n
  --> a4 : -(1.005 * √(ip 12000 δ δ) * d k * n) ≤ … ∧ A.Fn δ 1 (5999 + 1) (Pur.t1 A.r) (A.tl 5999) ≤ 1.005 * √(ip 12000 δ δ) * d k * n
  --> a5 : -(√(ip 12000 δ δ) * …) ≤ ∑ j ∈ range 5999, A.Fn δ 2 (j + 1) (Pur.t2 A.R) (A.tl j) ∧ ∑ j ∈ range 5999, A.Fn δ 2 (j + 1) (Pur.t2 A.R) (A.tl j) ≤ √(ip 12000 δ δ) * ∑ i ∈ range (k + 1), d i * share (∑ i ∈ range i, l i + l i + 2) * (√(↑(l i) + a) * N + ↑(l i) * η)
  --> ⊢ -(√(ip 12000 δ δ) * …) ≤ ⟪A.Q δ [], A.g⟫ - hm 12000 A.e δ A.φ' - κ * hm 12000 A.e δ A.φ ∧ ⟪A.Q δ [], A.g⟫ - hm 12000 A.e δ A.φ' - κ * hm 12000 A.e δ A.φ ≤ √(ip 12000 δ δ) * (951e-5 * N' + 0.222 * η' + 1.005 * (1.31 * p + d k) * n + 2 * ∑ j ∈ range (k + 1), d j * share (∑ i ∈ range j, l i + l j + 2) * (√(↑(l j) + a) * N + ↑(l j) * η))
  constructor <;> linarith only [a1, a2, a3, a4, a5]

end Ok
end Pur

end
end

section -- P.Frame

/-! A nearly canonical tensor is made canonical by a nearly orthogonal change of basis. -/
noncomputable section
namespace Pur
open Finset Matrix RealInnerProductSpace Tensor

variable {ι : Type} [Fintype ι] [DecidableEq ι] {U W v : Mat ι} {a b c ε ω : ℝ} {T T' : Tensor ι}

def Op (U : Mat ι) (a : ℝ) : Prop := 0 ≤ a ∧ ∀ Y : Mat ι, ‖Y * U‖ ≤ a * ‖Y‖

namespace Op
lemma of_sq (a0 : 0 ≤ a) (h : ∀ Y : Mat ι, ‖Y * U‖ ^ 2 ≤ a ^ 2 * ‖Y‖ ^ 2) : Op U a := ⟨a0, fun Y => le_of_sq_le_sq (by grw [h, mul_pow]) (by positivity)⟩
lemma of_le (h : ‖U‖ ≤ a) : Op U a := ⟨(norm_nonneg _).trans h, fun Y => by grw [nmul, h, mul_comm]⟩
protected lemma T (h : Op U a) : Op Uᵀ a := ⟨h.1, fun Y => norm_le_inner (mul_nonneg h.1 (by simp)) fun X => by grw [← inner_rmul', inner_le, h.2]; /-> ⊢ ‖Y‖ * (a * ‖X‖) ≤ a * ‖Y‖ * ‖X‖ -/ linarith⟩
lemma l (h : Op U a) (Y : Mat ι) : ‖U * Y‖ ≤ a * ‖Y‖ := by grw [← nT, transpose_mul, h.T.2, nT]
lemma both (h : Op U a) (g : Op W b) (Y : Mat ι) : ‖U * Y * Wᵀ‖ ≤ a * b * ‖Y‖ := by have := g.1; grw [g.T.2, h.l]; /-> this : 0 ≤ b  ⊢ b * (a * ‖Y‖) ≤ a * b * ‖Y‖ -/ linarith
lemma add (h : Op U a) (g : Op W b) : Op (U + W) (a + b) := ⟨add_nonneg h.1 g.1, fun Y => by grw [mul_add, norm_add_le, h.2, g.2, add_mul]⟩
lemma smul (h : Op U a) (g : |c| ≤ b) : Op (c • U) (b * a) := ⟨mul_nonneg ((abs_nonneg _).trans g) h.1, fun Y => by
  --> ⊢ ‖Y * c • U‖ ≤ b * a * ‖Y‖
  have := h.1; /-> this : 0 ≤ a -/ grw [mul_smul_comm, norm_smul, h.2, Real.norm_eq_abs, g, mul_assoc]⟩
lemma mono (h : Op U a) (g : a ≤ b) : Op U b := ⟨h.1.trans g, fun Y => by grw [h.2, g]⟩
lemma of_quad (s : Uᵀ = U) (a0 : 0 < a) (h : ∀ Y : Mat ι, |⟪Y, Y * U⟫| ≤ a * ‖Y‖ ^ 2) : Op U a := of_sq a0.le fun Y => by
  --> ⊢ ‖Y * U‖ ^ 2 ≤ a ^ 2 * ‖Y‖ ^ 2
  have b := add_le_add (abs_le.1 (h (a • Y + Y * U))).2 (abs_le.1 (h (-a • Y + Y * U))).1
  --> b : ⟪a • Y + Y * U, (a • Y + Y * U) * U⟫ + -(a * ‖-a • Y + Y * U‖ ^ 2) ≤ a * ‖a • Y + Y * U‖ ^ 2 + ⟪-a • Y + Y * U, (-a • Y + Y * U) * U⟫
  simp only [← real_inner_self_eq_norm_sq, add_mul, smul_mul_assoc, inner_add_left, inner_add_right, real_inner_smul_left, real_inner_smul_right,
    inner_rmul' (Y * U) U Y, s] at b ⊢
  --> b : a * (a * ⟪Y, Y * U⟫) + a * ⟪Y * U, Y * U⟫ + (a * ⟪Y * U, Y * U⟫ + ⟪Y * U, Y * U * U⟫) + -(a * (-a * (-a * ⟪Y, Y⟫) + -a * ⟪Y * U, Y⟫ + (-a * ⟪Y, Y * U⟫ + ⟪Y * U, Y * U⟫))) ≤ a * (a * (a * ⟪Y, Y⟫) + a * ⟪Y * U, Y⟫ + (a * ⟪Y, Y * U⟫ + ⟪Y * U, Y * U⟫)) + (-a * (-a * ⟪Y, Y * U⟫) + -a * ⟪Y * U, Y * U⟫ + (-a * ⟪Y * U, Y * U⟫ + ⟪Y * U, Y * U * U⟫))
  --> ⊢ ⟪Y * U, Y * U⟫ ≤ a ^ 2 * ⟪Y, Y⟫
  exact le_of_mul_le_mul_left (by linarith only [b]) a0
end Op

lemma exists_root (s : vᵀ = v) (a0 : 0 ≤ a) (h : ∀ Y : Mat ι, ‖Y‖ ^ 2 ≤ a * ⟪Y, Y * v⟫) :
    ∃ (l : ι → ℝ) (F γ : Mat ι), (∀ i, 0 < l i) ∧ diagonal l = F * Fᵀ ∧ Fᵀ * γ = 1 ∧ Fᵀ * F = v := by
  obtain ⟨l, O, o, e⟩ : ∃ (l : ι → ℝ) (O : Mat ι), Oᵀ * O = 1 ∧ O * v = diagonal l * O := by
    obtain ⟨l, O, H⟩ := exists_eig s
    --> l : ι → ℝ;  O : ι → ι → ℝ;  H : Eig v l O
    refine ⟨l, of O, mul_eq_one_comm.1 (Matrix.ext H.orth), Matrix.ext fun i j => ?_⟩
    --> i j : ι  ⊢ (of O * v) i j = (diagonal l * of O) i j
    change (O i ᵥ* v) j = _
    --> ⊢ (O i ᵥ* v) j = (diagonal l * of O) i j
    simp [← mulVec_transpose, s, H.vec]
  have p (i) : 0 < l i := by
    have := h (single i i 1 * O)
    --> this : ‖single i i 1 * O‖ ^ 2 ≤ a * ⟪single i i 1 * O, single i i 1 * O * v⟫
    rw [← real_inner_self_eq_norm_sq, inner_rmul, inner_rmul, mul_assoc _ O v, e] at this
    --> this : ⟪single i i 1, single i i 1 * O * Oᵀ⟫ ≤ a * ⟪single i i 1, single i i 1 * (diagonal l * O) * Oᵀ⟫
    simp [mul_assoc, cancel o] at this; /-> this : 1 ≤ a * l i -/ nlinarith only [this, a0]
  have q (i) := Real.mul_self_sqrt (p i).le
  --> q : ∀ (i : ι), √(l i) * √(l i) = l i
  refine ⟨l, diagonal (fun i => √(l i)) * O, diagonal (fun i => (√(l i))⁻¹) * O, p, ?_⟩
  --> ⊢ diagonal l = (diagonal fun i => √(l i)) * O * ((diagonal fun i => √(l i)) * O)ᵀ ∧ ((diagonal fun i => √(l i)) * O)ᵀ * ((diagonal fun i => (√(l i))⁻¹) * O) = 1 ∧ ((diagonal fun i => √(l i)) * O)ᵀ * ((diagonal fun i => √(l i)) * O) = v
  simp [mul_assoc Oᵀ, mul_assoc _ O, ← mul_assoc (diagonal _) (diagonal _), cancel o, q, ← e, (Real.sqrt_pos.2 (p _)).ne']

def Tensor.E (T : Tensor ι) := ∑ s, T.C s * T.C s - T.Ψ * T.Ψ
def Tensor.hat (T : Tensor ι) (X : Mat ι) := T.γᵀ * X * T.γ

structure Raw (T : Tensor ι) (ε ω : ℝ) : Prop where
  symm : ∀ s, (T.C s)ᵀ = T.C s
  card : Fintype.card ι ≤ 4800
  FF : T.Ψ = T.F * T.Fᵀ
  Fγ : T.Fᵀ * T.γ = 1
  quad : Drift T.M T.o 0.619 0.6
  top : 0.98685 ≤ T.v T.o T.o
  γ_le : ∀ Y : Mat ι, 1.01 * ‖Y * T.γ‖ ^ 2 ≤ 1000 / ε * ‖Y‖ ^ 2
  γ_top : ∀ Y : Mat ι, ∑ i, (Y * T.γ) i T.o ^ 2 ≤ 1.02 * ‖Y‖ ^ 2
  nF : ‖T.F‖ ≤ 1.1
  nΨ : |‖T.Ψ‖ ^ 2 - 1| ≤ ε ^ 2
  ε0 : 1e-44 ≤ ε
  ε1 : ε ≤ 1e-30
  ω0 : 2e-4 ≤ ω
  ω1 : ω ≤ 1e-3
  E1 : ‖T.hat T.E‖ ≤ 1e-3 * ε
  EE : ‖T.Γ * T.E * T.Γ * (T.Γ * T.E * T.Γ)‖ ≤ (ω / 33) ^ 2

structure Fix (T : Tensor ι) (ε c : ℝ) (v : Mat ι) : Prop extends Gap (c • T.M ·) v where
  c1 : |c - 1| ≤ ε
  θ : ‖v - T.v‖ ≤ 0.015 * ε

namespace Raw
variable (h : Raw T ε ω)
include h

lemma εpos : 0 < ε := by linarith [h.ε0]
lemma ε2 : ε ^ 2 ≤ 1e-30 * ε := by nlinarith [h.εpos, h.ε1]
lemma M_T (s) : (T.M s)ᵀ = T.M s := by simp [M, h.symm, mul_assoc]
lemma inv : (T.Ψ * T.Γ = 1 ∧ T.Γ * T.Ψ = 1) ∧ ∀ X : Mat ι, T.Ψ * (T.Γ * X) = X ∧ T.Γ * (T.Ψ * X) = X := by simp [h.FF, Γ, mul_assoc, cancel h.Fγ]
lemma nv : |‖T.v‖ ^ 2 - 1| ≤ ε ^ 2 := by rw [Tensor.v, ← (norm_gram _).1, ← h.FF]; /-> ⊢ |‖T.Ψ‖ ^ 2 - 1| ≤ ε ^ 2 -/ exact h.nΨ
lemma Ev : Pur.EE T.M T.M 1 T.v = T.v + T.hat T.E := by
  simp [EE_one, M, Tensor.v, hat, E, h.symm, h.FF, mul_sub, sub_mul, mul_add, add_mul, Matrix.mul_assoc, cancel h.Fγ]

lemma exists_fix : ∃ c v, Fix T ε c v := by
  have e0 := h.εpos
  --> e0 : 0 < ε
  have e1 := h.ε1
  --> e1 : ε ≤ 1e-30
  have e2 := h.ε2
  --> e2 : ε ^ 2 ≤ 1e-30 * ε
  obtain ⟨c, v, g, c1, a, b⟩ := Drift.gap (o := T.o) (fun Y => (h.quad Y).trans (by gcongr <;> norm_num)) h.M_T (h.nv.trans (by linarith))
    (by linarith only [h.top]) (by simpa [h.Ev] using h.E1) (by linarith : 1e-3 * ε ≤ _)
  --> c : ℝ;  v : Mat ι;  g : Gap (fun x => c • T.M x) v;  c1 : |c - 1| ≤ 1e-3 * ε;  a : 0 ≤ ⟪v, T.v⟫
  --> b : ‖T.v‖ ^ 2 - ⟪v, T.v⟫ ^ 2 ≤ 205 * (1e-3 * ε) ^ 2
  refine ⟨c, v, g, by linarith, le_of_sq_le_sq ?_ (by positivity)⟩
  --> ⊢ ‖v - T.v‖ ^ 2 ≤ (15e-3 * ε) ^ 2
  obtain ⟨n0, n1⟩ := abs_le.1 h.nv
  --> n0 : -ε ^ 2 ≤ ‖T.v‖ ^ 2 - 1;  n1 : ‖T.v‖ ^ 2 - 1 ≤ ε ^ 2
  have d := pow_le_pow_left₀ a (real_inner_le_norm v T.v) 2
  --> d : ⟪v, T.v⟫ ^ 2 ≤ (‖v‖ * ‖T.v‖) ^ 2
  rw [norm_sub_sq_real]
  --> ⊢ ‖v‖ ^ 2 - 2 * ⟪v, T.v⟫ + ‖T.v‖ ^ 2 ≤ (15e-3 * ε) ^ 2
  rw [g.unit] at d ⊢
  --> d : ⟪v, T.v⟫ ^ 2 ≤ (1 * ‖T.v‖) ^ 2  ⊢ 1 ^ 2 - 2 * ⟪v, T.v⟫ + ‖T.v‖ ^ 2 ≤ (15e-3 * ε) ^ 2
  have f : |⟪v, T.v⟫ - 1| * |⟪v, T.v⟫ + 1| ≤ 1e-9 * ε := by rw [← abs_mul, abs_le]; /-> ⊢ -(1e-9 * ε) ≤ (⟪v, T.v⟫ - 1) * (⟪v, T.v⟫ + 1) ∧ (⟪v, T.v⟫ - 1) * (⟪v, T.v⟫ + 1) ≤ 1e-9 * ε -/ constructor <;> linarith
  grw [← le_abs_self (_ + 1), ← le_add_of_nonneg_left a, mul_one] at f
  --> f : |⟪v, T.v⟫ - 1| ≤ 1e-9 * ε
  linarith only [b, sq_le_sq' (abs_le.1 f).1 (abs_le.1 f).2, sq_nonneg ε]

variable (f : Fix T ε c v)
include f

lemma cc : |c| ≤ 1 + 1e-30 ∧ |c ^ 2 - 1| ≤ 3e-30 := by
  have := abs_le.1 (f.c1.trans h.ε1)
  --> this : -1e-30 ≤ c - 1 ∧ c - 1 ≤ 1e-30
  simp only [abs_le]; /-> ⊢ (-(1 + 1e-30) ≤ c ∧ c ≤ 1 + 1e-30) ∧ -3e-30 ≤ c ^ 2 - 1 ∧ c ^ 2 - 1 ≤ 3e-30 -/ and_intros <;> nlinarith only [this]
lemma v_top : 0.9868 ≤ v T.o T.o := by linarith only [(abs_le.1 ((entry_le _ T.o T.o).trans f.θ)).1.trans_eq (sub_apply ..), h.top, h.ε1]
lemma v_T : vᵀ = v := f.v_T (o := T.o) (by linarith [h.v_top f])
lemma drift : Drift (c • T.M ·) T.o 0.62 0.6001 := fun Y => by
  --> ⊢ ∑ s, ‖Y * (fun x => c • T.M x) s‖ ^ 2 ≤ 0.62 * ‖Y‖ ^ 2 + 0.6001 * ∑ i, Y i T.o ^ 2
  simp only [mul_smul_comm, norm_smul, mul_pow, ← Finset.mul_sum, Real.norm_eq_abs]
  --> ⊢ |c| ^ 2 * ∑ i, ‖Y * T.M i‖ ^ 2 ≤ 0.62 * ‖Y‖ ^ 2 + 0.6001 * ∑ i, Y i T.o ^ 2
  grw [(h.cc f).1, h.quad Y, mul_add, ← mul_assoc, ← mul_assoc]; /-> ⊢ (1 + 1e-30) ^ 2 * 0.619 * ‖Y‖ ^ 2 + (1 + 1e-30) ^ 2 * 0.6 * ∑ i, Y i T.o ^ 2 ≤ … -/ gcongr <;> norm_num

lemma loewner (Y : Mat ι) : |⟪Y, Y * (T.γ * v * T.γᵀ - 1)⟫| ≤ ω * ‖Y‖ ^ 2 := by
  have w0 := h.ω0
  --> w0 : 2e-4 ≤ ω
  have w1 := h.ω1
  --> w1 : ω ≤ 1e-3
  have o : Op (T.Γ * T.E * T.Γ) (ω / 33) := .of_sq (by positivity) fun Y => by
    --> ⊢ ‖Y * (T.Γ * T.E * T.Γ)‖ ^ 2 ≤ (ω / 33) ^ 2 * ‖Y‖ ^ 2
    grw [← real_inner_self_eq_norm_sq, inner_rmul, real_inner_le_norm, mul_assoc Y, nmul Y, ← h.EE]
    --> ⊢ ‖Y‖ * (‖Y‖ * ‖T.Γ * T.E * T.Γ * (T.Γ * T.E * T.Γ)ᵀ‖) ≤ ‖T.Γ * T.E * T.Γ * (T.Γ * T.E * T.Γ)‖ * ‖Y‖ ^ 2
    simp [mul_assoc, show T.Eᵀ = T.E by simp [E, h.symm]]; /-> ⊢ ‖Y‖ * (‖Y‖ * ‖T.Γ * (T.E * (T.Γ * (T.Γ * (T.E * T.Γ))))‖) ≤ ‖T.Γ * (T.E * (T.Γ * (T.Γ * (T.E * T.Γ))))‖ * ‖Y‖ ^ 2 -/ linarith only
  have u (Y : Mat ι) : ⟪Y, Y * T.v⟫ = ‖Y * T.Fᵀ‖ ^ 2 := by rw [Tensor.v, ← mul_assoc, inner_rmul']; /-> ⊢ ⟪Y * T.Fᵀ, Y * T.Fᵀ⟫ = ‖Y * T.Fᵀ‖ ^ 2 -/ simp
  have e (X Y : Mat ι) : ∑ s, ⟪Y * c • T.M s, Y * c • T.M s * X⟫ = ⟪Y, Y * Pur.EE (c • T.M ·) (c • T.M ·) 1 X⟫ := by
    simp only [EE_one, Finset.mul_sum, inner_sum, inner_rmul, mul_assoc]
  have a (Y : Mat ι) : |∑ s, ‖Y * c • T.M s * T.Fᵀ‖ ^ 2 - ‖Y * T.Fᵀ‖ ^ 2| ≤ ω / 32.9 * ‖Y * T.Fᵀ‖ ^ 2 := by
    trans |c ^ 2 * ⟪Y * T.Fᵀ, Y * T.Fᵀ * (T.Γ * T.E * T.Γ)⟫ + (c ^ 2 - 1) * ‖Y * T.Fᵀ‖ ^ 2|
    --> ⊢ … ≤ |c ^ 2 * ⟪Y * T.Fᵀ, Y * T.Fᵀ * (T.Γ * T.E * T.Γ)⟫ + (c ^ 2 - 1) * ‖Y * T.Fᵀ‖ ^ 2|
    · simp only [← u, e, EE_scale, h.Ev]
      --> ⊢ |⟪Y, Y * (c * c) ^ 1 • (T.v + T.hat T.E)⟫ - ⟪Y, Y * T.v⟫| ≤ |… + (c ^ 2 - 1) * ⟪Y, Y * T.v⟫|
      simp [mul_add, inner_add_right, real_inner_smul_right, inner_rmul, hat, Γ, Matrix.mul_assoc, cancel h.Fγ]; /-> ⊢ |c * c * ⟪Y, Y * T.v⟫ + c * c * ⟪Y, Y * (T.γᵀ * (T.E * T.γ))⟫ - ⟪Y, Y * T.v⟫| ≤ |c ^ 2 * ⟪Y, Y * (T.γᵀ * (T.E * T.γ))⟫ + (c ^ 2 - 1) * ⟪Y, Y * T.v⟫| -/ grind
    --> ⊢ |c ^ 2 * ⟪Y * T.Fᵀ, Y * T.Fᵀ * (T.Γ * T.E * T.Γ)⟫ + (c ^ 2 - 1) * ‖Y * T.Fᵀ‖ ^ 2| ≤ ω / 32.9 * ‖Y * T.Fᵀ‖ ^ 2
    grw [abs_add_le, abs_mul, abs_mul, abs_pow, inner_le, o.2, (h.cc f).1, (h.cc f).2]
    --> ⊢ (1 + 1e-30) ^ 2 * (‖Y * T.Fᵀ‖ * (ω / 33 * ‖Y * T.Fᵀ‖)) + 3e-30 * |‖Y * T.Fᵀ‖ ^ 2| ≤ ω / 32.9 * ‖Y * T.Fᵀ‖ ^ 2
    norm_num; nlinarith only [w0, sq_nonneg ‖Y * T.Fᵀ‖]
  have b (j : ℕ) (hj : j ≤ 31) (Y : Mat ι) : |⟪Y, Y * v⟫ - ‖Y * T.Fᵀ‖ ^ 2| ≤ j * ω / 32.5 * ‖Y * T.Fᵀ‖ ^ 2 + 0.62 ^ j * 0.015 * ε * ‖Y‖ ^ 2 := by
    induction j generalizing Y with
    --> hj : 0 ≤ 31
    --> ⊢ |⟪Y, Y * v⟫ - ‖Y * T.Fᵀ‖ ^ 2| ≤ ↑0 * ω / 32.5 * ‖Y * T.Fᵀ‖ ^ 2 + 0.62 ^ 0 * 15e-3 * ε * ‖Y‖ ^ 2
    | zero => grw [← u, ← inner_sub_right, ← mul_sub, inner_le, nmul, f.θ]; simp; /-> ⊢ ‖Y‖ * (‖Y‖ * (15e-3 * ε)) ≤ 15e-3 * ε * ‖Y‖ ^ 2 -/ linarith only
    | succ j ih =>
      --> ih : j ≤ 31 → ∀ (Y : Mat ι), |⟪Y, Y * v⟫ - ‖Y * T.Fᵀ‖ ^ 2| ≤ ↑j * ω / 32.5 * ‖Y * T.Fᵀ‖ ^ 2 + 0.62 ^ j * 15e-3 * ε * ‖Y‖ ^ 2
      --> hj : j + 1 ≤ 31
      --> ⊢ |⟪Y, Y * v⟫ - ‖Y * T.Fᵀ‖ ^ 2| ≤ ↑(j + 1) * ω / 32.5 * ‖Y * T.Fᵀ‖ ^ 2 + 0.62 ^ (j + 1) * 15e-3 * ε * ‖Y‖ ^ 2
      have e0 := h.εpos
      --> e0 : 0 < ε
      have t := h.γ_top (Y * T.Fᵀ)
      --> t : ∑ i, (Y * T.Fᵀ * T.γ) i T.o ^ 2 ≤ 1.02 * ‖Y * T.Fᵀ‖ ^ 2
      rw [mul_assoc, h.Fγ, mul_one] at t
      --> t : ∑ i, Y i T.o ^ 2 ≤ 1.02 * ‖Y * T.Fᵀ‖ ^ 2
      have p : 0.62 ^ j * ε ≤ 1e-30 := by grw [pow_le_one₀, h.ε1] <;> norm_num
      grw [abs_sub_le _ (∑ s, ‖Y * c • T.M s * T.Fᵀ‖ ^ 2), a, ← f.fix 1, ← e, ← sum_sub_distrib, abs_sum_le_sum_abs, ih (by omega),
        sum_add_distrib, ← Finset.mul_sum, ← Finset.mul_sum, h.drift f Y, t, sub_le_iff_le_add.1 (le_of_abs_le (a Y))]
      --> ⊢ ↑j * ω / 32.5 * (ω / 32.9 * ‖Y * T.Fᵀ‖ ^ 2 + ‖Y * T.Fᵀ‖ ^ 2) + 0.62 ^ j * 15e-3 * ε * (0.62 * ‖Y‖ ^ 2 + 0.6001 * (1.02 * ‖Y * T.Fᵀ‖ ^ 2)) + ω / 32.9 * ‖Y * T.Fᵀ‖ ^ 2 ≤ …
      rify at hj
      --> hj : ↑j + 1 ≤ 31
      have : j * ω ≤ 0.03 := by nlinarith only [hj, w0, w1]
      push_cast
      --> ⊢ … ≤ (↑j + 1) * ω / 32.5 * ‖Y * T.Fᵀ‖ ^ 2 + …
      have w : 0.03 * ω / 32.5 / 32.9 + ω / 32.9 + 0.015 * 0.6001 * 1.02e-30 ≤ ω / 32.5 := by norm_num; /-> ⊢ 3 / 100 * ω / (65 / 2) / (329 / 10) + ω / (329 / 10) + 918153 / 100000000000000000000000000000000000000 ≤ ω / (65 / 2) -/ linarith only [w0]
      linear_combination ‖Y * T.Fᵀ‖ ^ 2 * (ω / 32.5 / 32.9 * this + 0.015 * 0.6001 * 1.02 * p + w)
  refine (le_cast (b 31 le_rfl (Y * T.γ)) ?_ rfl).trans ?_
  --> ⊢ |⟪Y, Y * (T.γ * v * T.γᵀ - 1)⟫| = |⟪Y * T.γ, Y * T.γ * v⟫ - ‖Y * T.γ * T.Fᵀ‖ ^ 2|
  · simp [mul_sub, inner_sub_right, mul_assoc, inner_rmul, cancel h.Fγ]
  --> ⊢ ↑31 * ω / 32.5 * ‖Y * T.γ * T.Fᵀ‖ ^ 2 + 0.62 ^ 31 * 15e-3 * ε * ‖Y * T.γ‖ ^ 2 ≤ ω * ‖Y‖ ^ 2
  have g := h.γ_le Y
  --> g : 1.01 * ‖Y * T.γ‖ ^ 2 ≤ 1000 / ε * ‖Y‖ ^ 2
  rw [div_mul_eq_mul_div, le_div_iff₀ h.εpos] at g
  --> g : 1.01 * ‖Y * T.γ‖ ^ 2 * ε ≤ 1000 * ‖Y‖ ^ 2
  norm_num [mul_assoc, cancel h.Fγ]; /-> ⊢ 31 * ω / (65 / 2) * ‖Y‖ ^ 2 + 51207522392169707875831929087177944268134203293 / 9313225746154785156250000000000000000000000000000000000 * (ε * ‖Y * T.γ‖ ^ 2) ≤ ω * ‖Y‖ ^ 2 -/ nlinarith only [g, w0, sq_nonneg ‖Y‖]
end Raw

structure Frame (T T' : Tensor ι) (ε ω c : ℝ) (U W : Mat ι) : Prop extends Tiny T' ε where
  raw : Raw T ε ω
  fx : Fix T ε c T'.v
  UW : Uᵀ * W = 1
  eq : T'.F = U * T.F ∧ T'.γ = W * T.γ ∧ T'.o = T.o ∧ ∀ s, T'.C s = c • (U * T.C s * Uᵀ)
  nU : Op U 1.0006
  nW : Op W 1.0006
  nG : Op (U - W) (1.0006 * ω)

theorem Raw.exists_frame (h : Raw T ε ω) : ∃ T' c U W, Frame T T' ε ω c U W := by
  obtain ⟨c, v, f⟩ := h.exists_fix
  --> c : ℝ;  v : Mat ι;  f : Fix T ε c v
  have a := h.loewner f
  --> a : ∀ (Y : Mat ι), |⟪Y, Y * (T.γ * v * T.γᵀ - 1)⟫| ≤ ω * ‖Y‖ ^ 2
  have b (Y) := abs_le.1 ((a Y).trans (mul_le_mul_of_nonneg_right h.ω1 (sq_nonneg _)))
  --> b : ∀ (Y : Mat ι), -(1e-3 * ‖Y‖ ^ 2) ≤ ⟪Y, Y * (T.γ * v * T.γᵀ - 1)⟫ ∧ ⟪Y, Y * (T.γ * v * T.γᵀ - 1)⟫ ≤ 1e-3 * ‖Y‖ ^ 2
  simp only [mul_sub, inner_sub_right, mul_one, real_inner_self_eq_norm_sq] at b
  --> b : ∀ (Y : Mat ι), -(1e-3 * ‖Y‖ ^ 2) ≤ ⟪Y, Y * (T.γ * v * T.γᵀ)⟫ - ‖Y‖ ^ 2 ∧ ⟪Y, Y * (T.γ * v * T.γᵀ)⟫ - ‖Y‖ ^ 2 ≤ 1e-3 * ‖Y‖ ^ 2
  have e0 := h.εpos
  --> e0 : 0 < ε
  obtain ⟨l, F, γ, l0, FF, Fγ, rfl⟩ := exists_root (h.v_T f) (a := 2 * ‖T.γ‖ ^ 2) (by positivity) fun Y => by
    --> Y : Mat ι  ⊢ ‖Y‖ ^ 2 ≤ 2 * ‖T.γ‖ ^ 2 * ⟪Y, Y * v⟫
    have := (b (Y * T.Fᵀ)).1
    --> this : -(1e-3 * ‖Y * T.Fᵀ‖ ^ 2) ≤ ⟪Y * T.Fᵀ, Y * T.Fᵀ * (T.γ * v * T.γᵀ)⟫ - ‖Y * T.Fᵀ‖ ^ 2
    have g := nmul (Y * T.Fᵀ) T.γ
    --> g : ‖Y * T.Fᵀ * T.γ‖ ≤ ‖Y * T.Fᵀ‖ * ‖T.γ‖
    simp [inner_rmul, mul_assoc, cancel h.Fγ] at this g
    --> this : ‖Y * T.Fᵀ‖ ^ 2 ≤ ⟪Y, Y * v⟫ + 1e-3 * ‖Y * T.Fᵀ‖ ^ 2;  g : ‖Y‖ ≤ ‖Y * T.Fᵀ‖ * ‖T.γ‖
    grw [g]; /-> ⊢ (‖Y * T.Fᵀ‖ * ‖T.γ‖) ^ 2 ≤ 2 * ‖T.γ‖ ^ 2 * ⟪Y, Y * v⟫ -/ nlinarith only [this, sq_nonneg ‖T.γ‖, sq_nonneg ‖Y * T.Fᵀ‖]
  --> l : ι → ℝ;  F γ : Mat ι;  l0 : ∀ (i : ι), 0 < l i;  FF : diagonal l = F * Fᵀ;  Fγ : Fᵀ * γ = 1
  --> f : Fix T ε c (Fᵀ * F);  a : ∀ (Y : Mat ι), |⟪Y, Y * (T.γ * (Fᵀ * F) * T.γᵀ - 1)⟫| ≤ ω * ‖Y‖ ^ 2
  --> b : ∀ (Y : Mat ι), -(1e-3 * ‖Y‖ ^ 2) ≤ ⟪Y, Y * (T.γ * (Fᵀ * F) * T.γᵀ)⟫ - ‖Y‖ ^ 2 ∧ ⟪Y, Y * (T.γ * (Fᵀ * F) * T.γᵀ)⟫ - ‖Y‖ ^ 2 ≤ 1e-3 * ‖Y‖ ^ 2
  obtain ⟨U, rfl⟩ : ∃ U, U * T.F = F := ⟨F * T.γᵀ, by simp [mul_assoc, cancel h.Fγ]⟩
  obtain ⟨W, rfl⟩ : ∃ W, W * T.γ = γ := ⟨γ * T.Fᵀ, by simp [mul_assoc, cancel h.Fγ]⟩
  have UW : Uᵀ * W = 1 := by simpa [mul_assoc, cancel h.Fγ] using congrArg (T.γ * · * T.Fᵀ) Fγ
  rw [show T.γ * ((U * T.F)ᵀ * (U * T.F)) * T.γᵀ = Uᵀ * U by simp [mul_assoc, cancel h.Fγ]] at a b
  --> a : ∀ (Y : Mat ι), |⟪Y, Y * (Uᵀ * U - 1)⟫| ≤ ω * ‖Y‖ ^ 2
  --> b : ∀ (Y : Mat ι), -(1e-3 * ‖Y‖ ^ 2) ≤ ⟪Y, Y * (Uᵀ * U)⟫ - ‖Y‖ ^ 2 ∧ ⟪Y, Y * (Uᵀ * U)⟫ - ‖Y‖ ^ 2 ≤ 1e-3 * ‖Y‖ ^ 2
  simp only [← mul_assoc, inner_rmul' _ U, real_inner_self_eq_norm_sq] at b
  --> b : ∀ (Y : Mat ι), -(1e-3 * ‖Y‖ ^ 2) ≤ ‖Y * Uᵀ‖ ^ 2 - ‖Y‖ ^ 2 ∧ ‖Y * Uᵀ‖ ^ 2 - ‖Y‖ ^ 2 ≤ 1e-3 * ‖Y‖ ^ 2
  have nU : Op Uᵀ 1.0006 := .of_sq (by norm_num) fun Y => by linarith only [b Y, sq_nonneg ‖Y‖]
  have nW : Op W 1.0006 := .of_sq (by norm_num) fun Y => by
    --> Y : Mat ι  ⊢ ‖Y * W‖ ^ 2 ≤ 1.0006 ^ 2 * ‖Y‖ ^ 2
    have := (b (Y * W)).1
    --> this : -(1e-3 * ‖Y * W‖ ^ 2) ≤ ‖Y * W * Uᵀ‖ ^ 2 - ‖Y * W‖ ^ 2
    simp [mul_assoc, cancel UW] at this; /-> this : ‖Y * W‖ ^ 2 ≤ ‖Y‖ ^ 2 + 1e-3 * ‖Y * W‖ ^ 2 -/ linarith only [this, sq_nonneg ‖Y‖]
  let T' : Tensor ι := ⟨fun s => c • (U * T.C s * Uᵀ), l, U * T.F, W * T.γ, T.o, 1000 / ε⟩
  have m : T'.M = (c • T.M ·) := by funext; /-> x✝² : Bool;  x✝¹ x✝ : ι  ⊢ T'.M x✝² x✝¹ x✝ = (c • T.M x✝²) x✝¹ x✝ -/ simp [T', M, mul_assoc, cancel UW]
  refine ⟨T', c, U, W, ⟨⟨m ▸ f.toGap, by simp [T', h.symm, mul_assoc], l0, h.card, FF, Fγ, m ▸ h.drift f, h.v_top f, fun Y => ?_, fun Y => ?_, ?_⟩,
    by linarith only [h.ε0], h.ε1, by simp [T', e0.ne']⟩, h, f, UW, by simp [T'], nU.T, nW, by linarith only [h.ω0], fun Y => ?_⟩
  --> Y : Mat ι  ⊢ ‖Y * T'.γ‖ ^ 2 ≤ T'.gm * ‖Y‖ ^ 2
  all_goals try simp only [T', ← mul_assoc]
  --> ⊢ ‖Y * W * T.γ‖ ^ 2 ≤ 1000 / ε * ‖Y‖ ^ 2
  · have := h.γ_le (Y * W)
    --> this : 1.01 * ‖Y * W * T.γ‖ ^ 2 ≤ 1000 / ε * ‖Y * W‖ ^ 2
    grw [nW.2] at this; /-> this : 1.01 * ‖Y * W * T.γ‖ ^ 2 ≤ 1000 / ε * (1.0006 * ‖Y‖) ^ 2 -/ linarith only [this, show 0 ≤ 1000 / ε * ‖Y‖ ^ 2 by positivity]
  --> ⊢ ∑ x, (Y * W * T.γ) x T.o ^ 2 ≤ 1.05 * ‖Y‖ ^ 2
  · grw [h.γ_top, nW.2]; /-> ⊢ 1.02 * (1.0006 * ‖Y‖) ^ 2 ≤ 1.05 * ‖Y‖ ^ 2 -/ linarith only [sq_nonneg ‖Y‖]
  --> ⊢ 1000 / ε ≤ 2e47
  · grw [← h.ε0]; /-> ⊢ 1000 / 1e-44 ≤ 2e47 -/ norm_num
  --> Y : Mat ι  ⊢ ‖Y * (U - W)‖ ≤ 1.0006 * ω * ‖Y‖
  have o := Op.of_quad (by simp) (by linarith only [h.ω0]) a
  --> o : Op (Uᵀ * U - 1) ω
  have := o.1
  --> this : 0 ≤ ω
  grw [show Y * (U - W) = Y * W * (Uᵀ * U - 1) by simp [mul_sub, mul_assoc, cancel UW], o.2, nW.2]; /-> ⊢ ω * (1.0006 * ‖Y‖) ≤ 1.0006 * ω * ‖Y‖ -/ linarith only

end Pur

end
end

section -- P.Ring

/-! The energy of a matrix product state on the ring, and its derivative. A pair is a value and a derivative. -/
noncomputable section
namespace Pur
open Finset Matrix RealInnerProductSpace Problem

variable {ι : Type} [Fintype ι] [DecidableEq ι] {M M' : Site ι} {v v' : Mat ι} {k k' : Bool → Bool → ℝ} {a b c e α μ : ℝ}

macro "gr " "[" ts:term,* "]" l:(Lean.Parser.Tactic.location)? : tactic => do
  let a ← ts.getElems.mapM fun t => `(tactic| grw [$t:term] $l ?)
  `(tactic| repeat first $[| $a:tactic]*)

abbrev Jet (ι : Type) := Mat ι × Mat ι
def KK (k : Bool → Bool → ℝ) (N M : Site ι) (X : Mat ι) := ∑ s, ∑ t, k s t • (N s * X * (M t)ᵀ)
def dk (k : Bool → Bool → ℝ) (M M' : Site ι) (x : Jet ι) : Jet ι := (KK k M M x.1, KK k M' M x.1 + KK k M M' x.1 + KK k M M x.2)
def dip (α : ℝ) (x y : Jet ι) := α * ⟪x.1, y.1⟫ + ⟪x.2, y.1⟫ + ⟪x.1, y.2⟫
@[simp] def kE (s t : Bool) : ℝ := if s = t then 1 else 0
@[simp] def kD (s t : Bool) : ℝ := if s = t then Z s else 0
@[simp] def kX (e : ℝ) (s t : Bool) : ℝ := if s = t then -(Z s / 20 + e) else -(6 / 5)

lemma KK_E (N M : Site ι) : KK kE N M = EE N M 1 := by funext; /-> x✝² : Mat ι;  x✝¹ x✝ : ι  ⊢ KK kE N M x✝² x✝¹ x✝ = EE N M 1 x✝² x✝¹ x✝ -/ simp [KK, EE_one]
lemma KK_sub (X Y) : KK k M M' (X - Y) = KK k M M' X - KK k M M' Y := by simp only [KK, mul_sub, sub_mul, smul_sub, sum_sub_distrib]
lemma dk_sub (x y) : dk k M M' (x - y) = dk k M M' x - dk k M M' y := by simp [dk, KK_sub]; /-> ⊢ KK k M' M x.1 - KK k M' M y.1 + (KK k M M' x.1 - KK k M M' y.1) + (KK k M M x.2 - KK k M M y.2) = KK k M' M x.1 + KK k M M' x.1 + KK k M M x.2 - (KK k M' M y.1 + KK k M M' y.1 + KK k M M y.2) -/ abel
lemma dip_comm (α) (x y : Jet ι) : dip α x y = dip α y x := by simp only [dip, real_inner_comm]; /-> ⊢ α * ⟪x.1, y.1⟫ + ⟪y.1, x.2⟫ + ⟪x.1, y.2⟫ = α * ⟪x.1, y.1⟫ + ⟪x.1, y.2⟫ + ⟪y.1, x.2⟫ -/ ring
lemma dip_lin (x y z : Jet ι) : dip α x (y + z) = dip α x y + dip α x z ∧ dip α x (y - z) = dip α x y - dip α x z ∧ dip α (x - y) z = dip α x z - dip α y z := by
  simp [dip, inner_add_right, inner_sub_right, inner_sub_left]; and_intros <;> ring
lemma dk_symm (h : ∀ s, (M s)ᵀ = M s) (h' : ∀ s, (M' s)ᵀ = M' s) (α k x y) :
    dip α x (dk k M M' y) = dip α y (dk k M M' x) := by
  have a {M N : Site ι} (h : ∀ s, (M s)ᵀ = M s) (h' : ∀ s, (N s)ᵀ = N s) (X Y) : ⟪X, KK k M N Y⟫ = ⟪Y, KK k M N X⟫ := by
    simp only [KK, inner_sum, real_inner_smul_right]
    --> ⊢ ∑ x, ∑ x_1, k x x_1 * ⟪X, M x * Y * (N x_1)ᵀ⟫ = ∑ x, ∑ x_1, k x x_1 * ⟪Y, M x * X * (N x_1)ᵀ⟫
    congr! 3; rw [inner_rmul', inner_lmul', real_inner_comm]; /-> x✝¹ : Bool;  a✝¹ : x✝¹ ∈ univ;  x✝ : Bool;  a✝ : x✝ ∈ univ  ⊢ ⟪Y, (M x✝¹)ᵀ * (X * (N x✝)ᵀᵀ)⟫ = ⟪Y, M x✝¹ * X * (N x✝)ᵀ⟫ -/ simp [h, h', mul_assoc]
  simp only [dip, dk, inner_add_right, a h h _ y.1, a h h _ y.2, a h h' _ y.1, a h' h _ y.1]; /-> ⊢ α * ⟪y.1, KK k M M x.1⟫ + ⟪y.1, KK k M M x.2⟫ + (⟪y.1, KK k M' M x.1⟫ + ⟪y.1, KK k M M' x.1⟫ + ⟪y.2, KK k M M x.1⟫) = α * ⟪y.1, KK k M M x.1⟫ + ⟪y.2, KK k M M x.1⟫ + (⟪y.1, KK k M' M x.1⟫ + ⟪y.1, KK k M M' x.1⟫ + ⟪y.1, KK k M M x.2⟫) -/ ring
lemma KK_le (hk : ∑ s, ∑ t, |k s t| ≤ c) (h : ∀ s, Op (M s) a) (h' : ∀ s, Op (M' s) b) (X) : ‖KK k M M' X‖ ≤ c * (a * b * ‖X‖) := by
  have := (h true).1
  --> this : 0 ≤ a
  have := (h' true).1
  --> this : 0 ≤ b
  grw [← hk, KK, norm_sum_le, norm_sum_le]
  --> ⊢ ∑ i, ∑ i_1, ‖k i i_1 • (M i * X * (M' i_1)ᵀ)‖ ≤ (∑ s, ∑ t, |k s t|) * (a * b * ‖X‖)
  simp only [norm_smul, Finset.sum_mul]; grw [(h _).both (h' _)]; /-> ⊢ ∑ x, ∑ x_1, ‖k x x_1‖ * (a * b * ‖X‖) ≤ ∑ x, ∑ i, |k x i| * (a * b * ‖X‖) -/ rfl
lemma kE_le : ∑ s, ∑ t, |kE s t| ≤ 2 := by norm_num
lemma kD_le : ∑ s, ∑ t, |kD s t| ≤ 2 := by norm_num
lemma kX_le (h : |e| ≤ 1.44) : ∑ s, ∑ t, |kX e s t| ≤ 5.4 := by simp; /-> ⊢ |-e + -20⁻¹| + |6 / 5| + (|6 / 5| + |-e + -(-1 / 20)|) ≤ 5.4 -/ grind

lemma dpr_append (u w) : dpr M M' (u ++ w) = dpr M M' u * pr M w + pr M u * dpr M M' w := by
  induction u <;> simp [*, mul_add, add_mul, mul_assoc, add_assoc]
def dE (M M' : Site ι) (n : ℕ) : Mat ι → Mat ι := (fun V => ∑ w ∈ words n, dpr M M' w * V * (pr M w)ᵀ) + fun V => ∑ w ∈ words n, pr M w * V * (dpr M M' w)ᵀ

def form (n : ℕ) (k k' : Bool → Bool → ℝ) (χ χ' : List Bool → ℝ) :=
  ∑ s, ∑ s', k s s' * ∑ t, ∑ t', k' t t' * ∑ w ∈ words n, χ ([s, t] ++ w) * χ' ([s', t'] ++ w)
lemma form_eq (n χ χ') : 2 * ip (n + 2) χ χ' = form n kE kE χ' χ + form n kE kE χ χ' ∧
    2 * hm (n + 2) e χ χ' = form n (kX e) kE χ' χ + form n (kX e) kE χ χ' - (form n kD kD χ' χ + form n kD kD χ χ') := by
  simp only [hm, ip, form, sum_succ, Fintype.sum_bool, Finset.mul_sum, ← sum_add_distrib, ← sum_sub_distrib]
  constructor <;> exact sum_congr rfl fun _ _ => by simp [hloc]; ring

namespace Gap
variable (h : Gap M v) (m : ∀ s, ‖M s‖ ≤ 1e4) (m' : ∀ s, ‖M' s‖ ≤ 1e4) (M'_T : ∀ s, (M' s)ᵀ = M' s) (o : ⟪v, v'⟫ = 0) (nv : ‖v'‖ ≤ 1e4)
  (ev : (dk kE M M' (v, v')).2 = v' + μ • v)
include h m m' M'_T o nv ev

lemma mix' (n V) : ‖dE M M' n V - ((n * μ) • ⟪v, V⟫ • v + ⟪v', V⟫ • v + ⟪v, V⟫ • v')‖ ≤ 0.94 ^ n * 1e11 * ‖V‖ := by
  induction n generalizing V with
  | zero =>
    --> ⊢ ‖dE M M' 0 V - ((↑0 * μ) • ⟪v, V⟫ • v + ⟪v', V⟫ • v + ⟪v, V⟫ • v')‖ ≤ 0.94 ^ 0 * 1e11 * ‖V‖
    grw [norm_sub_le, norm_add₃_le]; simp [dE, norm_smul]
    --> ⊢ |⟪v', V⟫| * ‖v‖ + |⟪v, V⟫| * ‖v'‖ ≤ 1e11 * ‖V‖
    grw [inner_le, inner_le, h.unit, nv]; /-> ⊢ 1e4 * ‖V‖ * 1 + 1 * ‖V‖ * 1e4 ≤ 1e11 * ‖V‖ -/ linarith only [norm_nonneg V]
  | succ n ih =>
    --> ih : ∀ (V : Mat ι), ‖dE M M' n V - ((↑n * μ) • ⟪v, V⟫ • v + ⟪v', V⟫ • v + ⟪v, V⟫ • v')‖ ≤ 0.94 ^ n * 1e11 * ‖V‖
    --> ⊢ ‖dE M M' (n + 1) V - ((↑(n + 1) * μ) • ⟪v, V⟫ • v + ⟪v', V⟫ • v + ⟪v, V⟫ • v')‖ ≤ 0.94 ^ (n + 1) * 1e11 * ‖V‖
    have a : dE M M' (n + 1) V = dE M M' n (EE M M 1 V) + EE M M n (KK kE M' M V + KK kE M M' V) := by
      simp only [dE, Pi.add_apply, EE_one]
      --> ⊢ ∑ w ∈ words (n + 1), dpr M M' w * V * (pr M w)ᵀ + ∑ w ∈ words (n + 1), pr M w * V * (dpr M M' w)ᵀ = ∑ w ∈ words n, (dpr M M' w * ∑ s, M s * V * (M s)ᵀ) * (pr M w)ᵀ + ∑ w ∈ words n, (pr M w * ∑ s, M s * V * (M s)ᵀ) * (dpr M M' w)ᵀ + …
      simp only [EE, sum_snoc, ← sum_add_distrib]
      --> ⊢ ∑ x ∈ words n, ∑ x_1, (dpr M M' (x ++ [x_1]) * V * (pr M (x ++ [x_1]))ᵀ + pr M (x ++ [x_1]) * V * (dpr M M' (x ++ [x_1]))ᵀ) = ∑ x ∈ words n, ((dpr M M' x * ∑ s, M s * V * (M s)ᵀ) * (pr M x)ᵀ + (pr M x * ∑ s, M s * V * (M s)ᵀ) * (dpr M M' x)ᵀ + pr M x * (KK kE M' M V + KK kE M M' V) * (pr M x)ᵀ)
      exact sum_congr rfl fun _ _ => by simp [dpr_append, KK]; /-> x✝¹ : List Bool;  x✝ : x✝¹ ∈ words n  ⊢ (long) -/ noncomm_ring
    have b (n) : dE M M' n v = (n * μ) • v + v' - EE M M n v' := by
      induction n with
      --> ih : ∀ (V : Mat ι), ‖dE M M' n V - ((↑n * μ) • ⟪v, V⟫ • v + ⟪v', V⟫ • v + ⟪v, V⟫ • v')‖ ≤ 0.94 ^ n * 1e11 * ‖V‖
      --> a : dE M M' (n + 1) V = dE M M' n (EE M M 1 V) + EE M M n (KK kE M' M V + KK kE M M' V)
      --> ⊢ dE M M' 0 v = (↑0 * μ) • v + v' - EE M M 0 v'
      | zero => simp [dE]
      | succ n ih =>
        --> ih : dE M M' n v = (↑n * μ) • v + v' - EE M M n v'
        --> ⊢ dE M M' (n + 1) v = (↑(n + 1) * μ) • v + v' - EE M M (n + 1) v'
        trans (dk kE M M' (EE M M n v, dE M M' n v)).2
        --> ⊢ dE M M' (n + 1) v = (dk kE M M' (EE M M n v, dE M M' n v)).2
        · simp only [dE, Pi.add_apply, dk, KK, EE, sum_succ, Fintype.sum_bool, Finset.mul_sum, Finset.sum_mul, smul_sum, ← sum_add_distrib]
          exact sum_congr rfl fun _ _ => by simp; noncomm_ring
        --> ⊢ (dk kE M M' (EE M M n v, dE M M' n v)).2 = (↑(n + 1) * μ) • v + v' - EE M M (n + 1) v'
        simp only [dk, KK_E, h.fix, ih, EE_sub, EE_plus, EE_smul, add_comm n, EE_add] at ev ⊢
        --> ev : EE M' M 1 v + EE M M' 1 v + EE M M 1 v' = v' + μ • v
        --> ⊢ EE M' M 1 v + EE M M' 1 v + ((↑n * μ) • v + EE M M 1 v' - EE M M 1 (EE M M n v')) = (↑(1 + n) * μ) • v + v' - EE M M 1 (EE M M n v')
        linear_combination (norm := (push_cast; module)) ev
    have c := dk_symm h.M_T M'_T 0 kE (v, v') (V, 0)
    --> c : dip 0 (v, v') (dk kE M M' (V, 0)) = dip 0 (V, 0) (dk kE M M' (v, v'))
    rw [dip, dip, ev] at c
    --> c : 0 * ⟪(v, v').1, (dk kE M M' (V, 0)).1⟫ + ⟪(v, v').2, (dk kE M M' (V, 0)).1⟫ + ⟪(v, v').1, (dk kE M M' (V, 0)).2⟫ = 0 * ⟪(V, 0).1, (dk kE M M' (v, v')).1⟫ + ⟪(V, 0).2, (dk kE M M' (v, v')).1⟫ + ⟪(V, 0).1, v' + μ • v⟫
    simp [dk, KK_E M M, show EE M M 1 0 = 0 by simp [EE], inner_add_right V, real_inner_smul_left, ← real_inner_comm V] at c
    --> c : ⟪v', EE M M 1 V⟫ + ⟪v, KK kE M' M V + KK kE M M' V⟫ = ⟪v', V⟫ + μ * ⟪v, V⟫
    have d (X) (c : ℝ) : dE M M' n (X - c • v) = dE M M' n X - c • dE M M' n v := by simp [dE, mul_sub, sub_mul, smul_sum]; /-> ⊢ ∑ x ∈ words n, dpr M M' x * X * (pr M x)ᵀ - ∑ x ∈ words n, c • (dpr M M' x * v * (pr M x)ᵀ) + (∑ x ∈ words n, pr M x * X * (dpr M M' x)ᵀ - ∑ x ∈ words n, c • (pr M x * v * (dpr M M' x)ᵀ)) = ∑ w ∈ words n, dpr M M' w * X * (pr M w)ᵀ + ∑ w ∈ words n, pr M w * X * (dpr M M' w)ᵀ - (∑ x ∈ words n, c • (dpr M M' x * v * (pr M x)ᵀ) + ∑ x ∈ words n, c • (pr M x * v * (dpr M M' x)ᵀ)) -/ abel
    have f := norm_sub_le_of_le (norm_add_le_of_le (ih (EE M M 1 V - ⟪v, V⟫ • v)) (h.mix n (KK kE M' M V + KK kE M M' V)))
      (norm_smul_le ⟪v, V⟫ (EE M M n v' - ⟪v, v'⟫ • v))
    --> f : ‖dE M M' n (EE M M 1 V - ⟪v, V⟫ • v) - ((↑n * μ) • ⟪v, EE M M 1 V - ⟪v, V⟫ • v⟫ • v + ⟪v', EE M M 1 V - ⟪v, V⟫ • v⟫ • v + ⟪v, EE M M 1 V - ⟪v, V⟫ • v⟫ • v') + (EE M M n (KK kE M' M V + KK kE M M' V) - ⟪v, KK kE M' M V + KK kE M M' V⟫ • v) - ⟪v, V⟫ • (EE M M n v' - ⟪v, v'⟫ • v)‖ ≤ 0.94 ^ n * 1e11 * ‖EE M M 1 V - ⟪v, V⟫ • v‖ + 0.93 ^ n * ‖KK kE M' M V + KK kE M M' V‖ + ‖⟪v, V⟫‖ * ‖EE M M n v' - ⟪v, v'⟫ • v‖
    refine (le_cast f (congrArg _ ?_) rfl).trans ?_
    --> ⊢ … = dE M M' n (EE M M 1 V - ⟪v, V⟫ • v) - ((↑n * μ) • ⟪v, EE M M 1 V - ⟪v, V⟫ • v⟫ • v + ⟪v', EE M M 1 V - ⟪v, V⟫ • v⟫ • v + ⟪v, EE M M 1 V - ⟪v, V⟫ • v⟫ • v') + (EE M M n (KK kE M' M V + KK kE M M' V) - ⟪v, KK kE M' M V + KK kE M M' V⟫ • v) - ⟪v, V⟫ • (EE M M n v' - ⟪v, v'⟫ • v)
    · simp [a, d, b, eq_sub_of_add_eq' c, inner_sub_right, real_inner_smul_right, h.inner_EE, h.unit, o, real_inner_comm v v']; /-> ⊢ dE M M' n (EE M M 1 V) + … - (((↑n + 1) * μ) • ⟪v, V⟫ • v + ⟪v', V⟫ • v + ⟪v, V⟫ • v') = dE M M' n (EE M M 1 V) - ⟪v, V⟫ • ((↑n * μ) • v + v' - EE M M n v') - ⟪v', EE M M 1 V⟫ • v + (EE M M n (KK kE M' M V + KK kE M M' V) - (⟪v', V⟫ + μ * ⟪v, V⟫ - ⟪v', EE M M 1 V⟫) • v) - ⟪v, V⟫ • EE M M n v' -/ module
    --> ⊢ 0.94 ^ n * 1e11 * ‖EE M M 1 V - ⟪v, V⟫ • v‖ + 0.93 ^ n * ‖KK kE M' M V + KK kE M M' V‖ + ‖⟪v, V⟫‖ * ‖EE M M n v' - ⟪v, v'⟫ • v‖ ≤ 0.94 ^ (n + 1) * 1e11 * ‖V‖
    grw [h.mix, h.mix, norm_inner_le_norm, h.unit, nv, norm_add_le, KK_le kE_le (.of_le <| m ·) (.of_le <| m' ·), KK_le kE_le (.of_le <| m' ·) (.of_le <| m ·),
      show (0.93 : ℝ) ^ n ≤ 0.94 ^ n by gcongr; norm_num, pow_succ _ n]
    --> ⊢ 0.94 ^ n * 1e11 * (0.93 ^ 1 * ‖V‖) + 0.94 ^ n * (2 * (1e4 * 1e4 * ‖V‖) + 2 * (1e4 * 1e4 * ‖V‖)) + 1 * ‖V‖ * (0.94 ^ n * 1e4) ≤ 0.94 ^ n * 0.94 * 1e11 * ‖V‖
    linarith only [show 0 ≤ 0.94 ^ n * ‖V‖ by positivity]

lemma form_le (card : Fintype.card ι ≤ 4800) {n} (hn : 10000 ≤ n) (hk : ∑ s, ∑ t, |k s t| ≤ a) (hk' : ∑ s, ∑ t, |k' s t| ≤ b) (α) {χ χ'}
    (hχ : ∀ w, χ w = trace (pr M w)) (hχ' : ∀ w, χ' w = trace (dpr M M' w)) : |α * form n k k' χ χ + form n k k' χ' χ + form n k k' χ χ' -
      dip (α + n * μ) (dk k M M' (v, v')) (dk k' M M' (v, v'))| ≤ a * (b * ((|α| + 1) * 1e-100)) := by
  have s {k : Bool → Bool → ℝ} {a c} (hk : ∑ s, ∑ t, |k s t| ≤ a) {f : Bool → Bool → ℝ} (h : ∀ s t, |f s t| ≤ c) : |∑ s, ∑ t, k s t * f s t| ≤ a * c := by
    have := (abs_nonneg _).trans (h true true)
    --> this : 0 ≤ c
    grw [← hk, abs_sum_le_sum_abs, abs_sum_le_sum_abs]; simp only [abs_mul, Finset.sum_mul]; /-> ⊢ ∑ x, ∑ x_1, |k x x_1| * |f x x_1| ≤ ∑ x, ∑ i, |k x i| * c -/ grw [h]
  have g (X Y) := (h.gram card n X Y).trans (c := 1e-130 * (‖X‖ * ‖Y‖)) (by grw [pow_small (b := 1e-200) 100 100 hn (by norm_num)]; gcongr; /-> X Y : Matrix ι ι ℝ  ⊢ 4800 ^ 2 * 1e-200 ≤ 1e-130 -/ norm_num)
  --> g : ∀ (X Y : Matrix ι ι ℝ), |∑ w ∈ words n, (pr M w * X).trace * (pr M w * Y).trace - ⟪vᵀ * X * v, Y⟫| ≤ 1e-130 * (‖X‖ * ‖Y‖)
  have g' (X Y) := (close_le card X Y (g := (n * μ) • (⟪v, ·⟫ • v) + (⟪v', ·⟫ • v) + (⟪v, ·⟫ • v')) (by positivity) (h.mix' m m' M'_T o nv ev n)).trans
    (c := 1e-130 * (‖X‖ * ‖Y‖)) (by grw [pow_small (b := 1e-200) 100 100 hn (by norm_num)]; gcongr; /-> X Y : Mat ι  ⊢ 4800 ^ 2 * (1e-200 * 1e11) ≤ 1e-130 -/ norm_num)
  --> g' : ∀ (X Y : Mat ι), |(close X Y) (dE M M' n) - (close X Y) ((((↑n * μ) • fun x => ⟪v, x⟫ • v) + fun x => ⟪v', x⟫ • v) + fun x => ⟪v, x⟫ • v')| ≤ 1e-130 * (‖X‖ * ‖Y‖)
  simp only [dE, map_add, map_smul, close_mul, close_rank] at g'
  --> g' : ∀ (X Y : Mat ι), |∑ i ∈ words n, (dpr M M' i * X).trace * (pr M i * Y).trace + ∑ i ∈ words n, (pr M i * X).trace * (dpr M M' i * Y).trace - ((↑n * μ) • ⟪vᵀ * X * v, Y⟫ + ⟪v'ᵀ * X * v, Y⟫ + ⟪vᵀ * X * v', Y⟫)| ≤ 1e-130 * (‖X‖ * ‖Y‖)
  have p {x y a b : ℝ} (h : |x| ≤ a) (g : |y| ≤ b) : |x + y| ≤ a + b := by grw [abs_add_le, h, g]
  have q {x a : ℝ} (h : |x| ≤ a) : |α * x| ≤ |α| * a := by grw [abs_mul, h]
  have r (X Y X' Y') := p (p (p (q (g X Y)) (g X' Y)) (g X Y')) (g' X Y)
  refine le_cast (s hk fun x x' => s hk' fun t t' => (r (M x * M t) (M x' * M t') (M' x * M t + M x * M' t) (M' x' * M t' + M x' * M' t')).trans ?_) (congrArg _ ?_) rfl
  --> x x' t t' : Bool
  --> ⊢ |α| * (1e-130 * (‖M x * M t‖ * ‖M x' * M t'‖)) + 1e-130 * (‖M' x * M t + M x * M' t‖ * ‖M x' * M t'‖) + 1e-130 * (‖M x * M t‖ * ‖M' x' * M t' + M x' * M' t'‖) + 1e-130 * (‖M x * M t‖ * ‖M x' * M t'‖) ≤ (|α| + 1) * 1e-100
  · gr [norm_add_le, nmul, m, m']
    --> ⊢ |α| * (1e-130 * (1e4 * 1e4 * (1e4 * 1e4))) + 1e-130 * ((1e4 * 1e4 + 1e4 * 1e4) * (1e4 * 1e4)) + 1e-130 * (1e4 * 1e4 * (1e4 * 1e4 + 1e4 * 1e4)) + 1e-130 * (1e4 * 1e4 * (1e4 * 1e4)) ≤ (|α| + 1) * 1e-100
    linarith only [abs_nonneg α]
  have c (a b A B C D : Mat ι) : ⟪bᵀ * (A * B) * a, C * D⟫ = ⟪Aᵀ * b * C, B * a * Dᵀ⟫ := by
    rw [inner_rmul', real_inner_comm, mul_assoc Aᵀ, inner_lmul Aᵀ, inner_lmul b]; /-> ⊢ ⟪C, bᵀ * (A * B) * a * Dᵀ⟫ = ⟪C, bᵀ * (Aᵀᵀ * (B * a * Dᵀ))⟫ -/ simp [mul_assoc]
  have d (A B C D : Site ι) (X Y) : ⟪KK k A B X, KK k' C D Y⟫ = ∑ s, ∑ s', k s s' * ∑ t, ∑ t', k' t t' * ⟪A s * X * (B s')ᵀ, C t * Y * (D t')ᵀ⟫ := by
    simp only [KK, sum_inner, real_inner_smul_left]; /-> ⊢ ∑ x, ∑ x_1, k x x_1 * ⟪A x * X * (B x_1)ᵀ, ∑ s, ∑ t, k' s t • (C s * Y * (D t)ᵀ)⟫ = … -/ simp only [inner_sum, real_inner_smul_right]
  have l (k : Bool → Bool → ℝ) (f : Bool → Bool → ℝ) (a) : a * ∑ s, ∑ t, k s t * f s t = ∑ s, ∑ t, k s t * (a * f s t) := by
    simp only [Finset.mul_sum, mul_left_comm]
  simp only [dip, dk, form, inner_add_left, inner_add_right, d, l _ _ α, l _ _ (α + _), ← sum_add_distrib, ← sum_sub_distrib, ← mul_add (k _ _),
    ← mul_sub (k _ _), ← mul_add (k' _ _), ← mul_sub (k' _ _)]
  congr! 6 with s _ s' _ t _ t' _
  --> s : Bool;  a✝³ : s ∈ univ;  s' : Bool;  a✝² : s' ∈ univ;  t : Bool;  a✝¹ : t ∈ univ;  t' : Bool
  --> a✝ : t' ∈ univ  ⊢ (long)
  simp only [hχ, hχ', pr_append, dpr_append, trace_add, trace_mul_comm (pr M [_, _]), trace_mul_comm (dpr M M' [_, _])]
  simp [mul_add, add_mul, inner_add_left, inner_add_right, c, h.M_T, M'_T, sum_add_distrib]; ring

end Gap
end Pur

end
end

section -- P.Phi

/-! The numerical hypotheses, and the terms that involve only the matrix product state. -/
noncomputable section
namespace Pur
open Finset Matrix RealInnerProductSpace Problem Tensor Adjoint

variable {ι : Type} [Fintype ι] [DecidableEq ι]

def Adjoint.hatd (A : Adjoint ι) (B : Jet ι) : Jet ι := (A.hat B.1, A.hat (B.2 - (2⁻¹ : ℝ) • (A.P * A.Γ * B.1 + B.1 * A.Γ * A.P)))
def Adjoint.M' (A : Adjoint ι) (s) := (A.hatd (A.C s, A.C' s)).2

/-- `H` is the Hamiltonian of a half chain, and `S` its last spin. -/
structure Data (ι : Type) extends A : Adjoint ι where
  (H S : Jet ι)
  J : Mat ι

namespace Data
variable (D : Data ι)
def sw (A : Jet ι) : Jet ι := (D.Ψ * A.1 * D.Ψ, D.P * A.1 * D.Ψ + D.Ψ * A.2 * D.Ψ + D.Ψ * A.1 * D.P)
def co (A : Jet ι) := D.hatd (D.sw A)
def dE := dk kE D.C D.C' (1, 0) - D.sw (1, 0)
def dD := dk kD D.C D.C' (1, 0) - D.sw D.S
def dY := dk (kX D.e) D.C D.C' (1, 0) + dk kE D.C D.C' D.H - dk kD D.C D.C' D.S - D.sw D.H
def dJ := (dk kD D.C D.C' (1, 0)).2 - (2⁻¹ : ℝ) • (D.P * D.S.1 * D.Ψ + D.Ψ * D.S.1 * D.P) - D.J
def G := D.Fᵀ * D.g * D.γ
def corr := ∑ s, ∑ t, kX D.e s t * ⟪D.C s, D.C' t⟫ - ⟪D.S.1, D.J⟫
def L (α) := dip α (1, 0) (dk (kX D.e) D.C D.C' (1, 0)) - 2 * dip α D.S D.dD - dip α D.S (D.sw D.S) + 2 * dip α D.H D.dE
def L₀ := ⟪D.v, D.hat D.dY.1⟫ - ⟪D.S.1, D.dD.1⟫ + ⟪D.H.1, D.dE.1⟫
end Data

structure Sharp (D : Data ι) (ε ω y y' fr : ℝ) : Prop extends Raw D.T ε ω where
  C'_T : ∀ s, (D.C' s)ᵀ = D.C' s
  sy : D.Pᵀ = D.P ∧ D.H.1ᵀ = D.H.1 ∧ D.H.2ᵀ = D.H.2 ∧ D.S.1ᵀ = D.S.1 ∧ D.S.2ᵀ = D.S.2
  en : -1.44 ≤ D.e ∧ D.e ≤ -1.43804
  tr : |∑ s, ⟪D.C s, D.C s⟫ - ‖D.Ψ‖ ^ 2| ≤ 0.01 * ε ^ 2
  tr' : |∑ s, ⟪D.C s, D.C' s⟫ - ⟪D.Ψ, D.P⟫| ≤ 5 * ε ^ 2
  ΨP : |⟪D.Ψ, D.P⟫| ≤ 5000 * ε
  corr : |D.corr| ≤ 1e9 * ε
  pur : 0.946 ≤ ‖D.Ψ * D.Ψ‖ ^ 2
  small : y ≤ 0.9 * ε ∧ y' ≤ 1e8 * ε ∧ fr ≤ 1e9 * ε ^ 2
  fro : ‖D.S.1‖ * (‖D.dJ‖ + ‖D.dD.1‖) + ‖D.S.2‖ * ‖D.dD.1‖ + ‖D.H.1‖ * (‖D.dE.2‖ + ‖D.dE.1‖) + ‖D.H.2‖ * ‖D.dE.1‖ ≤ fr
  g_eq : D.g = (4 : ℝ) • (D.Ψ * D.Ψ * D.Ψ - ‖D.Ψ * D.Ψ‖ ^ 2 • D.Ψ)
  nM' : ∀ s, ‖D.M' s‖ ≤ 9900
  E' : ‖(D.hatd D.dE).2‖ ≤ 300 * ε
  ζ : ‖(D.hatd D.dD).1‖ ≤ 0.01 * ε
  ζ' : ‖(D.hatd D.dD).2‖ ≤ 2000 * ε
  y1 : ‖(D.hatd D.dY).1‖ ≤ y
  y1' : ‖(D.hatd D.dY).2 - D.G‖ ≤ y'
  z : ‖(D.co D.H).1‖ ≤ 100
  z' : ‖(D.co D.H).2‖ ≤ 1000
  u' : ‖(D.co (1, 0)).2‖ ≤ 1000

namespace Sharp
open Data
variable {D : Data ι} {ε ω y y' fr c μ μ' α : ℝ} {v v' : Mat ι} {k : Bool → Bool → ℝ} (h : Sharp D ε ω y y' fr)

lemma hatd_lin (A B) : D.hatd (A + B) = D.hatd A + D.hatd B ∧ D.hatd (A - B) = D.hatd A - D.hatd B := by
  simp [hatd, hat, mul_add, add_mul, mul_sub, sub_mul]; constructor <;> module
include h

lemma M'_T (s) : (D.M' s)ᵀ = D.M' s := by simp [M', hatd, hat, h.symm, h.C'_T, h.sy, mul_assoc, add_comm]
lemma co_one : (D.co (1, 0)).1 = D.v := by simp [co, hatd, hat, sw, h.FF, Tensor.v, mul_assoc, cancel h.Fγ]
lemma dE1 : (D.hatd D.dE).1 = D.hat D.E := by simp [hatd, Data.dE, E, dk, KK, sw, h.symm]
lemma dk_co (k A) : D.hatd (dk k D.C D.C' A) = dk k D.M D.M' (D.co A) := by
  simp [-Fintype.univ_bool, dk, KK, co, sw, M, M', hatd, hat, Γ, h.FF, h.sy, Matrix.mul_assoc, cancel h.Fγ, mul_add, add_mul, mul_sub, sub_mul, Fintype.sum_bool]
  module
lemma dip_co (α A B) : dip α (D.co A) (D.hatd B) = dip α A B := by
  simp only [dip, co, hatd, hat, inner_rmul' _ D.γ, inner_lmul' D.γᵀ, inner_sub_right, inner_add_right, real_inner_smul_right,
    inner_lmul' (D.P * _), inner_rmul' _ D.P, inner_rmul' _ D.Γ]
  --> ⊢ α * ⟪D.γᵀᵀ * (D.γᵀ * (D.sw A).1 * D.γ * D.γᵀ), B.1⟫ + ⟪D.γᵀᵀ * (D.γᵀ * ((D.sw A).2 - 2⁻¹ • (D.P * D.Γ * (D.sw A).1 + (D.sw A).1 * D.Γ * D.P)) * D.γ * D.γᵀ), B.1⟫ + (⟪D.γᵀᵀ * (D.γᵀ * (D.sw A).1 * D.γ * D.γᵀ), B.2⟫ - 2⁻¹ * (⟪(D.P * D.Γ)ᵀ * (D.γᵀᵀ * (D.γᵀ * (D.sw A).1 * D.γ * D.γᵀ)), B.1⟫ + ⟪D.γᵀᵀ * (D.γᵀ * (D.sw A).1 * D.γ * D.γᵀ) * D.Pᵀ * D.Γᵀ, B.1⟫)) = α * ⟪A.1, B.1⟫ + ⟪A.2, B.1⟫ + ⟪A.1, B.2⟫
  simp [sw, Γ, h.FF, h.sy, Matrix.mul_assoc, cancel h.Fγ, mul_add, add_mul, mul_sub, sub_mul, inner_add_left, inner_sub_left, real_inner_smul_left]
  --> ⊢ α * ⟪A.1, B.1⟫ + (⟪D.γ * (D.γᵀ * (D.P * A.1)), B.1⟫ + ⟪A.2, B.1⟫ + ⟪A.1 * (D.P * (D.γ * D.γᵀ)), B.1⟫ - (2⁻¹ * ⟪D.γ * (D.γᵀ * (D.P * A.1)), B.1⟫ + 2⁻¹ * ⟪A.1 * (D.P * (D.γ * D.γᵀ)), B.1⟫)) + (⟪A.1, B.2⟫ - (2⁻¹ * ⟪D.γ * (D.γᵀ * (D.P * A.1)), B.1⟫ + 2⁻¹ * ⟪A.1 * (D.P * (D.γ * D.γᵀ)), B.1⟫)) = …
  ring

lemma one_dk (k) : ⟪1, (dk k D.C D.C' (1, 0)).2⟫ = ∑ s, ∑ t, (k s t + k t s) * ⟪D.C s, D.C' t⟫ := by
  simp [dk, KK, inner_add_right, real_inner_smul_right, inner_rmul', real_inner_comm (D.C _) (D.C' _)]; ring

lemma L_eq (α) : D.L α = α * D.L₀ + 2 * (D.corr + (⟪D.H.1, D.dE.2⟫ + ⟪D.H.2, D.dE.1⟫ - ⟪D.S.1, D.dJ⟫ - ⟪D.S.2, D.dD.1⟫)) := by
  have a (α) : dip α (D.co (1, 0)) (D.hatd D.dY) = D.L α + dip α D.S D.dD - dip α D.H D.dE := by
    simp only [h.dip_co, L, dY, dD, Data.dE, dip_lin, dk_symm h.symm h.C'_T _ _ _ D.H, dk_symm h.symm h.C'_T _ _ _ D.S]
    rw [show dip α (1, 0) (D.sw D.H) = dip α (D.sw (1, 0)) D.H by
      simp [dip, sw, inner_add_left, inner_add_right, inner_rmul' (_ * _), inner_lmul' _ D.H.1, inner_lmul' _ D.H.2, h.sy]; ring, dip_comm _ _ D.H]
    ring
  have b : D.L α = α * (D.L 1 - D.L 0) + D.L 0 := by simp only [L, dip]; ring
  have c (A B X Y : Mat ι) : ⟪X, A * Y * B⟫ = ⟪Y, Aᵀ * X * Bᵀ⟫ := by rw [inner_rmul', inner_lmul', real_inner_comm, mul_assoc]
  rw [b]; congr 1
  --> ⊢ α * (D.L 1 - D.L 0) = α * D.L₀
  · linear_combination (norm := (simp only [dip, L₀, h.co_one, hatd]; ring)) α * (a 0 - a 1)
  --> ⊢ D.L 0 = 2 * (D.corr + (⟪D.H.1, D.dE.2⟫ + ⟪D.H.2, D.dE.1⟫ - ⟪D.S.1, D.dJ⟫ - ⟪D.S.2, D.dD.1⟫))
  simp only [L, dip, h.one_dk]
  --> ⊢ 0 * ⟪1, (dk (kX D.e) D.C D.C' (1, 0)).1⟫ + ⟪0, (dk (kX D.e) D.C D.C' (1, 0)).1⟫ + ∑ s, ∑ t, (kX D.e s t + kX D.e t s) * ⟪D.C s, D.C' t⟫ - 2 * (0 * ⟪D.S.1, D.dD.1⟫ + ⟪D.S.2, D.dD.1⟫ + ⟪D.S.1, D.dD.2⟫) - (0 * ⟪D.S.1, (D.sw D.S).1⟫ + ⟪D.S.2, (D.sw D.S).1⟫ + ⟪D.S.1, (D.sw D.S).2⟫) + 2 * (0 * ⟪D.H.1, D.dE.1⟫ + ⟪D.H.2, D.dE.1⟫ + ⟪D.H.1, D.dE.2⟫) = …
  simp [dJ, dD, sw, Data.corr, inner_sub_right, inner_add_right, real_inner_smul_right, c _ _ _ D.S.2]; ring

lemma M_op (s) : Op (D.M s) 1.11 := .of_sq (by norm_num) fun Y => by
  --> ⊢ ‖Y * D.M s‖ ^ 2 ≤ 1.11 ^ 2 * ‖Y‖ ^ 2
  grw [single_le_sum (fun s _ => sq_nonneg ‖Y * D.M s‖) (mem_univ s), h.quad Y,
    sum_le_sum fun i _ => single_le_sum (fun j _ => sq_nonneg (Y i j)) (mem_univ D.o), ← sq_norm]
  --> ⊢ 0.619 * ‖Y‖ ^ 2 + 0.6 * ‖Y‖ ^ 2 ≤ 1.11 ^ 2 * ‖Y‖ ^ 2
  linarith only [sq_nonneg ‖Y‖]

lemma dk_le (hk : ∑ s, ∑ t, |k s t| ≤ c) (x) : ‖(dk k D.M D.M' x).1‖ ≤ c * (1.24 * ‖x.1‖) ∧ ‖(dk k D.M D.M' x).2‖ ≤ c * (22000 * ‖x.1‖ + 1.24 * ‖x.2‖) := by
  have := hk.trans' (c := 0) (by positivity)
  --> this : 0 ≤ c
  have m (s) := Op.of_le (h.nM' s)
  --> m : ∀ (s : Bool), Op (D.M' s) 9900
  simp only [dk]
  --> ⊢ ‖KK k D.M D.M x.1‖ ≤ c * (1.24 * ‖x.1‖) ∧ ‖KK k D.M' D.M x.1 + KK k D.M D.M' x.1 + KK k D.M D.M x.2‖ ≤ c * (22000 * ‖x.1‖ + 1.24 * ‖x.2‖)
  grw [norm_add₃_le, KK_le hk m h.M_op, KK_le hk h.M_op m, KK_le hk h.M_op h.M_op, KK_le hk h.M_op h.M_op, ← mul_add, ← mul_add]
  --> ⊢ c * (1.11 * 1.11 * ‖x.1‖) ≤ c * (1.24 * ‖x.1‖) ∧ c * (9900 * 1.11 * ‖x.1‖ + 1.11 * 9900 * ‖x.1‖ + 1.11 * 1.11 * ‖x.2‖) ≤ c * (22000 * ‖x.1‖ + 1.24 * ‖x.2‖)
  constructor <;> gcongr c * ?_ <;> linarith only [norm_nonneg x.1, norm_nonneg x.2]

lemma hat_g : D.G = (4 : ℝ) • (D.v * D.v * D.v - ‖D.v * D.v‖ ^ 2 • D.v) ∧ ‖D.v‖ ≤ 1.001 := by
  refine ⟨?_, le_of_sq_le_sq (by linarith only [le_of_abs_le h.nv, h.ε1, h.ε2]) (by norm_num)⟩
  --> ⊢ D.G = 4 • (D.v * D.v * D.v - ‖D.v * D.v‖ ^ 2 • D.v)
  rw [G, h.g_eq, h.FF, (norm_gram _).2]; /-> ⊢ D.Fᵀ * 4 • (D.F * D.Fᵀ * (D.F * D.Fᵀ) * (D.F * D.Fᵀ) - ‖D.Fᵀ * D.F * (D.Fᵀ * D.F)‖ ^ 2 • (D.F * D.Fᵀ)) * D.γ = … -/ simp [G, Tensor.v, mul_sub, sub_mul, Matrix.mul_assoc, cancel h.Fγ]
lemma ng : ‖D.G‖ ≤ 300 := by
  grw [h.hat_g.1, norm_smul, norm_sub_le, norm_smul, norm_pow, norm_norm]; gr [nmul, h.hat_g.2]; /-> ⊢ ‖4‖ * (1.001 * 1.001 * 1.001 + (1.001 * 1.001) ^ 2 * 1.001) ≤ 300 -/ norm_num

variable (f : Fix D.T ε c v)
include f

lemma eigen : ∃ (v' : Mat ι) (μ μ' : ℝ), c * c * (1 + μ) = 1 ∧ ⟪v, v'⟫ = 0 ∧ dk kE D.M D.M' (v, v') = (v, v') + (μ • v, μ • v' + μ' • v) ∧
    ‖v' - (D.co (1, 0)).2‖ ≤ 2e4 * ε ∧ ‖v'‖ ≤ 1001 ∧ |μ| ≤ 0.011 * ε ^ 2 ∧ |μ'| ≤ 60 * ε ^ 2 := by
  have e0 := h.εpos
  --> e0 : 0 < ε
  have e1 := h.ε1
  --> e1 : ε ≤ 1e-30
  have e2 := h.ε2
  --> e2 : ε ^ 2 ≤ 1e-30 * ε
  obtain ⟨c1, c2⟩ := h.cc f
  --> c1 : |c| ≤ 1 + 1e-30;  c2 : |c ^ 2 - 1| ≤ 3e-30
  have c0 : c ≠ 0 := by rintro rfl; /-> f : Fix D.T ε 0 v;  c1 : |0| ≤ 1 + 1e-30;  c2 : |0 ^ 2 - 1| ≤ 3e-30  ⊢ False -/ norm_num at c2
  obtain ⟨μ, hμ⟩ : ∃ μ, c * c * (1 + μ) = 1 := ⟨1 / (c * c) - 1, by field_simp; /-> ⊢ c ^ 2 + (1 - c ^ 2) = 1 -/ ring⟩
  have ev : Pur.EE D.M D.M 1 v = v + μ • v := smul_right_injective _ (mul_ne_zero c0 c0) (by
    --> ⊢ (fun x => (c * c) • x) (EE D.M D.M 1 v) = (fun x => (c * c) • x) (v + μ • v)
    linear_combination (norm := module) (EE_scale ..).symm.trans (f.fix 1) - hμ • v)
  have t (α) := h.dip_co α (1, 0) D.dE
  --> t : ∀ (α : ℝ), dip α (D.co (1, 0)) (D.hatd D.dE) = dip α (1, 0) D.dE
  have t0 : |⟪1, D.dE.1⟫| ≤ _ := le_cast h.tr (by simp [Data.dE, dk, KK, sw, inner_sub_right, inner_add_right, inner_rmul']) rfl
  --> t0 : |⟪1, D.dE.1⟫| ≤ 1e-2 * ε ^ 2
  have t1 : |⟪1, D.dE.2⟫ / 2| ≤ _ := le_cast h.tr' (congrArg _ (by
    --> ⊢ ⟪1, D.dE.2⟫ / 2 = ∑ s, ⟪D.C s, D.C' s⟫ - ⟪D.Ψ, D.P⟫
    simp [Data.dE, sw, inner_sub_right, h.one_dk, inner_add_right, inner_rmul', real_inner_comm D.P, h.sy]; ring)) rfl
  --> t1 : |⟪1, D.dE.2⟫ / 2| ≤ 5 * ε ^ 2
  have a : D.hatd D.dE = dk kE D.M D.M' (D.co (1, 0)) - D.co (1, 0) := by rw [← h.dk_co]; /-> ⊢ D.hatd D.dE = D.hatd (dk kE D.C D.C' (1, 0)) - D.co (1, 0) -/ exact (hatd_lin ..).2
  have a1 := h.dE1 ▸ h.E1
  --> a1 : ‖(D.hatd D.dE).1‖ ≤ 1e-3 * ε
  have a2 := h.E'
  --> a2 : ‖(D.hatd D.dE).2‖ ≤ 300 * ε
  have u := h.u'
  --> u : ‖(D.co (1, 0)).2‖ ≤ 1000
  have uu : |⟪D.v, (D.co (1, 0)).2⟫| ≤ _ := le_cast h.ΨP (congrArg _ (by
    --> ⊢ ⟪D.v, (D.co (1, 0)).2⟫ = ⟪D.Ψ, D.P⟫
    have := h.dip_co 0 (1, 0) (D.sw (1, 0))
    --> this : dip 0 (D.co (1, 0)) (D.hatd (D.sw (1, 0))) = dip 0 (1, 0) (D.sw (1, 0))
    rw [← co] at this
    --> this : dip 0 (D.co (1, 0)) (D.co (1, 0)) = dip 0 (1, 0) (D.sw (1, 0))
    simp [dip, h.co_one, sw, real_inner_comm D.v, inner_add_right, inner_rmul', real_inner_comm D.Ψ, h.sy] at this; linarith only [this])) rfl
  --> uu : |⟪D.v, (D.co (1, 0)).2⟫| ≤ 5000 * ε
  rw [show D.co (1, 0) = (D.v, (D.co (1, 0)).2) from Prod.ext h.co_one rfl] at a t
  --> t : ∀ (α : ℝ), dip α (D.v, (D.co (1, 0)).2) (D.hatd D.dE) = dip α (1, 0) D.dE
  --> a : D.hatd D.dE = dk kE D.M D.M' (D.v, (D.co (1, 0)).2) - (D.v, (D.co (1, 0)).2)
  generalize D.hatd D.dE = A, (D.co (1, 0)).2 = u' at *
  --> A : Jet ι;  u' : Mat ι;  t : ∀ (α : ℝ), dip α (D.v, u') A = dip α (1, 0) D.dE
  --> a : A = dk kE D.M D.M' (D.v, u') - (D.v, u');  a1 : ‖A.1‖ ≤ 1e-3 * ε;  a2 : ‖A.2‖ ≤ 300 * ε
  --> u : ‖u'‖ ≤ 1000;  uu : |⟪D.v, u'⟫| ≤ 5000 * ε
  --> ⊢ ∃ v' μ μ', c * c * (1 + μ) = 1 ∧ ⟪v, v'⟫ = 0 ∧ … ∧ ‖v' - u'‖ ≤ 2e4 * ε ∧ …
  have vu : 0.99 ≤ |⟪v, D.v⟫| := by
    have := real_inner_le_norm v (v - D.v)
    --> this : ⟪v, v - D.v⟫ ≤ ‖v‖ * ‖v - D.v‖
    simp [inner_sub_right, f.unit] at this; /-> this : 1 ≤ ‖v - D.v‖ + ⟪v, D.v⟫ -/ linarith only [this, f.θ, e1, le_abs_self ⟪v, D.v⟫]
  have key {v'} {μ' : ℝ} (e : dk kE D.M D.M' (v, v') = (v, v') + (μ • v, μ • v' + μ' • v)) : μ' * ⟪v, D.v⟫ =
      ⟪1, D.dE.2⟫ + ⟪v' - u', A.1⟫ + ⟪v - D.v, A.2⟫ - μ * (⟪v', D.v⟫ + ⟪v, u'⟫) := by
    have := congrArg (dip 0 (v, v')) a
    --> this : dip 0 (v, v') A = dip 0 (v, v') (dk kE D.M D.M' (D.v, u') - (D.v, u'))
    rw [(dip_lin ..).2.1, dk_symm h.M_T h.M'_T, dip_comm _ (D.v, _), e] at this
    --> this : dip 0 (v, v') A = dip 0 ((v, v') + (μ • v, μ • v' + μ' • v)) (D.v, u') - dip 0 (v, v') (D.v, u')
    linear_combination (norm := (simp [dip, inner_add_left, inner_sub_left, real_inner_smul_left]; ring)) t 0 - this
  have m : |μ| ≤ 0.011 * ε ^ 2 := by
    have : |μ * ⟪v, D.v⟫| ≤ |⟪1, D.dE.1⟫ + ⟪v - D.v, A.1⟫| := by
      rw [show ⟪1, D.dE.1⟫ = ⟪D.v, A.1⟫ by simp [dip] at t; linarith only [t 0, t 1], ← inner_add_left, add_sub_cancel]
      --> ⊢ |μ * ⟪v, D.v⟫| ≤ |⟪v, A.1⟫|
      simp [a, dk, KK_E, inner_sub_right, ← EE_symm h.M_T h.M_T, ev, inner_add_left, real_inner_smul_left]
    grw [abs_mul, ← vu, abs_add_le, t0, inner_le, f.θ, a1] at this; /-> this : |μ| * 0.99 ≤ 1e-2 * ε ^ 2 + 15e-3 * ε * (1e-3 * ε) -/ linarith only [this, sq_nonneg ε]
  obtain ⟨w, hw⟩ : ∃ w, A.2 + (dk kE D.M D.M' (v - D.v, 0)).2 - μ • u' = w := ⟨_, rfl⟩
  obtain ⟨Y, Y0, Y1⟩ := f.solve (y := (c * c) • (w - ⟪v, w⟫ • v)) (by simp [inner_sub_right, real_inner_smul_right, f.unit])
  --> Y : Mat ι;  Y0 : ⟪v, Y⟫ = 0
  --> Y1 : Y - EE (fun x => c • D.M x) (fun x => c • D.M x) 1 Y = (c * c) • (w - ⟪v, w⟫ • v)
  have b := f.inv Y
  --> b : 7e-2 * ‖Y‖ ≤ ‖Y - EE (fun x => c • D.M x) (fun x => c • D.M x) 1 Y + ⟪v, Y⟫ • v‖
  have p := f.mix 0 w
  --> p : ‖EE (fun x => c • D.M x) (fun x => c • D.M x) 0 w - ⟪v, w⟫ • v‖ ≤ 0.93 ^ 0 * ‖w‖
  rw [EE_zero] at p
  --> p : ‖w - ⟪v, w⟫ • v‖ ≤ 0.93 ^ 0 * ‖w‖
  grw [Y0, zero_smul, add_zero, Y1, norm_smul, p, ← hw, norm_sub_le, norm_add_le, a2, (h.dk_le kE_le _).2, norm_smul, u] at b
  --> b : 7e-2 * ‖Y‖ ≤ ‖c * c‖ * (0.93 ^ 0 * (300 * ε + 2 * (22000 * ‖(v - D.v, 0).1‖ + 1.24 * ‖(v - D.v, 0).2‖) + ‖μ‖ * 1000))
  simp only [Real.norm_eq_abs, abs_mul, norm_zero] at b
  --> b : 7e-2 * ‖Y‖ ≤ |c| * |c| * (0.93 ^ 0 * (300 * ε + 2 * (22000 * ‖v - D.v‖ + 1.24 * 0) + |μ| * 1000))
  grw [f.θ, m, c1, c1] at b
  --> b : 7e-2 * ‖Y‖ ≤ (1 + 1e-30) * (1 + 1e-30) * (0.93 ^ 0 * (300 * ε + 2 * (22000 * (15e-3 * ε) + 1.24 * 0) + 11e-3 * ε ^ 2 * 1000))
  have θ : ‖u' + (Y - ⟪v, u'⟫ • v) - u'‖ ≤ 2e4 * ε := by
    grw [add_sub_cancel_left, norm_sub_le, norm_smul, f.unit, ← sub_add_cancel v D.v, inner_add_left, norm_add_le, norm_inner_le_norm, f.θ, u, Real.norm_eq_abs]
    --> ⊢ ‖Y‖ + (15e-3 * ε * 1000 + |⟪D.v, u'⟫|) * 1 ≤ 2e4 * ε
    linarith only [b, uu, e0, e2]
  have e : dk kE D.M D.M' (v, u' + (Y - ⟪v, u'⟫ • v)) = (v, u' + (Y - ⟪v, u'⟫ • v)) + (μ • v, μ • (u' + (Y - ⟪v, u'⟫ • v)) + ⟪v, w⟫ • v) := by
    simp [a, dk, KK_E, EE_sub, EE_plus, EE_smul, ev, EE_scale, show Pur.EE D.M D.M 1 0 = 0 by simp [Pur.EE]] at hw Y1 ⊢
    --> hw : EE D.M' D.M 1 D.v + EE D.M D.M' 1 D.v + EE D.M D.M 1 u' - u' + (EE D.M' D.M 1 v - EE D.M' D.M 1 D.v + (EE D.M D.M' 1 v - EE D.M D.M' 1 D.v)) - μ • u' = w
    --> Y1 : Y - (c * c) • EE D.M D.M 1 Y = (c * c) • (w - ⟪v, w⟫ • v)
    --> ⊢ EE D.M' D.M 1 v + EE D.M D.M' 1 v + (EE D.M D.M 1 u' + (EE D.M D.M 1 Y - (⟪v, u'⟫ • v + ⟪v, u'⟫ • μ • v))) = u' + (Y - ⟪v, u'⟫ • v) + (μ • u' + μ • (Y - ⟪v, u'⟫ • v) + ⟪v, w⟫ • v)
    exact smul_right_injective _ (mul_ne_zero c0 c0) (by linear_combination (norm := module) (c * c) • hw - Y1 - hμ • Y)
  have o : ⟪v, u' + (Y - ⟪v, u'⟫ • v)⟫ = 0 := by simp [inner_add_right, inner_sub_right, real_inner_smul_right, Y0, f.unit]
  generalize u' + _ = v' at θ e o
  --> v' : Mat ι;  θ : ‖v' - u'‖ ≤ 2e4 * ε
  --> e : dk kE D.M D.M' (v, v') = (v, v') + (μ • v, μ • v' + ⟪v, w⟫ • v);  o : ⟪v, v'⟫ = 0
  have n : ‖v'‖ ≤ 1001 := by linarith only [norm_sub_norm_le v' u', θ, u, e1]
  refine ⟨v', μ, _, hμ, o, e, θ, n, m, ?_⟩
  --> ⊢ |⟪v, w⟫| ≤ 60 * ε ^ 2
  have := (congrArg abs (key e)).le
  --> this : |⟪v, w⟫ * ⟪v, D.v⟫| ≤ |⟪1, D.dE.2⟫ + ⟪v' - u', A.1⟫ + ⟪v - D.v, A.2⟫ - μ * (⟪v', D.v⟫ + ⟪v, u'⟫)|
  grw [abs_mul, ← vu, abs_sub, abs_add_three, abs_mul, abs_add_le, inner_le _ A.1, inner_le _ A.2, inner_le v', inner_le _ u', θ, f.θ, a1, a2, m, n, u,
    f.unit, h.hat_g.2] at this
  --> this : |⟪v, w⟫| * 0.99 ≤ |⟪1, D.dE.2⟫| + 2e4 * ε * (1e-3 * ε) + 15e-3 * ε * (300 * ε) + 11e-3 * ε ^ 2 * (1001 * 1.001 + 1 * 1000)
  rw [abs_div, abs_two] at t1; /-> t1 : |⟪1, D.dE.2⟫| / 2 ≤ 5 * ε ^ 2 -/ linarith only [this, t1, sq_nonneg ε]

lemma ener (e : dk kE D.M D.M' (v, v') = (v, v') + (μ • v, μ • v' + μ' • v)) (θ' : ‖v' - (D.co (1, 0)).2‖ ≤ 2e4 * ε) (n : ‖v'‖ ≤ 1001)
    (m : |μ| ≤ 0.011 * ε ^ 2) (m' : |μ'| ≤ 60 * ε ^ 2) (a : |α| ≤ 2) : |dip α (dk (kX D.e) D.M D.M' (v, v')) (dk kE D.M D.M' (v, v')) -
      dip α (dk kD D.M D.M' (v, v')) (dk kD D.M D.M' (v, v')) - D.L α - 2 * ⟪v - D.v, D.G⟫| ≤ ε * (40001 * y + 0.03 * y' + 25100 * ε) := by
  let θ := (v, v') - D.co (1, 0)
  let ζ := D.hatd D.dD + dk kD D.M D.M' θ
  let X := dk (kX D.e) D.M D.M'
  trans |2 * dip α θ (D.hatd D.dY - (0, D.G)) + dip α θ (X θ) - dip α ζ ζ + dip α (X (v, v') - D.co D.H - D.co D.H) (μ • v, μ • v' + μ' • v)|
  --> ⊢ … ≤ |2 * dip α θ (D.hatd D.dY - (0, D.G)) + dip α θ (X θ) - dip α ζ ζ + dip α (X (v, v') - D.co D.H - D.co D.H) (μ • v, μ • v' + μ' • v)|
  · rw [show ⟪v - D.v, D.G⟫ = dip α θ (0, D.G) by simp [dip, θ, h.co_one], L, ← h.dip_co _ D.S, ← h.dip_co _ D.S, ← h.dip_co _ D.H, ← h.dip_co _ (1, 0)]
    --> ⊢ |… - (dip α (D.co (1, 0)) (D.hatd (dk (kX D.e) D.C D.C' (1, 0))) - 2 * dip α (D.co D.S) (D.hatd D.dD) - dip α (D.co D.S) (D.hatd (D.sw D.S)) + 2 * dip α (D.co D.H) (D.hatd D.dE)) - 2 * dip α θ (0, D.G)| ≤ …
    have s := dk_symm h.M_T h.M'_T α
    --> s : ∀ (k : Bool → Bool → ℝ) (x y : Jet ι), dip α x (dk k D.M D.M' y) = dip α y (dk k D.M D.M' x)
    simp only [ζ, θ, X, dD, dY, Data.dE, hatd_lin, h.dk_co, ← co.eq_1, dk_sub, sub_add_sub_cancel']
    simp only [dip_lin, s kE _ (D.co D.H), s kD _ (D.co D.S), e, s _ (v, v') (D.co (1, 0)), dip_comm _ (dk _ _ _ _) (v, v'), dip_comm _ _ (D.co D.H),
      dip_comm _ (dk _ _ _ _) (D.co D.S), dk_sub]
    exact (congrArg _ (by ring)).le
  --> ⊢ |2 * dip α θ (D.hatd D.dY - (0, D.G)) + dip α θ (X θ) - dip α ζ ζ + dip α (X (v, v') - D.co D.H - D.co D.H) (μ • v, μ • v' + μ' • v)| ≤ …
  have e0 := h.εpos
  --> e0 : 0 < ε
  have kx := kX_le (e := D.e) (by grind [h.en])
  --> kx : ∑ s, ∑ t, |kX D.e s t| ≤ 5.4
  have d (x z : Jet ι) : |dip α x z| ≤ (2 * ‖x.1‖ + ‖x.2‖) * ‖z.1‖ + ‖x.1‖ * ‖z.2‖ := by grw [dip, abs_add_three, abs_mul, a, inner_le, inner_le, inner_le]; /-> ⊢ 2 * (‖x.1‖ * ‖z.1‖) + ‖x.2‖ * ‖z.1‖ + ‖x.1‖ * ‖z.2‖ ≤ (2 * ‖x.1‖ + ‖x.2‖) * ‖z.1‖ + ‖x.1‖ * ‖z.2‖ -/ linarith only
  have t1 : ‖θ.1‖ ≤ _ := le_cast f.θ (by simp [θ, h.co_one]) rfl
  --> t1 : ‖θ.1‖ ≤ 15e-3 * ε
  have t2 : ‖θ.2‖ ≤ _ := θ'
  --> t2 : ‖θ.2‖ ≤ 2e4 * ε
  grw [abs_add_le, abs_sub, abs_add_le, abs_mul, d, d, d, d]
  --> ⊢ |2| * ((2 * ‖θ.1‖ + ‖θ.2‖) * ‖(D.hatd D.dY - (0, D.G)).1‖ + ‖θ.1‖ * ‖(D.hatd D.dY - (0, D.G)).2‖) + ((2 * ‖θ.1‖ + ‖θ.2‖) * ‖(X θ).1‖ + ‖θ.1‖ * ‖(X θ).2‖) + ((2 * ‖ζ.1‖ + ‖ζ.2‖) * ‖ζ.1‖ + ‖ζ.1‖ * ‖ζ.2‖) + ((2 * ‖(X (v, v') - D.co D.H - D.co D.H).1‖ + ‖(X (v, v') - D.co D.H - D.co D.H).2‖) * ‖(μ • v, μ • v' + μ' • v).1‖ + ‖(X (v, v') - D.co D.H - D.co D.H).1‖ * ‖(μ • v, μ • v' + μ' • v).2‖) ≤ …
  simp only [ζ, X, Prod.fst_sub, Prod.snd_sub, Prod.fst_add, Prod.snd_add, sub_zero, abs_two]
  have := (norm_nonneg _).trans h.y1
  --> this : 0 ≤ y  ⊢ (long)
  have := (norm_nonneg _).trans h.y1'
  --> this : 0 ≤ y'  ⊢ (long)
  grw [h.y1, h.y1']
  gr [norm_sub_le, norm_add_le, (h.dk_le kx _).1, (h.dk_le kx _).2]
  simp only [norm_smul, Real.norm_eq_abs, f.unit]
  gr [(h.dk_le kD_le _).1, (h.dk_le kD_le _).2, t1, t2, h.ζ, h.ζ', h.z, h.z', n, m, m']
  linarith only [sq_nonneg ε, show 0 ≤ ε * y by positivity]

theorem phi {χ χ'} (hχ : ∀ w, χ w = trace (pr (c • D.M ·) w)) (hχ' : ∀ w, χ' w = trace (dpr (c • D.M ·) (c • D.M' ·) w)) {n} (hn : n = 12000) :
    |ip n χ χ'| ≤ ε ∧ |hm n D.e χ χ| ≤ |⟪D.v, D.hat D.dY.1⟫| + 1e-9 * ε ∧
    |hm n D.e χ χ' - D.corr - ⟪v - D.v, D.G⟫| ≤ ε * (20001 * y + 0.015 * y' + 12600 * ε) + fr := by
  obtain ⟨n, rfl, n0, n1⟩ : ∃ k, n = k + 2 ∧ 10000 ≤ k ∧ k ≤ 12000 := ⟨n - 2, by omega⟩
  --> ⊢ |ip (n + 2) χ χ'| ≤ ε ∧ |hm (n + 2) D.e χ χ| ≤ |⟪D.v, D.hat D.dY.1⟫| + 1e-9 * ε ∧ |hm (n + 2) D.e χ χ' - D.corr - ⟪v - D.v, D.G⟫| ≤ …
  obtain ⟨v', μ, μ', hμ, o, e, θ, nv, m, m'⟩ := h.eigen f
  --> v' : Mat ι;  μ μ' : ℝ;  hμ : c * c * (1 + μ) = 1;  o : ⟪v, v'⟫ = 0
  --> e : dk kE D.M D.M' (v, v') = (v, v') + (μ • v, μ • v' + μ' • v);  θ : ‖v' - (D.co (1, 0)).2‖ ≤ 2e4 * ε
  --> nv : ‖v'‖ ≤ 1001;  m : |μ| ≤ 11e-3 * ε ^ 2;  m' : |μ'| ≤ 60 * ε ^ 2
  have e0 := h.εpos
  --> e0 : 0 < ε
  have e1 := h.ε1
  --> e1 : ε ≤ 1e-30
  have e2 := h.ε2
  --> e2 : ε ^ 2 ≤ 1e-30 * ε
  have c1 := (h.cc f).1
  --> c1 : |c| ≤ 1 + 1e-30
  have s (k x) : dk k (c • D.M ·) (c • D.M' ·) x = (c * c) • dk k D.M D.M' x := by simp [dk, KK]; constructor <;> module
  have ev : dk kE (c • D.M ·) (c • D.M' ·) (v, v') = (v, v' + (c * c * μ') • v) := by
    simp [s, e]; /-> ⊢ (c * c) • v + (c * c) • μ • v = v ∧ (c * c) • v' + ((c * c) • μ • v' + (c * c) • μ' • v) = v' + (c * c * μ') • v -/ constructor <;> [linear_combination (norm := module) hμ • v; linear_combination (norm := module) hμ • v']
  have F {k k' a b} (hk hk' α) := f.form_le (k := k) (k' := k') (a := a) (b := b)
    (fun s => by grw [← one_mul (c • _), ((h.M_op s).smul c1).2, Pur.n1 h.card]; /-> k k' : Bool → Bool → ℝ;  a b : ℝ;  hk : ∑ s, ∑ t, |k s t| ≤ a;  hk' : ∑ s, ∑ t, |k' s t| ≤ b;  α : ℝ;  s : Bool  ⊢ (1 + 1e-30) * 1.11 * 70 ≤ 1e4 -/ norm_num)
    (fun s => by grw [norm_smul, Real.norm_eq_abs, c1, h.nM']; norm_num) (by simp [h.M'_T]) o (nv.trans (by norm_num)) (congrArg (·.2) ev) h.card n0 hk hk' α hχ hχ'
  --> F : ∀ {k k' : Bool → Bool → ℝ} {a b : ℝ}, ∑ s, ∑ t, |k s t| ≤ a → ∑ s, ∑ t, |k' s t| ≤ b → ∀ (α : ℝ), |α * form n k k' χ χ + form n k k' χ' χ + form n k k' χ χ' - dip (α + ↑n * (c * c * μ')) (dk k (fun x => c • D.M x) (fun x => c • D.M' x) (v, v')) (dk k' (fun x => c • D.M x) (fun x => c • D.M' x) (v, v'))| ≤ a * (b * ((|α| + 1) * 1e-100))
  have b : |n * (c * c * μ')| + 2 * |c * c * μ'| ≤ 1e-24 * ε := by simp only [abs_mul, Nat.abs_cast]; gr [n1, c1, m']; push_cast; /-> ⊢ 12000 * ((1 + 1e-30) * (1 + 1e-30) * (60 * ε ^ 2)) + 2 * ((1 + 1e-30) * (1 + 1e-30) * (60 * ε ^ 2)) ≤ 1e-24 * ε -/ linarith only [e0, e2]
  have b0 := abs_nonneg (c * c * μ')
  --> b0 : 0 ≤ |c * c * μ'|
  refine ⟨?_, ?_⟩
  --> ⊢ |ip (n + 2) χ χ'| ≤ ε
  · have := F kE_le kE_le 0
    --> this : |0 * form n kE kE χ χ + form n kE kE χ' χ + form n kE kE χ χ' - dip (0 + ↑n * (c * c * μ')) (dk kE (fun x => c • D.M x) (fun x => c • D.M' x) (v, v')) (dk kE (fun x => c • D.M x) (fun x => c • D.M' x) (v, v'))| ≤ 2 * (2 * ((|0| + 1) * 1e-100))
    rw [zero_mul, zero_add, ← (form_eq (e := 0) ..).1, ev] at this
    --> this : |2 * ip (n + 2) χ χ' - dip (0 + ↑n * (c * c * μ')) (v, v' + (c * c * μ') • v) (v, v' + (c * c * μ') • v)| ≤ 2 * (2 * ((|0| + 1) * 1e-100))
    generalize c * c * μ' = x at this b
    --> x : ℝ
    --> this : |2 * ip (n + 2) χ χ' - dip (0 + ↑n * x) (v, v' + x • v) (v, v' + x • v)| ≤ 2 * (2 * ((|0| + 1) * 1e-100))
    --> b : |↑n * x| + 2 * |x| ≤ 1e-24 * ε
    simp [dip, inner_add_left, inner_add_right, real_inner_smul_right, real_inner_comm v, o, f.unit] at this
    --> this : |2 * ip (n + 2) χ χ' - (↑n * x + x + x)| ≤ 2 * (2 * 1e-100)
    have := h.ε0
    --> this : 1e-44 ≤ ε
    clear F s ev e θ nv m m' hμ e2 c1 b0 hn; grind
  --> ⊢ |hm (n + 2) D.e χ χ| ≤ |⟪D.v, D.hat D.dY.1⟫| + 1e-9 * ε ∧ |hm (n + 2) D.e χ χ' - D.corr - ⟪v - D.v, D.G⟫| ≤ ε * (20001 * y + 15e-3 * y' + 12600 * ε) + fr
  have kx := kX_le (e := D.e) (by grind [h.en])
  --> kx : ∑ s, ∑ t, |kX D.e s t| ≤ 5.4
  have G (α : ℝ) (a : |α| ≤ 1) : ∃ x β, |β| ≤ 1e-24 * ε ∧ |α * hm (n + 2) D.e χ χ + 2 * hm (n + 2) D.e χ χ' - (c * c) ^ 2 * x| ≤ 1e-98 ∧
      |x - D.L (α + β) - 2 * ⟪v - D.v, D.G⟫| ≤ ε * (40001 * y + 0.03 * y' + 25100 * ε) := by
    refine ⟨_, n * (c * c * μ'), by linarith only [b, b0], ?_, h.ener f e θ nv m m' (by grw [abs_add_le]; /-> ⊢ |α| + |↑n * (c * c * μ')| ≤ 2 -/ linarith only [a, b, b0, e1])⟩
    --> ⊢ |… - (c * c) ^ 2 * (dip (α + ↑n * (c * c * μ')) (dk (kX D.e) D.M D.M' (v, v')) (dk kE D.M D.M' (v, v')) - dip (α + ↑n * (c * c * μ')) (dk kD D.M D.M' (v, v')) (dk kD D.M D.M' (v, v')))| ≤ 1e-98
    refine (le_cast ((abs_sub ..).trans (add_le_add (F kx kE_le α) (F kD_le kD_le α))) (congrArg _ ?_) rfl).trans (by linarith only [a])
    simp only [s, dip, Prod.smul_fst, Prod.smul_snd, real_inner_smul_left, real_inner_smul_right]
    linear_combination α / 2 * (form_eq (e := D.e) n χ χ).2 + (form_eq (e := D.e) n χ χ').2
  obtain ⟨y1, y2, y3⟩ := h.small
  --> y1 : y ≤ 0.9 * ε;  y2 : y' ≤ 1e8 * ε;  y3 : fr ≤ 1e9 * ε ^ 2
  have r1 : |D.L₀ - ⟪D.v, D.hat D.dY.1⟫| + |⟪D.H.1, D.dE.2⟫ + ⟪D.H.2, D.dE.1⟫ - ⟪D.S.1, D.dJ⟫ - ⟪D.S.2, D.dD.1⟫| ≤ fr := by
    grw [L₀, sub_add, sub_sub_cancel_left, abs_neg, abs_sub, abs_sub, abs_sub, abs_add_le, ← h.fro]
    --> ⊢ |⟪D.S.1, D.dD.1⟫| + |⟪D.H.1, D.dE.1⟫| + (|⟪D.H.1, D.dE.2⟫| + |⟪D.H.2, D.dE.1⟫| + |⟪D.S.1, D.dJ⟫| + |⟪D.S.2, D.dD.1⟫|) ≤ ‖D.S.1‖ * (‖D.dJ‖ + ‖D.dD.1‖) + ‖D.S.2‖ * ‖D.dD.1‖ + ‖D.H.1‖ * (‖D.dE.2‖ + ‖D.dE.1‖) + ‖D.H.2‖ * ‖D.dE.1‖
    repeat grw [inner_le]
    --> ⊢ ‖D.S.1‖ * ‖D.dD.1‖ + ‖D.H.1‖ * ‖D.dE.1‖ + (‖D.H.1‖ * ‖D.dE.2‖ + ‖D.H.2‖ * ‖D.dE.1‖ + ‖D.S.1‖ * ‖D.dJ‖ + ‖D.S.2‖ * ‖D.dD.1‖) ≤ …
    linarith only
  have r2 : |⟪D.v, D.hat D.dY.1⟫| ≤ 2 * ε := by grw [inner_le, h.hat_g.2, show ‖D.hat _‖ ≤ _ from h.y1.trans y1]; /-> ⊢ 1.001 * (0.9 * ε) ≤ 2 * ε -/ linarith only [e0]
  have r3 : |⟪v - D.v, D.G⟫| ≤ 1 := by grw [inner_le, f.θ, h.ng]; /-> ⊢ 15e-3 * ε * 300 ≤ 1 -/ linarith only [e1]
  have r4 : ε * (40001 * y + 0.03 * y' + 25100 * ε) ≤ 1e-20 * ε := by grw [y1, y2]; /-> ⊢ ε * (40001 * (0.9 * ε) + 3e-2 * (1e8 * ε) + 25100 * ε) ≤ 1e-20 * ε -/ linarith only [e0, e2]
  have r5 : |(c * c) ^ 2 - 1| ≤ ε ^ 2 := by
    grw [show (c * c) ^ 2 - 1 = -(c * c * μ * (c * c + 1)) by linear_combination (c * c + 1) * hμ, abs_neg, abs_mul, abs_add_le, abs_mul, abs_mul, m, abs_one]; gr [c1]
    --> ⊢ (1 + 1e-30) * (1 + 1e-30) * (11e-3 * ε ^ 2) * ((1 + 1e-30) * (1 + 1e-30) + 1) ≤ ε ^ 2
    linarith only [sq_nonneg ε]
  have r6 : 1e-88 ≤ ε ^ 2 := by grw [← h.ε0]; /-> ⊢ 1e-88 ≤ 1e-44 ^ 2 -/ norm_num
  have r7 := mul_nonneg e0.le ((norm_nonneg _).trans h.y1)
  --> r7 : 0 ≤ ε * y
  simp only [h.L_eq] at G
  --> G : ∀ (α : ℝ), |α| ≤ 1 → ∃ x β, |β| ≤ 1e-24 * ε ∧ … ∧ |x - ((α + β) * D.L₀ + 2 * (D.corr + (⟪D.H.1, D.dE.2⟫ + ⟪D.H.2, D.dE.1⟫ - ⟪D.S.1, D.dJ⟫ - ⟪D.S.2, D.dD.1⟫))) - 2 * ⟪v - D.v, D.G⟫| ≤ …
  generalize ⟪D.H.1, D.dE.2⟫ + _ - _ - _ = z at G r1
  --> z : ℝ
  --> G : ∀ (α : ℝ), |α| ≤ 1 → ∃ x β, |β| ≤ 1e-24 * ε ∧ … ∧ |x - ((α + β) * D.L₀ + 2 * (D.corr + z)) - 2 * ⟪v - D.v, D.G⟫| ≤ …
  --> r1 : |D.L₀ - ⟪D.v, D.hat D.dY.1⟫| + |z| ≤ fr
  have z1 := abs_le.1 (le_of_add_le_of_nonneg_left r1 (abs_nonneg _))
  --> z1 : -fr ≤ D.L₀ - ⟪D.v, D.hat D.dY.1⟫ ∧ D.L₀ - ⟪D.v, D.hat D.dY.1⟫ ≤ fr
  have z2 := abs_le.1 (le_of_add_le_of_nonneg_right r1 (abs_nonneg _))
  --> z2 : -fr ≤ z ∧ z ≤ fr
  have z3 := abs_le.1 (le_refl |⟪D.v, D.hat D.dY.1⟫|)
  --> z3 : -|⟪D.v, D.hat D.dY.1⟫| ≤ ⟪D.v, D.hat D.dY.1⟫ ∧ ⟪D.v, D.hat D.dY.1⟫ ≤ |⟪D.v, D.hat D.dY.1⟫|
  have l : |D.L₀| ≤ 3 * ε := by rw [abs_le]; /-> ⊢ -(3 * ε) ≤ D.L₀ ∧ D.L₀ ≤ 3 * ε -/ constructor <;> linarith only [z1, z3, r2, y3, e2, e0]
  replace G (α : ℝ) (a : |α| ≤ 1) : |α * (hm (n + 2) D.e χ χ - D.L₀) + 2 * (hm (n + 2) D.e χ χ' - D.corr - z - ⟪v - D.v, D.G⟫)| ≤
      ε * (40001 * y + 0.03 * y' + 25110 * ε) := by
    obtain ⟨x, β, b, g1, g2⟩ := G α a
    --> x β : ℝ;  b : |β| ≤ 1e-24 * ε
    --> g1 : |α * hm (n + 2) D.e χ χ + 2 * hm (n + 2) D.e χ χ' - (c * c) ^ 2 * x| ≤ 1e-98
    --> g2 : |x - ((α + β) * D.L₀ + 2 * (D.corr + z)) - 2 * ⟪v - D.v, D.G⟫| ≤ ε * (40001 * y + 3e-2 * y' + 25100 * ε)
    have p1 : |α * D.L₀| ≤ 1 := by grw [abs_mul, a, l]; /-> ⊢ 1 * (3 * ε) ≤ 1 -/ linarith only [e1]
    have p2 : |β * D.L₀| ≤ ε ^ 2 := by grw [abs_mul, b, l]; /-> ⊢ 1e-24 * ε * (3 * ε) ≤ ε ^ 2 -/ linarith only [r6]
    rw [abs_le] at g1 g2 p1 p2 r3 ⊢
    --> r3 : -1 ≤ ⟪v - D.v, D.G⟫ ∧ ⟪v - D.v, D.G⟫ ≤ 1
    --> g1 : -1e-98 ≤ … ∧ α * hm (n + 2) D.e χ χ + 2 * hm (n + 2) D.e χ χ' - (c * c) ^ 2 * x ≤ 1e-98
    --> g2 : -(ε * (40001 * y + 3e-2 * y' + 25100 * ε)) ≤ … ∧ x - ((α + β) * D.L₀ + 2 * (D.corr + z)) - 2 * ⟪v - D.v, D.G⟫ ≤ …
    --> p1 : -1 ≤ α * D.L₀ ∧ α * D.L₀ ≤ 1;  p2 : -ε ^ 2 ≤ β * D.L₀ ∧ β * D.L₀ ≤ ε ^ 2
    --> ⊢ -(ε * (40001 * y + 3e-2 * y' + 25110 * ε)) ≤ … ∧ α * (hm (n + 2) D.e χ χ - D.L₀) + 2 * (hm (n + 2) D.e χ χ' - D.corr - z - ⟪v - D.v, D.G⟫) ≤ …
    have p3 : |((c * c) ^ 2 - 1) * x| ≤ ε ^ 2 * 6 := by
      grw [abs_mul, r5]; gcongr; rw [abs_le]; /-> ⊢ -6 ≤ x ∧ x ≤ 6 -/ constructor <;> linarith only [g2, p1, p2, r3, r4, z2, y3, e1, e2, abs_le.1 h.corr]
    constructor <;> linarith only [g1, g2, p2, abs_le.1 p3, r6]
  simp only [abs_le] at G ⊢
  --> G : ∀ (α : ℝ), -1 ≤ α ∧ α ≤ 1 → -(ε * (40001 * y + 3e-2 * y' + 25110 * ε)) ≤ … ∧ α * (hm (n + 2) D.e χ χ - D.L₀) + 2 * (hm (n + 2) D.e χ χ' - D.corr - z - ⟪v - D.v, D.G⟫) ≤ …
  --> ⊢ (-(|⟪D.v, D.hat D.dY.1⟫| + 1e-9 * ε) ≤ hm (n + 2) D.e χ χ ∧ hm (n + 2) D.e χ χ ≤ |⟪D.v, D.hat D.dY.1⟫| + 1e-9 * ε) ∧ -(… + fr) ≤ hm (n + 2) D.e χ χ' - D.corr - ⟪v - D.v, D.G⟫ ∧ hm (n + 2) D.e χ χ' - D.corr - ⟪v - D.v, D.G⟫ ≤ ε * (20001 * y + 15e-3 * y' + 12600 * ε) + fr
  and_intros <;> linarith only [G 0 (by simp), G 1 (by simp), z1, z2, z3, r4, r6, r7, y3, e0, e2]

end Sharp
end Pur

end
end

section -- P.Move

/-! Bounds on the residuals survive the change of basis. -/
noncomputable section
namespace Pur
open Finset Matrix RealInnerProductSpace Problem Tensor Adjoint

variable {ι : Type} [Fintype ι] [DecidableEq ι] {T T' : Tensor ι} {U W k z : Mat ι} {r Y : Site ι} {V V' : Bool → Site ι} {ε ω a c d : ℝ}

structure Norms where (n m c x w : ℝ)
def Norms.η (b : Norms) (ω : ℝ) := 1.43 * (b.c + ω * (2 * b.n + b.m)) + 1.1 * b.x + 1e-9 * b.w
def Norms.N (b : Norms) (ω : ℝ) := √((1.0013 * (b.n + b.m) + b.η ω) ^ 2 + 5.42 * (b.w + 6 * b.η ω) ^ 2)
def Tensor.lead (T : Tensor ι) (r : Site ι) (k : Mat ι) (V : Bool → Site ι) (s t) := (r s + (T.B s)ᵀ * k) * T.B t + V s t
def Tensor.y (T : Tensor ι) (r k) := T.Fᵀ * (T.con r + k) * T.γ
def mv (c : ℝ) (U : Mat ι) (V : Bool → Site ι) (s t) := (c * c) • (U * V s t * Uᵀ)

structure Res (T : Tensor ι) (r : Site ι) (k z : Mat ι) (V : Bool → Site ι) (b : Norms) : Prop where
  n : √(nr 1 (t1 r) ^ 2 + nr 2 (t2 V) ^ 2) ≤ b.n
  m : ‖k‖ ≤ b.m
  c : nr 1 (t1 fun t => T.con (V · t)) + ‖z‖ ≤ b.c
  x : ‖T.F * T.y r (k + z) * wt T.o‖ ≤ b.x
  w : ‖wt T.o * T.y r (k + z) * wt T.o‖ ≤ b.w

variable {b : Norms}
lemma Res.le (h : Res T r k z V b) : nr 1 (t1 r) ≤ b.n ∧ nr 2 (t2 V) ≤ b.n := by constructor <;> exact (Real.le_sqrt_of_sq_le (by simp)).trans h.n
lemma Res.pos (h : Res T r k z V b) : 0 ≤ b.n ∧ 0 ≤ b.m ∧ 0 ≤ b.c ∧ 0 ≤ b.x ∧ 0 ≤ b.w :=
  ⟨h.n.trans' (by simp), h.m.trans' (by simp), h.c.trans' (by positivity), h.x.trans' (by simp), h.w.trans' (by simp)⟩
lemma Res.η0 (h : Res T r k z V b) (w : 0 ≤ ω) : 0 ≤ b.N ω ∧ 0 ≤ b.η ω := by obtain ⟨_, _, _, _, _⟩ := h.pos; /-> left✝³ : 0 ≤ b.n;  left✝² : 0 ≤ b.m;  left✝¹ : 0 ≤ b.c;  left✝ : 0 ≤ b.x;  right✝ : 0 ≤ b.w -/ exact ⟨Real.sqrt_nonneg _, by unfold Norms.η; /-> ⊢ 0 ≤ 1.43 * (b.c + ω * (2 * b.n + b.m)) + 1.1 * b.x + 1e-9 * b.w -/ positivity⟩
lemma Norms.big (b : Norms) : 155 * (b.w + 6 * b.η ω) ^ 2 ≤ 29 * b.N ω ^ 2 := by
  grw [Norms.N, Real.sq_sqrt (by positivity), ← le_add_of_nonneg_left (sq_nonneg _), ← mul_assoc]; gcongr; /-> ⊢ 155 ≤ 29 * 5.42 -/ norm_num

lemma nr1_add (r Y : Site ι) : nr 1 (t1 fun s => r s + Y s) ≤ nr 1 (t1 r) + nr 1 (t1 Y) := nrm_add ..
lemma nr2_add (V V' : Bool → Site ι) : nr 2 (t2 fun s t => V s t + V' s t) ≤ nr 2 (t2 V) + nr 2 (t2 V') := nrm_add ..
lemma Tl.cat (h : Tl 1 (t1 Y) d) (r : Site ι) : nr 2 (t2 (r · * Y ·)) ≤ d * nr 1 (t1 r) := le_of_sq_le_sq (by
  --> ⊢ nr 2 (t2 fun x1 x2 => r x1 * Y x2) ^ 2 ≤ (d * nr 1 (t1 r)) ^ 2
  grw [nr2_sq, mul_pow, nr1_sq, Finset.mul_sum, ← h.2]; simp [sum_succ]) (mul_nonneg h.1 (by simp))
lemma Tl.left (h : Tl 1 (t1 Y) d) (k : Mat ι) : nr 1 (t1 fun s => (Y s)ᵀ * k) ≤ d * ‖k‖ := le_of_sq_le_sq (by
  --> ⊢ nr 1 (t1 fun s => (Y s)ᵀ * k) ^ 2 ≤ (d * ‖k‖) ^ 2
  grw [nr1_sq, mul_pow, ← nT k, ← h.2]; simp only [← nT (_ * k), transpose_mul]; simp [sum_succ]) (mul_nonneg h.1 (by simp))

lemma Raw.inner_v (h : Raw T ε ω) (y) : |⟪T.v, y⟫| ≤ 1.1 * ‖T.F * y * wt T.o‖ := by grw [Tensor.v, inner_lmul, inner_le, h.nF, ← (le_wt ..).1]; /-> ⊢ 1.1 * ‖T.Fᵀᵀ * y‖ ≤ 1.1 * ‖T.F * y‖ -/ rfl

namespace Frame
variable (f : Frame T T' ε ω c U W)
include f

lemma ω0 : 0 ≤ ω := by linarith [f.raw.ω0]
lemma eqs : T'.Ψ = U * T.Ψ * Uᵀ ∧ T'.Γ = W * T.Γ * Wᵀ ∧ ∀ s, T'.B s = c • (W * T.B s * Uᵀ) := by simp [f.FF, f.raw.FF, B, Γ, f.eq, mul_assoc, cancel f.UW]
lemma mv0 (k) : ‖U * k * Uᵀ‖ ≤ 1.0013 * ‖k‖ ∧ ‖c • (U * k * Uᵀ)‖ ≤ 1.0013 * ‖k‖ ∧ ‖(c * c) • (U * (k : Mat ι) * Uᵀ)‖ ≤ 1.0013 * ‖k‖ := by
  simp only [norm_smul, Real.norm_eq_abs, abs_mul]
  --> ⊢ ‖U * k * Uᵀ‖ ≤ 1.0013 * ‖k‖ ∧ |c| * ‖U * k * Uᵀ‖ ≤ 1.0013 * ‖k‖ ∧ |c| * |c| * ‖U * k * Uᵀ‖ ≤ 1.0013 * ‖k‖
  gr [f.nU.both f.nU, (f.raw.cc f.fx).1]; /-> ⊢ 1.0006 * 1.0006 * ‖k‖ ≤ 1.0013 * ‖k‖ ∧ (1 + 1e-30) * (1.0006 * 1.0006 * ‖k‖) ≤ 1.0013 * ‖k‖ ∧ (1 + 1e-30) * (1 + 1e-30) * (1.0006 * 1.0006 * ‖k‖) ≤ 1.0013 * ‖k‖ -/ and_intros <;> linarith only [norm_nonneg k]
lemma mv1 (r : Site ι) : nr 1 (t1 fun s => c • (U * r s * Uᵀ)) ≤ 1.0013 * nr 1 (t1 r) := nrm_le (by norm_num) fun _ => (f.mv0 _).2.1
lemma mv2 (V) : nr 2 (t2 (mv c U V)) ≤ 1.0013 * nr 2 (t2 V) := nrm_le (by norm_num) fun _ => (f.mv0 _).2.2
lemma mv_lead : mv c U (T.lead r k V) = T'.lead (fun s => c • (U * r s * Uᵀ)) (U * k * Uᵀ) (mv c U V) := by
  funext s t; simp [mv, lead, f.eqs, mul_add, add_mul, Matrix.mul_assoc, cancel f.UW]; /-> s t : Bool  ⊢ (c * c) • (U * (r s * (T.B t * Uᵀ))) + (c * c) • (U * ((T.B s)ᵀ * (k * (T.B t * Uᵀ)))) = c • c • (U * (r s * (T.B t * Uᵀ))) + c • c • (U * ((T.B s)ᵀ * (k * (T.B t * Uᵀ)))) -/ module

lemma mv_con (r : Site ι) : ‖T'.con (fun s => c • (U * r s * Uᵀ)) - W * T.con r * Uᵀ‖ ≤ 1.002 * ω * nr 1 (t1 r) := by
  obtain ⟨c1, c2⟩ := f.raw.cc f.fx
  --> c1 : |c| ≤ 1 + 1e-30;  c2 : |c ^ 2 - 1| ≤ 3e-30
  have c0 : 0.5 ≤ c := by linarith [(abs_le.1 f.fx.c1).1, f.ε1]
  have o := (f.nG.smul c1).add (f.nW.smul (c := (c ^ 2 - 1) / c) (b := 6e-30) (by grw [abs_div, c2, ← le_abs_self, ← c0]; /-> ⊢ 3e-30 / 0.5 ≤ 6e-30 -/ norm_num))
  --> o : Op (c • (U - W) + ((c ^ 2 - 1) / c) • W) ((1 + 1e-30) * (1.0006 * ω) + 6e-30 * 1.0006)
  refine (le_cast (f.con_le _) (congrArg _ ?_) rfl).trans (nrm_le (by linarith [f.ω0]) fun _ => (o.both f.nU (t1 r _)).trans ?_ :
    nr 1 (t1 fun s => (c • (U - W) + ((c ^ 2 - 1) / c) • W) * r s * Uᵀ) ≤ _)
  --> ⊢ … = T'.con fun s => (c • (U - W) + ((c ^ 2 - 1) / c) • W) * r s * Uᵀ
  · simp [con, f.eqs, mul_add, add_mul, mul_sub, sub_mul, Matrix.mul_assoc, cancel f.UW]
    match_scalars <;> field_simp <;> ring
  --> x✝ : List Bool
  --> ⊢ ((1 + 1e-30) * (1.0006 * ω) + 6e-30 * 1.0006) * 1.0006 * ‖t1 r x✝‖ ≤ 1.002 * ω * ‖t1 r x✝‖
  gcongr ?_ * _; /-> ⊢ ((1 + 1e-30) * (1.0006 * ω) + 6e-30 * 1.0006) * 1.0006 ≤ 1.002 * ω -/ linarith only [f.raw.ω0]

lemma cov (h : Res T r k z V b) (s : (∀ s, (r s)ᵀ = r s) ∧ kᵀ = k ∧ ∀ s t, (V s t)ᵀ = V t s) (a0 : 0 ≤ a) (a1 : 155 * (b.w + 6 * b.η ω) ^ 2 ≤ a * b.N ω ^ 2) :
    T'.Cov (mv c U (T.lead r k V)) a (b.N ω) (b.η ω) := by
  obtain ⟨n0, m0, c0, -⟩ := h.pos
  --> n0 : 0 ≤ b.n;  m0 : 0 ≤ b.m;  c0 : 0 ≤ b.c
  have w0 := f.ω0
  --> w0 : 0 ≤ ω
  rw [f.mv_lead]
  --> ⊢ T'.Cov (T'.lead (fun s => c • (U * r s * Uᵀ)) (U * k * Uᵀ) (mv c U V)) a (b.N ω) (b.η ω)
  refine f.toOk.cov (y := T.y r (k + z)) (n := 1.0013 * b.n) (m := 1.0013 * b.m) (c := 1.003 * ω * b.n + 1.002 * (b.c - ‖z‖)) (b := 1.002 * ω * (b.n + b.m) + 1.002 * ‖z‖)
    (x := 1.1 * b.x + 1e-9 * b.w) (by simp [s, mul_assoc]) (by simp [s, mul_assoc]) (by simp [mv, s, mul_assoc]) ?_ (by grw [(f.mv0 _).1, h.m]) ?_ ?_ ?_
    (f.eq.2.2.1 ▸ h.w) ⟨a0, by positivity, (h.η0 w0).1, ?_, by rw [Norms.N, Real.sq_sqrt (by positivity), mul_add], a1⟩
  --> ⊢ nr 1 (t1 fun s => c • (U * r s * Uᵀ)) ^ 2 + nr 2 (t2 (mv c U V)) ^ 2 ≤ (1.0013 * b.n) ^ 2
  · grw [f.mv1, f.mv2]; /-> ⊢ (1.0013 * nr 1 (t1 r)) ^ 2 + (1.0013 * nr 2 (t2 V)) ^ 2 ≤ (1.0013 * b.n) ^ 2 -/ linarith only [(Real.sqrt_le_iff.1 h.n).2]
  --> ⊢ nr 1 (t1 fun t => T'.con fun x => mv c U V x t) ≤ 1.003 * ω * b.n + 1.002 * (b.c - ‖z‖)
  · have e (t) : T'.con (mv c U V · t) = c • (T'.con (fun s => c • (U * V s t * Uᵀ)) - W * T.con (V · t) * Uᵀ) + c • (W * T.con (V · t) * Uᵀ) := by
      simp [con, mv]; /-> ⊢ (c * c) • (T'.B true * (U * V true t * Uᵀ)) + (c * c) • (T'.B false * (U * V false t * Uᵀ)) = c • (c • (T'.B true * (U * V true t * Uᵀ)) + c • (T'.B false * (U * V false t * Uᵀ)) - W * (T.B true * V true t + T.B false * V false t) * Uᵀ) + c • (W * (T.B true * V true t + T.B false * V false t) * Uᵀ) -/ module
    simp only [e]
    --> ⊢ nr 1 (t1 fun t => c • ((T'.con fun s => c • (U * V s t * Uᵀ)) - (W * T.con fun x => V x t) * Uᵀ) + c • ((W * T.con fun x => V x t) * Uᵀ)) ≤ …
    grw [nr1_add, ← le_sub_iff_add_le.2 h.c, ← h.le.2, show nr 2 (t2 V) = nrm (words 1) fun w => nr 1 (t1 fun s => t1 (V s) w) by simp [nrm, nr1_sq]; /-> ⊢ nr 2 (t2 V) = √(∑ x ∈ words 1, (‖V true (x[0]?.getD false)‖ ^ 2 + ‖V false (x[0]?.getD false)‖ ^ 2)) -/ simp [nr, nrm, sum_succ]]
    --> ⊢ nr 1 (t1 fun t => …) + nr 1 (t1 fun t => …) ≤ (1.003 * ω * nrm (words 1) fun w => nr 1 (t1 fun s => t1 (V s) w)) + 1.002 * nr 1 (t1 fun t => T.con fun x => V x t)
    refine add_le_add (nrm_le (by positivity) fun _ => ?_) (nrm_le (by positivity) fun _ => ?_) <;> grw [t1, norm_smul, Real.norm_eq_abs c, (f.raw.cc f.fx).1]
    --> x✝ : List Bool
    --> ⊢ (1 + 1e-30) * ‖(T'.con fun s => c • (U * V s (x✝.getD 0 false) * Uᵀ)) - (W * T.con fun x => V x (x✝.getD 0 false)) * Uᵀ‖ ≤ 1.003 * ω * ‖nr 1 (t1 fun s => t1 (V s) x✝)‖
    · grw [f.mv_con, ← Real.le_norm_self, ← mul_assoc]; /-> ⊢ (1 + 1e-30) * (1.002 * ω) * nr 1 (t1 fun s => V s (x✝.getD 0 false)) ≤ 1.003 * ω * nr 1 (t1 fun s => t1 (V s) x✝) -/ exact mul_le_mul_of_nonneg_right (by linarith only [w0]) (by simp)
    --> x✝ : List Bool
    --> ⊢ (1 + 1e-30) * ‖(W * T.con fun x => V x (x✝.getD 0 false)) * Uᵀ‖ ≤ 1.002 * ‖t1 (fun t => T.con fun x => V x t) x✝‖
    · grw [f.nW.both f.nU, t1, ← mul_assoc]; gcongr; /-> ⊢ (1 + 1e-30) * (1.0006 * 1.0006) ≤ 1.002 -/ norm_num
  --> ⊢ ‖(T'.con fun s => c • (U * r s * Uᵀ)) + U * k * Uᵀ - T'.γ * T.y r (k + z) * T'.Fᵀ‖ ≤ 1.002 * ω * (b.n + b.m) + 1.002 * ‖z‖
  · refine (le_cast (norm_sub_le_of_le (norm_add_le_of_le (f.mv_con r) (f.nG.both f.nU k)) (f.nW.both f.nU z)) (congrArg _ ?_) rfl).trans ?_
    --> ⊢ … = (T'.con fun s => c • (U * r s * Uᵀ)) - W * T.con r * Uᵀ + (U - W) * k * Uᵀ - W * z * Uᵀ
    · simp [y, f.eq, mul_add, add_mul, sub_mul, Matrix.mul_assoc, cancel f.raw.Fγ]; /-> ⊢ (T'.con fun s => c • (U * (r s * Uᵀ))) + U * (k * Uᵀ) - (W * (T.con r * Uᵀ) + (W * (k * Uᵀ) + W * (z * Uᵀ))) = (T'.con fun s => c • (U * (r s * Uᵀ))) - W * (T.con r * Uᵀ) + (U * (k * Uᵀ) - W * (k * Uᵀ)) - W * (z * Uᵀ) -/ abel
    --> ⊢ 1.002 * ω * nr 1 (t1 r) + 1.0006 * ω * 1.0006 * ‖k‖ + 1.0006 * 1.0006 * ‖z‖ ≤ …
    grw [h.m, h.le.1]; /-> ⊢ 1.002 * ω * b.n + 1.0006 * ω * 1.0006 * b.m + 1.0006 * 1.0006 * ‖z‖ ≤ 1.002 * ω * (b.n + b.m) + 1.002 * ‖z‖ -/ linarith only [mul_nonneg w0 m0, norm_nonneg z]
  --> ⊢ |⟪T'.v, T.y r (k + z)⟫| ≤ 1.1 * b.x + 1e-9 * b.w
  · have a : ‖T.y r (k + z)‖ ≤ b.w := by grw [← h.w, ← (le_wt ..).1, ← nT, (le_wt T.o _).1, ← nT]; /-> ⊢ ‖((T.y r (k + z))ᵀ * wt T.o)ᵀ‖ ≤ ‖wt T.o * T.y r (k + z)‖ -/ simp [wt]
    grw [← add_sub_cancel T.v T'.v, inner_add_left, abs_add_le, f.raw.inner_v, h.x, inner_le, f.fx.θ, f.ε1, ← a]; gcongr; /-> ⊢ 15e-3 * 1e-30 ≤ 1e-9 -/ norm_num
  --> ⊢ 1.42 * (1.003 * ω * b.n + 1.002 * (b.c - ‖z‖) + (1.002 * ω * (b.n + b.m) + 1.002 * ‖z‖)) + (1.1 * b.x + 1e-9 * b.w) ≤ b.η ω
  unfold Norms.η; /-> ⊢ … ≤ 1.43 * (b.c + ω * (2 * b.n + b.m)) + 1.1 * b.x + 1e-9 * b.w -/ linarith only [mul_nonneg w0 m0, mul_nonneg w0 n0, c0]
end Frame

def Adjoint.move (A : Adjoint ι) (T' : Tensor ι) (c : ℝ) (U : Mat ι) : Adjoint ι :=
  ⟨T', fun s => c • (U * A.X s * Uᵀ), fun s => c • (U * A.X' s * Uᵀ), fun s => c • (U * A.C' s * Uᵀ), U * A.P * Uᵀ, U * A.g * Uᵀ, A.e⟩
def Adjoint.Tail (A : Adjoint ι) (ε : ℝ) (j : ℕ) (d : ℝ) := 0 ≤ d ∧ ∃ u ≥ 0, ∃ v ≥ 0, 1.003 * (u + v * (0.62 ^ j * (1000 / ε) + 1.7)) ≤ d ^ 2 ∧
  ∀ X : Mat ι, ∑ s, ‖X * A.B' s‖ ^ 2 ≤ u * ‖X‖ ^ 2 + v * ‖X * A.γ‖ ^ 2

variable {A A' : Adjoint ι}
lemma Ok.φ'_M (h : Ok A.T) (w) : A.φ' w = trace (dpr A.M A.M' w) := by
  have : A.dp w = A.γ * dpr A.M A.M' w * A.Fᵀ + (2⁻¹ : ℝ) • (pr A.B w * (A.Γ * A.P) - A.Γ * A.P * pr A.B w) := by
    induction w with
    --> ⊢ A.dp [] = A.γ * dpr A.M A.M' [] * A.Fᵀ + 2⁻¹ • (pr A.B [] * (A.Γ * A.P) - A.Γ * A.P * pr A.B [])
    | nil => simp
    --> s : Bool
    --> ih : A.dp w = A.γ * dpr A.M A.M' w * A.Fᵀ + 2⁻¹ • (pr A.B w * (A.Γ * A.P) - A.Γ * A.P * pr A.B w)
    --> ⊢ A.dp (s :: w) = A.γ * dpr A.M A.M' (s :: w) * A.Fᵀ + 2⁻¹ • (pr A.B (s :: w) * (A.Γ * A.P) - A.Γ * A.P * pr A.B (s :: w))
    | cons s w ih => simp [ih, h.pr_eq w, B', B, M, M', hatd, hat, Γ, mul_add, add_mul, mul_sub, sub_mul, Matrix.mul_assoc, cancel h.Fγ]; module
  simp [φ', this, trace_mul_comm (pr A.B w), trace_mul_cycle A.γ, h.Fγ]

namespace Frame
variable (f : Frame A.T A'.T ε ω c U W) (e : A' = A.move A'.T c U)
include f e

lemma eqs' : A'.P = U * A.P * Uᵀ ∧ A'.g = U * A.g * Uᵀ ∧ A'.e = A.e ∧ ∀ s,
    A'.X s = c • (U * A.X s * Uᵀ) ∧ A'.X' s = c • (U * A.X' s * Uᵀ) ∧ A'.C' s = c • (U * A.C' s * Uᵀ) ∧ A'.B' s = c • (W * A.B' s * Uᵀ) := by
  rw [e]; /-> ⊢ (A.move A'.T c U).P = U * A.P * Uᵀ ∧ (A.move A'.T c U).g = U * A.g * Uᵀ ∧ (A.move A'.T c U).e = A.e ∧ ∀ (s : Bool), (A.move A'.T c U).X s = c • (U * A.X s * Uᵀ) ∧ (A.move A'.T c U).X' s = c • (U * A.X' s * Uᵀ) ∧ (A.move A'.T c U).C' s = c • (U * A.C' s * Uᵀ) ∧ (A.move A'.T c U).B' s = c • (W * A.B' s * Uᵀ) -/ simp [move, B', f.eqs, mul_sub, sub_mul, smul_sub, Matrix.mul_assoc, cancel f.UW]
lemma res_eq (κ : ℝ) : A'.r = (fun s => c • (U * A.r s * Uᵀ)) ∧ A'.R = mv c U A.R ∧ A'.R' + κ • A'.R = mv c U (A.R' + κ • A.R) ∧
    A'.M = (c • A.M ·) ∧ A'.M' = (c • A.M' ·) := by
  simp only [funext_iff (β := fun _ : Bool => _)]
  --> ⊢ (∀ (x : Bool), A'.r x = c • (U * A.r x * Uᵀ)) ∧ (∀ (x x_1 : Bool), A'.R x x_1 = mv c U A.R x x_1) ∧ (∀ (x x_1 : Bool), (A'.R' + κ • A'.R) x x_1 = mv c U (A.R' + κ • A.R) x x_1) ∧ (∀ (x : Bool), A'.M x = c • A.M x) ∧ ∀ (x : Bool), A'.M' x = c • A.M' x
  and_intros <;> intros <;> simp [mv, Adjoint.r, R, R', res, hop, M, M', hatd, hat, f.eq, f.eqs, f.eqs' e, mul_add, add_mul, mul_sub, sub_mul, Matrix.mul_assoc, cancel f.UW] <;> module

lemma tail {j i} (t : A.Tail ε j d) (hi : j ≤ i) : Tl (i + 1) (A'.tl i) d := by
  obtain ⟨d0, u, u0, v, v0, h1, h2⟩ := t
  --> d0 : 0 ≤ d;  u : ℝ;  u0 : u ≥ 0;  v : ℝ;  v0 : v ≥ 0
  --> h1 : 1.003 * (u + v * (0.62 ^ j * (1000 / ε) + 1.7)) ≤ d ^ 2
  --> h2 : ∀ (X : Mat ι), ∑ s, ‖X * A.B' s‖ ^ 2 ≤ u * ‖X‖ ^ 2 + v * ‖X * A.γ‖ ^ 2
  have a (X : Mat ι) : ∑ s, ‖X * A'.B' s‖ ^ 2 ≤ 1.003 * u * ‖X‖ ^ 2 + 1.003 * v * ‖X * A'.γ‖ ^ 2 := by
    simp only [f.eqs' e, f.eq, mul_smul_comm, norm_smul, Real.norm_eq_abs, ← mul_assoc]
    --> ⊢ ∑ x, (|c| * ‖X * W * A.B' x * Uᵀ‖) ^ 2 ≤ 1.003 * u * ‖X‖ ^ 2 + 1.003 * v * ‖X * W * A.γ‖ ^ 2
    grw [(f.raw.cc f.fx).1, f.nU.T.2]
    --> ⊢ ∑ x, ((1 + 1e-30) * (1.0006 * ‖X * W * A.B' x‖)) ^ 2 ≤ 1.003 * u * ‖X‖ ^ 2 + 1.003 * v * ‖X * W * A.γ‖ ^ 2
    simp only [mul_pow, ← Finset.mul_sum]
    --> ⊢ (1 + 1e-30) ^ 2 * (1.0006 ^ 2 * ∑ i, ‖X * W * A.B' i‖ ^ 2) ≤ …
    grw [h2, f.nW.2]; /-> ⊢ (1 + 1e-30) ^ 2 * (1.0006 ^ 2 * (u * (1.0006 * ‖X‖) ^ 2 + v * ‖X * W * A.γ‖ ^ 2)) ≤ … -/ linarith only [mul_nonneg u0 (sq_nonneg ‖X‖), mul_nonneg v0 (sq_nonneg ‖X * W * A.γ‖)]
  refine ⟨d0, fun X => ?_⟩
  --> X : Mat ι  ⊢ ∑ w ∈ words (i + 1), ‖X * A'.tl i w‖ ^ 2 ≤ d ^ 2 * ‖X‖ ^ 2
  have e0 := f.εpos
  --> e0 : 0 < ε
  rw [tl, sum_cat (F := fun _ Y => ‖X * Y‖ ^ 2)]
  --> ⊢ ∑ u ∈ words i, ∑ v ∈ words 1, ‖X * (pr A'.B u * t1 A'.B' v)‖ ^ 2 ≤ d ^ 2 * ‖X‖ ^ 2
  simp only [sum_succ 0, words_zero, sum_singleton, t1, List.getD_cons_zero, ← mul_assoc]
  --> ⊢ ∑ x ∈ words i, ∑ x_1, ‖X * pr A'.B x * A'.B' x_1‖ ^ 2 ≤ d ^ 2 * ‖X‖ ^ 2
  grw [a, sum_add_distrib, ← Finset.mul_sum, ← Finset.mul_sum, f.sq_pr, f.drift, ← h1, (le_div_iff₀ e0).2 f.gm, pow_le_pow_of_le_one (by norm_num) (by norm_num) hi]
  --> ⊢ 1.003 * u * ‖X‖ ^ 2 + 1.003 * v * ((0.62 ^ j * (1000 / ε) + 1.7) * ‖X‖ ^ 2) ≤ 1.003 * (u + v * (0.62 ^ j * (1000 / ε) + 1.7)) * ‖X‖ ^ 2
  linarith only
end Frame

lemma Sharp.source {D : Data ι} {y y' fr} (h : Sharp D ε ω y y' fr) (f : Frame D.T T' ε ω c U W) :
    |‖T'.Ψ * T'.Ψ‖ ^ 2 - ‖D.Ψ * D.Ψ‖ ^ 2 - ⟪T'.v - D.v, D.G⟫| ≤ 3 * ε ^ 2 ∧ |‖T'.Ψ * T'.Ψ‖ ^ 2 - ‖D.Ψ * D.Ψ‖ ^ 2| ≤ 0.1 * ε ∧
    ‖U * D.g * Uᵀ - (4 : ℝ) • (T'.Ψ * T'.Ψ * T'.Ψ - ‖T'.Ψ * T'.Ψ‖ ^ 2 • T'.Ψ)‖ ≤ ε := by
  have e0 := f.εpos
  --> e0 : 0 < ε
  have a : ‖T'.v * T'.v - D.v * D.v‖ ≤ 0.031 * ε := by
    grw [norm_sub_le_norm_sub_add_norm_sub _ (T'.v * D.v), ← mul_sub, ← sub_mul, nmul, nmul, f.fx.θ, f.unit, h.hat_g.2]; /-> ⊢ 1 * (15e-3 * ε) + 15e-3 * ε * 1.001 ≤ 31e-3 * ε -/ linarith only [e0]
  have p : ‖T'.Ψ * T'.Ψ‖ = ‖T'.v * T'.v‖ ∧ ‖D.Ψ * D.Ψ‖ = ‖D.v * D.v‖ := by rw [f.FF, h.FF]; /-> ⊢ ‖T'.F * T'.Fᵀ * (T'.F * T'.Fᵀ)‖ = ‖T'.v * T'.v‖ ∧ ‖D.F * D.Fᵀ * (D.F * D.Fᵀ)‖ = ‖D.v * D.v‖ -/ exact ⟨(norm_gram _).2, (norm_gram _).2⟩
  have q : ‖D.v * D.v‖ ≤ 1.01 := by gr [nmul, h.hat_g.2]; /-> ⊢ 1.001 * 1.001 ≤ 1.01 -/ norm_num
  have b : |‖T'.v * T'.v‖ ^ 2 - ‖D.v * D.v‖ ^ 2| ≤ 0.1 * ε := by
    grw [sq_sub_sq, abs_mul, abs_norm_sub_norm_le, a, abs_of_nonneg (by positivity), q, nmul, f.unit]; /-> ⊢ (1 * 1 + 1.01) * (31e-3 * ε) ≤ 0.1 * ε -/ linarith only [e0]
  rw [p.1, p.2]
  --> ⊢ |‖T'.v * T'.v‖ ^ 2 - ‖D.v * D.v‖ ^ 2 - ⟪T'.v - D.v, D.G⟫| ≤ 3 * ε ^ 2 ∧ |‖T'.v * T'.v‖ ^ 2 - ‖D.v * D.v‖ ^ 2| ≤ 0.1 * ε ∧ ‖U * D.g * Uᵀ - 4 • (T'.Ψ * T'.Ψ * T'.Ψ - ‖T'.v * T'.v‖ ^ 2 • T'.Ψ)‖ ≤ ε
  refine ⟨?_, b, ?_⟩
  --> ⊢ |‖T'.v * T'.v‖ ^ 2 - ‖D.v * D.v‖ ^ 2 - ⟪T'.v - D.v, D.G⟫| ≤ 3 * ε ^ 2
  · have s : D.vᵀ = D.v := by simp [Tensor.v]
    have y1 := (taylor s T'.v).ge.trans' (c := 0) (by positivity)
    --> y1 : 0 ≤ ‖T'.v * T'.vᵀ‖ ^ 2 + 3 * ‖D.v * D.v‖ ^ 2 - 4 * ⟪D.v * D.v * D.v, T'.v⟫
    have y2 := (taylor s T'.v).le
    --> y2 : ‖T'.v * T'.vᵀ‖ ^ 2 + 3 * ‖D.v * D.v‖ ^ 2 - 4 * ⟪D.v * D.v * D.v, T'.v⟫ ≤ 2 * ‖D.v * (T'.v - D.v)‖ ^ 2 + ‖D.v * (T'.v - D.v)ᵀ + (T'.v - D.v) * T'.vᵀ‖ ^ 2
    grw [norm_add_le, nmul D.v (_ - _), nmul D.v _ᵀ, nmul (_ - _), nT, nT, f.unit] at y2
    --> y2 : … ≤ 2 * (‖D.v‖ * ‖T'.v - D.v‖) ^ 2 + (‖D.v‖ * ‖T'.v - D.v‖ + ‖T'.v - D.v‖ * 1) ^ 2
    gr [f.fx.θ, h.hat_g.2] at y2
    --> y2 : … ≤ 2 * (1.001 * (15e-3 * ε)) ^ 2 + (1.001 * (15e-3 * ε) + 15e-3 * ε * 1) ^ 2
    have n : |‖D.v * D.v‖ ^ 2 * ⟪T'.v - D.v, D.v⟫| ≤ 0.7 * ε ^ 2 := by
      have n := norm_add_sq_real (T'.v - D.v) D.v
      --> n : ‖T'.v - D.v + D.v‖ ^ 2 = ‖T'.v - D.v‖ ^ 2 + 2 * ⟪T'.v - D.v, D.v⟫ + ‖D.v‖ ^ 2
      rw [sub_add_cancel, f.unit] at n
      --> n : 1 ^ 2 = ‖T'.v - D.v‖ ^ 2 + 2 * ⟪T'.v - D.v, D.v⟫ + ‖D.v‖ ^ 2
      grw [abs_mul, abs_sq, q, show ⟪T'.v - D.v, D.v⟫ = -0.5 * (‖T'.v - D.v‖ ^ 2 + (‖D.v‖ ^ 2 - 1)) by linarith only [n], abs_mul, abs_add_le, h.nv, abs_sq, f.fx.θ]
      --> ⊢ 1.01 ^ 2 * (|(-0.5)| * ((15e-3 * ε) ^ 2 + ε ^ 2)) ≤ 0.7 * ε ^ 2
      norm_num; /-> ⊢ 10201 / 10000 * (1 / 2 * ((3 / 200 * ε) ^ 2 + ε ^ 2)) ≤ 7 / 10 * ε ^ 2 -/ linarith only [sq_nonneg ε]
    rw [h.v_T f.fx] at y1 y2
    --> y1 : 0 ≤ ‖T'.v * T'.v‖ ^ 2 + 3 * ‖D.v * D.v‖ ^ 2 - 4 * ⟪D.v * D.v * D.v, T'.v⟫
    --> y2 : ‖T'.v * T'.v‖ ^ 2 + 3 * ‖D.v * D.v‖ ^ 2 - 4 * ⟪D.v * D.v * D.v, T'.v⟫ ≤ …
    rw [h.hat_g.1, real_inner_smul_right, inner_sub_right, real_inner_smul_right, inner_sub_left, inner_rmul' _ _ D.v, s, real_inner_self_eq_norm_sq, real_inner_comm, abs_le]
    --> ⊢ -(3 * ε ^ 2) ≤ ‖T'.v * T'.v‖ ^ 2 - ‖D.v * D.v‖ ^ 2 - 4 * (⟪D.v * D.v * D.v, T'.v⟫ - ‖D.v * D.v‖ ^ 2 - ‖D.v * D.v‖ ^ 2 * ⟪T'.v - D.v, D.v⟫) ∧ ‖T'.v * T'.v‖ ^ 2 - ‖D.v * D.v‖ ^ 2 - 4 * (⟪D.v * D.v * D.v, T'.v⟫ - ‖D.v * D.v‖ ^ 2 - ‖D.v * D.v‖ ^ 2 * ⟪T'.v - D.v, D.v⟫) ≤ 3 * ε ^ 2
    constructor <;> linarith only [y1, y2, abs_le.1 n, sq_nonneg ε]
  --> ⊢ ‖U * D.g * Uᵀ - 4 • (T'.Ψ * T'.Ψ * T'.Ψ - ‖T'.v * T'.v‖ ^ 2 • T'.Ψ)‖ ≤ ε
  have o : Op T'.F 1 := .of_sq (by simp) fun Y => by
    --> Y : Mat ι  ⊢ ‖Y * T'.F‖ ^ 2 ≤ 1 ^ 2 * ‖Y‖ ^ 2
    grw [← real_inner_self_eq_norm_sq, inner_rmul, mul_assoc, ← f.FF, real_inner_le_norm, nmul, f.nΨ]; /-> ⊢ ‖Y‖ * (‖Y‖ * 1) ≤ 1 ^ 2 * ‖Y‖ ^ 2 -/ linarith only
  trans ‖(4 : ℝ) • ((‖T'.v * T'.v‖ ^ 2 - ‖D.v * D.v‖ ^ 2) • T'.Ψ - T'.F * (T'.v * T'.v - D.v * D.v) * T'.Fᵀ)‖
  --> ⊢ … ≤ ‖4 • ((‖T'.v * T'.v‖ ^ 2 - ‖D.v * D.v‖ ^ 2) • T'.Ψ - T'.F * (T'.v * T'.v - D.v * D.v) * T'.Fᵀ)‖
  · rw [h.g_eq, p.2]; refine (congrArg _ ?_).le
    --> ⊢ U * 4 • (D.Ψ * D.Ψ * D.Ψ - ‖D.v * D.v‖ ^ 2 • D.Ψ) * Uᵀ - … = …
    simp [Tensor.v, f.FF, h.FF, f.eq, mul_sub, sub_mul, Matrix.mul_assoc]; module
  --> ⊢ ‖4 • ((‖T'.v * T'.v‖ ^ 2 - ‖D.v * D.v‖ ^ 2) • T'.Ψ - T'.F * (T'.v * T'.v - D.v * D.v) * T'.Fᵀ)‖ ≤ ε
  grw [norm_smul, norm_sub_le, o.both o, a, norm_smul, f.nΨ]; norm_num; /-> ⊢ 4 * (|‖T'.v * T'.v‖ ^ 2 - ‖D.v * D.v‖ ^ 2| + 31 / 1000 * ε) ≤ ε -/ linarith only [b, e0]

end Pur

end
end

section -- P.Est

/-! The error bound, from bounds on norms. -/
noncomputable section
namespace Pur
open Finset Matrix RealInnerProductSpace Problem Tensor Adjoint

variable {ι : Type} [Fintype ι] [DecidableEq ι]

namespace Data
variable (D : Data ι)
def k := D.S.1 * D.Ψ * D.S.1 - D.H.1 * D.Ψ - D.Ψ * D.H.1
def k' := D.S.2 * D.Ψ * D.S.1 + D.S.1 * D.P * D.S.1 + D.S.1 * D.Ψ * D.S.2 - D.H.2 * D.Ψ - D.H.1 * D.P - D.P * D.H.1 - D.Ψ * D.H.2 - D.g
def r' (s) := hop D.e 0 D.C' s + D.X' s + (D.X' s)ᵀ
def l (s) := Z s • D.B s - D.S.1 * D.B s
def l' (s) := Z s • D.B' s - D.S.1 * D.B' s - D.S.2 * D.B s
def V (s t) := -((D.l s)ᵀ * D.Ψ * D.l t)
def V' (s t) := -((D.l' s)ᵀ * D.Ψ * D.l t + (D.l s)ᵀ * D.P * D.l t + (D.l s)ᵀ * D.Ψ * D.l' t)
end Data

structure Bounds where
  (ε ω κ y y' fr x p q a : ℝ)
  (b b' b'' : Norms)
  (l : ℕ → ℕ) (d : ℕ → ℝ)

def Bounds.ν (B : Bounds) := 2.003 * (B.b.n + B.b.m)
def Bounds.W (B : Bounds) := 0.00951 * (B.b'.N B.ω + B.b''.N B.ω) + 0.222 * (B.b'.η B.ω + B.b''.η B.ω + B.d 0 * B.ν) + 1.005 * (1.31 * B.p + B.d 4) * B.ν +
  2 * ∑ j ∈ range 5, B.d j * share (∑ i ∈ range j, B.l i + B.l j + 2) * (√(B.l j + B.a) * B.b.N B.ω + B.l j * B.b.η B.ω)
def Bounds.R (B : Bounds) := B.ε * (20001 * B.y + 0.015 * B.y' + 52400 * B.ε + (1.2 * B.x + 2e-9 * B.ε) * (810000 * B.q + 2)) + B.fr

structure Fine (D : Data ι) (B : Bounds) : Prop extends Sharp D B.ε B.ω B.y B.y' B.fr where
  X : ∀ s, D.X s = (D.H.1 - Z s • D.S.1) * D.C s ∧ D.X' s = (D.H.2 - Z s • D.S.2) * D.C s + (D.H.1 - Z s • D.S.1) * D.C' s
  b : Res D.T D.r D.k 0 D.V B.b
  b' : Res D.T (D.r' + B.κ • D.r) (D.k' + B.κ • D.k) (∑ s, D.B' s * D.r s) (B.κ • D.V) B.b'
  b'' : Res D.T 0 0 0 D.V' B.b''
  x : ‖D.F * D.hat D.dY.1 * wt D.o‖ ≤ B.x
  p : ‖D.γᵀ * D.P‖ ≤ B.p
  q : nr 1 (t1 (D.Ψ * D.B' ·)) ≤ B.q
  a : 0 ≤ B.a ∧ B.a ≤ 29 ∧ 155 * (B.b.w + 6 * B.b.η B.ω) ^ 2 ≤ B.a * B.b.N B.ω ^ 2 ∧
    0.00951 * B.b.N B.ω + 0.222 * B.b.η B.ω ≤ 0.00996 * B.ε ∧ ∑ i ∈ range 5, B.l i = 5999
  tail : ∀ j < 5, D.Tail B.ε (∑ i ∈ range j, B.l i) (B.d j)

namespace Fine
open Data
variable {D : Data ι} {B : Bounds} {A : Adjoint ι} {c : ℝ} {U W : Mat ι} {δ : List Bool → ℝ} (h : Fine D B)
include h

lemma R_eq : D.R = D.lead D.r D.k D.V ∧ D.R' + B.κ • D.R = D.lead (D.r' + B.κ • D.r) (D.k' + B.κ • D.k) (B.κ • D.V) + D.lead 0 0 D.V' +
    fun s t => (D.r s + D.r s + (D.B s)ᵀ * D.k) * D.B' t + (D.B' s)ᵀ * D.k * D.B t := by
  simp only [funext_iff (β := fun _ : Bool => _)]
  --> ⊢ (∀ (x x_1 : Bool), D.R x x_1 = D.lead D.r D.k D.V x x_1) ∧ ∀ (x x_1 : Bool), (D.R' + B.κ • D.R) x x_1 = (… + …) x x_1
  constructor <;> intros <;> simp [lead, R, R', res, hop, r, r', k, k', V, V', l, l', B', Tensor.B, h.X, h.sy, h.symm, h.C'_T, h.inv,
    mul_add, add_mul, mul_sub, sub_mul, Matrix.mul_assoc] <;> module

lemma syms : D.kᵀ = D.k ∧ D.k'ᵀ = D.k' ∧ ∀ s, (D.r s)ᵀ = D.r s ∧ (D.r' s)ᵀ = D.r' s ∧ ∀ t, (D.V s t)ᵀ = D.V t s ∧ (D.V' s t)ᵀ = D.V' t s := by
  simp [k, k', r, r', V, V', hop, h.sy, h.symm, h.C'_T, h.g_eq, mul_assoc]; grind

section
variable (f : Frame D.T A.T B.ε B.ω c U W) (e : A = D.move A.T c U)
include f e

lemma cov : (∀ s, (A.C' s)ᵀ = A.C' s) ∧ A.Pᵀ = A.P ∧ A.Cov A.R B.a (B.b.N B.ω) (B.b.η B.ω) := by
  simpa [f.eqs' e, h.C'_T, h.sy, mul_assoc, (f.res_eq e 0).2.1, h.R_eq.1] using f.cov h.b (by simp [h.syms]) h.a.1 h.a.2.2.1

lemma delta (cy : Cyc 12000 δ) (o : ip 12000 δ A.φ = 0) (rev : ∀ w, w.length = 12000 → δ w.reverse = δ w) :
    |⟪A.Q δ [], A.g⟫ - hm 12000 A.e δ A.φ' - B.κ * hm 12000 A.e δ A.φ| ≤ √(ip 12000 δ δ) * B.W := by
  obtain ⟨s1, s2, H⟩ := h.cov f e
  --> s1 : ∀ (s : Bool), (A.C' s)ᵀ = A.C' s;  s2 : A.Pᵀ = A.P;  H : A.Cov A.R B.a (B.b.N B.ω) (B.b.η B.ω)
  obtain ⟨e1, e2, e3, -⟩ := f.res_eq e B.κ
  --> e1 : A.r = fun s => c • (U * D.r s * Uᵀ);  e2 : A.R = mv c U D.R
  --> e3 : A.R' + B.κ • A.R = mv c U (D.R' + B.κ • D.R)
  obtain ⟨n0, m0, -⟩ := h.b.pos
  --> n0 : 0 ≤ B.b.n;  m0 : 0 ≤ B.b.m
  have t : Tl 1 (t1 A.B) 1 := by simpa [Tl, sum_succ] using f.tl_pr 1
  have t' : Tl 1 (t1 A.B') (B.d 0) := by simpa [Tl, sum_succ, tl, cat] using f.tail e (h.tail 0 (by simp)) le_rfl
  have d0 := t'.1
  --> d0 : 0 ≤ B.d 0
  refine f.delta cy o s1 s2 rev H ?_ ⟨(h.b.η0 f.ω0).1, (h.b.η0 f.ω0).2, add_nonneg (h.b'.η0 f.ω0).1 (h.b''.η0 f.ω0).1,
    add_nonneg (add_nonneg (h.b'.η0 f.ω0).2 (h.b''.η0 f.ω0).2) (by unfold Bounds.ν; positivity)⟩ ?_ ?_ ?_ h.a.2.2.2.2 fun j hj _ => f.tail e (h.tail j hj)
  --> ⊢ A.Cov (A.R' + B.κ • A.R) 29 (B.b'.N B.ω + B.b''.N B.ω) (B.b'.η B.ω + B.b''.η B.ω + B.d 0 * B.ν)
  · rw [← add_zero (B.b'.N _ + _)]
    --> ⊢ A.Cov (A.R' + B.κ • A.R) 29 (B.b'.N B.ω + B.b''.N B.ω + 0) (B.b'.η B.ω + B.b''.η B.ω + B.d 0 * B.ν)
    refine ((f.cov h.b' (by simp [h.syms]) (by simp) B.b'.big).add (f.cov h.b'' (by simp [h.syms]) (by simp) B.b''.big) rfl).add
      (crude (X := fun s t => (A.r s + A.r s + (A.B s)ᵀ * (U * D.k * Uᵀ)) * A.B' t + (A.B' s)ᵀ * (U * D.k * Uᵀ) * A.B t) ?_) ?_
    --> ⊢ nr 2 (t2 fun s t => (A.r s + A.r s + (A.B s)ᵀ * (U * D.k * Uᵀ)) * A.B' t + (A.B' s)ᵀ * (U * D.k * Uᵀ) * A.B t) ≤ B.d 0 * B.ν
    · grw [nr2_add, t.cat, t'.cat, t'.left, nr1_add, nr1_add, t.left, e1, f.mv1, (f.mv0 _).1, h.b.m, h.b.le.1, Bounds.ν]
      --> ⊢ B.d 0 * (1.0013 * B.b.n + 1.0013 * B.b.n + 1 * (1.0013 * B.b.m)) + 1 * (B.d 0 * (1.0013 * B.b.m)) ≤ B.d 0 * (2.003 * (B.b.n + B.b.m))
      linarith only [mul_nonneg d0 n0, mul_nonneg d0 m0]
    --> ⊢ A.R' + B.κ • A.R = mv c U (D.lead (D.r' + B.κ • D.r) (D.k' + B.κ • D.k) (B.κ • D.V)) + mv c U (D.lead 0 0 D.V') + fun s t => (A.r s + A.r s + (A.B s)ᵀ * (U * D.k * Uᵀ)) * A.B' t + (A.B' s)ᵀ * (U * D.k * Uᵀ) * A.B t
    rw [e3, h.R_eq.2]; funext s t; simp [mv, e1, f.eqs, f.eqs' e, mul_add, add_mul, Matrix.mul_assoc, cancel f.UW]; /-> s t : Bool  ⊢ (c * c) • (U * (D.r s * (D.B' t * Uᵀ))) + (c * c) • (U * (D.r s * (D.B' t * Uᵀ))) + (c * c) • (U * ((D.B s)ᵀ * (D.k * (D.B' t * Uᵀ)))) + (c * c) • (U * ((D.B' s)ᵀ * (D.k * (D.B t * Uᵀ)))) = c • c • (U * (D.r s * (D.B' t * Uᵀ))) + c • c • (U * (D.r s * (D.B' t * Uᵀ))) + c • c • (U * ((D.B s)ᵀ * (D.k * (D.B' t * Uᵀ)))) + c • c • (U * ((D.B' s)ᵀ * (D.k * (D.B t * Uᵀ)))) -/ module
  --> ⊢ ‖A.γᵀ * A.P‖ ≤ 1.0006 * B.p
  · grw [← h.p, ← f.nU.T.2]; /-> ⊢ ‖A.γᵀ * A.P‖ ≤ ‖D.γᵀ * D.P * Uᵀ‖ -/ simp [f.eq, f.eqs' e, mul_assoc, cancel f.UW]
  --> ⊢ nr 1 (t1 A.r) ≤ B.ν
  · grw [e1, f.mv1, h.b.le.1, Bounds.ν]; /-> ⊢ 1.0013 * B.b.n ≤ 2.003 * (B.b.n + B.b.m) -/ linarith only [n0, m0]
  --> ⊢ nr 2 (t2 A.R) ≤ B.ν
  rw [e2, h.R_eq.1, f.mv_lead]; unfold lead
  --> ⊢ nr 2 (t2 fun s t => ((fun s => c • (U * D.r s * Uᵀ)) s + (A.B s)ᵀ * (U * D.k * Uᵀ)) * A.B t + mv c U D.V s t) ≤ B.ν
  grw [nr2_add, t.cat, nr1_add, t.left, f.mv1, f.mv2, (f.mv0 _).1, h.b.m, h.b.le.1, h.b.le.2, Bounds.ν]; /-> ⊢ 1 * (1.0013 * B.b.n + 1 * (1.0013 * B.b.m)) + 1.0013 * B.b.n ≤ 2.003 * (B.b.n + B.b.m) -/ linarith only [n0, m0]
end

theorem value_le (he : ∀ ψ e, RingGS 12000 ψ e → -1.43806 ≤ e) :
    B.κ * (value - (‖D.Ψ * D.Ψ‖ ^ 2 - D.corr - 7000 * B.ε ^ 2)) ≤ 7503 * B.W ^ 2 + |B.κ| * B.R := by
  obtain ⟨A, c, U, W, f, e⟩ : ∃ A c U W, Frame D.T (Adjoint.T A) B.ε B.ω c U W ∧ A = D.move A.T c U :=
    let ⟨T, c, U, W, f⟩ := h.exists_frame; ⟨D.move T c U, c, U, W, f, rfl⟩
  obtain ⟨_, N, Λ, P⟩ := exists_prior (m := 6000) (by simp)
  --> w✝ : ℕ;  N : Bool → Matrix (Fin (w✝ + 1) → Bool) (Fin (w✝ + 1) → Bool) ℝ
  --> Λ : Matrix (Fin (w✝ + 1) → Bool) (Fin (w✝ + 1) → Bool) ℝ;  P : Prior 6000 N Λ
  obtain ⟨ψ, e₀, _, H, a, hc⟩ : ∃ ψ e c, RingGS 12000 ψ e ∧ 0 ≤ ip 12000 ψ A.φ ∧ ∀ w, w.length = 12000 → |c * trace (pr N w) - ψ w| ≤ 2 * (1 / 5) ^ 6000 := by
    obtain ⟨e, H⟩ := ringGS 11998
    --> e : ℝ;  H : RingGS (11998 + 2) (ringState (11998 + 1)) e
    obtain ⟨c, hc⟩ := P.ring (n := 11998 + 1) (by simp)
    --> f : Frame D.T A.T B.ε B.ω c✝ U W;  e✝ : A = D.move A.T c✝ U
    --> hc : ∀ (w : List Bool), w.length = 11998 + 1 + 1 → |c * (pr N w).trace - ringState (11998 + 1) w| ≤ 2 * (1 / 5) ^ 6000
    generalize ringState _ = ψ, 2 * (1 / 5 : ℝ) ^ 6000 = z at H hc
    --> ψ : List Bool → ℝ;  z : ℝ;  H : RingGS (11998 + 2) ψ e
    --> hc : ∀ (w : List Bool), w.length = 11998 + 1 + 1 → |c * (pr N w).trace - ψ w| ≤ z
    --> ⊢ ∃ ψ e c, RingGS 12000 ψ e ∧ 0 ≤ ip 12000 ψ A.φ ∧ ∀ (w : List Bool), w.length = 12000 → |c * (pr N w).trace - ψ w| ≤ z
    rw [show 11998 + 2 = 12000 from rfl] at H
    --> H : RingGS 12000 ψ e
    rw [show 11998 + 1 + 1 = 12000 from rfl] at hc
    --> hc : ∀ (w : List Bool), w.length = 12000 → |c * (pr N w).trace - ψ w| ≤ z
    generalize 12000 = L at H hc
    --> L : ℕ;  H : RingGS L ψ e;  hc : ∀ (w : List Bool), w.length = L → |c * (pr N w).trace - ψ w| ≤ z
    --> ⊢ ∃ ψ e c, RingGS L ψ e ∧ 0 ≤ ip L ψ A.φ ∧ ∀ (w : List Bool), w.length = L → |c * (pr N w).trace - ψ w| ≤ z
    have a (χ) : ip L (-ψ) χ = -ip L ψ χ := by simp [ip]
    obtain b | b := le_total 0 (ip L ψ A.φ)
    --> b : 0 ≤ ip L ψ A.φ
    · exact ⟨ψ, e, c, H, b, hc⟩
    --> b : ip L ψ A.φ ≤ 0
    exact ⟨-ψ, e, -c, ⟨by simpa [ip] using H.unit, by simpa [Cyc] using H.cyc, by simpa using H.rev, by simpa [a] using H.eig,
      by simpa [a] using H.gap⟩, by simpa [a], by simpa [neg_add_eq_sub, abs_sub_comm (ψ _)] using hc⟩
  obtain ⟨s1, s2, cv⟩ := h.cov f e
  --> s1 : ∀ (s : Bool), (A.C' s)ᵀ = A.C' s;  s2 : A.Pᵀ = A.P;  cv : A.Cov A.R B.a (B.b.N B.ω) (B.b.η B.ω)
  obtain ⟨-, -, -, m, m'⟩ := f.res_eq e 0
  --> m : A.M = fun x => c • D.M x;  m' : A.M' = fun x => c • D.M' x
  obtain ⟨p1, p2, p3⟩ := h.phi f.fx (m ▸ f.φ_M) (m ▸ m' ▸ f.φ'_M) rfl
  --> p1 : |ip 12000 A.φ A.φ'| ≤ B.ε;  p2 : |hm 12000 D.e A.φ A.φ| ≤ |⟪D.v, D.hat D.dY.1⟫| + 1e-9 * B.ε
  --> p3 : |hm 12000 D.e A.φ A.φ' - D.corr - ⟪A.v - D.v, D.G⟫| ≤ B.ε * (20001 * B.y + 15e-3 * B.y' + 12600 * B.ε) + B.fr
  obtain ⟨g1, g2, g3⟩ := h.source f
  --> g1 : |‖A.Ψ * A.Ψ‖ ^ 2 - ‖D.Ψ * D.Ψ‖ ^ 2 - ⟪A.v - D.v, D.G⟫| ≤ 3 * B.ε ^ 2
  --> g2 : |‖A.Ψ * A.Ψ‖ ^ 2 - ‖D.Ψ * D.Ψ‖ ^ 2| ≤ 0.1 * B.ε
  --> g3 : ‖U * D.g * Uᵀ - 4 • (A.Ψ * A.Ψ * A.Ψ - ‖A.Ψ * A.Ψ‖ ^ 2 • A.Ψ)‖ ≤ B.ε
  obtain ⟨-, eg, ee, -⟩ := f.eqs' e
  --> eg : A.g = U * D.g * Uᵀ;  ee : A.e = D.e
  rw [← ee] at p2 p3
  --> p2 : |hm 12000 A.e A.φ A.φ| ≤ |⟪D.v, D.hat D.dY.1⟫| + 1e-9 * B.ε
  --> p3 : |hm 12000 A.e A.φ A.φ' - D.corr - ⟪A.v - D.v, D.G⟫| ≤ B.ε * (20001 * B.y + 15e-3 * B.y' + 12600 * B.ε) + B.fr
  have e0 := h.εpos
  --> e0 : 0 < B.ε
  have e1 := h.ε1
  --> e1 : B.ε ≤ 1e-30
  have e2 := h.ε2
  --> e2 : B.ε ^ 2 ≤ 1e-30 * B.ε
  have t (δ) (cy : Cyc 12000 δ) (o) : |hm 12000 A.e δ A.φ| ≤ √(ip 12000 δ δ) * (0.00996 * B.ε) := f.tele0 s1 s2 cy ▸
    (cv.le f.toOk cy o h.a.2.1 (h.b.η0 f.ω0).1 (h.b.η0 f.ω0).2).trans (by grw [h.a.2.2.2.1])
  obtain ⟨δ, k, n, d⟩ := f.near H (by linarith only [he _ _ H, h.en, ee]) a (le_of_abs_le (by
    --> ⊢ |hm 12000 A.e A.φ A.φ| ≤ B.ε
    grw [p2, inner_le, h.hat_g.2, show ‖D.hat _‖ ≤ _ from h.y1.trans h.small.1]; linarith only [e0])) t
  --> δ : List Bool → ℝ;  k : ℝ;  n : Near A.T B.ε ψ δ k;  d : ip 12000 δ δ ≤ -30010 * hm 12000 A.e δ A.φ
  have a1 := n.link P hc H.unit (by linarith only [abs_le.1 g2, e1, h.pur]) (eg ▸ g3)
  --> a1 : |value - ‖A.Ψ * A.Ψ‖ ^ 2 - ⟪A.Q δ [], A.g⟫ + 7000 * B.ε ^ 2| ≤ 39700 * B.ε ^ 2
  have a2 := h.delta f e n.cyc n.orth fun w hw => by simpa [n.eq, f.φ_M, pr_rev f.M_T] using H.rev w hw
  --> a2 : |⟪A.Q δ [], A.g⟫ - hm 12000 A.e δ A.φ' - B.κ * hm 12000 A.e δ A.φ| ≤ √(ip 12000 δ δ) * B.W
  have v (χ) (cy : Cyc 12000 χ) : (e₀ - A.e) * (ip 12000 δ χ + k * ip 12000 A.φ χ) = hm 12000 A.e δ χ + k * hm 12000 A.e A.φ χ := by
    rw [← (hm_lin n.eq χ).1, ← (hm_lin (e := 0) n.eq χ).2, hm, H.eig _ cy, sub_mul]
  obtain ⟨k0, k1⟩ : 0.99 ≤ |k| ∧ |k| ≤ 1.01 := by have := abs_le.1 n.c1; rw [abs_of_nonneg]; constructor; /-> this : -(1e-24 * B.ε) ≤ k - 1 ∧ k - 1 ≤ 1e-24 * B.ε  ⊢ 0.99 ≤ k -/ all_goals linarith only [this, e1]
  have x0 := (norm_nonneg _).trans h.x
  --> x0 : 0 ≤ B.x
  have a3 : |e₀ - A.e| ≤ 1.2 * B.x + 2e-9 * B.ε := by
    have := (congrArg abs (v _ A.φ_cyc)).le
    --> this : |(e₀ - A.e) * (ip 12000 δ A.φ + k * ip 12000 A.φ A.φ)| ≤ |hm 12000 A.e δ A.φ + k * hm 12000 A.e A.φ A.φ|
    grw [n.orth, zero_add, abs_add_le, abs_mul, abs_mul, abs_mul, t δ n.cyc n.orth, n.small, Real.sqrt_sq (by positivity), p2, h.inner_v, h.x,
      ← mul_le_mul k0 (le_trans (a := 0.99) (by linarith only [abs_le.1 (f.φφ (k := 12000) (by simp))]) (le_abs_self _)) (by norm_num) (by simp), k1] at this
    --> this : |e₀ - A.e| * (0.99 * 0.99) ≤ 300 * B.ε * (996e-5 * B.ε) + 1.01 * (1.1 * B.x + 1e-9 * B.ε)
    linarith only [this, e0, e2, x0]
  have a4 : |hm 12000 A.e δ A.φ' + k * hm 12000 A.e A.φ A.φ'| ≤ (1.2 * B.x + 2e-9 * B.ε) * ((810000 * B.q + 2) * B.ε) := by
    grw [← v _ fun u v _ => by simp [φ', dp_append, trace_mul_comm (A.dp _), add_comm], abs_mul, a3, abs_add_le, f.ip_dp n.cyc, abs_mul, abs_mul, dot_le,
      n.Q1 one_le_two, p1, k1, show (A.Ψ * A.B' ·) = fun s => c • (U * (D.Ψ * D.B' s) * Uᵀ) by simp [f.eqs, f.eqs' e, mul_assoc, cancel f.UW], f.mv1, ← h.q]
    --> ⊢ (1.2 * B.x + 2e-9 * B.ε) * (|12000| * (66.6 * B.ε * (1.0013 * nr 1 (t1 fun s => D.Ψ * D.B' s))) + 1.01 * B.ε) ≤ (1.2 * B.x + 2e-9 * B.ε) * ((810000 * nr 1 (t1 fun x => D.Ψ * D.B' x) + 2) * B.ε)
    gcongr; rw [Nat.abs_ofNat]; /-> ⊢ 12000 * … + 1.01 * B.ε ≤ … * B.ε -/ linarith only [e0, mul_nonneg e0.le (nr_nonneg 1 (t1 (D.Ψ * D.B' ·)))]
  have d2 := Real.sq_sqrt (ip_nonneg 12000 δ)
  --> d2 : √(ip 12000 δ δ) ^ 2 = ip 12000 δ δ
  generalize hm 12000 A.e A.φ A.φ' = z, hm 12000 A.e δ A.φ' = w, hm 12000 A.e δ A.φ = x, ⟪A.Q δ [], A.g⟫ = q, √(ip 12000 δ δ) = r at p3 a1 a2 a4 d d2
  --> z w x q r : ℝ
  --> p3 : |z - D.corr - ⟪A.v - D.v, D.G⟫| ≤ B.ε * (20001 * B.y + 15e-3 * B.y' + 12600 * B.ε) + B.fr
  --> a1 : |value - ‖A.Ψ * A.Ψ‖ ^ 2 - q + 7000 * B.ε ^ 2| ≤ 39700 * B.ε ^ 2
  --> a2 : |q - w - B.κ * x| ≤ r * B.W
  --> a4 : |w + k * z| ≤ (1.2 * B.x + 2e-9 * B.ε) * ((810000 * B.q + 2) * B.ε)
  --> d : ip 12000 δ δ ≤ -30010 * x;  d2 : r ^ 2 = ip 12000 δ δ
  have a5 : |(k - 1) * z| ≤ 1e-24 * B.ε * (1e10 * B.ε) := by
    grw [abs_mul, n.c1]; gcongr
    --> ⊢ |z| ≤ 1e10 * B.ε
    grw [h.small.1, h.small.2.1, h.small.2.2] at p3
    --> p3 : |z - D.corr - ⟪A.v - D.v, D.G⟫| ≤ B.ε * (20001 * (0.9 * B.ε) + 15e-3 * (1e8 * B.ε) + 12600 * B.ε) + 1e9 * B.ε ^ 2
    rw [abs_le] at p3 g1 g2 ⊢; /-> g1 : -(3 * B.ε ^ 2) ≤ … ∧ ‖A.Ψ * A.Ψ‖ ^ 2 - ‖D.Ψ * D.Ψ‖ ^ 2 - ⟪A.v - D.v, D.G⟫ ≤ 3 * B.ε ^ 2;  g2 : -(0.1 * B.ε) ≤ ‖A.Ψ * A.Ψ‖ ^ 2 - ‖D.Ψ * D.Ψ‖ ^ 2 ∧ ‖A.Ψ * A.Ψ‖ ^ 2 - ‖D.Ψ * D.Ψ‖ ^ 2 ≤ 0.1 * B.ε;  p3 : -(… + 1e9 * B.ε ^ 2) ≤ z - D.corr - ⟪A.v - D.v, D.G⟫ ∧ z - D.corr - ⟪A.v - D.v, D.G⟫ ≤ B.ε * (20001 * (0.9 * B.ε) + 15e-3 * (1e8 * B.ε) + 12600 * B.ε) + 1e9 * B.ε ^ 2  ⊢ -(1e10 * B.ε) ≤ z ∧ z ≤ 1e10 * B.ε -/ constructor <;> linarith only [p3, g1, g2, abs_le.1 h.corr, e0, e2]
  have a6 : B.κ * (value - (‖D.Ψ * D.Ψ‖ ^ 2 - D.corr - 7000 * B.ε ^ 2) - (q - w)) ≤ |B.κ| * B.R := by
    grw [le_abs_self (B.κ * _), abs_mul, Bounds.R]; gcongr
    --> ⊢ |… - (q - w)| ≤ B.ε * (20001 * B.y + 15e-3 * B.y' + 52400 * B.ε + (1.2 * B.x + 2e-9 * B.ε) * (810000 * B.q + 2)) + B.fr
    rw [abs_le] at p3 g1 a1 a4 a5 ⊢; constructor <;> linarith only [p3, g1, a1, a4, a5, sq_nonneg B.ε]
  have a7 : B.κ * (q - w - B.κ * x) ≤ |B.κ| * (r * B.W) := by grw [← a2, ← abs_mul, ← le_abs_self]
  rw [← d2] at d
  --> d : r ^ 2 ≤ -30010 * x
  linarith only [a6, a7, mul_le_mul_of_nonneg_left d (sq_nonneg B.κ), sq_nonneg (|B.κ| * r - 15005 * B.W), sq_nonneg B.W, congrArg (· * r ^ 2) (sq_abs B.κ)]

end Fine
end Pur

end
end

section -- P.Prob


/-! A matrix of large norm is unlikely to make a pair of nearly Gaussian vectors small.
The sum of the two squared norms is a sum of exponential variables, so it has an increasing hazard rate. -/
noncomputable section
namespace Pur
open Finset Matrix MeasureTheory ProbabilityTheory Chance Real

variable {α κ Ω : Type} [Fintype α] [Fintype κ] [DecidableEq κ] [MeasurableSpace Ω] {μ : Measure Ω} [IsProbabilityMeasure μ] {S : ℝ → ℝ} {ν t : ℝ}

def Hazard (S : ℝ → ℝ) := ∃ h : ℝ → ℝ, Monotone h ∧ (∀ x ≤ 0, h x = 0) ∧ ∀ x, S x = exp (-∫ u in 0..x, h u)
def smear (S : ℝ → ℝ) (ν x : ℝ) := ∫ u in .Ioi 0, exp (-u) * S (x - ν * u)

lemma int_zero {h : ℝ → ℝ} (z : ∀ x ≤ 0, h x = 0) (t0 : t ≤ 0) : ∫ u in 0..t, h u = 0 := by
  rw [intervalIntegral.integral_congr (g := 0) fun u hu => z u (by simp [t0] at hu; exact hu.2)]; /-> ⊢ ∫ (x : ℝ) in 0..t, 0 x = 0 -/ simp

lemma hazard_step (n0 : 0 < ν) : Hazard (smear (if · < 0 then 1 else 0) ν) := by
  refine ⟨(if · ≤ 0 then 0 else ν⁻¹), fun x y _ => by have := inv_pos.2 n0; grind, fun _ => (if_pos ·), fun x => ?_⟩
  --> x : ℝ
  --> ⊢ smear (fun x => if x < 0 then 1 else 0) ν x = rexp (-∫ (u : ℝ) in 0..x, (fun x => if x ≤ 0 then 0 else ν⁻¹) u)
  trans ∫ u in .Ioi 0, (Set.Ioi (x / ν)).indicator (exp <| -·) u
  --> ⊢ … = ∫ (u : ℝ) in Set.Ioi 0, (Set.Ioi (x / ν)).indicator (fun x => rexp (-x)) u
  · simp [smear, Set.indicator, div_lt_iff₀' n0]
  --> ⊢ ∫ (u : ℝ) in Set.Ioi 0, (Set.Ioi (x / ν)).indicator (fun x => rexp (-x)) u = …
  rw [setIntegral_indicator measurableSet_Ioi, Set.Ioi_inter_Ioi, integral_exp_neg_Ioi]
  --> ⊢ rexp (-max 0 (x / ν)) = rexp (-∫ (u : ℝ) in 0..x, (fun x => if x ≤ 0 then 0 else ν⁻¹) u)
  obtain h | h := le_total x 0
  --> h : x ≤ 0
  · rw [int_zero (fun _ => (if_pos ·)) h, max_eq_left (div_nonpos_of_nonpos_of_nonneg h n0.le)]
  --> h : 0 ≤ x
  rw [intervalIntegral.integral_congr_ae (g := fun _ => ν⁻¹) (ae_of_all _ fun u hu => if_neg (by simp [h] at hu; /-> u : ℝ;  hu : 0 < u ∧ u ≤ x  ⊢ ¬u ≤ 0 -/ exact hu.1.not_ge))]
  --> ⊢ rexp (-max 0 (x / ν)) = rexp (-∫ (x : ℝ) in 0..x, ν⁻¹)
  simp [div_eq_mul_inv]; /-> ⊢ 0 ≤ x * ν⁻¹ -/ positivity

lemma Hazard.smear (H : Hazard S) (n0 : 0 < ν) : Hazard (smear S ν) := by
  obtain ⟨h, m, z, e⟩ := H
  --> h : ℝ → ℝ;  m : Monotone h;  z : ∀ x ≤ 0, h x = 0
  --> e : ∀ (x : ℝ), S x = rexp (-∫ (u : ℝ) in 0..x, h u)
  have i (a b) : IntervalIntegrable h volume a b := m.intervalIntegrable
  have c : Continuous S := funext e ▸ (intervalIntegral.continuous_primitive i 0).neg.rexp
  have p (x) : 0 < S x := e x ▸ exp_pos _
  have o (x) (h : x ≤ 0) : S x = 1 := by simp [e, int_zero z h]
  have l (x) : ‖S x‖ ≤ 1 := (le_total x 0).elim (by simp +contextual [o]) fun a => by
    --> x : ℝ;  a : 0 ≤ x  ⊢ ‖S x‖ ≤ 1
    simpa [e] using intervalIntegral.integral_nonneg a fun u hu => z 0 le_rfl ▸ m hu.1
  have o' (x) (h : x ≤ 0) : Pur.smear S ν x = 1 := .trans (setIntegral_congr_fun measurableSet_Ioi fun u hu => by
    --> m : Monotone h✝;  z : ∀ x ≤ 0, h✝ x = 0;  e : ∀ (x : ℝ), S x = rexp (-∫ (u : ℝ) in 0..x, h✝ u)
    --> i : ∀ (a b : ℝ), IntervalIntegrable h✝ ℙ a b;  x : ℝ;  h : x ≤ 0;  u : ℝ;  hu : u ∈ Set.Ioi 0
    --> ⊢ rexp (-u) * S (x - ν * u) = rexp (-u)
    simp [o (x - ν * u) (by linarith [mul_pos n0 hu])]) integral_exp_neg_Ioi_zero
  have i1 (x) : IntegrableOn (fun u => exp (-u) * S (x - ν * u)) (.Ioi 0) := (integrableOn_exp_neg_Ioi 0).mul_bdd (by fun_prop) (ae_of_all _ fun _ => l _)
  have i2 (x) : IntegrableOn (fun u => exp u * S (ν * u)) (.Iic x) := (integrableOn_exp_Iic x).mul_bdd (by fun_prop) (ae_of_all _ fun _ => l _)
  have p' (x) : 0 < Pur.smear S ν x := (integral_pos_iff_support_of_nonneg (fun _ => (mul_pos (exp_pos _) (p _)).le) (i1 x)).2 (by simp [Function.support, (p _).ne'])
  have v : Pur.smear S ν = fun x => exp (-(x / ν)) * ((∫ u in 0..x / ν, exp u * S (ν * u)) + ∫ u in .Iic 0, exp u * S (ν * u)) := funext fun x => by
    --> x : ℝ
    --> ⊢ Pur.smear S ν x = rexp (-(x / ν)) * ((∫ (u : ℝ) in 0..x / ν, rexp u * S (ν * u)) + ∫ (u : ℝ) in Set.Iic 0, rexp u * S (ν * u))
    rw [← intervalIntegral.integral_Iic_sub_Iic (i2 _) (i2 _), sub_add_cancel, Pur.smear, ← integral_indicator measurableSet_Iic,
      ← integral_sub_left_eq_self _ volume (x / ν), ← integral_const_mul, ← integral_indicator measurableSet_Ioi]
    --> ⊢ ∫ (x_1 : ℝ), (Set.Ioi 0).indicator (fun u => rexp (-u) * S (x - ν * u)) x_1 = ∫ (a : ℝ), rexp (-(x / ν)) * (Set.Iic (x / ν)).indicator (fun x => rexp x * S (ν * x)) (x / ν - a)
    refine integral_congr_ae ((volume.ae_ne 0).mono fun u hu => ?_)
    --> u : ℝ;  hu : u ≠ 0  ⊢ (Set.Ioi 0).indicator … u = (fun a => …) u
    simp [Set.indicator, hu.symm.le_iff_lt, ← mul_assoc, ← exp_add, mul_sub, mul_div_cancel₀ _ n0.ne', neg_add_eq_sub]
  have d (x) : HasDerivAt (Pur.smear S ν) ((S x - Pur.smear S ν x) / ν) x := by
    have a := (hasDerivAt_id' x).div_const ν
    --> a : HasDerivAt (fun x => x / ν) (1 / ν) x
    rw [v]
    --> ⊢ HasDerivAt (fun x => rexp (-(x / ν)) * ((∫ (u : ℝ) in 0..x / ν, rexp u * S (ν * u)) + ∫ (u : ℝ) in Set.Iic 0, rexp u * S (ν * u))) ((S x - (fun x => rexp (-(x / ν)) * ((∫ (u : ℝ) in 0..x / ν, rexp u * S (ν * u)) + ∫ (u : ℝ) in Set.Iic 0, rexp u * S (ν * u))) x) / ν) x
    refine (a.neg.exp.mul (((Continuous.integral_hasStrictDerivAt (f := fun u => exp u * S (ν * u)) (by fun_prop) 0 _).hasDerivAt.comp x a).add_const _)).congr_deriv ?_
    --> ⊢ rexp ((-fun x => x / ν) x) * -(1 / ν) * (((fun u => ∫ (x : ℝ) in 0..u, rexp x * S (ν * x)) ∘ fun x => x / ν) x + …) + rexp ((-fun x => x / ν) x) * (rexp (x / ν) * S (ν * (x / ν)) * (1 / ν)) = … / ν
    simp [exp_neg]; field_simp; /-> ⊢ -((∫ (x : ℝ) in 0..x / ν, rexp x * S (ν * x)) + ∫ (x : ℝ) in Set.Iic 0, rexp x * S (ν * x)) + rexp (x / ν) * S x = rexp (x / ν) * S x - ((∫ (x : ℝ) in 0..x / ν, rexp x * S (ν * x)) + ∫ (x : ℝ) in Set.Iic 0, rexp x * S (ν * x)) -/ ring
  have c' := continuous_iff_continuousAt.2 (d · |>.continuousAt)
  --> c' : Continuous (Pur.smear S ν)
  refine ⟨fun x => (1 - S x / Pur.smear S ν x) / ν, fun x y a => ?_, by simp +contextual [o, o'], fun x => ?_⟩
  --> x y : ℝ;  a : x ≤ y
  --> ⊢ (fun x => (1 - S x / Pur.smear S ν x) / ν) x ≤ (fun x => (1 - S x / Pur.smear S ν x) / ν) y
  · dsimp only; gcongr (1 - ?_) / _
    --> ⊢ S y / Pur.smear S ν y ≤ S x / Pur.smear S ν x
    rw [div_le_div_iff₀ (p' _) (p' _), Pur.smear, Pur.smear, ← integral_const_mul, ← integral_const_mul]
    --> ⊢ ∫ (a : ℝ) in Set.Ioi 0, S y * (rexp (-a) * S (x - ν * a)) ≤ ∫ (a : ℝ) in Set.Ioi 0, S x * (rexp (-a) * S (y - ν * a))
    refine setIntegral_mono_on ((i1 _).const_mul _) ((i1 _).const_mul _) measurableSet_Ioi fun u hu => ?_
    --> u : ℝ;  hu : u ∈ Set.Ioi 0  ⊢ S y * (rexp (-u) * S (x - ν * u)) ≤ S x * (rexp (-u) * S (y - ν * u))
    have := intervalIntegral.integral_mono (f := (h <| · - ν * u)) a (Monotone.intervalIntegrable fun _ _ _ => m (by simpa)) (i ..) fun _ => m (sub_le_self _ (mul_pos n0 hu).le)
    --> this : ∫ (u_1 : ℝ) in x..y, h (u_1 - ν * u) ≤ ∫ (u : ℝ) in x..y, h u
    rw [intervalIntegral.integral_comp_sub_right, ← intervalIntegral.integral_interval_sub_left (i 0 _) (i 0 _),
      ← intervalIntegral.integral_interval_sub_left (i 0 y) (i 0 x)] at this
    --> this : (∫ (x : ℝ) in 0..y - ν * u, h x) - ∫ (x : ℝ) in 0..x - ν * u, h x ≤ (∫ (x : ℝ) in 0..y, h x) - ∫ (x : ℝ) in 0..x, h x
    simp only [e, ← exp_add, exp_le_exp]; /-> ⊢ (-∫ (u : ℝ) in 0..y, h u) + (-u + -∫ (u : ℝ) in 0..x - ν * u, h u) ≤ (-∫ (u : ℝ) in 0..x, h u) + (-u + -∫ (u : ℝ) in 0..y - ν * u, h u) -/ linarith only [this]
  --> x : ℝ  ⊢ Pur.smear S ν x = rexp (-∫ (u : ℝ) in 0..x, (fun x => (1 - S x / Pur.smear S ν x) / ν) u)
  rw [intervalIntegral.integral_eq_sub_of_hasDerivAt (fun x _ => ((d x).log (p' x).ne').neg.congr_deriv (by have := p' x; field_simp; /-> x✝ : x ∈ Set.uIcc 0 x✝¹;  this : 0 < Pur.smear S ν x  ⊢ -(S x - Pur.smear S ν x) = Pur.smear S ν x - S x -/ ring))
    (Continuous.intervalIntegrable (by fun_prop (disch := exact (p' · |>.ne'))) ..)]
  --> ⊢ Pur.smear S ν x = rexp (-((-fun y => log (Pur.smear S ν y)) x - (-fun y => log (Pur.smear S ν y)) 0))
  simp [o', exp_log (p' x)]

lemma Hazard.le {X : Ω → ℝ} (H : Hazard fun x => μ.real {ω | x < X ω}) (m : ∫ ω, X ω ∂μ = ν) (n0 : 0 < ν) (t0 : 0 ≤ t) (t1 : t ≤ 1) :
    exp (-t) ≤ μ.real {ω | t * ν < X ω} := by
  obtain ⟨h, mh, z, e⟩ := H
  --> h : ℝ → ℝ;  mh : Monotone h;  z : ∀ x ≤ 0, h x = 0
  --> e : ∀ (x : ℝ), (fun x => μ.real {ω | x < X ω}) x = rexp (-∫ (u : ℝ) in 0..x, h u)
  dsimp only at e
  --> e : ∀ (x : ℝ), μ.real {ω | x < X ω} = rexp (-∫ (u : ℝ) in 0..x, h u)
  have i (a b) : IntervalIntegrable h volume a b := mh.intervalIntegrable
  have s (x y) : (∫ u in 0..x, h u) + (y - x) * h x ≤ ∫ u in 0..y, h u := by
    rw [← intervalIntegral.integral_add_adjacent_intervals (i 0 x) (i x y), add_le_add_iff_left, ← smul_eq_mul, ← intervalIntegral.integral_const]
    --> ⊢ ∫ (x_1 : ℝ) in x..y, h x ≤ ∫ (x : ℝ) in x..y, h x
    obtain a | a := le_total x y
    --> a : x ≤ y
    · exact intervalIntegral.integral_mono_on a (by simp) (i ..) fun u hu => mh hu.1
    --> a : y ≤ x
    simp only [intervalIntegral.integral_symm y x]
    --> ⊢ -∫ (x_1 : ℝ) in y..x, h x ≤ -∫ (x : ℝ) in y..x, h x
    exact neg_le_neg (intervalIntegral.integral_mono_on a (i ..) (by simp) fun u hu => mh hu.2)
  specialize s (t * ν)
  --> s : ∀ (y : ℝ), (∫ (u : ℝ) in 0..t * ν, h u) + (y - t * ν) * h (t * ν) ≤ ∫ (u : ℝ) in 0..y, h u
  rw [e, exp_le_exp, neg_le_neg_iff]
  --> ⊢ ∫ (u : ℝ) in 0..t * ν, h u ≤ t
  generalize ∫ u in 0..t * ν, h u = H, h (t * ν) = a at s
  --> H a : ℝ;  s : ∀ (y : ℝ), H + (y - t * ν) * a ≤ ∫ (u : ℝ) in 0..y, h u  ⊢ H ≤ t
  by_contra! b
  --> b : t < H  ⊢ False
  have s0 := (s 0).trans_eq intervalIntegral.integral_same
  --> s0 : H + (0 - t * ν) * a ≤ 0
  have a0 : 0 < a := pos_of_mul_pos_right (a := t * ν) (by linarith) (by positivity)
  obtain ⟨x, hx⟩ : ∃ x, a * x = a * (t * ν) - H := ⟨_, mul_div_cancel₀ _ a0.ne'⟩
  have I := Integrable.of_integral_ne_zero (m.trans_ne n0.ne')
  --> I : Integrable X μ
  have J := I.sub (integrable_const x)
  --> J : Integrable (X - fun x_1 => x) μ
  have c := (integral_mono J J.pos_part fun _ => le_max_left ..).trans <| (J.pos_part.integral_eq_integral_meas_lt (ae_of_all _ (by simp))).trans_le <|
    integral_mono_of_nonneg (ae_of_all _ (by simp)) (integrableOn_exp_mul_Ioi (neg_lt_zero.2 a0) 0) (ae_restrict_of_forall_mem measurableSet_Ioi fun u hu => by
      --> u : ℝ;  hu : u ∈ Set.Ioi 0
      --> ⊢ (fun t => μ.real {a | t < max ((X - fun x_1 => x) a) 0}) u ≤ (fun x => rexp (-a * x)) u
      simp [(Set.mem_Ioi.1 hu).not_gt, lt_sub_iff_add_lt, e]; /-> ⊢ a * u ≤ ∫ (u : ℝ) in 0..u + x, h u -/ linarith only [s (u + x), hx])
  --> c : ∫ (x_1 : Ω), (X - fun x_2 => x) x_1 ∂μ ≤ ∫ (a_1 : ℝ) in Set.Ioi 0, rexp (-a * a_1)
  rw [integral_exp_mul_Ioi (by simpa), integral_sub' I (integrable_const x), m] at c
  --> c : ν - ∫ (a : Ω), x ∂μ ≤ -rexp (-a * 0) / -a
  simp at c; field_simp at c
  --> c : ν * a ≤ 1 + a * x
  nlinarith only [c, hx, s0, b, t0, t1]

theorem sum_expo {Y : κ → Ω → ℝ} (m : ∀ i, Measurable (Y i)) (I : iIndepFun Y μ)
    (E : ∀ i (f : ℝ → ℝ), Measurable f → ∫ ω, f (Y i ω) ∂μ = ∫ u in .Ioi 0, exp (-u) * f u) {ν : κ → ℝ} (n0 : ∀ i, 0 ≤ ν i) (n1 : 0 < ∑ i, ν i)
    (t0 : 0 ≤ t) (t1 : t ≤ 1) : exp (-t) ≤ μ.real {ω | t * ∑ i, ν i < ∑ i, ν i * Y i ω} := by
  let S (s x) := μ.real {ω | x < ∑ i ∈ s, ν i * Y i ω}
  have a {s i} (h : i ∉ s) : S (insert i s) = smear (S s) (ν i) := funext fun x => by
    --> s : Finset κ;  i : κ;  h : i ∉ s;  x : ℝ  ⊢ S (insert i s) x = smear (S s) (ν i) x
    have b : Measurable (S s) := Antitone.measurable fun _ _ h => measureReal_mono fun _ => h.trans_lt
    have c := ((I.comp (ν · * ·) (by fun_prop)).indepFun_finsetSum_of_notMem (by fun_prop) h).symm.map_prod_eq_prod_map_map (by fun_prop) (by fun_prop)
    --> c : Measure.map (fun ω => (((fun x2 => ν i * x2) ∘ Y i) ω, (∑ j ∈ s, (fun x2 => ν j * x2) ∘ Y j) ω)) μ = (Measure.map ((fun x2 => ν i * x2) ∘ Y i) μ).prod (Measure.map (∑ j ∈ s, (fun x2 => ν j * x2) ∘ Y j) μ)
    have d : MeasurableSet {p : ℝ × ℝ | x < p.1 + p.2} := measurableSet_lt (by fun_prop) (by fun_prop)
    simp only [sum_fn, Function.comp_def] at c
    --> c : Measure.map (fun ω => (ν i * Y i ω, ∑ c ∈ s, ν c * Y c ω)) μ = (Measure.map (fun x => ν i * Y i x) μ).prod (Measure.map (fun a => ∑ c ∈ s, ν c * Y c a) μ)
    replace c := congrArg (· {p | x < p.1 + p.2}) c
    --> c : (Measure.map … μ) {p | x < p.1 + p.2} = (… …) {p | x < p.1 + p.2}
    rw [Measure.map_apply (by fun_prop) d, Measure.prod_apply d, lintegral_map (measurable_measure_prodMk_left d) (by fun_prop)] at c
    --> c : μ (… ⁻¹' {p | x < p.1 + p.2}) = ∫⁻ (a : Ω), … (Prod.mk (ν i * Y i a) ⁻¹' {p | x < p.1 + p.2}) ∂μ
    rw [smear, ← E i _ (by fun_prop), integral_eq_lintegral_of_nonneg_ae (ae_of_all _ (by simp [S])) (Measurable.aestronglyMeasurable (by fun_prop))]
    --> ⊢ S (insert i s) x = (∫⁻ (a : Ω), ENNReal.ofReal (S s (x - ν i * Y i a)) ∂μ).toReal
    simp only [S, sum_insert h]
    --> ⊢ μ.real {ω | x < ν i * Y i ω + ∑ i ∈ s, ν i * Y i ω} = (∫⁻ (a : Ω), ENNReal.ofReal (μ.real {ω | x - ν i * Y i a < ∑ i ∈ s, ν i * Y i ω}) ∂μ).toReal
    refine congrArg ENNReal.toReal (c.trans (lintegral_congr fun ω => ?_))
    --> ω : Ω
    --> ⊢ (Measure.map (fun a => ∑ c ∈ s, ν c * Y c a) μ) (Prod.mk (ν i * Y i ω) ⁻¹' {p | x < p.1 + p.2}) = ENNReal.ofReal (μ.real {ω_1 | x - ν i * Y i ω < ∑ i ∈ s, ν i * Y i ω_1})
    rw [Measure.map_apply (by fun_prop) (d.preimage (by fun_prop))]; /-> ⊢ μ ((fun a => ∑ c ∈ s, ν c * Y c a) ⁻¹' Prod.mk (ν i * Y i ω) ⁻¹' {p | x < p.1 + p.2}) = … -/ simp [sub_lt_iff_lt_add']
  obtain ⟨i, -, p⟩ := exists_lt_of_sum_lt (f := 0) (g := ν) (s := univ) (by simpa)
  --> i : κ;  p : 0 i < ν i
  have b (s) : Hazard (S (insert i s)) := by
    induction s using Finset.induction with
    --> ⊢ Hazard (S (insert i ∅))
    | empty => rw [a (by simp)]; convert hazard_step p; /-> ⊢ S ∅ x✝ = if x✝ < 0 then 1 else 0 -/ split_ifs with h <;> simp [S, h]
    | insert j s h ih =>
      --> j : κ;  h : j ∉ s;  ih : Hazard (S (insert i s))  ⊢ Hazard (S (insert i (insert j s)))
      obtain rfl | e := eq_or_ne j i
      --> p : 0 j < ν j;  ih : Hazard (S (insert j s))  ⊢ Hazard (S (insert j (insert j s)))
      · simpa
      --> e : j ≠ i
      replace h : j ∉ insert i s := by simp [h, e]
      rw [insert_comm]
      --> ⊢ Hazard (S (insert j (insert i s)))
      obtain z | z := (n0 j).eq_or_lt
      --> z : 0 = ν j
      exacts [by simpa [S, sum_insert h, ← z] using ih, a h ▸ ih.smear z]
  have c (i) : ∫ ω, Y i ω ∂μ = 1 := (E i id measurable_id).trans (by simpa [Gamma_add_one] using (Gamma_eq_integral (s := 1 + 1) (by simp)).symm)
  refine Hazard.le (by simpa using b univ) ?_ n1 t0 t1
  --> ⊢ ∫ (ω : Ω), ∑ i, ν i * Y i ω ∂μ = ∑ i, ν i
  rw [integral_finset_sum _ fun i _ => .const_mul (.of_integral_ne_zero (by simp [c])) _]; /-> ⊢ ∑ i, ∫ (a : Ω), ν i * Y i a ∂μ = ∑ i, ν i -/ simp [integral_const_mul, c]

abbrev normal := gaussianReal 0 1
abbrev gauss (α : Type) [Fintype α] : Measure (α → ℝ) := .pi fun _ => normal

lemma polar (f : ℝ → ℝ) : ∫ p, f ((p.1 ^ 2 + p.2 ^ 2) / 2) ∂normal.prod normal = ∫ u in .Ioi 0, exp (-u) * f u := by
  rw [normal, gaussianReal_of_var_ne_zero _ one_ne_zero, prod_withDensity (by fun_prop) (by fun_prop),
    integral_withDensity_eq_integral_toReal_smul (by fun_prop) (by simp [ENNReal.mul_lt_top, gaussianPDF]), ← Measure.volume_eq_prod,
    ← integral_comp_polarCoord_symm]
  --> ⊢ ∫ (p : ℝ × ℝ) in polarCoord.target, p.1 • (gaussianPDF 0 1 (↑polarCoord.symm p).1 * gaussianPDF 0 1 (↑polarCoord.symm p).2).toReal • f (((↑polarCoord.symm p).1 ^ 2 + (↑polarCoord.symm p).2 ^ 2) / 2) = …
  trans ∫ p in Set.Ioi 0 ×ˢ Set.Ioo (-π) π, 2 * p.1 * (exp (-(2⁻¹ * p.1 ^ 2)) * f (2⁻¹ * p.1 ^ 2)) * (4 * π)⁻¹ ∂.prod volume volume
  --> ⊢ … = ∫ (p : ℝ × ℝ) in Set.Ioi 0 ×ˢ Set.Ioo (-π) π, 2 * p.1 * (rexp (-(2⁻¹ * p.1 ^ 2)) * f (2⁻¹ * p.1 ^ 2)) * (4 * π)⁻¹ ∂ℙ.prod ℙ
  · refine congrArg (integral _) (funext fun p => ?_)
    --> p : ℝ × ℝ
    --> ⊢ p.1 • (gaussianPDF 0 1 (↑polarCoord.symm p).1 * gaussianPDF 0 1 (↑polarCoord.symm p).2).toReal • f (((↑polarCoord.symm p).1 ^ 2 + (↑polarCoord.symm p).2 ^ 2) / 2) = 2 * p.1 * (rexp (-(2⁻¹ * p.1 ^ 2)) * f (2⁻¹ * p.1 ^ 2)) * (4 * π)⁻¹
    rw [show 2⁻¹ * p.1 ^ 2 = ((p.1 * cos p.2) ^ 2 + (p.1 * sin p.2) ^ 2) / 2 by linear_combination -p.1 ^ 2 / 2 * cos_sq_add_sin_sq p.2]
    --> ⊢ … = 2 * p.1 * (rexp (-(((p.1 * cos p.2) ^ 2 + (p.1 * sin p.2) ^ 2) / 2)) * f (((p.1 * cos p.2) ^ 2 + (p.1 * sin p.2) ^ 2) / 2)) * (4 * π)⁻¹
    simp [gaussianPDFReal, add_div, exp_add, neg_div]; field_simp; simp [pi_nonneg]; /-> ⊢ p.1 * f (p.1 ^ 2 / 2) * π * 4 = p.1 * π * 2 * 2 * f (p.1 ^ 2 / 2) -/ ring
  --> ⊢ ∫ (p : ℝ × ℝ) in Set.Ioi 0 ×ˢ Set.Ioo (-π) π, 2 * p.1 * (rexp (-(2⁻¹ * p.1 ^ 2)) * f (2⁻¹ * p.1 ^ 2)) * (4 * π)⁻¹ ∂ℙ.prod ℙ = …
  have a := integral_comp_rpow_Ioi_of_pos (g := fun u => exp (-(2⁻¹ * u)) * f (2⁻¹ * u)) two_pos
  --> a : ∫ (x : ℝ) in Set.Ioi 0, (2 * x ^ (2 - 1)) • (rexp (-(2⁻¹ * x ^ 2)) * f (2⁻¹ * x ^ 2)) = ∫ (y : ℝ) in Set.Ioi 0, rexp (-(2⁻¹ * y)) * f (2⁻¹ * y)
  rw [integral_comp_mul_left_Ioi (fun u => exp (-u) * f u) 0 (by simp)] at a
  --> a : … = 2⁻¹⁻¹ • ∫ (x : ℝ) in Set.Ioi (2⁻¹ * 0), rexp (-x) * f x
  rw [setIntegral_prod_mul (fun r => 2 * r * (exp (-(2⁻¹ * r ^ 2)) * f (2⁻¹ * r ^ 2))) fun _ => (4 * π)⁻¹]
  --> ⊢ (∫ (x : ℝ) in Set.Ioi 0, 2 * x * (rexp (-(2⁻¹ * x ^ 2)) * f (2⁻¹ * x ^ 2)) ∂ℙ) * ∫ (y : ℝ) in Set.Ioo (-π) π, (4 * π)⁻¹ = …
  norm_num [pi_nonneg] at a ⊢
  --> a : ∫ (x : ℝ) in Set.Ioi 0, 2 * x * (rexp (-(1 / 2 * x ^ 2)) * f (1 / 2 * x ^ 2)) = 2 * ∫ (x : ℝ) in Set.Ioi 0, rexp (-x) * f x
  --> ⊢ (∫ (x : ℝ) in Set.Ioi 0, 2 * x * (rexp (-(1 / 2 * x ^ 2)) * f (1 / 2 * x ^ 2)) ∂ℙ) * ((π + π) * (π⁻¹ * (1 / 4))) = …
  rw [a]; field_simp; /-> ⊢ (2 * ∫ (x : ℝ) in Set.Ioi 0, rexp (-x) * f x) * (1 + 1) = (∫ (x : ℝ) in Set.Ioi 0, rexp (-x) * f x) * 4 -/ ring

lemma rotate {O : Mat κ} (o : O * Oᵀ = 1) : MeasurePreserving (O *ᵥ ·) (gauss κ) (gauss κ) := by
  have a (y : κ → ℝ) : ∫ g, Complex.exp ((y ⬝ᵥ g : ℝ) * .I) ∂gauss κ = exp (-(y ⬝ᵥ y) / 2) := by
    simp only [dotProduct, Complex.ofReal_sum, Finset.sum_mul, Complex.exp_sum, ← sum_neg_distrib, sum_div, exp_sum, Complex.ofReal_prod]
    --> ⊢ ∫ (g : κ → ℝ), ∏ x, Complex.exp (↑(y x * g x) * Complex.I) ∂gauss κ = ∏ i, ↑(rexp (-(y i * y i) / 2))
    refine (integral_fintype_prod_eq_prod (μ := fun _ => normal) fun i x => Complex.exp ((y i * x : ℝ) * .I)).trans (prod_congr rfl fun i _ => ?_)
    --> i : κ;  x✝ : i ∈ univ
    --> ⊢ ∫ (x : ℝ), Complex.exp (↑(y i * x) * Complex.I) ∂normal = ↑(rexp (-(y i * y i) / 2))
    simp [← charFun_apply_real, charFun_gaussianReal, sq, neg_div]
  refine ⟨by fun_prop, Measure.ext_of_charFunDual (funext fun L => ?_)⟩
  --> L : StrongDual ℝ (κ → ℝ)
  --> ⊢ charFunDual (Measure.map (fun x => O *ᵥ x) (gauss κ)) L = charFunDual (gauss κ) L
  obtain ⟨y, e⟩ := (dotProductEquiv ℝ κ).surjective L
  --> y : κ → ℝ;  e : (dotProductEquiv ℝ κ) y = ↑L
  replace e (x) : L x = y ⬝ᵥ x := congr($e.symm x)
  rw [charFunDual_apply, charFunDual_apply, integral_map (by fun_prop) (by fun_prop)]
  --> ⊢ ∫ (x : κ → ℝ), Complex.exp (↑(L (O *ᵥ x)) * Complex.I) ∂gauss κ = ∫ (v : κ → ℝ), Complex.exp (↑(L v) * Complex.I) ∂gauss κ
  simp only [e, dotProduct_mulVec, a]
  --> ⊢ ↑(rexp (-(y ᵥ* O ⬝ᵥ y ᵥ* O) / 2)) = ↑(rexp (-(y ⬝ᵥ y) / 2))
  rw [← dotProduct_mulVec, mulVec_vecMul, o, one_mulVec]

def two' (x : κ ⊕ κ → ℝ) : Matrix κ Bool ℝ := of fun i b => x (cond b (.inl i) (.inr i))
@[fun_prop] lemma two'_meas (T : Matrix α κ ℝ) : Measurable fun x : κ ⊕ κ → ℝ => ‖T * two' x‖ := by
  simp only [frobenius_norm_def, Matrix.mul_apply, two', of_apply]; /-> ⊢ Measurable fun x => (∑ i, ∑ j, ‖∑ j_1, T i j_1 * x (bif j then Sum.inl j_1 else Sum.inr j_1)‖ ^ 2) ^ (1 / 2) -/ fun_prop

theorem gauss_ball (T : Matrix α κ ℝ) (T0 : 0 < ‖T‖) (t0 : 0 ≤ t) (t1 : t ^ 2 ≤ 2) : exp (-(t ^ 2 / 2)) ≤ (gauss (κ ⊕ κ)).real {g | t * ‖T‖ < ‖T * two' g‖} := by
  obtain ⟨ν, v, H⟩ := exists_eig (T := Tᵀ * T) (by simp)
  --> ν : κ → ℝ;  v : κ → κ → ℝ;  H : Eig (Tᵀ * T) ν v
  have n : ∑ i, ν i = ‖T‖ ^ 2 := by rw [← real_inner_self_eq_norm_sq, inner_tr]; /-> ⊢ ∑ i, ν i = (Tᵀ * T).trace -/ simpa using (H.trace 1).symm
  have q (x) : ∑ a, (T *ᵥ x) a ^ 2 = ∑ i, ν i * (v i ⬝ᵥ x) ^ 2 := by
    have := H.form 1 x x
    --> this : x ⬝ᵥ (Tᵀ * T) ^ 1 *ᵥ x = ∑ i, ν i ^ 1 * (v i ⬝ᵥ x * v i ⬝ᵥ x)
    rw [pow_one, ← mulVec_mulVec, dotProduct_mulVec, vecMul_transpose, dotProduct] at this
    --> this : ∑ i, (T *ᵥ x) i * (T *ᵥ x) i = ∑ i, ν i ^ 1 * (v i ⬝ᵥ x * v i ⬝ᵥ x)
    simpa [sq] using this
  have r := rotate (O := of v) (Matrix.ext H.orth)
  --> r : MeasurePreserving (fun x => of v *ᵥ x) (gauss κ) (gauss κ)
  have m := (measurePreserving_arrowProdEquivProdArrow ℝ ℝ κ (fun _ => normal) fun _ => normal).symm.comp ((r.prod r).comp (measurePreserving_sumPiEquivProdPi fun _ : κ ⊕ κ => normal))
  --> m : MeasurePreserving (⇑(MeasurableEquiv.arrowProdEquivProdArrow ℝ ℝ κ).symm ∘ (Prod.map (fun x => of v *ᵥ x) fun x => of v *ᵥ x) ∘ ⇑(MeasurableEquiv.sumPiEquivProdPi fun x => ℝ)) (Measure.pi fun x => normal) (Measure.pi fun i => normal.prod normal)
  refine (sum_expo (by fun_prop) (iIndepFun_pi (μ := fun _ : κ => normal.prod normal) (X := fun _ p => (p.1 ^ 2 + p.2 ^ 2) / 2) (by fun_prop))
    (fun i f _ => .trans (integral_comp_eval (X := fun _ => ℝ × ℝ) (f := fun p => f ((p.1 ^ 2 + p.2 ^ 2) / 2)) (Measurable.aestronglyMeasurable (by fun_prop))) (polar f)) (ν := ν)
    (fun i => by simpa [H.orth] using (q (v i)).le.trans' (c := 0) (by positivity)) (n ▸ by positivity) (by positivity) (by linarith)).trans ?_
  --> ⊢ (Measure.pi fun x => normal.prod normal).real {ω | t ^ 2 / 2 * ∑ i, ν i < ∑ i, ν i * (((ω i).1 ^ 2 + (ω i).2 ^ 2) / 2)} ≤ …
  rw [← m.measureReal_preimage (measurableSet_lt (by fun_prop) (by fun_prop)).nullMeasurableSet]
  --> ⊢ (Measure.pi fun x => normal).real (⇑(MeasurableEquiv.arrowProdEquivProdArrow ℝ ℝ κ).symm ∘ (Prod.map (fun x => of v *ᵥ x) fun x => of v *ᵥ x) ∘ ⇑(MeasurableEquiv.sumPiEquivProdPi fun x => ℝ) ⁻¹' {a | t ^ 2 / 2 * ∑ i, ν i < ∑ i, ν i * (((a i).1 ^ 2 + (a i).2 ^ 2) / 2)}) ≤ …
  refine measureReal_mono fun g hg => Set.mem_setOf.2 (lt_of_pow_lt_pow_left₀ 2 (norm_nonneg _) ?_)
  --> g : κ ⊕ κ → ℝ
  --> hg : g ∈ ⇑(MeasurableEquiv.arrowProdEquivProdArrow ℝ ℝ κ).symm ∘ (Prod.map (fun x => of v *ᵥ x) fun x => of v *ᵥ x) ∘ ⇑(MeasurableEquiv.sumPiEquivProdPi fun x => ℝ) ⁻¹' {a | t ^ 2 / 2 * ∑ i, ν i < ∑ i, ν i * (((a i).1 ^ 2 + (a i).2 ^ 2) / 2)}
  --> ⊢ (t * ‖T‖) ^ 2 < ‖T * two' g‖ ^ 2
  change _ < ∑ i, ν i * (((v i ⬝ᵥ (g <| .inl ·)) ^ 2 + (v i ⬝ᵥ (g <| .inr ·)) ^ 2) / 2) at hg
  --> hg : t ^ 2 / 2 * ∑ i, ν i < ∑ i, ν i * (((v i ⬝ᵥ fun x => g (Sum.inl x)) ^ 2 + (v i ⬝ᵥ fun x => g (Sum.inr x)) ^ 2) / 2)
  simp only [← mul_div_assoc, ← sum_div, mul_add, sum_add_distrib, ← q, n, mulVec] at hg
  --> hg : t ^ 2 / 2 * ‖T‖ ^ 2 < (∑ a, ((fun j => T a j) ⬝ᵥ fun x => g (Sum.inl x)) ^ 2 + ∑ a, ((fun j => T a j) ⬝ᵥ fun x => g (Sum.inr x)) ^ 2) / 2
  simp [sq_norm (n := Bool), Matrix.mul_apply, two', dotProduct, sum_add_distrib] at hg ⊢; /-> hg : t ^ 2 / 2 * ‖T‖ ^ 2 < (∑ x, (∑ x_1, T x x_1 * g (Sum.inl x_1)) ^ 2 + ∑ x, (∑ x_1, T x x_1 * g (Sum.inr x_1)) ^ 2) / 2  ⊢ (t * ‖T‖) ^ 2 < ∑ x, (∑ x_1, T x x_1 * g (Sum.inl x_1)) ^ 2 + ∑ x, (∑ x_1, T x x_1 * g (Sum.inr x_1)) ^ 2 -/ linarith only [hg]

lemma law_parts {f : α → ℕ} (hf : f.Injective) {A : α → Set Draw} (h : ∀ i, MeasurableSet (A i)) : law {d | ∀ i, part d (f i) ∈ A i} = ∏ i, law (A i) := by
  rw [Set.setOf_forall, (indep_part.precomp hf).meas_iInter fun i => by exact ⟨_, h i, rfl⟩]
  --> ⊢ ∏ i, law {x | part x (f i) ∈ A i} = ∏ i, law (A i)
  exact prod_congr rfl fun i _ => (law_part _).measure_preimage (h i).nullMeasurableSet

def Bell (X : Draw → ℤ) (σ ρ : ℝ) := Measurable X ∧ 0 ≤ ρ ∧ 0 < σ ∧ ∀ k, law {d | X d = k} ≤ .ofReal ρ * normal {g | ⌊σ * g⌋ = k}

theorem small_ball {X σ ρ} (hX : Bell X σ ρ) {f : κ ⊕ κ → ℕ} (hf : f.Injective) {P : Set Draw} (hP : 1 / 10 ^ 9 < law.real P) {m n : ℕ} {b : ℝ}
    (hn : Fintype.card (κ ⊕ κ) = n) (n1 : n ≤ 19600) (b0 : 0 ≤ b) (t0 : 140 ≤ σ * t) (t1 : t ^ 2 ≤ 2) (hm : (ρ ^ n * (1 - exp (-(t ^ 2 / 2)))) ^ m ≤ 1 / 10 ^ 9)
    (T : Matrix α κ ℝ) (h : ∀ d ∈ P, ∀ k < m, ‖T * two' fun i => X (part (part d k) (f i))‖ ≤ (σ * t - 140) * b) : ‖T‖ ≤ b := by
  by_contra! a
  --> a : b < ‖T‖  ⊢ False
  obtain ⟨mX, r0, s0, hX⟩ := hX
  --> mX : Measurable X;  r0 : 0 ≤ ρ;  s0 : 0 < σ
  --> hX : ∀ (k : ℤ), law {d | X d = k} ≤ ENNReal.ofReal ρ * normal {g | ⌊σ * g⌋ = k}
  let A := {x : κ ⊕ κ → ℤ | ‖T * two' (x ·)‖ ≤ (σ * t - 140) * b}
  let F (d i) := X (part d (f i))
  let G (g : κ ⊕ κ → ℝ) (i) := ⌊σ * g i⌋
  have mF : Measurable F := by fun_prop
  have mG : Measurable G := by fun_prop
  have c : law (F ⁻¹' A) ≤ .ofReal ρ ^ n * gauss _ (G ⁻¹' A) := by
    rw [← tsum_measure_preimage_singleton A.to_countable fun _ _ => mF .of_discrete,
      ← tsum_measure_preimage_singleton A.to_countable fun _ _ => mG .of_discrete, ← ENNReal.tsum_mul_left]
    --> ⊢ ∑' (b : ↑A), law (F ⁻¹' {↑b}) ≤ ∑' (i : ↑A), ENNReal.ofReal ρ ^ n * (gauss (κ ⊕ κ)) (G ⁻¹' {↑i})
    refine ENNReal.tsum_le_tsum fun x => ?_
    --> x : ↑A  ⊢ law (F ⁻¹' {↑x}) ≤ ENNReal.ofReal ρ ^ n * (gauss (κ ⊕ κ)) (G ⁻¹' {↑x})
    have := (law_parts hf fun i => mX (measurableSet_singleton (x.1 i))).trans_le (prod_le_prod' fun i _ => hX _)
    --> this : law {d | ∀ (i : κ ⊕ κ), part d (f i) ∈ X ⁻¹' {↑x i}} ≤ ∏ i, ENNReal.ofReal ρ * normal {g | ⌊σ * g⌋ = ↑x i}
    rw [prod_mul_distrib, ← Measure.pi_pi, prod_const, card_univ, hn] at this
    --> this : … ≤ ENNReal.ofReal ρ ^ n * (Measure.pi fun x => normal) (Set.univ.pi fun x_1 => {g | ⌊σ * g⌋ = ↑x x_1})
    convert this <;> ext <;> simp [F, G, funext_iff]
  --> c : law (F ⁻¹' A) ≤ ENNReal.ofReal ρ ^ n * (gauss (κ ⊕ κ)) (G ⁻¹' A)
  have d : (gauss _).real (G ⁻¹' A) ≤ 1 - exp (-(t ^ 2 / 2)) := by
    grw [gauss_ball T (b0.trans_lt a) (by nlinarith only [t0, s0]) t1, ← probReal_compl_eq_one_sub (measurableSet_lt measurable_const (two'_meas T))]
    --> ⊢ (gauss (κ ⊕ κ)).real (G ⁻¹' A) ≤ (gauss (κ ⊕ κ)).real {a | t * ‖T‖ < ‖T * two' a‖}ᶜ
    refine measureReal_mono fun g hg => Set.mem_compl (not_lt.2 (le_of_mul_le_mul_left (c := t * ‖T‖) ?_ s0))
    --> g : κ ⊕ κ → ℝ;  hg : g ∈ G ⁻¹' A  ⊢ σ * ‖T * two' g‖ ≤ σ * (t * ‖T‖)
    change (_ : ℝ) ≤ _ at hg
    --> hg : ‖T * two' fun x => ↑(G g x)‖ ≤ (σ * t - 140) * b
    have e : ‖two' fun i => Int.fract (σ * g i)‖ ≤ 140 := le_of_sq_le_sq (by
      --> ⊢ ‖two' fun i => Int.fract (σ * g i)‖ ^ 2 ≤ 140 ^ 2
      simp only [sq_norm, two', of_apply]; grw [Int.fract_lt_one]; rify at hn n1; simp at hn ⊢; linarith only [hn, n1]) (by simp)
    grw [← norm_smul_of_nonneg s0.le, ← Matrix.mul_smul, show σ • two' g = two' (G g ·) + two' fun i => Int.fract (σ * g i) by ext; /-> i✝ : κ;  j✝ : Bool  ⊢ (σ • two' g) i✝ j✝ = ((two' fun x => ↑(G g x)) + two' fun i => Int.fract (σ * g i)) i✝ j✝ -/ simp [two', G],
      Matrix.mul_add, norm_add_le, hg, nmul, e, mul_le_mul_of_nonneg_left a.le (sub_nonneg.2 t0)]
    --> ⊢ (σ * t - 140) * ‖T‖ + ‖T‖ * 140 ≤ σ * (t * ‖T‖)
    linarith only
  --> d : (gauss (κ ⊕ κ)).real (G ⁻¹' A) ≤ 1 - rexp (-(t ^ 2 / 2))
  replace c := ENNReal.toReal_mono (by finiteness) c
  --> c : (law (F ⁻¹' A)).toReal ≤ (ENNReal.ofReal ρ ^ n * (gauss (κ ⊕ κ)) (G ⁻¹' A)).toReal
  simp only [ENNReal.toReal_mul, ENNReal.toReal_pow, ENNReal.toReal_ofReal r0, ← measureReal_def] at c
  --> c : law.real (F ⁻¹' A) ≤ ρ ^ n * (gauss (κ ⊕ κ)).real (G ⁻¹' A)
  grw [← d, ← c, measureReal_def, ← ENNReal.toReal_pow, ← Fin.prod_const, ← law_parts Fin.val_injective fun _ => mF .of_discrete] at hm
  --> hm : (law {d | ∀ (i : Fin m), part d ↑i ∈ F ⁻¹' A}).toReal ≤ 1 / 10 ^ 9
  exact hP.not_ge (hm.trans' (measureReal_mono fun d hd k => h d hd k k.2))

lemma bell_of {find cum w : ℕ → ℕ} {N} {σ B : ℝ} (N0 : 0 < N) (s0 : 0 < σ) (B0 : 0 ≤ B) (h : ∀ u < N, u ∈ Ico (cum (find u)) (cum (find u) + w (find u)))
    (hw : ∀ k : ℕ, w k ≤ B * exp (-((k + 1) / σ) ^ 2 / 2)) :
    Bell (fun d => if randint d 1 2 = 0 then find (randint d 0 N) else -1 - find (randint d 0 N)) σ (B * σ * √(2 * π) / 2 / N) := by
  refine ⟨.ite (measurable_randint 1 2 (measurableSet_singleton 0)) (by fun_prop) (by fun_prop), by positivity, s0, fun z => ?_⟩
  --> z : ℤ  ⊢ law {d | … d = z} ≤ ENNReal.ofReal (B * σ * √(2 * π) / 2 / ↑N) * normal {g | ⌊σ * g⌋ = z}
  obtain ⟨k, s, s1, hz⟩ : ∃ k s : ℕ, s < 2 ∧ z = if s = 0 then (k : ℤ) else -1 - k := by rcases z with k | k; /-> k : ℕ  ⊢ ∃ k_1, ∃ s < 2, Int.ofNat k = if s = 0 then ↑k_1 else -1 - ↑k_1 -/ exacts [⟨k, 0, by simp⟩, ⟨k, 1, by omega⟩]
  have a := ((indep_uniform.indepFun zero_ne_one).comp (φ := fun u : ℝ => ⌊N * u⌋₊ % N) (ψ := fun u : ℝ => ⌊(2 : ℕ) * u⌋₊ % 2) (by fun_prop)
    (by fun_prop)).measure_inter_preimage_eq_mul (Ico (cum k) (cum k + w k)) {s} trivial trivial
  refine (measure_mono fun d hd => ?_).trans (a.trans_le ?_)
  --> d : Draw
  --> hd : d ∈ {d | (fun d => if randint d 1 2 = 0 then ↑(find (randint d 0 N)) else -1 - ↑(find (randint d 0 N))) d = z}
  · change randint d 0 N ∈ Ico _ _ ∧ randint d 1 2 = s
    --> ⊢ randint d 0 N ∈ Ico (cum k) (cum k + w k) ∧ randint d 1 2 = s
    obtain ⟨rfl, e⟩ : find (randint d 0 N) = k ∧ randint d 1 2 = s := by have := randint_lt d 1 two_pos; dsimp at hd; /-> hd : (if randint d 1 2 = 0 then ↑(find (randint d 0 N)) else -1 - ↑(find (randint d 0 N))) = z;  this : randint d 1 2 < 2 -/ omega
    --> ⊢ randint d 0 N ∈ Ico (cum (find (randint d 0 N))) (cum (find (randint d 0 N)) + w (find (randint d 0 N))) ∧ randint d 1 2 = s
    exact ⟨h _ (randint_lt _ _ N0), e⟩
  change law ((randint · 0 N) ⁻¹' _) * law {d | randint d 1 2 = s} ≤ _
  --> ⊢ law ((fun x => randint x 0 N) ⁻¹' ↑(Ico (cum k) (cum k + w k))) * law {d | randint d 1 2 = s} ≤ …
  rw [← ofReal_measureReal, ← ofReal_measureReal (μ := law), law_randint 1 s1, ← sum_measureReal_preimage_singleton _ fun _ _ => measurable_randint 0 N trivial]
  --> ⊢ ENNReal.ofReal (∑ b ∈ Ico (cum k) (cum k + w k), law.real ((fun x => randint x 0 N) ⁻¹' {b})) * ENNReal.ofReal (1 / ↑2) ≤ …
  grw [sum_le_card_nsmul _ _ (1 / N : ℝ) fun u _ => ?_, gaussianReal_apply _ one_ne_zero,
    show {g | ⌊σ * g⌋ = z} = .Ico (z / σ) ((z + 1) / σ) by ext; /-> ⊢ x✝ ∈ {g | ⌊σ * g⌋ = z} ↔ x✝ ∈ Set.Ico (↑z / σ) ((↑z + 1) / σ) -/ simp [Int.floor_eq_iff, div_le_iff₀' s0, lt_div_iff₀' s0],
    ← setLIntegral_mono (f := fun _ => gaussianPDF 0 1 ((k + 1) / σ)) (by fun_prop) fun g hg => ?_, setLIntegral_const, volume_Ico, gaussianPDF, gaussianPDFReal]
  --> ⊢ ENNReal.ofReal (#(Ico (cum k) (cum k + w k)) • (1 / ↑N)) * ENNReal.ofReal (1 / ↑2) ≤ … * (ENNReal.ofReal ((√(2 * π * ↑1))⁻¹ * rexp (-((↑k + 1) / σ - 0) ^ 2 / (2 * ↑1))) * ENNReal.ofReal ((↑z + 1) / σ - ↑z / σ))
  · simp (disch := positivity) only [← ENNReal.ofReal_mul]
    --> ⊢ ENNReal.ofReal (#(Ico (cum k) (cum k + w k)) • (1 / ↑N) * (1 / ↑2)) ≤ ENNReal.ofReal (B * σ * √(2 * π) / 2 / ↑N * ((√(2 * π * ↑1))⁻¹ * … * ((↑z + 1) / σ - ↑z / σ)))
    refine ENNReal.ofReal_le_ofReal ?_
    --> ⊢ … * (1 / ↑2) ≤ B * σ * √(2 * π) / 2 / ↑N * …
    simp; grw [hw]; field_simp; /-> ⊢ B ≤ B * (↑z + 1 - ↑z) -/ simp
  --> g : ℝ;  hg : g ∈ Set.Ico (↑z / σ) ((↑z + 1) / σ)
  --> ⊢ gaussianPDF 0 1 ((↑k + 1) / σ) ≤ gaussianPDF 0 1 g
  · simp only [gaussianPDF, gaussianPDFReal, sub_zero, Set.mem_Ico, div_le_iff₀ s0, lt_div_iff₀ s0] at hg ⊢
    --> hg : ↑z ≤ g * σ ∧ g * σ < ↑z + 1
    --> ⊢ ENNReal.ofReal ((√(2 * π * ↑1))⁻¹ * rexp (-((↑k + 1) / σ) ^ 2 / (2 * ↑1))) ≤ ENNReal.ofReal ((√(2 * π * ↑1))⁻¹ * rexp (-g ^ 2 / (2 * ↑1)))
    have : -(k + 1) ≤ z ∧ z ≤ k := by omega
    rify at this
    --> this : -(↑k + 1) ≤ ↑z ∧ ↑z ≤ ↑k
    grw [sq_le_sq' (a := g) (b := (k + 1) / σ)] <;> field_simp <;> linarith only [this, hg]
  --> u : ℕ;  x✝ : u ∈ Ico (cum k) (cum k + w k)  ⊢ law.real ((fun x => randint x 0 N) ⁻¹' {u}) ≤ 1 / ↑N
  by_cases h : u < N
  --> h : u < N
  · exact (law_randint 0 h).le
  --> h : ¬u < N
  simp [Set.preimage, show ∀ d, randint d 0 N ≠ u from fun d e => h (e ▸ randint_lt d 0 N0)]

end Pur

end
end

section -- P.Energy

/-! A rough lower bound on the energy, from a relaxation in which blocks of spins are compressed by small matrices. -/
noncomputable section
namespace Pur
open Finset Matrix Problem

variable {ι κ : Type} [Fintype ι] [DecidableEq ι] [Fintype κ]

def qf (Y : κ → κ → ℝ) (x : κ → ℝ) : ℝ := ∑ i, x i * ∑ j, x j * Y i j

lemma qf_add (Y : κ → κ → ℝ) {J : κ → κ} (h : J.Involutive) (x) : qf (fun i j => Y i j + Y (J i) (J j)) x = qf Y x + qf Y (x ∘ J) := by
  simp only [qf, mul_add, sum_add_distrib, add_right_inj]
  --> ⊢ ∑ x_1, x x_1 * ∑ x_2, x x_2 * Y (J x_1) (J x_2) = ∑ i, (x ∘ J) i * ∑ j, (x ∘ J) j * Y i j
  exact Fintype.sum_bijective J h.bijective _ _ fun i => by rw [← h.bijective.sum_comp]; /-> i : κ  ⊢ x i * ∑ i_1, x (J i_1) * Y (J i) (J (J i_1)) = (x ∘ J) (J i) * ∑ j, (x ∘ J) j * Y (J i) j -/ simp only [Function.comp, h _]

lemma qf_rev {Y : κ → κ → ℝ} (J : κ → κ) (h : J.Involutive) (hY : ∀ x, 0 ≤ qf (fun i j => Y i j + Y (J i) (J j)) x) (m) (x : List Bool → κ → ℝ)
    (hx : ∀ v, v.length = m → ∀ i, x v (J i) = x v.reverse i) : 0 ≤ ∑ v ∈ words m, qf Y (x v) := by
  have a := sum_nonneg (s := words m) fun v _ => hY (x v)
  --> a : 0 ≤ ∑ i ∈ words m, qf (fun i j => Y i j + Y (J i) (J j)) (x i)
  rw [sum_congr rfl fun v hv => by rw [qf_add Y h, show x v ∘ J = _ from funext (hx v (mem_words.1 hv))], sum_add_distrib, ← sum_rev m fun v => qf Y (x v)] at a
  --> a : 0 ≤ ∑ x_1 ∈ words m, qf Y (x x_1) + ∑ w ∈ words m, qf Y (x w)
  linarith

abbrev Blk (ι : Type) := Bool × ι × ι
variable (M : Site ι) (Y : ℕ → Blk ι → Blk ι → ℝ)

def lQ (k : ℕ) (i j : Bool × Blk ι) : ℝ := ∑ c, M i.1 i.2.2.2 c * ∑ d, M j.1 j.2.2.2 d * Y k (i.2.1, i.2.2.1, c) (j.2.1, j.2.2.1, d)
def lP (k : ℕ) (i j : Bool × Blk ι) : ℝ := (if i.1 = j.1 then Y k i.2 j.2 else 0) - lQ M Y (k + 1) i j
def lH (i j : Bool × Bool) : ℝ := (if i.1 = j.1 then if i.2 = j.2 then 1.43806 - Z i.2 * (Z i.1 + 0.05) else -1.2 else 0) -
  ∑ a, ∑ b, lQ M Y 0 (i.1, i.2, a, a) (j.1, j.2, b, b)
@[simp] def lJ (i : Bool × Blk ι) : Bool × Blk ι := (i.2.1, i.1, i.2.2.2, i.2.2.1)

theorem energy_ge {L n ψ e} (H : RingGS L ψ e) (hM : ∀ s, (M s)ᵀ = M s) (hn : n + 2 ≤ L) (hY : Y n = 0)
    (h0 : ∀ x, 0 ≤ qf (fun i j => lH M Y i j + lH M Y i.swap j.swap) x)
    (h1 : ∀ k < n, ∀ x, 0 ≤ qf (fun i j => lP M Y k i j + lP M Y k (lJ i) (lJ j)) x) : -1.43806 ≤ e := by
  let y (k v) (i : Blk ι) := ∑ w ∈ words k, ψ (i.1 :: w ++ v) * pr M w i.2.1 i.2.2
  let x (k v) (i : Bool × Blk ι) := y k (i.1 :: v) i.2
  have r (t s) {w v : List Bool} (h : w.length + v.length + 2 = L) : ψ (s :: w.reverse ++ t :: v.reverse) = ψ (t :: w ++ s :: v) := by
    have := H.cyc (t :: w ++ [s]) v (by simp; /-> ⊢ w.length + 1 + 1 + v.length = L -/ omega)
    --> this : ψ (t :: w ++ [s] ++ v) = ψ (v ++ (t :: w ++ [s]))
    rw [← H.rev _ (by simp; omega)]; /-> ⊢ ψ (s :: w.reverse ++ t :: v.reverse).reverse = ψ (t :: w ++ s :: v) -/ simpa using this.symm
  have a (k j v) : qf (lQ M Y j) (x k v) = qf (Y j) (y (k + 1) v) := by
    have b (i : Blk ι) : y (k + 1) v i = ∑ s, ∑ b, x k v (s, i.1, i.2.1, b) * M s b i.2.2 := by
      simp [x, y, sum_snoc, mul_apply, Finset.mul_sum, Finset.sum_mul, sum_add_distrib, sum_comm (s := words k), mul_assoc]
    have c (F : Blk ι → ℝ) : ∑ i, y (k + 1) v i * F i = ∑ i, x k v i * ∑ c, M i.1 i.2.2.2 c * F (i.2.1, i.2.2.1, c) := by
      simp only [b, Finset.mul_sum, Finset.sum_mul]
      --> ⊢ ∑ x_1, ∑ x_2, ∑ i, x k v (x_2, x_1.1, x_1.2.1, i) * M x_2 i x_1.2.2 * F x_1 = ∑ x_1, ∑ i, x k v x_1 * (M x_1.1 x_1.2.2.2 i * F (x_1.2.1, x_1.2.2.1, i))
      rw [sum_comm]; simp only [Fintype.sum_prod_type]
      --> ⊢ ∑ x_1, ∑ x_2, ∑ x_3, ∑ x_4, ∑ x_5, x k v (x_1, x_2, x_3, x_5) * M x_1 x_5 x_4 * F (x_2, x_3, x_4) = ∑ x_1, ∑ x_2, ∑ x_3, ∑ x_4, ∑ x_5, x k v (x_1, x_2, x_3, x_4) * (M x_1 x_4 x_5 * F (x_2, x_3, x_5))
      congr! 3; rw [sum_comm]; /-> x✝² : Bool;  a✝² : x✝² ∈ univ;  x✝¹ : Bool;  a✝¹ : x✝¹ ∈ univ;  x✝ : ι;  a✝ : x✝ ∈ univ  ⊢ ∑ y, ∑ x_1, x k v (x✝², x✝¹, x✝, y) * M x✝² y x_1 * F (x✝¹, x✝, x_1) = ∑ x_1, ∑ x_2, x k v (x✝², x✝¹, x✝, x_1) * (M x✝² x_1 x_2 * F (x✝¹, x✝, x_2)) -/ simp only [mul_assoc]
    simp only [qf, c]
    --> ⊢ ∑ i, x k v i * ∑ j_1, x k v j_1 * lQ M Y j i j_1 = ∑ i, x k v i * ∑ c, M i.1 i.2.2.2 c * ∑ i_1, x k v i_1 * ∑ c_1, M i_1.1 i_1.2.2.2 c_1 * Y j (i.2.1, i.2.2.1, c) (i_1.2.1, i_1.2.2.1, c_1)
    congr! 2
    --> x✝ : Bool × Blk ι;  a✝ : x✝ ∈ univ
    --> ⊢ ∑ j_1, x k v j_1 * lQ M Y j x✝ j_1 = ∑ c, M x✝.1 x✝.2.2.2 c * ∑ i, x k v i * ∑ c_1, M i.1 i.2.2.2 c_1 * Y j (x✝.2.1, x✝.2.2.1, c) (i.2.1, i.2.2.1, c_1)
    simp only [lQ, Finset.mul_sum]
    --> ⊢ ∑ x_1, ∑ x_2, ∑ i, x k v x_1 * (M x✝.1 x✝.2.2.2 x_2 * (M x_1.1 x_1.2.2.2 i * Y j (x✝.2.1, x✝.2.2.1, x_2) (x_1.2.1, x_1.2.2.1, i))) = ∑ x_1, ∑ x_2, ∑ i, M x✝.1 x✝.2.2.2 x_1 * (x k v x_2 * (M x_2.1 x_2.2.2.2 i * Y j (x✝.2.1, x✝.2.2.1, x_1) (x_2.2.1, x_2.2.2.1, i)))
    rw [sum_comm]; /-> ⊢ ∑ y, ∑ x_1, ∑ i, x k v x_1 * (M x✝.1 x✝.2.2.2 y * (M x_1.1 x_1.2.2.2 i * Y j (x✝.2.1, x✝.2.2.1, y) (x_1.2.1, x_1.2.2.1, i))) = … -/ simp only [mul_left_comm]
  let G (k) := ∑ v ∈ words (L - k - 2), qf (Y k) (y (k + 1) v)
  have b (k) (hk : k ∈ range n) : 0 ≤ G k - G (k + 1) := by
    rw [mem_range] at hk
    --> hk : k < n
    have c : G k - G (k + 1) = ∑ v ∈ words (L - (k + 1) - 2), qf (lP M Y k) (x (k + 1) v) := by
      simp only [G, show L - k - 2 = L - (k + 1) - 2 + 1 by omega, sum_succ, ← sum_sub_distrib, ← a (k + 1)]
      --> ⊢ ∑ x_1 ∈ words (L - (k + 1) - 2), (∑ s, qf (Y k) (y (k + 1) (s :: x_1)) - qf (lQ M Y (k + 1)) (x (k + 1) x_1)) = …
      congr! 1
      --> x✝ : List Bool;  a✝ : x✝ ∈ words (L - (k + 1) - 2)
      --> ⊢ ∑ s, qf (Y k) (y (k + 1) (s :: x✝)) - qf (lQ M Y (k + 1)) (x (k + 1) x✝) = qf (lP M Y k) (x (k + 1) x✝)
      simp only [qf, lP, mul_sub, sum_sub_distrib, sub_left_inj]
      --> ⊢ ∑ s, ∑ i, y (k + 1) (s :: x✝) i * ∑ j, y (k + 1) (s :: x✝) j * Y k i j = ∑ x_1, x (k + 1) x✝ x_1 * ∑ x_2, x (k + 1) x✝ x_2 * if x_1.1 = x_2.1 then Y k x_1.2 x_2.2 else 0
      simp [Fintype.sum_prod_type (α₂ := Blk ι), x]
    refine c ▸ qf_rev lJ (fun _ => rfl) (h1 k hk) _ _ fun v hv i => .trans (sum_congr rfl fun w hw => ?_) (sum_rev ..).symm
    --> v : List Bool;  hv : v.length = L - (k + 1) - 2;  i : Bool × Blk ι;  w : List Bool
    --> hw : w ∈ words (k + 1)
    --> ⊢ ψ ((lJ i).2.1 :: w ++ (lJ i).1 :: v) * pr M w (lJ i).2.2.1 (lJ i).2.2.2 = ψ (i.2.1 :: w.reverse ++ i.1 :: v.reverse) * pr M w.reverse i.2.2.1 i.2.2.2
    rw [r _ _ (by rw [hv, mem_words.1 hw]; omega), pr_rev hM]; /-> ⊢ … = ψ (i.1 :: w ++ i.2.1 :: v) * (pr M w)ᵀ i.2.2.1 i.2.2.2 -/ rfl
  have c : e + 1.43806 - G 0 = ∑ v ∈ words (L - 2), qf (lH M Y) fun i => ψ (i.2 :: i.1 :: v) := by
    rw [show e + 1.43806 = ip (L - 2 + 1 + 1) ψ (hloc ψ) + 1.43806 * ip (L - 2 + 1 + 1) ψ ψ by
      rw [show L - 2 + 1 + 1 = L by omega, H.eig _ H.cyc, H.unit, mul_one, mul_one]]
    --> ⊢ ip (L - 2 + 1 + 1) ψ (hloc ψ) + 1.43806 * ip (L - 2 + 1 + 1) ψ ψ - G 0 = …
    simp only [G, ip, sum_succ, ← a, Nat.sub_zero, Finset.mul_sum, ← sum_add_distrib, ← sum_sub_distrib]
    --> ⊢ ∑ x_1 ∈ words (L - 2), (∑ x, ∑ x_2, (ψ (x_2 :: x :: x_1) * hloc ψ (x_2 :: x :: x_1) + 1.43806 * (ψ (x_2 :: x :: x_1) * ψ (x_2 :: x :: x_1))) - qf (lQ M Y 0) (x 0 x_1)) = …
    congr! 1
    --> x✝ : List Bool;  a✝ : x✝ ∈ words (L - 2)
    --> ⊢ ∑ x, ∑ x_1, (ψ (x_1 :: x :: x✝) * hloc ψ (x_1 :: x :: x✝) + 1.43806 * (ψ (x_1 :: x :: x✝) * ψ (x_1 :: x :: x✝))) - qf (lQ M Y 0) (x 0 x✝) = qf (lH M Y) fun i => ψ (i.2 :: i.1 :: x✝)
    simp [qf, lH, Fintype.sum_prod_type, x, y, one_apply, hloc, Z, mul_add, sum_add_distrib, ← Finset.mul_sum]; ring
  have d := qf_rev Prod.swap (fun _ => rfl) h0 (L - 2) (fun v i => ψ (i.2 :: i.1 :: v)) fun v hv i => (r _ _ (w := []) (by simp [hv]; omega)).symm
  --> d : 0 ≤ ∑ v ∈ words (L - 2), qf (lH M Y) fun i => ψ (i.2 :: i.1 :: v)
  linarith [sum_range_sub' G n ▸ sum_nonneg b, show G n = 0 by simp [G, hY, qf]]

end Pur

end
end

section -- P.Digits




/-! What the digits in numerics.py mean. -/
noncomputable section
namespace Numerics
open Finset Pur

set_option maxHeartbeats 400000
set_option allowUnsafeReducibility true in attribute [irreducible] nb nl depth sz tiles raw base rowlen owner dd short vn ve we wn
  jq jp jJ ju jI jn j0 nj seg what high bias lam dmax drem eps om en

def sd (u : ℕ) : ℝ := u - 134217728
lemma pw_add (a b) : pw (a + b) = pw a * pw b := pow_add ..
lemma pw_pos (a) : 0 < pw a := pow_pos (by simp) _
lemma sd_le {u} (h : u < 2 ^ 28) : |sd u| ≤ 134217728 := by rify at h; rw [sd, abs_le]; /-> h : ↑u < 2 ^ 28  ⊢ -134217728 ≤ ↑u - 134217728 ∧ ↑u - 134217728 ≤ 134217728 -/ constructor <;> linarith

lemma sum_digits (b U w) : ∑ k ∈ range w, 2 ^ (b * k) * (U / 2 ^ (b * k) % 2 ^ b) = U % 2 ^ (b * w) := by
  induction w <;> simp [Nat.mod_one, sum_range_succ, mul_add, pow_add, Nat.mod_mul, *]

lemma digits_sum {f : ℕ → ℕ} {b w a} (h : ∀ k < w, f k < 2 ^ min (a - b * k) b) : ∑ k ∈ range w, 2 ^ (b * k) * f k < 2 ^ min a (b * w) := by
  induction w with
  --> h : ∀ k < 0, f k < 2 ^ min (a - b * k) b  ⊢ ∑ k ∈ range 0, 2 ^ (b * k) * f k < 2 ^ min a (b * 0)
  | zero => simp
  | succ w ih =>
    --> ih : (∀ k < w, f k < 2 ^ min (a - b * k) b) → ∑ k ∈ range w, 2 ^ (b * k) * f k < 2 ^ min a (b * w)
    --> h : ∀ k < w + 1, f k < 2 ^ min (a - b * k) b
    --> ⊢ ∑ k ∈ range (w + 1), 2 ^ (b * k) * f k < 2 ^ min a (b * (w + 1))
    obtain ⟨g, h⟩ := Nat.forall_lt_succ_right.1 h
    --> g : ∀ m < w, f m < 2 ^ min (a - b * m) b;  h : f w < 2 ^ min (a - b * w) b
    specialize ih g
    --> ih : ∑ k ∈ range w, 2 ^ (b * k) * f k < 2 ^ min a (b * w)
    rw [sum_range_succ, show min a (b * (w + 1)) = min a (b * w) + min (a - b * w) b by grind, pow_add]
    --> ⊢ ∑ x ∈ range w, 2 ^ (b * x) * f x + 2 ^ (b * w) * f w < 2 ^ min a (b * w) * 2 ^ min (a - b * w) b
    obtain c | c := le_total a (b * w)
    --> c : a ≤ b * w
    · simp [c] at h ih; /-> h : f w = 0;  ih : ∑ k ∈ range w, 2 ^ (b * k) * f k < 2 ^ a -/ simpa [c, h]
    --> c : b * w ≤ a
    · rw [min_eq_right c] at ih ⊢; /-> ih : ∑ k ∈ range w, 2 ^ (b * k) * f k < 2 ^ (b * w)  ⊢ ∑ x ∈ range w, 2 ^ (b * x) * f x + 2 ^ (b * w) * f w < 2 ^ (b * w) * 2 ^ min (a - b * w) b -/ linarith only [Nat.mul_le_mul_left (2 ^ (b * w)) (Nat.add_one_le_of_lt h), ih]

lemma digit_eq (f : ℕ → ℕ) {b w k} (h : k < w) : (∑ k ∈ range w, 2 ^ (b * k) * (f k % 2 ^ b)) / 2 ^ (b * k) % 2 ^ b = f k % 2 ^ b := by
  induction w generalizing f k with
  --> h : k < 0  ⊢ (∑ k ∈ range 0, 2 ^ (b * k) * (f k % 2 ^ b)) / 2 ^ (b * k) % 2 ^ b = f k % 2 ^ b
  | zero => omega
  | succ w ih =>
    --> ih : ∀ (f : ℕ → ℕ) {k : ℕ}, k < w → (∑ k ∈ range w, 2 ^ (b * k) * (f k % 2 ^ b)) / 2 ^ (b * k) % 2 ^ b = f k % 2 ^ b
    --> h : k < w + 1
    --> ⊢ (∑ k ∈ range (w + 1), 2 ^ (b * k) * (f k % 2 ^ b)) / 2 ^ (b * k) % 2 ^ b = f k % 2 ^ b
    simp only [sum_range_succ', mul_add_one, add_comm _ b, pow_add, mul_assoc, ← mul_sum]
    --> ⊢ (2 ^ b * ∑ i ∈ range w, 2 ^ (b * i) * (f (i + 1) % 2 ^ b) + 2 ^ (b * 0) * (f 0 % 2 ^ b)) / 2 ^ (b * k) % 2 ^ b = f k % 2 ^ b
    rcases k with _ | k
    --> h : 0 < w + 1  ⊢ … / 2 ^ (b * 0) % 2 ^ b = f 0 % 2 ^ b
    · simp
    --> h : k + 1 < w + 1  ⊢ … / 2 ^ (b * (k + 1)) % 2 ^ b = f (k + 1) % 2 ^ b
    rw [← ih (f <| · + 1) (by omega : k < w)]; /-> ⊢ … = (∑ k ∈ range w, 2 ^ (b * k) * (f (k + 1) % 2 ^ b)) / 2 ^ (b * k) % 2 ^ b -/ simp [mul_add_one, add_comm _ b, pow_add, ← Nat.div_div_eq_div_mul, Nat.mul_add_div]

lemma cut_eq {N a x z b c : ℕ} (b0 : 0 < b) (hx : N / 2 ^ (b * (a / b)) % 2 ^ b = x % 2 ^ b) (hz : b - a % b < c → N / 2 ^ (b * (a / b + 1)) % 2 ^ b = z % 2 ^ b) (h : c ≤ b) :
    (x % 2 ^ b / 2 ^ (a % b) + z % 2 ^ c * 2 ^ min (b - a % b) c) % 2 ^ c = N / 2 ^ a % 2 ^ c := by
  conv_rhs => rw [← a.div_add_mod b]
  --> ⊢ (x % 2 ^ b / 2 ^ (a % b) + z % 2 ^ c * 2 ^ min (b - a % b) c) % 2 ^ c = N / 2 ^ (b * (a / b) + a % b) % 2 ^ c
  simp only [← hx, mul_add_one, pow_add, ← Nat.div_div_eq_div_mul] at hz ⊢
  --> hz : b - a % b < c → N / 2 ^ (b * (a / b)) / 2 ^ b % 2 ^ b = z % 2 ^ b
  --> ⊢ (N / 2 ^ (b * (a / b)) % 2 ^ b / 2 ^ (a % b) + z % 2 ^ c * 2 ^ min (b - a % b) c) % 2 ^ c = N / 2 ^ (b * (a / b)) / 2 ^ (a % b) % 2 ^ c
  generalize N / _ = M at hz ⊢
  --> M : ℕ;  hz : b - a % b < c → M / 2 ^ b % 2 ^ b = z % 2 ^ b
  --> ⊢ (M % 2 ^ b / 2 ^ (a % b) + z % 2 ^ c * 2 ^ min (b - a % b) c) % 2 ^ c = M / 2 ^ (a % b) % 2 ^ c
  rw [show M / 2 ^ (a % b) = M % 2 ^ b / 2 ^ (a % b) + M / 2 ^ b * 2 ^ (b - a % b) by
    rw [← Nat.add_mul_div_right _ _ (by simp), mul_assoc, pow_sub_mul_pow _ (a.mod_lt b0).le, Nat.mod_add_div']]
  --> ⊢ … = (M % 2 ^ b / 2 ^ (a % b) + M / 2 ^ b * 2 ^ (b - a % b)) % 2 ^ c
  refine Nat.ModEq.add_left _ ?_
  --> ⊢ z % 2 ^ c * 2 ^ min (b - a % b) c ≡ M / 2 ^ b * 2 ^ (b - a % b) [MOD 2 ^ c]
  obtain g | g := lt_or_ge (b - a % b) c
  --> g : b - a % b < c
  · rw [min_eq_left g.le]; /-> ⊢ z % 2 ^ c * 2 ^ (b - a % b) ≡ M / 2 ^ b * 2 ^ (b - a % b) [MOD 2 ^ c] -/ exact ((Nat.mod_modEq ..).trans (.of_dvd (pow_dvd_pow 2 h) (hz g).symm)).mul_right _
  --> g : c ≤ b - a % b
  · rw [← pow_sub_mul_pow 2 g]; /-> ⊢ z % 2 ^ c * 2 ^ min (b - a % b) c ≡ M / 2 ^ b * (2 ^ (b - a % b - c) * 2 ^ c) [MOD 2 ^ c] -/ simp [Nat.ModEq, g, ← mul_assoc]

lemma piece_eq {u s e b c : ℕ} (h : u < 2 ^ c) : (if e < s + c ∧ s < e + b then if s ≤ e then u / 2 ^ (e - s) % 2 ^ b else u % 2 ^ (e + b - s) * 2 ^ (s - e) else 0) =
    u * 2 ^ s / 2 ^ e % 2 ^ b := by
  obtain g | g := le_or_gt s e
  --> g : s ≤ e
  · rw [← pow_sub_mul_pow 2 g, Nat.mul_div_mul_right _ _ (by simp), if_pos g]
    --> ⊢ (if e < s + c ∧ s < e + b then u / 2 ^ (e - s) % 2 ^ b else 0) = u / 2 ^ (e - s) % 2 ^ b
    exact ite_eq_left_iff.2 fun a => b.eq_zero_or_pos.elim (by simp +contextual [Nat.mod_one]) fun _ => by
      --> a : ¬(e < s + c ∧ s < e + b);  x✝ : b > 0  ⊢ 0 = u / 2 ^ (e - s) % 2 ^ b
      rw [Nat.div_eq_of_lt (h.trans_le (by gcongr <;> omega)), Nat.zero_mod]
  --> g : e < s
  rw [← pow_sub_mul_pow 2 g.le, ← mul_assoc, Nat.mul_div_cancel _ (by simp), if_neg g.not_ge, ← Nat.mul_mod_mul_right, ← pow_add]
  --> ⊢ (if e < s + c ∧ s < e + b then u * 2 ^ (s - e) % 2 ^ (e + b - s + (s - e)) else 0) = u * 2 ^ (s - e) % 2 ^ b
  split_ifs
  --> h✝ : e < s + c ∧ s < e + b  ⊢ u * 2 ^ (s - e) % 2 ^ (e + b - s + (s - e)) = u * 2 ^ (s - e) % 2 ^ b
  · congr 2; /-> ⊢ e + b - s + (s - e) = b -/ omega
  --> h✝ : ¬(e < s + c ∧ s < e + b)  ⊢ 0 = u * 2 ^ (s - e) % 2 ^ b
  · exact (Nat.mod_eq_zero_of_dvd ((pow_dvd_pow 2 (by omega)).mul_left u)).symm

lemma carry {s S : ℕ → ℕ} {b w} (h : ∀ k < w, s k = (if k = 0 then 0 else s (k - 1) / 2 ^ b) + S k) :
    ∑ k ∈ range w, 2 ^ (b * k) * (s k % 2 ^ b) + 2 ^ (b * w) * (if w = 0 then 0 else s (w - 1) / 2 ^ b) = ∑ k ∈ range w, 2 ^ (b * k) * S k := by
  induction w with
  --> h : ∀ k < 0, s k = (if k = 0 then 0 else s (k - 1) / 2 ^ b) + S k
  --> ⊢ (∑ k ∈ range 0, 2 ^ (b * k) * (s k % 2 ^ b) + 2 ^ (b * 0) * if 0 = 0 then 0 else s (0 - 1) / 2 ^ b) = ∑ k ∈ range 0, 2 ^ (b * k) * S k
  | zero => simp
  | succ w ih =>
    --> ih : (∀ k < w, s k = (if k = 0 then 0 else s (k - 1) / 2 ^ b) + S k) → (∑ k ∈ range w, 2 ^ (b * k) * (s k % 2 ^ b) + 2 ^ (b * w) * if w = 0 then 0 else s (w - 1) / 2 ^ b) = ∑ k ∈ range w, 2 ^ (b * k) * S k
    --> h : ∀ k < w + 1, s k = (if k = 0 then 0 else s (k - 1) / 2 ^ b) + S k
    --> ⊢ (∑ k ∈ range (w + 1), 2 ^ (b * k) * (s k % 2 ^ b) + 2 ^ (b * (w + 1)) * if w + 1 = 0 then 0 else s (w + 1 - 1) / 2 ^ b) = ∑ k ∈ range (w + 1), 2 ^ (b * k) * S k
    obtain ⟨g, h⟩ := Nat.forall_lt_succ_right.1 h
    --> g : ∀ m < w, s m = (if m = 0 then 0 else s (m - 1) / 2 ^ b) + S m
    --> h : s w = (if w = 0 then 0 else s (w - 1) / 2 ^ b) + S w
    rw [sum_range_succ, sum_range_succ, ← ih g, if_neg w.succ_ne_zero, Nat.add_sub_cancel]
    --> ⊢ ∑ x ∈ range w, 2 ^ (b * x) * (s x % 2 ^ b) + 2 ^ (b * w) * (s w % 2 ^ b) + 2 ^ (b * (w + 1)) * (s w / 2 ^ b) = (∑ k ∈ range w, 2 ^ (b * k) * (s k % 2 ^ b) + 2 ^ (b * w) * if w = 0 then 0 else s (w - 1) / 2 ^ b) + 2 ^ (b * w) * S w
    linear_combination 2 ^ (b * w) * (Nat.mod_add_div _ (2 ^ b)).trans h

lemma prd_eq {u v} (hu : u < 2 ^ 28) (hv : v < 2 ^ 28) : prd u v = sd u * sd v + 2 ^ 54 := by
  rw [prd, Nat.cast_sub (by nlinarith), sd, sd]; push_cast; /-> ⊢ ↑u * ↑v + 36028797018963968 - 134217728 * (↑u + ↑v) = (↑u - 134217728) * (↑v - 134217728) + 2 ^ 54 -/ ring

lemma unpack {a b w} (h : a < 2 ^ 28) (e : w = a + b * 34359738368) : w / 34359738368 = b ∧ w % 4294967296 = a := by omega

lemma wino {u v U V : ℕ → ℕ} (hu : ∀ k, u k < 2 ^ 28) (hv : ∀ k, v k < 2 ^ 28) (hU : ∀ k < 96, U k = u k + u (96 + k) * 34359738368)
    (hV : ∀ k < 96, V k = v (96 + k) + v k * 34359738368) : ∑ k ∈ range 96, (U k + V k) % 4294967296 * ((U k + V k) / 34359738368) + 6917529027641081856 -
    (∑ k ∈ range 96, cor (U k) + ∑ k ∈ range 96, cor (V k)) = ∑ k ∈ range 192, prd (u k) (v k) := by
  apply Nat.sub_eq_of_eq_add
  --> ⊢ … = ∑ k ∈ range 192, prd (u k) (v k) + …
  rw [sum_range_add _ 96 96, show 6917529027641081856 = ∑ _ ∈ range 96, 2 ^ 56 by simp]
  --> ⊢ … + ∑ x ∈ range 96, 2 ^ 56 = ∑ x ∈ range 96, prd (u x) (v x) + ∑ x ∈ range 96, prd (u (96 + x)) (v (96 + x)) + …
  simp only [← sum_add_distrib]
  --> ⊢ ∑ x ∈ range 96, ((U x + V x) % 4294967296 * ((U x + V x) / 34359738368) + 2 ^ 56) = ∑ x ∈ range 96, (prd (u x) (v x) + prd (u (96 + x)) (v (96 + x)) + (cor (U x) + cor (V x)))
  refine sum_congr rfl fun k hk => ?_
  --> k : ℕ;  hk : k ∈ range 96
  --> ⊢ (U k + V k) % 4294967296 * ((U k + V k) / 34359738368) + 2 ^ 56 = prd (u k) (v k) + prd (u (96 + k)) (v (96 + k)) + (cor (U k) + cor (V k))
  rw [mem_range] at hk
  --> hk : k < 96
  have := hu k; have := hv (96 + k); have a := hU k hk; have b := hV k hk
  --> this✝ : u k < 2 ^ 28;  this : v (96 + k) < 2 ^ 28;  a : U k = u k + u (96 + k) * 34359738368
  --> b : V k = v (96 + k) + v k * 34359738368
  simp only [cor, unpack (hu _) a, unpack (hv _) b, show (U k + V k) % 4294967296 = u k + v (96 + k) ∧ (U k + V k) / 34359738368 = u (96 + k) + v k by omega]
  --> ⊢ (u k + v (96 + k)) * (u (96 + k) + v k) + 2 ^ 56 = … + (u (96 + k) * u k + 134217728 * (u (96 + k) + u k) + (v k * v (96 + k) + 134217728 * (v k + v (96 + k))))
  rify; simp only [prd_eq (hu _) (hv _), sd]; /-> ⊢ (↑(u k) + ↑(v (96 + k))) * (↑(u (96 + k)) + ↑(v k)) + 2 ^ 56 = (↑(u k) - 134217728) * (↑(v k) - 134217728) + 2 ^ 54 + ((↑(u (96 + k)) - 134217728) * (↑(v (96 + k)) - 134217728) + 2 ^ 54) + (↑(u (96 + k)) * ↑(u k) + 134217728 * (↑(u (96 + k)) + ↑(u k)) + (↑(v k) * ↑(v (96 + k)) + 134217728 * (↑(v k) + ↑(v (96 + k))))) -/ ring

lemma sum_mul' {E : Type} [AddCommMonoid E] (f : ℕ → E) (a b) : ∑ k ∈ range (a * b), f k = ∑ i ∈ range a, ∑ j ∈ range b, f (i * b + j) := by
  induction a <;> simp [add_mul, sum_range_add, *]

lemma sum_lt {E : Type} [AddCommMonoid E] {f g : ℕ → E} {n} (h : ∀ k < n, f k = g k) : ∑ k ∈ range n, f k = ∑ k ∈ range n, g k :=
  sum_congr rfl fun k hk => h k (mem_range.1 hk)

lemma div192 (J) {k} (h : k < 192) : (J * 192 + k) / 192 = J ∧ (J * 192 + k) % 192 = k := by omega
lemma dm {x a b r : ℕ} (h : r + b * a = x) (hr : r < b) : x / b = a ∧ x % b = r := (Nat.div_mod_unique (by omega)).2 ⟨h, hr⟩

def od (m i j p : ℕ) := if m < 10 then md m i j p else if i = j then dd (adr m (i / 192) (i % 192) (i / 192) + p) % 268435456 else 134217728
def acc (d : Chance.Draw) (f n I y : ℕ) := ∑ k ∈ range (wn n I), 2 ^ (54 * k) * (trial.t d f ((seg n I + k) * 768 + y) % 2 ^ 54)
def xd (d : Chance.Draw) (f b n I q r : ℕ) := acc d f n I (r * 4 + b) / 2 ^ (ve n I + 512 - we n I + 28 * q) % 2 ^ 28
def job (d : Chance.Draw) (f b i l : ℕ) := ∑ k ∈ range 192, prd (od (jO l) i (jJ l * 192 + k) (jp l)) (xd d f b (jS l) (jJ l) (jq l) k)

variable {d : Chance.Draw} {f b m n i j k l p q r I J : ℕ}

lemma od_lt : od m i j p < 2 ^ 28 := by unfold od md; /-> ⊢ (if m < 10 then if max i j < chi then raw m (min i j) (max i j) p % 268435456 else 134217728 else if i = j then dd (adr m (i / 192) (i % 192) (i / 192) + p) % 268435456 else 134217728) < 2 ^ 28 -/ split_ifs <;> omega
lemma xd_lt : xd d f b n I q r < 2 ^ 28 := Nat.mod_lt _ (by simp)
lemma od_zero (h : m < 10 ∨ i ≠ j) (hj : chi ≤ max i j) : sd (od m i j p) = 0 := by unfold od md; /-> ⊢ sd (if m < 10 then if max i j < chi then raw m (min i j) (max i j) p % 268435456 else 134217728 else if i = j then dd (adr m (i / 192) (i % 192) (i / 192) + p) % 268435456 else 134217728) = 0 -/ split_ifs <;> first | omega | simp [sd]
lemma job_lt : job d f b i l < 2 ^ 63 := by
  rw [job]; rify [prd_eq od_lt xd_lt]
  --> ⊢ ∑ x ∈ range 192, (sd (od (jO l) i (jJ l * 192 + x) (jp l)) * sd (xd d f b (jS l) (jJ l) (jq l) x) + 2 ^ 54) < 2 ^ 63
  grw [le_abs_self (sd _ * _), (abs_mul ..).le, sd_le od_lt, sd_le xd_lt]; /-> ⊢ ∑ x ∈ range 192, (134217728 * 134217728 + 2 ^ 54) < 2 ^ 63 -/ norm_num
lemma nS_le : nS n k ≤ n - 1 := Nat.sub_le ..

variable (F : Facts)
include F

lemma chi_le : chi ≤ 4800 := F.2.1.2.1
lemma sum_chunks {f : ℕ → ℝ} (h : ∀ j, chi ≤ j → f j = 0) : ∑ j ∈ range chi, f j = ∑ J ∈ range 25, ∑ k ∈ range 192, f (J * 192 + k) := by
  rw [← sum_mul']; /-> ⊢ ∑ j ∈ range chi, f j = ∑ k ∈ range (25 * 192), f k -/ exact (eventually_constant_sum h (chi_le F)).symm

lemma mw_eq (hm : m < 10) (hI : I < 25) (hr : r < 192) (hJ : J < 25) (hp : p < mn m I J) (hk : k < 96) :
    mw ((adr m I r J + p) * 96 + k) = od m (I * 192 + r) (J * 192 + k) p + od m (I * 192 + r) (J * 192 + (96 + k)) p * 34359738368 := by
  have a := (F.2.2.1 m hm I hI r hr J hJ p hp).2
  --> a : owner (adr m I r J + p) = ((m * 8192 + (I * 192 + r)) * 32 + J) * 32 + p
  replace hp : p < 32 := hp.trans (by unfold mn; /-> ⊢ (if m < 10 ∨ I = J then tiles m (min I J) (max I J) 1 % 32 else 0) < 32 -/ split <;> omega)
  generalize adr m I r J + p = c at *
  --> c : ℕ;  a : owner c = ((m * 8192 + (I * 192 + r)) * 32 + J) * 32 + p
  --> ⊢ mw (c * 96 + k) = od m (I * 192 + r) (J * 192 + k) p + od m (I * 192 + r) (J * 192 + (96 + k)) p * 34359738368
  simp only [mw, od, if_pos hm, dm (x := c * 96 + k) (a := c) (by ring) hk, show owner c / 8388608 = m ∧ owner c / 1024 % 8192 = I * 192 + r ∧
    owner c / 32 % 32 = J ∧ owner c % 32 = p by omega]

lemma what_eq (hn : n < nN) (hI : I < 25) (hk : k < wn n I + vn n I) :
    what (seg n I + k) / 2048 = n ∧ what (seg n I + k) / 64 % 32 = I ∧ what (seg n I + k) % 64 = k := by
  have := (F.2.2.2.2.1 n hn I hI).2.2.2.1 k hk; clear hk; /-> this : k < 64 ∧ what (seg n I + k) = (n * 32 + I) * 64 + k -/ omega

lemma t_word (hn : n < nN) (hI : I < 25) (hq : q < vn n I) (hb : b < 4) (hr : r ≤ 96) {y} (hy : y = (seg n I + (wn n I + q)) * 768 + b * 192) :
    trial.t d f (y + r) = if r < 96 then xd d f b n I q (96 + r) + xd d f b n I q r * 34359738368 else ∑ j ∈ range 96, cor (trial.t d f (y + j)) := by
  have a : (y + r) / 768 = seg n I + (wn n I + q) ∧ (y + r) % 768 / 192 = b ∧ (y + r) % 192 = r ∧ ¬wn n I + q < wn n I := by omega
  obtain ⟨-, -, -, -, h1, h2, -⟩ := F.2.2.2.2.1 n hn I hI
  --> h1 : we n I ≤ ve n I + 512;  h2 : ve n I + 512 + 28 * vn n I ≤ we n I + 54 * wn n I
  replace h2 : ve n I + 512 - we n I + 28 * q + 28 ≤ 54 * wn n I := by clear a; omega
  rw [trial.t]
  simp only [a, what_eq F hn hI (Nat.add_lt_add_left hq _), Nat.add_sub_cancel_left, ↓reduceIte, Nat.sub_zero, OfNat.zero_ne_ofNat, false_and, sum_range_one, xd, p2]
  clear a h1
  generalize ve n I + 512 - we n I + 28 * q = a at *
  --> a : ℕ;  h2 : a + 28 ≤ 54 * wn n I  ⊢ (long)
  refine if_ctx_congr .rfl (fun h => ?_) fun h => (if_pos (by omega)).trans (sum_lt fun j hj => by rw [if_pos (by omega), show y + r - 96 = y by omega])
  --> h : r < 96  ⊢ (long)
  refine congrArg₂ (· + · * 34359738368) ?_ ?_ <;> refine cut_eq (b := 54) (c := 28) (by simp) ?_ (fun _ => ?_) (by simp) <;>
    rw [if_pos (by omega), acc, digit_eq _ (by omega)] <;> exact congrArg (trial.t d f · % _) (by ring)

lemma job_ok (hn : n < nN) (hI : I < 25) (hk : k < nj n I) (e : j0 n I + k = l) : jn l = n ∧ jI l = I ∧ ju l < nU n ∧ jJ l < 25 ∧ jp l < mn (jO l) I (jJ l) ∧
    jq l < vn (jS l) (jJ l) ∧ 0 < jV l ∧ jV l < seg n I ∧ jE l + 63 ≤ we n I + 54 * wn n I :=
  e ▸ of_not_not (mt (ite_eq_left_iff.1 ((F.2.2.2.2.1 n hn I hI).2.1 k hk)) zero_ne_one)

lemma t_acc (hn : n < nN) (hI : I < 25) (hr : r < 192) (hb : b < 4) (hi : I * 192 + r < chi) (hk : k < wn n I) : trial.t d f ((seg n I + k) * 768 + (r * 4 + b)) =
    if n < 2 then xi (Chance.part (Chance.part d (f + b / 2)) (((I * 192 + r) * 2 + n) * 2 + b % 2)) else
    (if k = 0 then 0 else trial.t d f ((seg n I + (k - 1)) * 768 + (r * 4 + b)) / 2 ^ 54) +
      (bias (seg n I + k) + ∑ l ∈ range (nj n I), job d f b (I * 192 + r) (j0 n I + l) * 2 ^ jE (j0 n I + l) / 2 ^ (we n I + 54 * k) % 2 ^ 54) := by
  generalize hx : (seg n I + k) * 768 + (r * 4 + b) = x
  --> x : ℕ;  hx : (seg n I + k) * 768 + (r * 4 + b) = x  ⊢ trial.t d f x = …
  have a : x / 768 = seg n I + k ∧ x % 768 / 4 = r ∧ x % 4 = b := by omega
  rw [trial.t]
  simp only [a, what_eq F hn hI (Nat.lt_add_right _ hk), hk, hi.not_ge, ↓reduceIte, Nat.sub_zero, OfNat.zero_ne_ofNat, false_and, sum_range_one, p2]
  clear a
  refine if_congr .rfl rfl (congrArg₂ _ (if_ctx_congr .rfl (fun _ => rfl) fun _ => ?_) (congrArg _ (sum_lt fun l hl => ?_)))
  --> x✝ : ¬k = 0  ⊢ (if x - 768 < x then trial.t d f (x - 768) else 0) / 18014398509481984 = …
  · rw [if_pos (by omega)]; /-> ⊢ trial.t d f (x - 768) / 18014398509481984 = trial.t d f ((seg n I + (k - 1)) * 768 + (r * 4 + b)) / 2 ^ 54 -/ exact congrArg (trial.t d f · / _) (by omega)
  --> l : ℕ;  hl : l < nj n I  ⊢ (long)
  obtain ⟨h1, h2, -, hJ, hp, hq, h3, h4, -⟩ := job_ok F hn hI hl rfl
  --> h1 : jn (j0 n I + l) = n;  h2 : jI (j0 n I + l) = I;  hJ : jJ (j0 n I + l) < 25
  --> hp : jp (j0 n I + l) < mn (jO (j0 n I + l)) I (jJ (j0 n I + l))
  --> hq : jq (j0 n I + l) < vn (jS (j0 n I + l)) (jJ (j0 n I + l));  h3 : 0 < jV (j0 n I + l)
  --> h4 : jV (j0 n I + l) < seg n I  ⊢ (long)
  generalize j0 n I + l = l at *
  --> hl : l✝ < nj n I;  h1 : jn l = n;  h2 : jI l = I;  hJ : jJ l < 25;  hp : jp l < mn (jO l) I (jJ l)
  --> hq : jq l < vn (jS l) (jJ l);  h3 : 0 < jV l;  h4 : jV l < seg n I  ⊢ (long)
  generalize hu : ite (jO l < 10) (_ : ℕ) _ = u
  --> u : ℕ
  --> ⊢ (if we n I + 54 * k < jE l + 63 ∧ jE l < we n I + 54 * k + 54 then if jE l ≤ we n I + 54 * k then u / 2 ^ (we n I + 54 * k - jE l) % 18014398509481984 else u % 2 ^ (we n I + 54 * k + 54 - jE l) * 2 ^ (jE l - (we n I + 54 * k)) else 0) = job d f b (I * 192 + r) l * 2 ^ jE l / 2 ^ (we n I + 54 * k) % 2 ^ 54
  suffices h : u = job d f b (I * 192 + r) l by rw [← piece_eq job_lt, h]; /-> h : u = job d f b (I * 192 + r) l  ⊢ (long) -/ rfl
  rw [← hu]; clear hu
  rw [show jM l + r * jR l = adr (jO l) I r (jJ l) + jp l by rw [jM, jR, h2, adr, add_right_comm], job]
  have w {r} (hr : r ≤ 96) := t_word F (d := d) (f := f) (y := jV l * 768 + b * 192) (n := jS l) (nS_le.trans_lt (by omega)) hJ hq hb hr rfl
  --> w : ∀ {r : ℕ}, r ≤ 96 → trial.t d f (jV l * 768 + b * 192 + r) = if r < 96 then xd d f b (jS l) (jJ l) (jq l) (96 + r) + xd d f b (jS l) (jJ l) (jq l) r * 34359738368 else ∑ j ∈ range 96, cor (trial.t d f (jV l * 768 + b * 192 + j))
  --> ⊢ (long)
  have g : 300 ≤ jV l * 768 + b * 192 ∧ jV l * 768 + b * 192 + 96 < x := by omega
  generalize jV l * 768 + b * 192 = y, jO l = m, jJ l = J, jp l = p at w g hp hJ ⊢
  --> y m J p : ℕ
  --> w : ∀ {r : ℕ}, r ≤ 96 → trial.t d f (y + r) = if r < 96 then xd d f b (jS l) J (jq l) (96 + r) + xd d f b (jS l) J (jq l) r * 34359738368 else ∑ j ∈ range 96, cor (trial.t d f (y + j))
  --> g : 300 ≤ y ∧ y + 96 < x;  hp : p < mn m I J;  hJ : J < 25  ⊢ (long)
  clear * - F w g hp hJ hI hr
  have w' (r) (hr : r < 96) := (w hr.le).trans (if_pos hr)
  --> w' : ∀ r < 96, trial.t d f (y + r) = xd d f b (jS l) J (jq l) (96 + r) + xd d f b (jS l) J (jq l) r * 34359738368
  --> ⊢ (long)
  by_cases hm : m < 10
  swap
  --> hm : ¬m < 10  ⊢ (long)
  · obtain rfl : I = J := by by_contra h; /-> h : ¬I = J  ⊢ False -/ simp [mn, hm, h] at hp
    rw [if_neg hm, ← add_sum_erase (range 192) _ (mem_range.2 hr), sum_eq_card_nsmul (b := 2 ^ 54) fun k hk => by
      --> hk : k ∈ (range 192).erase r
      --> ⊢ prd (od m (I * 192 + r) (I * 192 + k) p) (xd d f b (jS l) I (jq l) k) = 2 ^ 54
      simp [od, hm, (ne_of_mem_erase hk).symm, prd]; /-> ⊢ 134217728 * xd d f b (jS l) I (jq l) k + 36028797018963968 - 134217728 * (134217728 + xd d f b (jS l) I (jq l) k) = 18014398509481984 -/ omega]
    --> ⊢ prd (dd (adr m I r I + p) % 268435456) (if r < 96 then (if y + r < x then trial.t d f (y + r) else 0) / 34359738368 else (if y + (r - 96) < x then trial.t d f (y + (r - 96)) else 0) % 4294967296) + 3440750115311058944 = prd (od m (I * 192 + r) (I * 192 + r) p) (xd d f b (jS l) I (jq l) r) + #((range 192).erase r) • 2 ^ 54
    refine congrArg₂ _ (congrArg₂ _ (by simp only [od, hm, div192 I hr, ↓reduceIte]) ?_) (by simp [hr])
    --> ⊢ … = xd d f b (jS l) I (jq l) r
    by_cases h : r < 96
    --> h : r < 96
    · rw [if_pos h, if_pos (by omega), (unpack xd_lt (w' r h)).1]
    --> h : ¬r < 96
    · rw [if_neg h, if_pos (by omega), (unpack xd_lt (w' _ (by omega))).2, Nat.add_sub_cancel' (by omega)]
  --> hm : m < 10  ⊢ (long)
  refine .trans ?_ (wino (fun _ => od_lt) (fun _ => xd_lt) (fun _ => mw_eq F hm hI hr hJ hp) w')
  have g' := Nat.le_add_right_of_le (k := p) (F.2.2.1 m hm I hI r hr J hJ p hp).1
  --> g' : 4 ≤ adr m I r J + p  ⊢ (long)
  rw [if_pos hm, if_pos g.2, w le_rfl, if_neg (lt_irrefl _), mc]
  generalize adr m I r J + p = c at g'
  --> c : ℕ;  g' : 4 ≤ c  ⊢ (long)
  clear * - g g'
  rw [show ∀ a k s : ℕ, a + (k - s) - (s - k) = a + k - s by omega]
  refine congrArg₂ _ (congrArg₂ _ ?_ rfl) (by simp only [Nat.sub_zero, OfNat.zero_ne_ofNat, ↓reduceIte])
  rw [← sum_range_reflect _ 96, sum_mul' _ 4 24]
  refine sum_lt fun l hl => .trans (sum_lt fun m hm => ?_) (sum_mul' _ 6 4).symm
  --> hl : l < 4;  hm : m < 6  ⊢ (long)
  simp (disch := omega) only [sum_range_succ, sum_range_zero, max_eq_left, if_pos, Nat.mod_eq_of_lt (b := 256), ← Nat.add_sub_assoc, Nat.add_one_sub_one]
  simp only [Nat.sub_sub, add_assoc, add_zero, zero_add]

def X (d : Chance.Draw) (f b n i : ℕ) := ∑ q ∈ range (vn n (i / 192)), pw (ve n (i / 192) + 28 * q) * sd (xd d f b n (i / 192) q (i % 192))
def Fits (d : Chance.Draw) (f n I y : ℕ) := 0 < wn n I ∧ trial.t d f ((seg n I + (wn n I - 1)) * 768 + y) / 2 ^ 54 = high n I ∧
  ∀ k < wn n I, trial.t d f ((seg n I + k) * 768 + y) % 2 ^ 54 < 2 ^ min (ve n I + 512 - we n I + 28 * vn n I - 54 * k) 54

lemma X_step (hn : n < nN) (n2 : ¬n < 2) (hI : I < 25) (hr : r < 192) (hb : b < 4) (hi : I * 192 + r < chi) (h : Fits d f n I (r * 4 + b)) :
    |pw 512 * X d f b n (I * 192 + r) - ∑ l ∈ range (nj n I), pw (jE (j0 n I + l)) * (job d f b (I * 192 + r) (j0 n I + l) - 3 * 2 ^ 60)| ≤ slip n I := by
  obtain ⟨-, -, -, -, h1, -⟩ := F.2.2.2.2.1 n hn I hI
  --> h1 : we n I ≤ ve n I + 512
  have a := carry (s := fun k => trial.t d f ((seg n I + k) * 768 + (r * 4 + b))) fun k hk => (t_acc F hn hI hr hb hi hk).trans (if_neg n2)
  --> a : (∑ k ∈ range (wn n I), 2 ^ (54 * k) * (trial.t d f ((seg n I + k) * 768 + (r * 4 + b)) % 2 ^ 54) + 2 ^ (54 * wn n I) * if wn n I = 0 then 0 else trial.t d f ((seg n I + (wn n I - 1)) * 768 + (r * 4 + b)) / 2 ^ 54) = ∑ k ∈ range (wn n I), 2 ^ (54 * k) * (bias (seg n I + k) + ∑ l ∈ range (nj n I), job d f b (I * 192 + r) (j0 n I + l) * 2 ^ jE (j0 n I + l) / 2 ^ (we n I + 54 * k) % 2 ^ 54)
  rw [if_neg h.1.ne', h.2.1, ← acc] at a
  --> a : acc d f n I (r * 4 + b) + 2 ^ (54 * wn n I) * high n I = …
  simp only [mul_add, sum_add_distrib, mul_sum, pow_add, ← Nat.div_div_eq_div_mul] at a
  --> a : … = ∑ x ∈ range (wn n I), 2 ^ (54 * x) * bias (seg n I + x) + ∑ x ∈ range (wn n I), ∑ i ∈ range (nj n I), 2 ^ (54 * x) * (job d f b (I * 192 + r) (j0 n I + i) * 2 ^ jE (j0 n I + i) / 2 ^ we n I / 2 ^ (54 * x) % 2 ^ 54)
  rw [sum_comm, sum_lt (n := nj n I) fun l hl => (sum_digits ..).trans (Nat.mod_eq_of_lt (Nat.div_lt_of_lt_mul (by
    --> a : … = … + ∑ y ∈ range (nj n I), ∑ x ∈ range (wn n I), 2 ^ (54 * x) * (job d f b (I * 192 + r) (j0 n I + y) * 2 ^ jE (j0 n I + y) / 2 ^ we n I / 2 ^ (54 * x) % 2 ^ 54)
    --> l : ℕ;  hl : l < nj n I
    --> ⊢ job d f b (I * 192 + r) (j0 n I + l) * 2 ^ jE (j0 n I + l) < 2 ^ we n I * 2 ^ (54 * wn n I)
    grw [← pow_add, ← (job_ok F hn hI hl rfl).2.2.2.2.2.2.2.2, pow_add, mul_comm]; gcongr; exacts [job_lt, one_le_two])))] at a
  --> a : … = … + ∑ k ∈ range (nj n I), job d f b (I * 192 + r) (j0 n I + k) * 2 ^ jE (j0 n I + k) / 2 ^ we n I
  have c := (sum_digits 28 (acc d f n I (r * 4 + b) / 2 ^ (ve n I + 512 - we n I)) (vn n I)).trans (Nat.mod_eq_of_lt (Nat.div_lt_of_lt_mul
    ((digits_sum h.2.2).trans_le (by grw [min_le_left, pow_add]; /-> ⊢ 1 ≤ 2 -/ simp))))
  --> c : ∑ k ∈ range (vn n I), 2 ^ (28 * k) * (acc d f n I (r * 4 + b) / 2 ^ (ve n I + 512 - we n I) / 2 ^ (28 * k) % 2 ^ 28) = acc d f n I (r * 4 + b) / 2 ^ (ve n I + 512 - we n I)
  have e (u k : ℕ) : pw k * (u / 2 ^ k : ℕ) ≤ u ∧ u ≤ pw k * (u / 2 ^ k : ℕ) + pw k := by
    unfold pw; /-> ⊢ 2 ^ k * ↑(u / 2 ^ k) ≤ ↑u ∧ ↑u ≤ 2 ^ k * ↑(u / 2 ^ k) + 2 ^ k -/ exact_mod_cast And.intro (u.mul_div_le _) (Nat.lt_mul_div_succ u k.two_pow_pos).le
  have x : X d f b n (I * 192 + r) = pw (ve n I) * (acc d f n I (r * 4 + b) / 2 ^ (ve n I + 512 - we n I) : ℕ) - unit n I * 134217728 := by
    rw [← c]; simp only [X, div192 I hr, xd, sd, unit, Nat.cast_sum, mul_sum, sum_mul, ← sum_sub_distrib]
    --> ⊢ ∑ x ∈ range (vn n I), pw (ve n I + 28 * x) * (↑(acc d f n I (r * 4 + b) / 2 ^ (ve n I + 512 - we n I + 28 * x) % 2 ^ 28) - 134217728) = ∑ x ∈ range (vn n I), (pw (ve n I) * ↑(2 ^ (28 * x) * (acc d f n I (r * 4 + b) / 2 ^ (ve n I + 512 - we n I) / 2 ^ (28 * x) % 2 ^ 28)) - pw (ve n I + 28 * x) * 134217728)
    exact sum_lt fun _ _ => by simp [pw, pow_add, Nat.div_div_eq_div_mul]; /-> x✝ : x✝¹ < vn n I  ⊢ 2 ^ ve n I * 2 ^ (28 * x✝¹) * (↑(acc d f n I (r * 4 + b) / (2 ^ (ve n I + 512 - we n I) * 2 ^ (28 * x✝¹)) % 268435456) - 134217728) = 2 ^ ve n I * (2 ^ (28 * x✝¹) * ↑(acc d f n I (r * 4 + b) / (2 ^ (ve n I + 512 - we n I) * 2 ^ (28 * x✝¹)) % 268435456)) - 2 ^ ve n I * 2 ^ (28 * x✝¹) * 134217728 -/ ring
  obtain ⟨e1, e2⟩ := e (acc d f n I (r * 4 + b)) (ve n I + 512 - we n I)
  --> e1 : pw (ve n I + 512 - we n I) * ↑(acc d f n I (r * 4 + b) / 2 ^ (ve n I + 512 - we n I)) ≤ ↑(acc d f n I (r * 4 + b))
  --> e2 : ↑(acc d f n I (r * 4 + b)) ≤ pw (ve n I + 512 - we n I) * ↑(acc d f n I (r * 4 + b) / 2 ^ (ve n I + 512 - we n I)) + pw (ve n I + 512 - we n I)
  rw [← mul_le_mul_iff_right₀ (pw_pos (we n I))] at e1 e2
  --> e1 : pw (we n I) * (pw (ve n I + 512 - we n I) * …) ≤ pw (we n I) * ↑(acc d f n I (r * 4 + b))
  --> e2 : pw (we n I) * ↑(acc d f n I (r * 4 + b)) ≤ pw (we n I) * (… + pw (ve n I + 512 - we n I))
  simp only [mul_add, ← mul_assoc, ← pw_add, Nat.add_sub_cancel' h1] at e1 e2
  --> e1 : pw (ve n I + 512) * … ≤ …;  e2 : … ≤ pw (ve n I + 512) * … + pw (ve n I + 512)
  have e3 := sum_le_sum (s := range (nj n I)) fun l _ => (e (job d f b (I * 192 + r) (j0 n I + l) * 2 ^ jE (j0 n I + l)) (we n I)).1
  --> e3 : ∑ i ∈ range (nj n I), pw (we n I) * ↑(job d f b (I * 192 + r) (j0 n I + i) * 2 ^ jE (j0 n I + i) / 2 ^ we n I) ≤ ∑ i ∈ range (nj n I), ↑(job d f b (I * 192 + r) (j0 n I + i) * 2 ^ jE (j0 n I + i))
  have e4 := sum_le_sum (s := range (nj n I)) fun l _ => (e (job d f b (I * 192 + r) (j0 n I + l) * 2 ^ jE (j0 n I + l)) (we n I)).2
  --> e4 : ∑ i ∈ range (nj n I), ↑(job d f b (I * 192 + r) (j0 n I + i) * 2 ^ jE (j0 n I + i)) ≤ ∑ i ∈ range (nj n I), (pw (we n I) * ↑(job d f b (I * 192 + r) (j0 n I + i) * 2 ^ jE (j0 n I + i) / 2 ^ we n I) + pw (we n I))
  replace a := congrArg (fun x : ℕ => pw (we n I) * x) a
  --> a : pw (we n I) * ↑(acc d f n I (r * 4 + b) + 2 ^ (54 * wn n I) * high n I) = pw (we n I) * ↑(… + …)
  have p (k) : ((2 ^ k : ℕ) : ℝ) = pw k := Nat.cast_pow ..
  rw [x, slip, pw_add 512 27, show pw 27 = 134217728 by norm_num [pw]]
  simp only [Nat.cast_add, Nat.cast_mul, Nat.cast_sum, p, pw_add, mul_sub, sum_sub_distrib, sum_add_distrib, mul_assoc, ← mul_sum, ← sum_mul, sum_const, card_range,
    nsmul_eq_mul, mul_comm (job _ _ _ _ _ : ℝ)] at a e1 e2 e3 e4 ⊢
  --> a : pw (we n I) * (↑(acc d f n I (r * 4 + b)) + pw (54 * wn n I) * ↑(high n I)) = pw (we n I) * (∑ x ∈ range (wn n I), pw (54 * x) * ↑(bias (seg n I + x)) + ∑ x ∈ range (nj n I), ↑(job d f b (I * 192 + r) (j0 n I + x) * 2 ^ jE (j0 n I + x) / 2 ^ we n I))
  --> e1 : pw (ve n I) * (pw 512 * …) ≤ …;  e2 : … ≤ pw (ve n I) * (pw 512 * …) + pw (ve n I) * pw 512
  --> e3 : pw (we n I) * ∑ i ∈ range (nj n I), … ≤ ∑ x ∈ range (nj n I), pw (jE (j0 n I + x)) * ↑(job d f b (I * 192 + r) (j0 n I + x))
  --> e4 : ∑ x ∈ range (nj n I), pw (jE (j0 n I + x)) * ↑(job d f b (I * 192 + r) (j0 n I + x)) ≤ pw (we n I) * ∑ i ∈ range (nj n I), … + ↑(nj n I) * pw (we n I)
  --> ⊢ (long)
  exact max_le_max (by linarith only [a, e1, e3]) (by linarith only [a, e2, e4])

end Numerics

end
end

section -- P.Mach

/-! Each trial follows the exact circuit to within `rad`, so the tests bound Frobenius norms. -/
noncomputable section
namespace Numerics
open Finset Pur Chance Matrix RealInnerProductSpace
set_option maxHeartbeats 400000

def Le {α : Type} (s : Finset α) (x : α → ℝ) (c : ℝ) : Prop := nrm s x ≤ c

namespace Le
variable {α β : Type} {s : Finset α} {t : Finset β} {x y : α → ℝ} {z : β → ℝ} {a c : ℝ} {n : ℕ}
lemma iff : Le s x c ↔ 0 ≤ c ∧ ∑ i ∈ s, x i ^ 2 ≤ c ^ 2 := by simp [Le, nrm, Real.sqrt_le_iff]
lemma zero : Le s (fun _ => 0) 0 := by simp [iff]
lemma congr (h : Le s x c) (e : ∀ i ∈ s, y i = x i) (g : a = c := by rfl) : Le s y a := by rwa [iff, sum_congr rfl fun i hi => by rw [e i hi], ← iff, g]
lemma add (h : Le s x a) (g : Le s y c) : Le s (fun i => x i + y i) (a + c) := (nrm_add ..).trans (add_le_add h g)
lemma mul (h : Le s x c) (a0 : 0 ≤ a) (e : ∀ i ∈ s, |y i| ≤ a) : Le s (fun i => y i * x i) (a * c) := by
  rw [iff] at *
  --> h : 0 ≤ c ∧ ∑ i ∈ s, x i ^ 2 ≤ c ^ 2  ⊢ 0 ≤ a * c ∧ ∑ i ∈ s, (y i * x i) ^ 2 ≤ (a * c) ^ 2
  refine ⟨mul_nonneg a0 h.1, ?_⟩
  --> ⊢ ∑ i ∈ s, (y i * x i) ^ 2 ≤ (a * c) ^ 2
  grw [mul_pow, ← h.2, Finset.mul_sum]
  --> ⊢ ∑ i ∈ s, (y i * x i) ^ 2 ≤ ∑ i ∈ s, a ^ 2 * x i ^ 2
  exact sum_le_sum fun i hi => by grw [← e i hi, sq_abs, mul_pow]
lemma smul (h : Le s x c) (k) : Le s (pw k * x ·) (pw k * c) := h.mul (pw_pos k).le fun _ _ => (abs_of_pos (pw_pos k)).le
lemma div (h : Le s x c) (k) : Le s (x · / pw k) (c / pw k) := by
  have a := inv_pos.2 (pw_pos k); /-> a : 0 < (pw k)⁻¹ -/ simpa only [inv_mul_eq_div] using h.mul a.le fun _ _ => (abs_of_pos a).le
lemma sum {x : β → α → ℝ} (h : ∀ k ∈ t, Le s (x k) (z k)) : Le s (fun i => ∑ k ∈ t, x k i) (∑ k ∈ t, z k) := by
  induction t using Finset.cons_induction with
  --> h : ∀ k ∈ ∅, Le s (x k) (z k)  ⊢ Le s (fun i => ∑ k ∈ ∅, x k i) (∑ k ∈ ∅, z k)
  | empty => exact zero
  --> n : β;  h✝ : n ∉ s✝
  --> ih : (∀ k ∈ s✝, Le s (x k) (z k)) → Le s (fun i => ∑ k ∈ s✝, x k i) (∑ k ∈ s✝, z k)
  --> h : ∀ k ∈ cons n s✝ h✝, Le s (x k) (z k)
  --> ⊢ Le s (fun i => ∑ k ∈ cons n s✝ h✝, x k i) (∑ k ∈ cons n s✝ h✝, z k)
  | cons n _ _ ih => simp only [sum_cons, forall_mem_cons] at h ⊢; /-> h : Le s (x n) (z n) ∧ ∀ x_1 ∈ s✝, Le s (x x_1) (z x_1)  ⊢ Le s (fun i => x n i + ∑ k ∈ s✝, x k i) (z n + ∑ k ∈ s✝, z k) -/ exact h.1.add (ih h.2)
lemma except {x : β → α → ℝ} (h : ∀ k ∈ t, Le s (x k) (z k)) (f : ℕ → β) (i : Set.InjOn f (range n)) (m : ∀ l ∈ range n, f l ∈ t) :
    Le s (fun i => ∑ k ∈ t, x k i - ∑ l ∈ range n, x (f l) i) (∑ k ∈ t, z k - ∑ l ∈ range n, z (f l)) := by
  classical simpa only [sum_sdiff_eq_sub (image_subset_iff.2 m), sum_image i] using sum (t := t \ (range n).image f) fun k hk => h k (mem_sdiff.1 hk).1
lemma mat {M} (g : Le (s ×ˢ t) M a) (h : Le t z c) : Le s (fun i => ∑ j ∈ t, M (i, j) * z j) (a * c) := by
  rw [iff] at *
  --> g : 0 ≤ a ∧ ∑ i ∈ s ×ˢ t, M i ^ 2 ≤ a ^ 2;  h : 0 ≤ c ∧ ∑ i ∈ t, z i ^ 2 ≤ c ^ 2
  --> ⊢ 0 ≤ a * c ∧ ∑ i ∈ s, (∑ j ∈ t, M (i, j) * z j) ^ 2 ≤ (a * c) ^ 2
  exact ⟨mul_nonneg g.1 h.1, by grw [sum_mul_sq_le_sq_mul_sq, ← Finset.sum_mul, h.2, mul_pow, ← g.2, sum_product]⟩
lemma const {x} (hn : n ≤ 192) (c0 : 0 ≤ c) (h : ∀ i < n, |x i| ≤ c) : Le (range n) x (14 * c) := iff.2 ⟨by positivity, by
  --> ⊢ ∑ i ∈ range n, x i ^ 2 ≤ (14 * c) ^ 2
  grw [sum_le_card_nsmul _ _ (c ^ 2) fun i hi => by grw [← sq_abs, h i (mem_range.1 hi)], card_range, nsmul_eq_mul, hn, mul_pow]; gcongr; /-> ⊢ ↑192 ≤ 14 ^ 2 -/ norm_num⟩
end Le

variable {d : Draw} {f b m n nn i j k p q r I J : ℕ} {x : ℕ → ℝ} {c : ℝ}

lemma st_le (h : I < J) : st I + sz I ≤ st J := by rw [st, ← sum_range_succ]; /-> ⊢ ∑ x ∈ range (I + 1), sz x ≤ st J -/ exact sum_le_sum_of_subset (range_mono h)
lemma sum_sz (x : ℕ → ℝ) : ∑ j ∈ range chi, x j = ∑ J ∈ range nb, ∑ j ∈ range (sz J), x (st J + j) := sum_blocks ..
lemma sum_conv (s t u : Finset ℕ) (a c : ℕ → ℝ) (x y : ℕ → ℕ → ℝ) :
    ∑ k ∈ u, (∑ p ∈ s, a p * x p k) * ∑ q ∈ t, c q * y q k = ∑ p ∈ s, ∑ q ∈ t, a p * c q * ∑ k ∈ u, x p k * y q k := by
  simp only [sum_mul_sum, ← sum_product' s t]
  --> ⊢ ∑ x_1 ∈ u, ∑ x_2 ∈ s ×ˢ t, a x_2.1 * x x_2.1 x_1 * (c x_2.2 * y x_2.2 x_1) = ∑ x_1 ∈ s ×ˢ t, a x_1.1 * c x_1.2 * ∑ k ∈ u, x x_1.1 k * y x_1.2 k
  rw [sum_comm]; congr! 1; rw [Finset.mul_sum]; congr! 1; /-> x✝¹ : ℕ × ℕ;  a✝¹ : x✝¹ ∈ s ×ˢ t;  x✝ : ℕ;  a✝ : x✝ ∈ u  ⊢ a x✝¹.1 * x x✝¹.1 x✝ * (c x✝¹.2 * y x✝¹.2 x✝) = a x✝¹.1 * c x✝¹.2 * (x x✝¹.1 x✝ * y x✝¹.2 x✝) -/ ring
lemma job_eq : (job d f b i k - 3 * 2 ^ 60 : ℝ) = ∑ r ∈ range 192, sd (od (jO k) i (jJ k * 192 + r) (jp k)) * sd (xd d f b (jS k) (jJ k) (jq k) r) := by
  rw [job, Nat.cast_sum, sum_lt fun _ _ => prd_eq od_lt xd_lt, sum_add_distrib, add_sub_assoc, add_eq_left]; /-> ⊢ ∑ x ∈ range 192, 2 ^ 54 - 3 * 2 ^ 60 = 0 -/ norm_num

def rem (m i : ℕ) := if m < 10 then 0 else pw 512 * dval m i - dia m i
def opn (m i j : ℕ) := ∑ p ∈ range (mn m (i / 192) (j / 192)), pw (me m (i / 192) (j / 192) + 28 * p) * sd (od m i j p)
def opm (m i j : ℕ) := (opn m i j + if i = j then rem m i else 0) / pw 512

lemma dia_eq : dia m i = opn m i i := sum_lt fun _ _ => by rw [sd, od, if_pos rfl]
lemma opm_dense (h : m < 10) : opm m i j = opn m i j / pw 512 := by simp [opm, rem, h]
lemma opm_diag (h : ¬m < 10) : opm m i j = if i = j then dval m i else 0 := by
  split_ifs with e
  --> e : i = j  ⊢ opm m i j = dval m i
  · simp [opm, rem, h, e, dia_eq, (pw_pos _).ne']
  --> e : ¬i = j  ⊢ opm m i j = 0
  · simp [opm, opn, od, sd, h, e]

lemma cum_succ : cum (k + 1) = cum k + bell k := by rw [cum]; /-> ⊢ (if k + 1 = 0 then 0 else cum (k + 1 - 1) + bell (k + 1 - 1)) = cum k + bell k -/ simp
lemma cum_pos : 0 < cum (p2 k) := Nat.le_induction (m := 1) (P := fun k _ => 0 < cum k) (by simp [cum_succ, bell]) (fun _ _ _ => by rw [cum_succ]; omega) _ k.two_pow_pos
lemma find_spec (h : cum k ≤ n ∧ n < cum (k + 2 ^ j)) : n ∈ Ico (cum (find n k j)) (cum (find n k j + 1)) ∧ find n k j < k + 2 ^ j := by
  induction j generalizing k <;> rw [find] <;> grind [p2]

def coin (d : Draw) : ℤ := if randint d 1 2 = 0 then find (randint d 0 (cum (p2 depth))) 0 depth else -1 - find (randint d 0 (cum (p2 depth))) 0 depth

lemma bell_le (k) : bell k ≤ (13000000000008 : ℝ) * Real.exp (-((k + 1) / 1048576) ^ 2 / 2) := by
  induction k with
  --> ⊢ ↑(bell 0) ≤ 13000000000008 * Real.exp (-((↑0 + 1) / 1048576) ^ 2 / 2)
  | zero => grw [← Real.add_one_le_exp, bell]; /-> ⊢ ↑(if 0 = 0 then 13000000000000 else bell (0 - 1) - (bell (0 - 1) * (2 * 0 + 1) / 2199023255552 + 9)) ≤ 13000000000008 * (-((↑0 + 1) / 1048576) ^ 2 / 2 + 1) -/ norm_num
  | succ k ih =>
    --> ih : ↑(bell k) ≤ 13000000000008 * Real.exp (-((↑k + 1) / 1048576) ^ 2 / 2)
    --> ⊢ ↑(bell (k + 1)) ≤ 13000000000008 * Real.exp (-((↑(k + 1) + 1) / 1048576) ^ 2 / 2)
    trans bell k * Real.exp (-(2 * (k + 1) + 1) / 2 ^ 41)
    swap; /-> ⊢ ↑(bell k) * Real.exp (-(2 * (↑k + 1) + 1) / 2 ^ 41) ≤ … -/ · grw [ih, mul_assoc, ← Real.exp_add]; gcongr _ * Real.exp ?_; push_cast; /-> ⊢ -((↑k + 1) / 1048576) ^ 2 / 2 + -(2 * (↑k + 1) + 1) / 2 ^ 41 ≤ -((↑k + 1 + 1) / 1048576) ^ 2 / 2 -/ linarith only
    --> ⊢ ↑(bell (k + 1)) ≤ ↑(bell k) * Real.exp (-(2 * (↑k + 1) + 1) / 2 ^ 41)
    rw [bell, if_neg k.succ_ne_zero, Nat.add_sub_cancel]
    --> ⊢ ↑(bell k - (bell k * (2 * (k + 1) + 1) / 2199023255552 + 9)) ≤ …
    generalize h : bell k - _ = n
    --> n : ℕ;  h : bell k - (bell k * (2 * (k + 1) + 1) / 2199023255552 + 9) = n
    --> ⊢ ↑n ≤ ↑(bell k) * Real.exp (-(2 * (↑k + 1) + 1) / 2 ^ 41)
    obtain rfl | h : n = 0 ∨ 2 ^ 41 * n + bell k * (2 * (k + 1) + 1) ≤ 2 ^ 41 * bell k := by omega
    --> ⊢ ↑0 ≤ ↑(bell k) * Real.exp (-(2 * (↑k + 1) + 1) / 2 ^ 41)
    · push_cast; /-> ⊢ 0 ≤ ↑(bell k) * Real.exp (-(2 * (↑k + 1) + 1) / 2 ^ 41) -/ positivity
    grw [← Real.add_one_le_exp]; rify at h; /-> h : 2 ^ 41 * ↑n + ↑(bell k) * (2 * (↑k + 1) + 1) ≤ 2 ^ 41 * ↑(bell k)  ⊢ ↑n ≤ ↑(bell k) * (-(2 * (↑k + 1) + 1) / 2 ^ 41 + 1) -/ linarith only [h]

variable (F : Facts)
include F

lemma in_block (hI : I < nb) (hi : i < sz I) : st I + i < chi ∧ (st I + i) / 192 = ch I ∧ st I % 192 + i < 192 ∧ ch I * 192 + (st I % 192 + i) = st I + i := by
  have := st_le hI; have := F.2.1.2.2 I hI; unfold chi ch; /-> this✝ : st I + sz I ≤ st nb;  this : st I % 192 + sz I ≤ 192 ∧ ch I < 25  ⊢ st I + i < st nb ∧ (st I + i) / 192 = st I / 192 ∧ st I % 192 + i < 192 ∧ st I / 192 * 192 + (st I % 192 + i) = st I + i -/ omega

lemma rr_eq (hm : m < 10) (hn : n < 10) (hI : I < 25) (hr : r < 192) (hJ : J < 25) (hp : p < mn m I J) (hq : q < mn n I J) (hk : j + k ≤ 192) :
    rr (adr m I r J + p) (adr n I r J + q) j k = ∑ l ∈ range k, sd (od m (I * 192 + r) (J * 192 + (j + l)) p) * sd (od n (I * 192 + r) (J * 192 + (j + l)) q) := by
  have a {m p k} (hm : m < 10) (hp : p < mn m I J) (hk : k < 192) : (if k < 96 then mw ((adr m I r J + p) * 96 + k) % 4294967296 else
      mw ((adr m I r J + p) * 96 + (k - 96)) / 34359738368) = od m (I * 192 + r) (J * 192 + k) p := by
    split_ifs with h
    --> h : k < 96  ⊢ mw ((adr m I r J + p) * 96 + k) % 4294967296 = od m (I * 192 + r) (J * 192 + k) p
    · exact (unpack od_lt (mw_eq F hm hI hr hJ hp h)).2
    --> h : ¬k < 96
    --> ⊢ mw ((adr m I r J + p) * 96 + (k - 96)) / 34359738368 = od m (I * 192 + r) (J * 192 + k) p
    · rw [(unpack od_lt (mw_eq F hm hI hr hJ hp (by omega))).1, Nat.add_sub_cancel' (by omega)]
  simp only [rr, Nat.sub_zero, OfNat.zero_ne_ofNat, ↓reduceIte, Nat.cast_sum]
  --> ⊢ ∑ x ∈ range k, ↑(prd (if j + x < 96 then mw ((adr m I r J + p) * 96 + (j + x)) % 4294967296 else mw ((adr m I r J + p) * 96 + (j + x - 96)) / 34359738368) (if j + x < 96 then mw ((adr n I r J + q) * 96 + (j + x)) % 4294967296 else mw ((adr n I r J + q) * 96 + (j + x - 96)) / 34359738368)) - ↑(k * 18014398509481984) = …
  rw [sum_lt fun l hl => by rw [a hm hp (by omega), a hn hq (by omega), prd_eq od_lt od_lt], sum_add_distrib]; /-> ⊢ ∑ x ∈ range k, sd (od m (I * 192 + r) (J * 192 + (j + x)) p) * sd (od n (I * 192 + r) (J * 192 + (j + x)) q) + ∑ x ∈ range k, 2 ^ 54 - ↑(k * 18014398509481984) = … -/ norm_num

lemma fro_le (hm : m < 10) (hI : I < nb) (hJ : J < 25) (hp : p < mn m (ch I) J) (hk : j + k ≤ 192) :
    Le (range (sz I) ×ˢ range k) (fun x => sd (od m (st I + x.1) (J * 192 + (j + x.2)) p)) (fro m I J p j k) := by
  rw [fro, sum_lt fun i hi => by rw [rr_eq F hm hm (F.2.1.2.2 I hI).2 (in_block F hI hi).2.2.1 hJ hp hp hk, (in_block F hI hi).2.2.2]]
  simp only [Le, nrm, sum_product, Real.norm_eq_abs, sq_abs, ← sq]
  split_ifs with h
  --> h : ∑ x ∈ range (sz I), ∑ x_1 ∈ range k, sd (od m (st I + x) (J * 192 + (j + x_1)) p) ^ 2 ≤ ↑(short (∑ x ∈ range (sz I), ∑ x_1 ∈ range k, sd (od m (st I + x) (J * 192 + (j + x_1)) p) ^ 2)) ^ 2
  --> ⊢ √(∑ x ∈ range (sz I), ∑ x_1 ∈ range k, sd (od m (st I + x) (J * 192 + (j + x_1)) p) ^ 2) ≤ ↑(short (∑ x ∈ range (sz I), ∑ x_1 ∈ range k, sd (od m (st I + x) (J * 192 + (j + x_1)) p) ^ 2))
  exacts [Real.sqrt_le_iff.2 ⟨by simp, h⟩, le_rfl]

lemma mag_fro (hm : m < 10) (hI : I < nb) (hJ : J < nb) : Le (range (sz I) ×ˢ range (sz J)) (fun x => opm m (st I + x.1) (st J + x.2)) (mag m I J) :=
  ((Le.sum fun p hp => (fro_le F hm hI (F.2.1.2.2 J hJ).2 (mem_range.1 hp) (F.2.1.2.2 J hJ).1).smul (me m (ch I) (ch J) + 28 * p)).div 512).congr
    (fun i hi => by simp at hi; simp only [opm_dense hm, opn, in_block F hI hi.1, in_block F hJ hi.2]) (if_pos hm)

lemma mag_le (m1 : m < nO) (hI : I < nb) (hJ : J < nb) (h : Le (range (sz J)) x c) :
    Le (range (sz I)) (fun i => ∑ j ∈ range (sz J), opm m (st I + i) (st J + j) * x j) (mag m I J * c) := by
  by_cases hm : m < 10
  --> hm : m < 10
  · exact (mag_fro F hm hI hJ).mat h
  --> hm : ¬m < 10
  have a := (F.2.2.2.1 m m1 I hI).resolve_left hm
  --> a : 0 ≤ dmax m I ∧ 0 ≤ drem m I ∧ ∀ i < sz I, |dval m (st I + i)| ≤ dmax m I ∧ |pw 512 * dval m (st I + i) - dia m (st I + i)| ≤ drem m I
  simp only [mag, opm_diag hm, if_neg hm]
  --> ⊢ Le (range (sz I)) (fun i => ∑ x_1 ∈ range (sz J), (if st I + i = st J + x_1 then dval m (st I + i) else 0) * x x_1) ((if I = J then dmax m I else 0) * c)
  obtain rfl | ne := eq_or_ne I J
  --> hJ : I < nb;  h : Le (range (sz I)) x c
  --> ⊢ Le (range (sz I)) (fun i => ∑ x_1 ∈ range (sz I), (if st I + i = st I + x_1 then dval m (st I + i) else 0) * x x_1) ((if I = I then dmax m I else 0) * c)
  · exact (h.mul a.1 fun i hi => (a.2.2 i (mem_range.1 hi)).1).congr (fun i hi => by simp [hi]) (by simp)
  --> ne : I ≠ J
  exact Le.zero.congr (fun i hi => sum_eq_zero fun j hj => by
    --> i : ℕ;  hi : i ∈ range (sz I);  j : ℕ;  hj : j ∈ range (sz J)
    --> ⊢ (if st I + i = st J + j then dval m (st I + i) else 0) * x j = 0
    rw [if_neg (by have := @st_le I J; have := @st_le J I; rw [mem_range] at hi hj; omega), zero_mul]) (by simp [ne])

lemma pf_le (hI : I < nb) (hJ : J < 25) (hp : p < mn m (ch I) J) {x : ℕ → ℝ} (h : ∀ k, |x k| ≤ 134217728) :
    Le (range (sz I)) (fun i => ∑ k ∈ range 192, sd (od m (st I + i) (J * 192 + k) p) * x k) (pf m I J p) := by
  rw [pf, if_pos hp]; split_ifs with hm
  --> hm : m < 10  ⊢ Le (range (sz I)) … (fro m I J p 0 192 * 1879048192)
  · exact ((fro_le F (j := 0) hm hI hJ hp (k := 192) le_rfl).mat (.const le_rfl (by simp) fun k _ => h k)).congr (by simp) (by norm_num)
  --> hm : ¬m < 10  ⊢ Le (range (sz I)) … (134217728 * 1879048192)
  obtain rfl : ch I = J := by by_contra h; /-> h : ¬ch I = J  ⊢ False -/ simp [mn, hm, h] at hp
  --> ⊢ Le (range (sz I)) (fun i => ∑ k ∈ range 192, sd (od m (st I + i) (ch I * 192 + k) p) * x k) (134217728 * 1879048192)
  refine (Le.const (c := 2 ^ 54) (le_of_add_le_right (F.2.1.2.2 I hI).1) (by simp) fun i hi => ?_).congr (fun _ _ => rfl) (by norm_num)
  --> i : ℕ;  hi : i < sz I  ⊢ |∑ k ∈ range 192, sd (od m (st I + i) (ch I * 192 + k) p) * x k| ≤ 2 ^ 54
  obtain ⟨-, -, a, b⟩ := in_block F hI hi
  --> a : st I % 192 + i < 192;  b : ch I * 192 + (st I % 192 + i) = st I + i
  grw [sum_eq_single_of_mem _ (mem_range.2 a) fun k _ e => by simp [od, hm, ← b, e.symm, sd], abs_mul, h, sd_le od_lt]; /-> ⊢ 134217728 * 134217728 ≤ 2 ^ 54 -/ norm_num

lemma drop_le (hn : n < nN) (n2 : ¬n < 2) (hI : I < nb) (hb : b < 4) (h : ∀ r < 192, ch I * 192 + r < chi → Fits d f n (ch I) (r * 4 + b)) :
    Le (range (sz I)) (fun i => ∑ u ∈ range (nU n), ∑ j ∈ range chi, opm (nM n u) (st I + i) j * X d f b (nS n u) j - X d f b n (st I + i)) (drop n I) := by
  obtain ⟨z, I1⟩ := (F.2.1.2.2 I hI).imp_left le_of_add_le_right
  --> z : sz I ≤ 192;  I1 : ch I < 25
  obtain ⟨m1, -, k, -⟩ := F.2.2.2.2.1 n hn _ I1
  --> m1 : ∀ u < nU n, nM n u < nO
  --> k : ∀ l < nj n (ch I) - 1, key (j0 n (ch I) + l) < key (j0 n (ch I) + (l + 1))
  have a1 := Le.except (t := (range (nU n) ×ˢ range 25).sigma fun x => range (mn (nM n x.1) (ch I) x.2) ×ˢ range (vn (nS n x.1) x.2))
    (fun x hx => (pf_le F (m := nM n x.1.1) (J := x.1.2) (p := x.2.1) (x := (sd <| xd d f b (nS n x.1.1) x.1.2 x.2.2 ·)) hI (by simp at hx; /-> x : (_ : ℕ × ℕ) × ℕ × ℕ;  hx : (x.fst.1 < nU n ∧ x.fst.2 < 25) ∧ x.snd.1 < mn (nM n x.fst.1) (ch I) x.fst.2 ∧ x.snd.2 < vn (nS n x.fst.1) x.fst.2  ⊢ x.fst.2 < 25 -/ exact hx.1.2)
      (by simp at hx; exact hx.2.1) fun _ => sd_le xd_lt).smul (me (nM n x.1.1) (ch I) x.1.2 + 28 * x.2.1 + (ve (nS n x.1.1) x.1.2 + 28 * x.2.2)))
    (n := nj n (ch I)) (fun l => ⟨(ju (j0 n (ch I) + l), jJ (j0 n (ch I) + l)), jp (j0 n (ch I) + l), jq (j0 n (ch I) + l)⟩)
    (fun x hx y hy e => (strictMonoOn_Iic_of_lt_succ (ψ := (key <| j0 n (ch I) + ·)) k).injOn (Nat.le_sub_one_of_lt (mem_range.1 hx))
      (Nat.le_sub_one_of_lt (mem_range.1 hy)) (by simp at e; /-> x : ℕ;  hx : x ∈ ↑(range (nj n (ch I)));  y : ℕ;  hy : y ∈ ↑(range (nj n (ch I)));  e : (ju (j0 n (ch I) + x) = ju (j0 n (ch I) + y) ∧ jJ (j0 n (ch I) + x) = jJ (j0 n (ch I) + y)) ∧ jp (j0 n (ch I) + x) = jp (j0 n (ch I) + y) ∧ jq (j0 n (ch I) + x) = jq (j0 n (ch I) + y)  ⊢ key (j0 n (ch I) + x) = key (j0 n (ch I) + y) -/ simp only [key, e]))
    fun l hl => by obtain ⟨e, h⟩ := job_ok F hn I1 (mem_range.1 hl) rfl; rw [jO, jS, e] at h; simp [h]
  have a2 (s) : Le (range (sz I)) (X d f b s <| st I + ·) (1879048192 * unit s (ch I)) :=
    (Le.sum (t := range (vn s (ch I))) fun q _ => (Le.const (x := fun i => sd (xd d f b s (ch I) q ((st I + i) % 192))) z (by simp)
      fun _ _ => sd_le xd_lt).smul (ve s (ch I) + 28 * q)).congr (fun i hi => by rw [X, (in_block F hI (mem_range.1 hi)).2.1]) (by rw [← Finset.sum_mul, unit]; /-> s : ℕ  ⊢ 1879048192 * ∑ q ∈ range (vn s (ch I)), pw (ve s (ch I) + 28 * q) = (∑ i ∈ range (vn s (ch I)), pw (ve s (ch I) + 28 * i)) * (14 * 134217728) -/ ring)
  have a3 (u) (hu : u ∈ range (nU n)) := let e := (F.2.2.2.1 _ (m1 u (mem_range.1 hu)) I hI).resolve_left
    (a2 (nS n u)).mul (y := (rem (nM n u) <| st I + ·)) (a := if nM n u < 10 then 0 else drem (nM n u) I) (by split_ifs with h; /-> u : ℕ;  hu : u ∈ range (nU n);  e : ¬nM n u < 10 → 0 ≤ dmax (nM n u) I ∧ 0 ≤ drem (nM n u) I ∧ ∀ i < sz I, |dval (nM n u) (st I + i)| ≤ dmax (nM n u) I ∧ |pw 512 * dval (nM n u) (st I + i) - dia (nM n u) (st I + i)| ≤ drem (nM n u) I;  h : nM n u < 10  ⊢ 0 ≤ 0 -/ exacts [le_rfl, (e h).2.1])
      fun i hi => by unfold rem; split_ifs with h; /-> u : ℕ;  hu : u ∈ range (nU n);  e : ¬nM n u < 10 → 0 ≤ dmax (nM n u) I ∧ 0 ≤ drem (nM n u) I ∧ ∀ i < sz I, |dval (nM n u) (st I + i)| ≤ dmax (nM n u) I ∧ |pw 512 * dval (nM n u) (st I + i) - dia (nM n u) (st I + i)| ≤ drem (nM n u) I;  i : ℕ;  hi : i ∈ range (sz I);  h : nM n u < 10  ⊢ |0| ≤ 0 -/ exacts [abs_zero.le, ((e h).2.2 i (mem_range.1 hi)).2]
  --> a3 : ∀ u ∈ range (nU n), Le (range (sz I)) (fun i => rem (nM n u) (st I + i) * X d f b (nS n u) (st I + i)) ((if nM n u < 10 then 0 else drem (nM n u) I) * (1879048192 * unit (nS n u) (ch I)))
  have s {a c : ℝ} (h : 0 ≤ c) : 0 ≤ max a (c - a) := by clear * - h; grind
  have a4 := Le.const (c := slip n (ch I)) z (s (by unfold pw; positivity)) fun i hi => let e := in_block F hI hi
    (abs_sub_comm ..).trans_le (X_step F hn n2 I1 e.2.2.1 hb (e.2.2.2 ▸ e.1) (h _ e.2.2.1 (e.2.2.2 ▸ e.1)))
  --> a4 : Le (range (sz I)) (fun i => ∑ l ∈ range (nj n (ch I)), pw (jE (j0 n (ch I) + l)) * (↑(job d f b (ch I * 192 + (st I % 192 + i)) (j0 n (ch I) + l)) - 3 * 2 ^ 60) - pw 512 * X d f b n (ch I * 192 + (st I % 192 + i))) (14 * slip n (ch I))
  refine ((((Le.sum a3).add a1).add a4).div 512).congr (fun i hi => ?_) ?_ <;> clear a1 a2 a3 a4
  swap
  · simp only [drop, sum_add_distrib, add_sub_assoc, sum_sigma, sum_product]
    refine congrArg₂ (fun x y : ℝ => (_ + (x - y) + _) / pw 512) (by simp only [unit, Finset.mul_sum, Finset.sum_mul, ← pw_add]) (sum_lt fun l hl => ?_)
    --> l : ℕ;  hl : l < nj n (ch I)
    --> ⊢ pw (jE (j0 n (ch I) + l)) * pf (jO (j0 n (ch I) + l)) I (jJ (j0 n (ch I) + l)) (jp (j0 n (ch I) + l)) = pw (me (nM n (ju (j0 n (ch I) + l))) (ch I) (jJ (j0 n (ch I) + l)) + 28 * jp (j0 n (ch I) + l) + (ve (nS n (ju (j0 n (ch I) + l))) (jJ (j0 n (ch I) + l)) + 28 * jq (j0 n (ch I) + l))) * pf (nM n (ju (j0 n (ch I) + l))) I (jJ (j0 n (ch I) + l)) (jp (j0 n (ch I) + l))
    simp only [jE, jO, jS, job_ok F hn I1 hl rfl]
  --> i : ℕ;  hi : i ∈ range (sz I)  ⊢ (long)
  obtain ⟨i1, i2, -, e⟩ := in_block F hI (mem_range.1 hi)
  --> i1 : st I + i < chi;  i2 : (st I + i) / 192 = ch I;  e : ch I * 192 + (st I % 192 + i) = st I + i
  --> ⊢ (long)
  rw [e]
  generalize st I + i = i at i1 i2
  --> hi : i✝ ∈ range (sz I);  e : ch I * 192 + (st I % 192 + i✝) = st I + i✝;  i1 : i < chi
  --> i2 : i / 192 = ch I  ⊢ (long)
  have e (m s) : ∑ j ∈ range chi, opm m i j * X d f b s j = (∑ J ∈ range 25, ∑ p ∈ range (mn m (ch I) J), ∑ q ∈ range (vn s J),
      pw (me m (ch I) J + 28 * p + (ve s J + 28 * q)) * ∑ k ∈ range 192, sd (od m i (J * 192 + k) p) * sd (xd d f b s J q k) + rem m i * X d f b s i) / pw 512 := by
    simp only [opm, div_mul_eq_mul_div, ← sum_div, add_mul, sum_add_distrib, ite_mul, zero_mul, sum_ite_eq, mem_range, i1, if_true]
    --> ⊢ (∑ x ∈ range chi, opn m i x * X d f b s x + rem m i * X d f b s i) / pw 512 = …
    rw [sum_chunks F fun j hj => by simp [opn, od_zero (.inr (i1.trans_le hj).ne) (le_max_of_le_right hj)]]
    --> ⊢ (∑ J ∈ range 25, ∑ k ∈ range 192, opn m i (J * 192 + k) * X d f b s (J * 192 + k) + rem m i * X d f b s i) / pw 512 = …
    refine congrArg (fun x : ℝ => (x + _) / pw 512) (sum_lt fun J _ => ?_)
    --> J : ℕ;  x✝ : J < 25
    --> ⊢ ∑ k ∈ range 192, opn m i (J * 192 + k) * X d f b s (J * 192 + k) = ∑ p ∈ range (mn m (ch I) J), ∑ q ∈ range (vn s J), pw (me m (ch I) J + 28 * p + (ve s J + 28 * q)) * ∑ k ∈ range 192, sd (od m i (J * 192 + k) p) * sd (xd d f b s J q k)
    rw [sum_lt fun k hk => by rw [opn, X, (div192 J hk).1, (div192 J hk).2, i2], sum_conv]; /-> ⊢ ∑ p ∈ range (mn m (ch I) J), ∑ q ∈ range (vn s J), pw (me m (ch I) J + 28 * p) * pw (ve s J + 28 * q) * … = ∑ p ∈ range (mn m (ch I) J), ∑ q ∈ range (vn s J), pw (me m (ch I) J + 28 * p + (ve s J + 28 * q)) * ∑ k ∈ range 192, sd (od m i (J * 192 + k) p) * sd (xd d f b s J q k) -/ simp only [← pw_add]
  rw [sum_lt (f := fun l => _ * (job d f b i (j0 n (ch I) + l) - (3 * 2 ^ 60 : ℝ))) fun l hl => by
    --> l : ℕ;  hl : l < nj n (ch I)
    --> ⊢ pw (jE (j0 n (ch I) + l)) * (↑(job d f b i (j0 n (ch I) + l)) - 3 * 2 ^ 60) = ?m.1028 l
    rw [job_eq, jE, jO, jS, (job_ok F hn I1 hl rfl).1, (job_ok F hn I1 hl rfl).2.1]]
  simp only [e, ← sum_div, sum_add_distrib, sum_sigma, sum_product]
  rw [div_sub' (pw_pos _).ne']; ring

lemma rad_le (h1 : nn ≤ nN) (hb : b < 4) (h : ∀ n < nn, ∀ I, ∀ r < 192, I * 192 + r < chi → Fits d f n I (r * 4 + b)) {V : ℕ → ℕ → ℝ}
    (hV : ∀ n < nN, ∀ i < chi, V n i = if n < 2 then X d f b n i else ∑ u ∈ range (nU n), ∑ j ∈ range chi, opm (nM n u) i j * V (nS n u) j)
    (hn : n < nn) (hI : I < nb) : Le (range (sz I)) (fun i => V n (st I + i) - X d f b n (st I + i)) (rad n I) := by
  induction n using Nat.strong_induction_on generalizing I with | _ n ih
  --> ih : ∀ m < n, ∀ {I : ℕ}, m < nn → I < nb → Le (range (sz I)) (fun i => V m (st I + i) - X d f b m (st I + i)) (rad m I)
  have n1 := hn.trans_le h1
  --> n1 : n < nN
  rw [rad]; split_ifs with n2
  --> n2 : n < 2  ⊢ Le (range (sz I)) (fun i => V n (st I + i) - X d f b n (st I + i)) 0
  · exact Le.zero.congr fun i hi => by rw [hV n n1 _ (in_block F hI (mem_range.1 hi)).1, if_pos n2, sub_self]
  --> n2 : ¬n < 2
  --> ⊢ Le (range (sz I)) … (∑ u ∈ range (nU n), ∑ J ∈ range nb, mag (nM n u) I J * rad (n - 1 - code n (u + 1) / 100) J + drop n I)
  have A (u) : nS n u < n := nS_le.trans_lt (by omega)
  refine ((Le.sum fun u hu => Le.sum fun J hJ => mag_le F ((F.2.2.2.2.1 n n1 0 (by simp)).1 u (mem_range.1 hu)) hI (mem_range.1 hJ)
    (ih _ (A u) ((A u).trans hn) (mem_range.1 hJ))).add (drop_le F n1 n2 hI hb (h n hn _))).congr fun i hi => ?_
  --> i : ℕ;  hi : i ∈ range (sz I)
  --> ⊢ … = ∑ k ∈ range (nU n), ∑ k_1 ∈ range nb, ∑ j ∈ range (sz k_1), opm (nM n k) (st I + i) (st k_1 + j) * (V (nS n k) (st k_1 + j) - X d f b (nS n k) (st k_1 + j)) + (∑ u ∈ range (nU n), ∑ j ∈ range chi, opm (nM n u) (st I + i) j * X d f b (nS n u) j - X d f b n (st I + i))
  rw [hV n n1 _ (in_block F hI (mem_range.1 hi)).1, if_neg n2]
  --> ⊢ ∑ u ∈ range (nU n), ∑ j ∈ range chi, opm (nM n u) (st I + i) j * V (nS n u) j - X d f b n (st I + i) = …
  simp only [sum_sz, mul_sub, sum_sub_distrib, sub_add_sub_cancel]

def valN (t : Bool) (n i j : ℕ) : ℝ := if n < 2 then (if n = 1 - t.toNat then if i = j then 1 else 0 else 0) else
  ∑ u ∈ range (nU n), ∑ k ∈ range chi, opm (nM n u) i k * valN t (nS n u) k j
termination_by n
decreasing_by exact nS_le.trans_lt (by omega)
abbrev Ix := Fin chi
def op (m : ℕ) : Mat Ix := of fun i j => opm m i j
def val (t : Bool) (n : ℕ) : Mat Ix := of fun i j => valN t n i j
def slot (b : ℕ) (x : Bool × Ix) : ℕ := (x.2 * 2 + (1 - x.1.toNat)) * 2 + b

lemma X_input (hn : n < nN) (n2 : n < 2) (hi : i < chi) (hb : b < 4) :
    X d f b n i = pw 512 * ∑ x : Bool × Ix, valN x.1 n i x.2 * coin (part (part d (f + b / 2)) (slot (b % 2) x)) := by
  have hI : i / 192 < 25 := by have := chi_le F; /-> this : chi ≤ 4800 -/ omega
  obtain ⟨-, -, -, -, -, h1, h2⟩ := F.2.2.2.2.1 n hn _ hI
  --> h1 : ve n (i / 192) + 512 + 28 * vn n (i / 192) ≤ we n (i / 192) + 54 * wn n (i / 192)
  --> h2 : 2 ≤ n ∨ ve n (i / 192) = 512 ∧ we n (i / 192) = 1024 ∧ vn n (i / 192) = 1
  replace h2 := h2.resolve_left n2.not_ge
  --> h2 : ve n (i / 192) = 512 ∧ we n (i / 192) = 1024 ∧ vn n (i / 192) = 1
  replace h1 : 0 < wn n (i / 192) := by omega
  have a : acc d f n (i / 192) (i % 192 * 4 + b) / _ % _ = _ := digit_eq _ h1
  --> a : acc d f n (i / 192) (i % 192 * 4 + b) / 2 ^ (54 * 0) % 2 ^ 54 = trial.t d f ((seg n (i / 192) + 0) * 768 + (i % 192 * 4 + b)) % 2 ^ 54
  rw [t_acc F hn hI (by omega) hb (by omega) h1, if_pos n2, Nat.div_add_mod'] at a
  --> a : … = xi (part (part d (f + b / 2)) ((i * 2 + n) * 2 + b % 2)) % 2 ^ 54
  have e {d u} (h : u / 2 ^ (54 * 0) % 2 ^ 54 = xi d % 2 ^ 54) : sd (u / 2 ^ (512 + 512 - 1024 + 28 * 0) % 2 ^ 28) = coin d := by
    have := (find_spec (k := 0) ⟨by simp [cum.eq_1 0], by rw [zero_add]; exact randint_lt d 0 (@cum_pos depth)⟩).2
    --> this : find (randint d 0 (cum (2 ^ depth))) 0 depth < 0 + 2 ^ depth
    have := Nat.pow_le_pow_right two_pos F.2.2.2.2.2.1.1
    --> this : 2 ^ depth ≤ 2 ^ 27
    rw [show coin d = (u / 2 ^ (512 + 512 - 1024 + 28 * 0) % 2 ^ 28 : ℕ) - 134217728 by clear a h1 h2 hI; simp only [xi, coin, p2] at h ⊢; split_ifs at h ⊢ <;> omega, sd]; /-> ⊢ ↑… - 134217728 = ↑(↑(u / 2 ^ (512 + 512 - 1024 + 28 * 0) % 2 ^ 28) - 134217728) -/ norm_cast
  simp only [X, xd, h2, sum_range_one, e a]
  --> ⊢ pw (512 + 28 * 0) * ↑(coin (part (part d (f + b / 2)) ((i * 2 + n) * 2 + b % 2))) = …
  unfold valN
  --> ⊢ … = pw 512 * ∑ x, (if n < 2 then if n = 1 - x.1.toNat then if i = ↑x.2 then 1 else 0 else 0 else ∑ u ∈ range (nU n), ∑ k ∈ range chi, opm (nM n u) i k * valN x.1 (nS n u) k ↑x.2) * …
  lift i to Ix using hi
  --> i : Fin chi;  hI : ↑i / 192 < 25
  --> h2 : ve n (↑i / 192) = 512 ∧ we n (↑i / 192) = 1024 ∧ vn n (↑i / 192) = 1;  h1 : 0 < wn n (↑i / 192)
  --> a : acc d f n (↑i / 192) (↑i % 192 * 4 + b) / 2 ^ (54 * 0) % 2 ^ 54 = xi (part (part d (f + b / 2)) ((↑i * 2 + n) * 2 + b % 2)) % 2 ^ 54
  --> ⊢ pw (512 + 28 * 0) * ↑(coin (part (part d (f + b / 2)) ((↑i * 2 + n) * 2 + b % 2))) = pw 512 * ∑ x, (if n < 2 then if n = 1 - x.1.toNat then if ↑i = ↑x.2 then 1 else 0 else 0 else ∑ u ∈ range (nU n), ∑ k ∈ range chi, opm (nM n u) (↑i) k * valN x.1 (nS n u) k ↑x.2) * …
  generalize coin = c
  --> c : Draw → ℤ  ⊢ pw (512 + 28 * 0) * ↑(c …) = pw 512 * ∑ x, … * ↑(c …)
  clear * - n2
  interval_cases n <;> simp [Fintype.sum_prod_type, Fin.val_inj, slot]

theorem test (hj : j < nT) : √(∑ k ∈ range (tn j 0), ∑ t, ‖val t (tn j (k + 1))‖ ^ 2) ≤ tb j := by
  obtain ⟨-, -, -, -, -, h, -, -, -, -, P, -⟩ := id F
  --> h : depth ≤ 27 ∧ ∀ j < nT, 0 ≤ tb j ∧ 2e-4 ≤ tau j ∧ tau j ^ 2 ≤ 2 ∧ reps j ≤ nt * 2 ∧ (∀ k < reps j, upto (k / 2) ≤ nN ∧ tg j < upto (k / 2)) ∧ (∀ k < tn j 0, tn j (k + 1) ≤ tg j) ∧ (excess * (1 - Real.exp (-(tau j ^ 2 / 2)))) ^ reps j ≤ 1 / 10 ^ 9
  --> P : 1 / 10 ^ 9 < law.real {d | Passes d}
  obtain ⟨b0, t0, t1, r1, r2, r3, r4⟩ := h.2 j hj
  --> b0 : 0 ≤ tb j;  t0 : 2e-4 ≤ tau j;  t1 : tau j ^ 2 ≤ 2;  r1 : reps j ≤ nt * 2
  --> r2 : ∀ k < reps j, upto (k / 2) ≤ nN ∧ tg j < upto (k / 2);  r3 : ∀ k < tn j 0, tn j (k + 1) ≤ tg j
  --> r4 : (excess * (1 - Real.exp (-(tau j ^ 2 / 2)))) ^ reps j ≤ 1 / 10 ^ 9
  have c : Bell coin _ _ := bell_of (find := (find · 0 depth)) (cum := cum) cum_pos (by simp) (by simp)
    (fun u hu => cum_succ ▸ (find_spec ⟨by simp [cum.eq_1 0], by rwa [zero_add]⟩).1) bell_le
  --> c : Bell coin 1048576 (13000000000008 * 1048576 * √(2 * Real.pi) / 2 / ↑(cum (p2 depth)))
  refine le_cast (small_ball c (f := Sum.elim (slot 0) (slot 1)) (by rintro (⟨_ | _, a⟩ | ⟨_ | _, a⟩) (⟨_ | _, b⟩ | ⟨_ | _, b⟩) e <;> change slot _ _ = slot _ _ at e <;> simp [slot, Fin.ext_iff] at e ⊢ <;> omega) P
    (n := 2 * (2 * chi)) (m := reps j) (by simp [two_mul]) (by have := chi_le F; omega) b0 (by linarith only [t0]) t1 (by rwa [excess, Nat.cast_mul] at r4)
    (of fun (a : Fin (tn j 0) × Ix) b => val b.1 (tn j (a.1 + 1)) a.2 b.2) fun d hd k hk => ?_) ?_ rfl
  swap
  --> ⊢ √(∑ k ∈ range (tn j 0), ∑ t, ‖val t (tn j (k + 1))‖ ^ 2) = ‖of fun a b => val b.1 (tn j (↑a.1 + 1)) a.2 b.2‖
  · refine .trans (congrArg _ ?_) (Real.sqrt_sq (norm_nonneg _))
    --> ⊢ ∑ k ∈ range (tn j 0), ∑ t, ‖val t (tn j (k + 1))‖ ^ 2 = ‖of fun a b => val b.1 (tn j (↑a.1 + 1)) a.2 b.2‖ ^ 2
    simp only [sq_norm, Fintype.sum_prod_type, sum_range, sum_comm (γ := Bool), of_apply]
  --> d : Draw;  hd : d ∈ {d | Passes d};  k : ℕ;  hk : k < reps j
  --> ⊢ ‖(of fun a b => val b.1 (tn j (↑a.1 + 1)) a.2 b.2) * two' fun i => ↑(coin (part (part d k) ((slot 0 ⊕ᵥ slot 1) i)))‖ ≤ (1048576 * tau j - 140) * tb j
  obtain ⟨u2, u1⟩ := r2 k hk
  --> u2 : upto (k / 2) ≤ nN;  u1 : tg j < upto (k / 2)
  obtain ⟨f, g⟩ := of_not_not (mt (ite_eq_left_iff.1 (hd.1 (k / 2) (by omega))) zero_ne_one)
  --> f : ∀ n < upto (k / 2), ∀ I < 25, (fun n I o => have g := seg n I; have w := wn n I; have a := ve n I + 512 - we n I + 28 * vn n I; if ∀ y < o, 0 < w ∧ trial.t d (k / 2 * 2) ((g + (w - 1)) * 768 + y) / 18014398509481984 = high n I ∧ ∀ k_1 < w, trial.t d (k / 2 * 2) ((g + k_1) * 768 + y) % 18014398509481984 < p2 (min (a - 54 * k_1) 54) then 1 else 0) n I (min (chi - I * 192) 192 * 4) = 1
  replace g := (g j hj (k % 2) (by omega)).resolve_left u1.not_ge
  let V (b n i) := pw 512 * ∑ x : Bool × Ix, valN x.1 n i x.2 * coin (part (part d k) (slot b x))
  let Y (b) := X d (k / 2 * 2) (k % 2 * 2 + b)
  have l := chi_le F
  --> l : chi ≤ 4800
  have a {b n I} (hb : b < 2) (hn : n ≤ tg j) (hI : I < nb) := rad_le F (d := d) (f := k / 2 * 2) (b := k % 2 * 2 + b) (V := V b) u2 (by omega)
    (fun n hn I r hr hi => of_not_not (mt (ite_eq_left_iff.1 (f n hn I (by omega))) zero_ne_one) _ (by omega)) (fun n hn i hi => by
      --> b I : ℕ;  hb : b < 2;  hn✝ : n✝ ≤ tg j;  hI : I < nb;  n : ℕ;  hn : n < nN;  i : ℕ;  hi : i < chi
      --> ⊢ V b n i = if n < 2 then X d (k / 2 * 2) (k % 2 * 2 + b) n i else ∑ u ∈ range (nU n), ∑ j ∈ range chi, opm (nM n u) i j * V b (nS n u) j
      split_ifs with n2
      --> n2 : n < 2  ⊢ V b n i = X d (k / 2 * 2) (k % 2 * 2 + b) n i
      · rw [X_input F hn n2 hi (by omega), show k / 2 * 2 + (k % 2 * 2 + b) / 2 = k by omega, Nat.mul_add_mod_of_lt hb]
      --> n2 : ¬n < 2  ⊢ V b n i = ∑ u ∈ range (nU n), ∑ j ∈ range chi, opm (nM n u) i j * V b (nS n u) j
      simp only [V, valN.eq_1 _ n, if_neg n2, Finset.sum_mul, Finset.mul_sum, sum_comm (γ := Bool × Ix), mul_assoc, mul_left_comm (pw 512) (opm ..)]) (hn.trans_lt u1) hI
  --> a : ∀ {b n I : ℕ}, b < 2 → n ≤ tg j → I < nb → Le (range (sz I)) (fun i => V b n (st I + i) - X d (k / 2 * 2) (k % 2 * 2 + b) n (st I + i)) (rad n I)
  let S := range 2 ×ˢ range (tn j 0) ×ˢ range chi
  refine le_of_mul_le_mul_left (le_cast ((nrm_add S (fun x => Y x.1 (tn j (x.2.1 + 1)) x.2.2) fun x => V x.1 (tn j (x.2.1 + 1)) x.2.2 - Y x.1 (tn j (x.2.1 + 1)) x.2.2).trans
    (le_trans (add_le_add (Real.sqrt_le_sqrt ?_) (Real.sqrt_le_sqrt ?_)) g)) ((Real.sqrt_sq (mul_nonneg (pw_pos _).le (norm_nonneg _))).symm.trans (congrArg _ ?_)) rfl) (pw_pos 512)
  all_goals clear f g h c r4; simp only [S, sum_product, Real.norm_eq_abs, sq_abs, add_sub_cancel]
  · refine (sum_lt fun b hb => sum_lt fun u hu => sum_lt fun i hi => congrArg (· ^ 2) (sum_lt fun q hq => ?_)).le
    --> b : ℕ;  hb : b < 2;  u : ℕ;  hu : u < tn j 0;  i : ℕ;  hi : i < chi;  q : ℕ
    --> hq : q < vn (tn j (u + 1)) (i / 192)  ⊢ (long)
    rw [sd]; refine congrArg _ (sub_left_inj.2 (congrArg _ ?_))
    --> ⊢ xd d (k / 2 * 2) (k % 2 * 2 + b) (tn j (u + 1)) (i / 192) q (i % 192) = if i % 192 < 96 then trial.t d (k / 2 * 2) ((seg (tn j (u + 1)) (i / 192) + (wn (tn j (u + 1)) (i / 192) + q)) * 768 + (k % 2 * 2 + b) * 192 + i % 192) / 34359738368 else trial.t d (k / 2 * 2) ((seg (tn j (u + 1)) (i / 192) + (wn (tn j (u + 1)) (i / 192) + q)) * 768 + (k % 2 * 2 + b) * 192 + (i % 192 - 96)) % 4294967296
    have w {r} (hr : r < 96) := unpack xd_lt ((t_word F (d := d) (f := k / 2 * 2) (b := k % 2 * 2 + b) (((r3 u hu).trans_lt u1).trans_le u2) (by omega) hq (by omega) hr.le rfl).trans (if_pos hr))
    split_ifs with h
    --> h : i % 192 < 96
    --> ⊢ xd d (k / 2 * 2) (k % 2 * 2 + b) (tn j (u + 1)) (i / 192) q (i % 192) = trial.t d (k / 2 * 2) ((seg (tn j (u + 1)) (i / 192) + (wn (tn j (u + 1)) (i / 192) + q)) * 768 + (k % 2 * 2 + b) * 192 + i % 192) / 34359738368
    · rw [(w h).1]
    --> h : ¬i % 192 < 96
    --> ⊢ xd d (k / 2 * 2) (k % 2 * 2 + b) (tn j (u + 1)) (i / 192) q (i % 192) = trial.t d (k / 2 * 2) ((seg (tn j (u + 1)) (i / 192) + (wn (tn j (u + 1)) (i / 192) + q)) * 768 + (k % 2 * 2 + b) * 192 + (i % 192 - 96)) % 4294967296
    · rw [(@w (i % 192 - 96) (by omega)).2, Nat.add_sub_cancel' (by omega)]
  --> ⊢ ∑ x ∈ range 2, ∑ x_1 ∈ range (tn j 0), ∑ x_2 ∈ range chi, (V x (tn j (x_1 + 1)) x_2 - Y x (tn j (x_1 + 1)) x_2) ^ 2 ≤ ∑ b ∈ range 2, ∑ k ∈ range (tn j 0), ∑ I ∈ range nb, rad (tn j (k + 1)) I ^ 2
  · gcongr ∑ b ∈ _, ∑ u ∈ _, ?_ with b hb u hu
    --> b : ℕ;  hb : b ∈ range 2;  u : ℕ;  hu : u ∈ range (tn j 0)
    --> ⊢ ∑ x ∈ range chi, (V b (tn j (u + 1)) x - Y b (tn j (u + 1)) x) ^ 2 ≤ ∑ I ∈ range nb, rad (tn j (u + 1)) I ^ 2
    rw [mem_range] at hb hu
    --> hb : b < 2;  hu : u < tn j 0
    exact (sum_sz _).trans_le (sum_le_sum fun I hI => (Le.iff.1 (a hb (r3 u hu) (mem_range.1 hI))).2)
  --> ⊢ (pw 512 * …) ^ 2 = ∑ x ∈ range 2, ∑ x_1 ∈ range (tn j 0), ∑ x_2 ∈ range chi, V x (tn j (x_1 + 1)) x_2 ^ 2
  simp only [V, mul_pow, ← Finset.mul_sum, sq_norm, Fintype.sum_bool, sum_add_distrib, sum_range_succ _ 1, sum_range_one, Fintype.sum_prod_type (α₁ := Fin _)]
  simp only [sum_range, mul_add]; rfl

lemma norm2_le (m) (hm : m < 10 := by simp) : ‖op m‖ ≤ norm2 m := Real.le_sqrt_of_sq_le <| le_cast
  (sum_le_sum fun I hI => sum_le_sum fun J hJ => (Le.iff.1 (mag_fro F hm (mem_range.1 hI) (mem_range.1 hJ))).2) (by
    --> ⊢ ‖op m‖ ^ 2 = ∑ i ∈ range nb, ∑ i_1 ∈ range nb, ∑ i_2 ∈ range (sz i) ×ˢ range (sz i_1), opm m (st i + i_2.1) (st i_1 + i_2.2) ^ 2
    trans ∑ i ∈ range chi, ∑ j ∈ range chi, opm m i j ^ 2
    --> ⊢ ‖op m‖ ^ 2 = ∑ i ∈ range chi, ∑ j ∈ range chi, opm m i j ^ 2
    · simp only [sq_norm, sum_range]; /-> ⊢ ∑ i, ∑ j, op m i j ^ 2 = ∑ i, ∑ i_1, opm m ↑i ↑i_1 ^ 2 -/ rfl
    --> ⊢ ∑ i ∈ range chi, ∑ j ∈ range chi, opm m i j ^ 2 = …
    simp only [sum_sz, sum_product]; exact sum_lt fun _ _ => sum_comm) rfl

lemma frob_eq (hm : m < 10) (hn : n < 10) : frob m n = ⟪op m, op n⟫ := by
  trans (∑ i ∈ range chi, ∑ j ∈ range chi, opn m i j * opn n i j) / pw 512 ^ 2
  swap; /-> ⊢ (∑ i ∈ range chi, ∑ j ∈ range chi, opn m i j * opn n i j) / pw 512 ^ 2 = ⟪op m, op n⟫ -/ · simp only [inner_def, op, of_apply, opm_dense hm, opm_dense hn, div_mul_div_comm, sq, sum_div, sum_range]
  --> ⊢ frob m n = (∑ i ∈ range chi, ∑ j ∈ range chi, opn m i j * opn n i j) / pw 512 ^ 2
  have z {i j} (h : chi ≤ max i j) : opn m i j * opn n i j = 0 := by simp [opn, od_zero (.inl hm) h]
  rw [sum_chunks F fun i hi => sum_eq_zero fun _ _ => z (by omega)]
  --> ⊢ frob m n = (∑ J ∈ range 25, ∑ k ∈ range 192, ∑ x ∈ range chi, opn m (J * 192 + k) x * opn n (J * 192 + k) x) / pw 512 ^ 2
  refine congrArg (· / _) (sum_lt fun I hI => ?_)
  --> I : ℕ;  hI : I < 25
  --> ⊢ ∑ J ∈ range 25, ∑ p ∈ range (mn m I J), ∑ q ∈ range (mn n I J), pw (me m I J + 28 * p) * pw (me n I J + 28 * q) * ∑ r ∈ range 192, rr (adr m I r J + p) (adr n I r J + q) 0 192 = ∑ k ∈ range 192, ∑ x ∈ range chi, opn m (I * 192 + k) x * opn n (I * 192 + k) x
  rw [sum_lt (n := 192) fun _ _ => sum_chunks F fun _ _ => z (by omega), sum_comm (s := range 192)]
  --> ⊢ … = ∑ y ∈ range 25, ∑ x ∈ range 192, ∑ k ∈ range 192, opn m (I * 192 + x) (y * 192 + k) * opn n (I * 192 + x) (y * 192 + k)
  refine sum_lt fun J hJ => ?_
  --> J : ℕ;  hJ : J < 25
  --> ⊢ … = ∑ x ∈ range 192, ∑ k ∈ range 192, opn m (I * 192 + x) (J * 192 + k) * opn n (I * 192 + x) (J * 192 + k)
  rw [sum_lt (n := 192) fun r hr => (sum_lt fun k hk => by rw [opn, opn, (div192 J hk).1, (div192 I hr).1]).trans (sum_conv ..), sum_comm (s := range 192)]
  --> ⊢ … = ∑ y ∈ range (mn m I J), ∑ x ∈ range 192, ∑ q ∈ range (mn n I J), pw (me m I J + 28 * y) * pw (me n I J + 28 * q) * ∑ k ∈ range 192, sd (od m (I * 192 + x) (J * 192 + k) y) * sd (od n (I * 192 + x) (J * 192 + k) q)
  refine sum_lt fun p hp => (sum_lt fun q hq => ?_).trans sum_comm
  --> p : ℕ;  hp : p < mn m I J;  q : ℕ;  hq : q < mn n I J
  --> ⊢ … = ∑ y ∈ range 192, pw (me m I J + 28 * p) * pw (me n I J + 28 * q) * ∑ k ∈ range 192, sd (od m (I * 192 + y) (J * 192 + k) p) * sd (od n (I * 192 + y) (J * 192 + k) q)
  rw [Finset.mul_sum]
  --> ⊢ ∑ i ∈ range 192, … * rr (adr m I i J + p) (adr n I i J + q) 0 192 = …
  exact sum_lt fun r hr => by simp only [rr_eq F (j := 0) (k := 192) hm hn hI hr hJ hp hq le_rfl, zero_add]

end Numerics

end
end

section -- P.Poly

/-! The matrices of numerics.py as `Data`, and bounds on spectra from polynomials. -/
noncomputable section
namespace Pur
open Finset Matrix RealInnerProductSpace
variable {ι : Type} [Fintype ι] [DecidableEq ι]

def poly (A : Mat ι) (r : ℕ → ℝ) : ℕ → Mat ι
  | 0 => 1
  | k + 1 => (A - r k • 1) * poly A r k

lemma poly_le {A : Mat ι} {r d c} (h : ‖poly A r d‖ ≤ ∏ k ∈ range d, (c - r k)) (hr : ∀ k < d, r k < c) (hA : Aᵀ = A) (d0 : d ≠ 0) (y) :
    y ⬝ᵥ A *ᵥ y ≤ c * y ⬝ᵥ y := by
  obtain ⟨ν, v, H⟩ := exists_eig hA
  --> ν : ι → ℝ;  v : ι → ι → ℝ;  H : Eig A ν v
  have a (i k) : poly A r k *ᵥ v i = (∏ k ∈ range k, (ν i - r k)) • v i := by
    induction k <;> simp [poly, ← mulVec_mulVec, sub_mulVec, smul_mulVec, mulVec_smul, H.vec, prod_range_succ, *]; /-> a✝ : poly A r n✝ *ᵥ v i = (∏ k ∈ range n✝, (ν i - r k)) • v i  ⊢ (∏ k ∈ range n✝, (ν i - r k)) • (ν i • v i - r n✝ • v i) = ((∏ k ∈ range n✝, (ν i - r k)) * (ν i - r n✝)) • v i -/ module
  have b (i) : ν i ≤ c := by
    by_contra! b
    --> b : c < ν i  ⊢ False
    have c := le_of_abs_le (inner_le (vecMulVec (v i) (v i)) (poly A r d))
    --> h : ‖poly A r d‖ ≤ ∏ k ∈ range d, (c✝ - r k);  hr : ∀ k < d, r k < c✝;  b : c✝ < ν i
    --> c : ⟪vecMulVec (v i) (v i), poly A r d⟫ ≤ ‖vecMulVec (v i) (v i)‖ * ‖poly A r d‖
    have e (X) : ⟪vecMulVec (v i) (v i), X⟫ = v i ⬝ᵥ X *ᵥ v i := by
      simp only [inner_def, vecMulVec_apply, dotProduct, mulVec, Finset.mul_sum, mul_assoc, mul_comm (X _ _)]
    rw [norm_eq_sqrt_real_inner (vecMulVec _ _), e, e, a] at c
    --> c : v i ⬝ᵥ (∏ k ∈ range d, (ν i - r k)) • v i ≤ √(v i ⬝ᵥ vecMulVec (v i) (v i) *ᵥ v i) * ‖poly A r d‖
    simp [H.orth, vecMulVec_mulVec] at c
    --> c : ∏ k ∈ range d, (ν i - r k) ≤ ‖poly A r d‖
    exact (c.trans h).not_gt (prod_lt_prod_of_nonempty (by simpa) (by simp [b]) (by simpa))
  refine le_cast (a := y ⬝ᵥ A ^ 1 *ᵥ y) (b := c * y ⬝ᵥ A ^ 0 *ᵥ y) ?_ (by simp) (by simp)
  --> ⊢ y ⬝ᵥ A ^ 1 *ᵥ y ≤ c * y ⬝ᵥ A ^ 0 *ᵥ y
  rw [H.form, H.form, Finset.mul_sum]
  --> ⊢ ∑ i, ν i ^ 1 * (v i ⬝ᵥ y * v i ⬝ᵥ y) ≤ ∑ i, c * (ν i ^ 0 * (v i ⬝ᵥ y * v i ⬝ᵥ y))
  exact sum_le_sum fun i _ => by simpa using mul_le_mul_of_nonneg_right (b i) (mul_self_nonneg _)

lemma rows_le {A : Mat ι} {c} (h : ∀ y, y ⬝ᵥ A *ᵥ y ≤ c * y ⬝ᵥ y) (Y : Mat ι) : ⟪Y * A, Y⟫ ≤ c * ‖Y‖ ^ 2 := by
  rw [← real_inner_self_eq_norm_sq, inner_def Y, Finset.mul_sum]
  --> ⊢ ⟪Y * A, Y⟫ ≤ ∑ i, c * ∑ j, Y i j * Y i j
  exact sum_le_sum fun i _ => (dotProduct_mulVec ..).ge.trans (h (Y i))
end Pur

namespace Numerics
open Finset Pur Matrix Tensor

lemma op_diag {m} (h : ¬m < 10) : op m = diagonal fun i : Ix => dval m i := by ext; /-> i✝ j✝ : Ix  ⊢ op m i✝ j✝ = diagonal (fun i => dval m ↑i) i✝ j✝ -/ simp [op, opm_diag h, diagonal_apply, Fin.val_inj]
@[simp] lemma op_T (m) : (op m)ᵀ = op m := by
  by_cases h : m < 10
  --> h : m < 10
  · ext i j; /-> i j : Ix  ⊢ (op m)ᵀ i j = op m i j -/ simp only [op, transpose_apply, of_apply, opm_dense h, opn, od, h, true_or, if_true, md, me, mn, min_comm, max_comm]
  --> h : ¬m < 10
  · rw [op_diag h, diagonal_transpose]

lemma op_const (m c) (h : ¬m < 10 ∧ ∀ i, dval m i = c := by norm_num [dval]) : op m = c • 1 := by
  simp only [op_diag h.1, h.2, smul_one_eq_diagonal]

lemma step (t n l) (h : (decide (n < 2), (List.range (nU n)).map fun u => (nM n u, nS n u)) = (false, l)) :
    val t n = (l.map fun x => op x.1 * val t x.2).foldl (· + ·) 0 := by
  obtain ⟨e, rfl⟩ := Prod.mk.inj h
  --> e : decide (n < 2) = false;  h : … = (false, List.map (fun u => (nM n u, nS n u)) (List.range (nU n)))
  --> ⊢ val t n = List.foldl (fun x1 x2 => x1 + x2) 0 (List.map (fun x => op x.1 * val t x.2) (List.map (fun u => (nM n u, nS n u)) (List.range (nU n))))
  rw [← List.sum_eq_foldl, List.map_map]
  --> ⊢ val t n = (List.map ((fun x => op x.1 * val t x.2) ∘ fun u => (nM n u, nS n u)) (List.range (nU n))).sum
  change _ = ∑ u ∈ range (nU n), op (nM n u) * val t (nS n u)
  --> ⊢ val t n = ∑ u ∈ range (nU n), op (nM n u) * val t (nS n u)
  ext; rw [val, of_apply, valN]; /-> i✝ j✝ : Ix  ⊢ (if n < 2 then if n = 1 - t.toNat then if ↑i✝ = ↑j✝ then 1 else 0 else 0 else ∑ u ∈ range (nU n), ∑ k ∈ range chi, opm (nM n u) (↑i✝) k * valN t (nS n u) k ↑j✝) = (∑ u ∈ range (nU n), op (nM n u) * val t (nS n u)) i✝ j✝ -/ simp [of_decide_eq_false e, sum_range, Matrix.sum_apply, mul_apply, val, op]
@[simp] lemma val0 (t) : val t 0 = cond t 1 0 ∧ val t 1 = cond t 0 1 := by
  unfold val valN; /-> ⊢ ((of fun i j => if 0 < 2 then if 0 = 1 - t.toNat then if ↑i = ↑j then 1 else 0 else 0 else ∑ u ∈ range (nU 0), ∑ k ∈ range chi, opm (nM 0 u) (↑i) k * valN t (nS 0 u) k ↑j) = bif t then 1 else 0) ∧ (of fun i j => if 1 < 2 then if 1 = 1 - t.toNat then if ↑i = ↑j then 1 else 0 else 0 else ∑ u ∈ range (nU 1), ∑ k ∈ range chi, opm (nM 1 u) (↑i) k * valN t (nS 1 u) k ↑j) = bif t then 0 else 1 -/ cases t <;> simp [← Matrix.ext_iff, one_apply, Fin.val_inj]

variable [NeZero chi]

def DD : Data Ix :=
  let C (s) := op (cond s 0 1); let C' (s) := op (cond s 2 3); let K (m n s) := op m + op n - Problem.Z s • op n
  ⟨⟨⟨C, (lam ·), op 13, op 14, 0, 0⟩, fun s => K 4 5 s * C s, fun s => K 6 7 s * C s + K 4 5 s * C' s, C', op 8, op 15, en⟩,
    (op 4 + op 5, op 6 + op 7), (op 5, op 7), op 9⟩
def MM := ∑ s, DD.M s * (DD.M s)ᵀ - op 18
def BB := ∑ s, op 17 * DD.B' s * (op 17 * DD.B' s)ᵀ

@[simp] lemma DD_X (s) : DD.X s = (DD.H.1 - Problem.Z s • DD.S.1) * DD.C s ∧
  DD.X' s = (DD.H.2 - Problem.Z s • DD.S.2) * DD.C s + (DD.H.1 - Problem.Z s • DD.S.1) * DD.C' s := ⟨rfl, rfl⟩
@[simp] lemma DD_site (s) : DD.C s = op (cond s 0 1) ∧ DD.C' s = op (cond s 2 3) := ⟨rfl, rfl⟩
@[simp] lemma DD_rest : DD.P = op 8 ∧ DD.g = op 15 ∧ DD.e = en ∧ DD.F = op 13 ∧ DD.γ = op 14 ∧ DD.o = 0 ∧ DD.H = (op 4 + op 5, op 6 + op 7) ∧
    DD.S = (op 5, op 7) ∧ DD.J = op 9 := by simp [DD]
@[simp] lemma ops : op 11 = DD.Ψ ∧ wt 0 = op 16 := by simp [op_diag, dval, DD, Ψ, wt]
lemma Ψ_eq : DD.Ψ = diagonal fun i : Ix => lam i := rfl

variable (F : Facts)
include F

lemma lam_pos (i : Ix) : 0 < lam i ∧ 1.01 ≤ 1000 / eps * lam i ∧ 0 < beta i := F.2.2.2.2.2.2.1.1 i i.2

lemma diags : (DD.Ψ = op 13 * op 13 ∧ op 12 = op 14 * op 14 ∧ op 13 * op 14 = 1 ∧ op 14 * op 13 = 1 ∧ DD.G = op 15) ∧
    ∀ X : Mat Ix, op 13 * (op 14 * X) = X ∧ op 14 * (op 13 * X) = X := by
  simp [← mul_assoc, Ψ_eq, Data.G, op_diag, dval, (lam_pos F _).1.ne', (lam_pos F _).1.le, ← mul_inv, mul_inv_eq_iff_eq_mul₀, (Real.sqrt_pos.2 (lam_pos F _).1).ne']
  --> ⊢ ∀ (i : Ix), √(lam ↑i) * 4 * (lam ↑i ^ 3 - pur0 * lam ↑i) = 4 * (lam ↑i ^ 3 - pur0 * lam ↑i) * √(lam ↑i)
  intro; /-> i✝ : Ix  ⊢ √(lam ↑i✝) * 4 * (lam ↑i✝ ^ 3 - pur0 * lam ↑i✝) = 4 * (lam ↑i✝ ^ 3 - pur0 * lam ↑i✝) * √(lam ↑i✝) -/ ring

abbrev Is (j : ℕ) (l : List ℕ) (b : ℝ) := (decide (j < nT), (List.range (tn j 0)).map (tn j <| · + 1), tb j) = (true, l, b)
variable {x : ℝ} {Y : Mat Ix} {r : Site Ix} {V : Bool → Site Ix}

lemma testL {j l} (h : Is j l x) {y : ℝ} (e : y ^ 2 ≤ (l.map fun n => ∑ t, ‖val t n‖ ^ 2).sum) : y ≤ x := by
  simp only [Is, Prod.mk.injEq] at h
  --> h : decide (j < nT) = true ∧ List.map (fun x => tn j (x + 1)) (List.range (tn j 0)) = l ∧ tb j = x
  obtain ⟨h, rfl, rfl⟩ := h
  --> h : decide (j < nT) = true
  --> e : y ^ 2 ≤ (List.map (fun n => ∑ t, ‖val t n‖ ^ 2) (List.map (fun x => tn j (x + 1)) (List.range (tn j 0)))).sum
  --> ⊢ y ≤ tb j
  rw [List.map_map] at e
  --> e : y ^ 2 ≤ (List.map ((fun n => ∑ t, ‖val t n‖ ^ 2) ∘ fun x => tn j (x + 1)) (List.range (tn j 0))).sum
  exact (Real.le_sqrt_of_sq_le e).trans (test F (of_decide_eq_true h))

lemma test0 (j a) (h : Is j [a] x) (e : val true a = Y) : ‖Y‖ ≤ x := testL F h (by simp [e])
lemma test1 (j a) (h : Is j [a] x) (e : ∀ t, val t a = r t) : nr 1 (t1 r) ≤ x := testL F h (by simp [nr1_sq, e])
lemma test2 (j a b) (h : Is j [a, b] x) (e : ∀ t, val t a = V true t ∧ val t b = V false t) : nr 2 (t2 V) ≤ x := testL F h (by simp [nr2_sq, e])
lemma test3 (j a b) (h : Is j [a, b] x) (e : val true a = r true ∧ val true b = r false) : nr 1 (t1 r) ≤ x :=
  testL F h (by simp [nr1_sq, e]; /-> ⊢ ‖r true‖ ^ 2 + ‖r false‖ ^ 2 ≤ ‖r true‖ ^ 2 + ‖val false a‖ ^ 2 + (‖r false‖ ^ 2 + ‖val false b‖ ^ 2) -/ gcongr <;> simp)
lemma test4 (j a b c d) (h : Is j [a, b, c, d] x) (e : (val true a = r true ∧ val true b = r false) ∧ ∀ t, val t c = V true t ∧ val t d = V false t) :
    √(nr 1 (t1 r) ^ 2 + nr 2 (t2 V) ^ 2) ≤ x :=
  testL F h (by rw [Real.sq_sqrt (by positivity)]; simp [nr1_sq, nr2_sq, e]; /-> ⊢ ‖r true‖ ^ 2 + ‖r false‖ ^ 2 + (‖V true true‖ ^ 2 + ‖V true false‖ ^ 2 + (‖V false true‖ ^ 2 + ‖V false false‖ ^ 2)) ≤ ‖r true‖ ^ 2 + ‖val false a‖ ^ 2 + (‖r false‖ ^ 2 + ‖val false b‖ ^ 2 + (‖V true true‖ ^ 2 + ‖V true false‖ ^ 2 + (‖V false true‖ ^ 2 + ‖V false false‖ ^ 2))) -/ linarith only [sq_nonneg ‖val false a‖, sq_nonneg ‖val false b‖])

open Adjoint Data Problem in
macro "tidy" F:term : tactic => `(tactic| (
  simp [Adjoint.r, r', hop, con, B, B', Data.V, V', l, l', k, k', y, hatd, hat, E, Data.dE, dD, dY, dJ, co, sw, dk, KK, M, M', MM, BB, Γ,
    mul_add, add_mul, mul_sub, sub_mul, Matrix.mul_assoc, diags $F] <;> module))

end Numerics

end
end

section -- P.Circuit

/-! Written by verifier.py: what each test's vectors are. -/
namespace Numerics
open Pur Matrix
lemma op10 : op 10 = ((1) : ℝ) • 1 := op_const _ _
lemma op19 : op 19 = (kappa : ℝ) • 1 := op_const _ _
lemma op20 : op 20 = (1 / 20 + en : ℝ) • 1 := op_const _ _
lemma op21 : op 21 = (en - 1 / 20 : ℝ) • 1 := op_const _ _
lemma op22 : op 22 = (-cheb 0 0 : ℝ) • 1 := op_const _ _
lemma op23 : op 23 = (-cheb 0 1 : ℝ) • 1 := op_const _ _
lemma op24 : op 24 = (-cheb 0 2 : ℝ) • 1 := op_const _ _
lemma op25 : op 25 = (-cheb 0 3 : ℝ) • 1 := op_const _ _
lemma op26 : op 26 = (-cheb 0 4 : ℝ) • 1 := op_const _ _
lemma op27 : op 27 = (-cheb 0 5 : ℝ) • 1 := op_const _ _
lemma op28 : op 28 = (-cheb 0 6 : ℝ) • 1 := op_const _ _
lemma op29 : op 29 = (-cheb 0 7 : ℝ) • 1 := op_const _ _
lemma op30 : op 30 = (-cheb 0 8 : ℝ) • 1 := op_const _ _
lemma op31 : op 31 = (-cheb 0 9 : ℝ) • 1 := op_const _ _
lemma op32 : op 32 = (-cheb 0 10 : ℝ) • 1 := op_const _ _
lemma op33 : op 33 = (-cheb 1 0 : ℝ) • 1 := op_const _ _
lemma op34 : op 34 = (-cheb 1 1 : ℝ) • 1 := op_const _ _
lemma op35 : op 35 = (-cheb 1 2 : ℝ) • 1 := op_const _ _
lemma op36 : op 36 = (-cheb 1 3 : ℝ) • 1 := op_const _ _
lemma op37 : op 37 = (-cheb 1 4 : ℝ) • 1 := op_const _ _
lemma op38 : op 38 = (-6/5 : ℝ) • 1 := op_const _ _
lemma op39 : op 39 = (-1 : ℝ) • 1 := op_const _ _
lemma op40 : op 40 = ((2) : ℝ) • 1 := op_const _ _
lemma op41 : op 41 = (-1/2 : ℝ) • 1 := op_const _ _
lemma v2 (t) : val t 2 = 0 + op 1 * val t 0 := step t 2 [(1, 0)] rfl
lemma v3 (t) : val t 3 = 0 + op 4 * val t 0 := step t 3 [(4, 0)] rfl
lemma v4 (t) : val t 4 = 0 + op 0 * val t 0 := step t 4 [(0, 0)] rfl
lemma v5 (t) : val t 5 = 0 + op 39 * val t 4 := step t 5 [(39, 4)] rfl
lemma v6 (t) : val t 6 = 0 + op 0 * val t 3 + op 4 * val t 4 + op 20 * val t 5 + op 38 * val t 2 := step t 6 [(0, 3), (4, 4), (20, 5), (38, 2)] rfl
lemma v7 (t) : val t 7 = 0 + op 5 * val t 0 := step t 7 [(5, 0)] rfl
lemma v8 (t) : val t 8 = 0 + op 10 * val t 3 + op 40 * val t 7 := step t 8 [(10, 3), (40, 7)] rfl
lemma v9 (t) : val t 9 = 0 + op 39 * val t 2 := step t 9 [(39, 2)] rfl
lemma v10 (t) : val t 10 = 0 + op 40 * val t 2 := step t 10 [(40, 2)] rfl
lemma v11 (t) : val t 11 = 0 + op 1 * val t 8 + op 4 * val t 2 + op 5 * val t 10 + op 21 * val t 9 + op 38 * val t 4 := step t 11 [(1, 8), (4, 2), (5, 10), (21, 9), (38, 4)] rfl
lemma v12 (t) : val t 12 = 0 + op 1 * val t 1 := step t 12 [(1, 1)] rfl
lemma v13 (t) : val t 13 = 0 + op 10 * val t 4 + op 39 * val t 12 := step t 13 [(10, 4), (39, 12)] rfl
lemma v14 (t) : val t 14 = 0 + op 10 * val t 4 + op 10 * val t 12 := step t 14 [(10, 4), (10, 12)] rfl
lemma v15 (t) : val t 15 = 0 + op 12 * val t 14 := step t 15 [(12, 14)] rfl
lemma v16 (t) : val t 16 = 0 + op 39 * val t 15 := step t 16 [(39, 15)] rfl
lemma v17 (t) : val t 17 = 0 + op 5 * val t 16 + op 12 * val t 13 := step t 17 [(5, 16), (12, 13)] rfl
lemma v18 (t) : val t 18 = 0 + op 11 * val t 17 := step t 18 [(11, 17)] rfl
lemma v19 (t) : val t 19 = 0 + op 5 * val t 18 := step t 19 [(5, 18)] rfl
lemma v20 (t) : val t 20 = 0 + op 10 * val t 19 + op 39 * val t 18 := step t 20 [(10, 19), (39, 18)] rfl
lemma v21 (t) : val t 21 = 0 + op 12 * val t 20 := step t 21 [(12, 20)] rfl
lemma v22 (t) : val t 22 = 0 + op 0 * val t 21 := step t 22 [(0, 21)] rfl
lemma v23 (t) : val t 23 = 0 + op 10 * val t 18 + op 10 * val t 19 := step t 23 [(10, 18), (10, 19)] rfl
lemma v24 (t) : val t 24 = 0 + op 12 * val t 23 := step t 24 [(12, 23)] rfl
lemma v25 (t) : val t 25 = 0 + op 1 * val t 24 := step t 25 [(1, 24)] rfl
lemma v26 (t) : val t 26 = 0 + op 3 * val t 0 := step t 26 [(3, 0)] rfl
lemma v27 (t) : val t 27 = 0 + op 2 * val t 0 := step t 27 [(2, 0)] rfl
lemma v28 (t) : val t 28 = 0 + op 6 * val t 0 := step t 28 [(6, 0)] rfl
lemma v29 (t) : val t 29 = 0 + op 39 * val t 27 := step t 29 [(39, 27)] rfl
lemma v30 (t) : val t 30 = 0 + op 0 * val t 28 + op 2 * val t 3 + op 4 * val t 27 + op 6 * val t 4 + op 19 * val t 6 + op 20 * val t 29 + op 38 * val t 26 := step t 30 [(0, 28), (2, 3), (4, 27), (6, 4), (19, 6), (20, 29), (38, 26)] rfl
lemma v31 (t) : val t 31 = 0 + op 7 * val t 0 := step t 31 [(7, 0)] rfl
lemma v32 (t) : val t 32 = 0 + op 10 * val t 28 + op 40 * val t 31 := step t 32 [(10, 28), (40, 31)] rfl
lemma v33 (t) : val t 33 = 0 + op 39 * val t 26 := step t 33 [(39, 26)] rfl
lemma v34 (t) : val t 34 = 0 + op 40 * val t 26 := step t 34 [(40, 26)] rfl
lemma v35 (t) : val t 35 = 0 + op 1 * val t 32 + op 3 * val t 8 + op 4 * val t 26 + op 5 * val t 34 + op 6 * val t 2 + op 7 * val t 10 + op 19 * val t 11 + op 21 * val t 33 + op 38 * val t 27 := step t 35 [(1, 32), (3, 8), (4, 26), (5, 34), (6, 2), (7, 10), (19, 11), (21, 33), (38, 27)] rfl

-- Left out here: 36 repetitive declarations (v36, v37, v38, …, v71).
lemma v72 (t) : val t 72 = 0 + op 0 * val t 66 + op 2 * val t 44 + op 4 * val t 69 + op 10 * val t 70 + op 20 * val t 71 + op 38 * val t 68 := step t 72 [(0, 66), (2, 44), (4, 69), (10, 70), (20, 71), (38, 68)] rfl
lemma v73 (t) : val t 73 = 0 + op 12 * val t 55 := step t 73 [(12, 55)] rfl
lemma v74 (t) : val t 74 = 0 + op 7 * val t 47 := step t 74 [(7, 47)] rfl
lemma v75 (t) : val t 75 = 0 + op 10 * val t 66 + op 40 * val t 63 := step t 75 [(10, 66), (40, 63)] rfl
lemma v76 (t) : val t 76 = 0 + op 6 * val t 47 := step t 76 [(6, 47)] rfl
lemma v77 (t) : val t 77 = 0 + op 39 * val t 68 := step t 77 [(39, 68)] rfl
lemma v78 (t) : val t 78 = 0 + op 40 * val t 68 := step t 78 [(40, 68)] rfl
lemma v79 (t) : val t 79 = 0 + op 1 * val t 75 + op 3 * val t 45 + op 4 * val t 68 + op 5 * val t 78 + op 10 * val t 76 + op 21 * val t 77 + op 38 * val t 69 + op 40 * val t 74 := step t 79 [(1, 75), (3, 45), (4, 68), (5, 78), (10, 76), (21, 77), (38, 69), (40, 74)] rfl

-- Left out here: 19 repetitive declarations (v80, v81, v82, …, v98).
lemma v99 (t) : val t 99 = 0 + op 2 * val t 6 + op 3 * val t 11 + op 8 * val t 98 := step t 99 [(2, 6), (3, 11), (8, 98)] rfl

-- Left out here: 288 repetitive declarations (v100, v101, v102, …, v387).
variable [NeZero chi] (F : Facts)
include F
lemma V0_0 : val true 0 = poly MM (cheb 0) 0 := (val0 _).1
lemma V0_1 : val true 242 = poly MM (cheb 0) 1 := by
  rw [poly, ← V0_0 F]; simp only [v242, v241, v240, v239, v238, v237, v236, v146, ]; /-> ⊢ 0 + op 14 * (0 + op 0 * (0 + op 12 * (0 + op 0 * (0 + op 14 * val true 0))) + op 1 * (0 + op 12 * (0 + op 1 * (0 + op 14 * val true 0)))) + op 18 * (0 + op 39 * val true 0) + op 22 * val true 0 = (MM - cheb 0 0 • 1) * val true 0 -/ tidy F
lemma V0_2 : val true 250 = poly MM (cheb 0) 2 := by
  rw [poly, ← V0_1 F]; simp only [v250, v249, v248, v247, v246, v245, v244, v243, ]; tidy F
lemma V0_3 : val true 258 = poly MM (cheb 0) 3 := by
  rw [poly, ← V0_2 F]; simp only [v258, v257, v256, v255, v254, v253, v252, v251, ]; tidy F
lemma V0_4 : val true 266 = poly MM (cheb 0) 4 := by
  rw [poly, ← V0_3 F]; simp only [v266, v265, v264, v263, v262, v261, v260, v259, ]; tidy F
lemma V0_5 : val true 274 = poly MM (cheb 0) 5 := by
  rw [poly, ← V0_4 F]; simp only [v274, v273, v272, v271, v270, v269, v268, v267, ]; tidy F
lemma V0_6 : val true 282 = poly MM (cheb 0) 6 := by
  rw [poly, ← V0_5 F]; simp only [v282, v281, v280, v279, v278, v277, v276, v275, ]; tidy F
lemma V0_7 : val true 290 = poly MM (cheb 0) 7 := by
  rw [poly, ← V0_6 F]; simp only [v290, v289, v288, v287, v286, v285, v284, v283, ]; tidy F
lemma V0_8 : val true 298 = poly MM (cheb 0) 8 := by
  rw [poly, ← V0_7 F]; simp only [v298, v297, v296, v295, v294, v293, v292, v291, ]; tidy F
lemma V0_9 : val true 306 = poly MM (cheb 0) 9 := by
  rw [poly, ← V0_8 F]; simp only [v306, v305, v304, v303, v302, v301, v300, v299, ]; tidy F
lemma V0_10 : val true 314 = poly MM (cheb 0) 10 := by
  rw [poly, ← V0_9 F]; simp only [v314, v313, v312, v311, v310, v309, v308, v307, ]; tidy F
lemma V0_11 : val true 322 = poly MM (cheb 0) 11 := by
  rw [poly, ← V0_10 F]; simp only [v322, v321, v320, v319, v318, v317, v316, v315, ]; tidy F
lemma V1_0 : val true 0 = poly BB (cheb 1) 0 := (val0 _).1
lemma V1_1 : val true 335 = poly BB (cheb 1) 1 := by
  rw [poly, ← V1_0 F]; simp only [v335, v334, v333, v332, v331, v330, v329, v328, v327, v326, v325, v324, v323, ]; tidy F
lemma V1_2 : val true 348 = poly BB (cheb 1) 2 := …  -- left out, as it's much like another proof
lemma V1_3 : val true 361 = poly BB (cheb 1) 3 := …  -- left out, as it's much like another proof
lemma V1_4 : val true 374 = poly BB (cheb 1) 4 := …  -- left out, as it's much like another proof
lemma V1_5 : val true 387 = poly BB (cheb 1) 5 := …  -- left out, as it's much like another proof
lemma T_n : √(nr 1 (t1 (DD.r)) ^ 2 + nr 2 (t2 (DD.V)) ^ 2) ≤ bn := test4 F 0 6 11 22 25 rfl <| by
  --> ⊢ (val true 6 = DD.r true ∧ val true 11 = DD.r false) ∧ ∀ (t : Bool), val t 22 = DD.V true t ∧ val t 25 = DD.V false t
  simp only [v25, v24, v23, v22, v21, v20, v19, v18, v17, v16, v15, v14, v13, v12, v11, v10, v9, v8, v7, v6, v5, v4, v3, v2, Bool.forall_bool]; and_intros <;> tidy F
lemma T_n1 : √(nr 1 (t1 (DD.r' + kappa • DD.r)) ^ 2 + nr 2 (t2 (kappa • DD.V)) ^ 2) ≤ bn1 := test4 F 1 30 35 36 37 rfl <| by
  --> ⊢ (val true 30 = (DD.r' + kappa • DD.r) true ∧ val true 35 = (DD.r' + kappa • DD.r) false) ∧ ∀ (t : Bool), val t 36 = (kappa • DD.V) true t ∧ val t 37 = (kappa • DD.V) false t
  simp only [v37, v36, v35, v34, v33, v32, v31, v30, v29, v28, v27, v26, v25, v24, v23, v22, v21, v20, v19, v18, v17, v16, v15, v14, v13, v12, v11, v10, v9, v8, v7, v6, v5, v4, v3, v2, Bool.forall_bool]; and_intros <;> tidy F
lemma T_w : ‖wt DD.o * DD.y DD.r (DD.k + 0) * wt DD.o‖ ≤ bw := test0 F 2 61 rfl <| by
  --> ⊢ val true 61 = wt DD.o * DD.y DD.r (DD.k + 0) * wt DD.o
  simp only [v61, v60, v59, v58, v57, v56, v55, v54, v53, v52, v51, v50, v49, v48, v47, v46, v45, v44, v43, v42, v41, v40, v39, v38, Bool.forall_bool]; and_intros <;> tidy F
lemma T_w1 : ‖wt DD.o * DD.y (DD.r' + kappa • DD.r) (DD.k' + kappa • DD.k + ∑ s, DD.B' s * DD.r s) * wt DD.o‖ ≤ bw1 := test0 F 3 89 rfl <| by
  --> ⊢ val true 89 = wt DD.o * DD.y (DD.r' + kappa • DD.r) (DD.k' + kappa • DD.k + ∑ s, DD.B' s * DD.r s) * wt DD.o
  simp only [v89, v88, v87, v86, v85, v84, v83, v82, v81, v80, v79, v78, v77, v76, v75, v74, v73, v72, v71, v70, v69, v68, v67, v66, v65, v64, v63, v62, v60, v59, v58, v57, v56, v55, v54, v53, v52, v51, v50, v49, v48, v47, v46, v45, v44, v43, v42, v41, v40, v39, v38, Bool.forall_bool]; and_intros <;> tidy F
lemma T_x : ‖DD.F * DD.y DD.r (DD.k + 0) * wt DD.o‖ ≤ bx := test0 F 4 90 rfl <| by
  --> ⊢ val true 90 = DD.F * DD.y DD.r (DD.k + 0) * wt DD.o
  simp only [v90, v60, v59, v58, v57, v56, v55, v54, v53, v52, v51, v50, v49, v48, v47, v46, v45, v44, v43, v42, v41, v40, v39, v38, Bool.forall_bool]; and_intros <;> tidy F
lemma T_x1 : ‖DD.F * DD.y (DD.r' + kappa • DD.r) (DD.k' + kappa • DD.k + ∑ s, DD.B' s * DD.r s) * wt DD.o‖ ≤ bx1 := test0 F 5 91 rfl <| by
  --> ⊢ val true 91 = DD.F * DD.y (DD.r' + kappa • DD.r) (DD.k' + kappa • DD.k + ∑ s, DD.B' s * DD.r s) * wt DD.o
  simp only [v91, v88, v87, v86, v85, v84, v83, v82, v81, v80, v79, v78, v77, v76, v75, v74, v73, v72, v71, v70, v69, v68, v67, v66, v65, v64, v63, v62, v60, v59, v58, v57, v56, v55, v54, v53, v52, v51, v50, v49, v48, v47, v46, v45, v44, v43, v42, v41, v40, v39, v38, Bool.forall_bool]; and_intros <;> tidy F
lemma T_p : ‖DD.γᵀ * DD.P‖ ≤ bp := test0 F 6 93 rfl <| by
  --> ⊢ val true 93 = DD.γᵀ * DD.P
  simp only [v93, v92, Bool.forall_bool]; /-> ⊢ 0 + op 14 * (0 + op 8 * val true 0) = DD.γᵀ * DD.P -/ and_intros <;> tidy F
lemma T_c : nr 1 (t1 fun t => DD.con (DD.V · t)) ≤ bc := test1 F 7 95 rfl <| by
  --> ⊢ ∀ (t : Bool), val t 95 = DD.con fun x => DD.V x t
  simp only [v95, v94, v25, v24, v23, v22, v21, v20, v19, v18, v17, v16, v15, v14, v13, v12, v4, Bool.forall_bool]; and_intros <;> tidy F
lemma T_e : ‖∑ s, DD.B' s * DD.r s‖ ≤ be := test0 F 8 100 rfl <| by
  --> ⊢ val true 100 = ∑ s, DD.B' s * DD.r s
  simp only [v100, v99, v98, v97, v96, v11, v10, v9, v8, v7, v6, v5, v4, v3, v2, Bool.forall_bool]; and_intros <;> tidy F
lemma T_m : ‖DD.k‖ ≤ bm := test0 F 9 107 rfl <| by
  --> ⊢ val true 107 = DD.k
  simp only [v107, v106, v105, v104, v103, v102, v101, v7, v3, Bool.forall_bool]; /-> ⊢ 0 + op 4 * (0 + op 39 * (0 + op 11 * val true 0)) + op 5 * (0 + op 11 * (0 + op 5 * val true 0)) + op 11 * (0 + op 39 * (0 + op 10 * (0 + op 4 * val true 0) + op 10 * (0 + op 5 * val true 0))) + op 39 * (0 + op 5 * (0 + op 11 * val true 0)) = DD.k -/ and_intros <;> tidy F
lemma T_y0 : ‖(DD.hatd DD.dY).1 * wt DD.o‖ ≤ by0 := test0 F 10 113 rfl <| by
  --> ⊢ val true 113 = (DD.hatd DD.dY).1 * wt DD.o
  simp only [v113, v112, v111, v110, v109, v108, v57, v53, v52, v50, v49, v48, v47, v46, v41, v40, v39, v38, Bool.forall_bool]; and_intros <;> tidy F
lemma T_xy : ‖DD.F * DD.hat DD.dY.1 * wt DD.o‖ ≤ bxy := test0 F 11 114 rfl <| by
  --> ⊢ val true 114 = DD.F * DD.hat DD.dY.1 * wt DD.o
  simp only [v114, v113, v112, v111, v110, v109, v108, v57, v53, v52, v50, v49, v48, v47, v46, v41, v40, v39, v38, Bool.forall_bool]; and_intros <;> tidy F
lemma T_a : ‖DD.hat DD.E * wt DD.o‖ ≤ ba := test0 F 12 119 rfl <| by
  --> ⊢ val true 119 = DD.hat DD.E * wt DD.o
  simp only [v119, v118, v117, v116, v115, v47, v46, v40, v39, v38, Bool.forall_bool]; /-> ⊢ 0 + op 14 * (0 + op 10 * (0 + op 1 * (0 + op 1 * (0 + op 14 * (0 + op 16 * val true 0)))) + op 10 * (0 + op 0 * (0 + op 0 * (0 + op 14 * (0 + op 16 * val true 0)))) + op 11 * (0 + op 39 * (0 + op 11 * (0 + op 14 * (0 + op 16 * val true 0))))) = DD.hat DD.E * wt DD.o -/ and_intros <;> tidy F
lemma T_M : nr 1 (t1 (DD.M' · * wt DD.o)) ≤ bM := test3 F 13 126 131 rfl <| by
  --> ⊢ val true 126 = DD.M' true * wt DD.o ∧ val true 131 = DD.M' false * wt DD.o
  simp only [v131, v130, v129, v128, v127, v126, v125, v124, v123, v122, v121, v120, v69, v68, v65, v47, v46, v39, v38, Bool.forall_bool]; and_intros <;> tidy F
lemma T_E : ‖DD.dE.1‖ ≤ bE := test0 F 14 134 rfl <| by
  --> ⊢ val true 134 = DD.dE.1
  simp only [v134, v133, v132, v105, v101, v4, v2, Bool.forall_bool]; /-> ⊢ 0 + op 10 * (0 + op 1 * (0 + op 1 * val true 0)) + op 10 * (0 + op 0 * (0 + op 0 * val true 0)) + op 11 * (0 + op 39 * (0 + op 11 * val true 0)) = DD.dE.1 -/ and_intros <;> tidy F
lemma T_E1 : ‖DD.dE.2‖ ≤ bE1 := test0 F 15 140 rfl <| by
  --> ⊢ val true 140 = DD.dE.2
  simp only [v140, v139, v138, v137, v136, v135, v105, v101, v92, v27, v26, v4, v2, Bool.forall_bool]; /-> ⊢ 0 + op 8 * (0 + op 39 * (0 + op 11 * val true 0)) + op 10 * (0 + op 0 * (0 + op 2 * val true 0)) + op 10 * (0 + op 2 * (0 + op 0 * val true 0)) + op 10 * (0 + op 1 * (0 + op 3 * val true 0)) + op 10 * (0 + op 3 * (0 + op 1 * val true 0)) + op 11 * (0 + op 39 * (0 + op 8 * val true 0)) = DD.dE.2 -/ and_intros <;> tidy F
lemma T_D : ‖DD.dD.1‖ ≤ bD := test0 F 16 142 rfl <| by
  --> ⊢ val true 142 = DD.dD.1
  simp only [v142, v141, v133, v132, v104, v101, v4, v2, Bool.forall_bool]; /-> ⊢ 0 + op 10 * (0 + op 0 * (0 + op 0 * val true 0)) + op 11 * (0 + op 39 * (0 + op 5 * (0 + op 11 * val true 0))) + op 39 * (0 + op 1 * (0 + op 1 * val true 0)) = DD.dD.1 -/ and_intros <;> tidy F
lemma T_J : ‖DD.dJ‖ ≤ bJ := test0 F 17 147 rfl <| by
  --> ⊢ val true 147 = DD.dJ
  simp only [v147, v146, v145, v144, v143, v138, v137, v136, v135, v104, v101, v92, v27, v26, v4, v2, Bool.forall_bool]; /-> ⊢ 0 + op 8 * (0 + op 41 * (0 + op 5 * (0 + op 11 * val true 0))) + op 9 * (0 + op 39 * val true 0) + op 10 * (0 + op 0 * (0 + op 2 * val true 0)) + op 10 * (0 + op 2 * (0 + op 0 * val true 0)) + op 11 * (0 + op 41 * (0 + op 5 * (0 + op 8 * val true 0))) + op 39 * (0 + op 1 * (0 + op 3 * val true 0)) + op 39 * (0 + op 3 * (0 + op 1 * val true 0)) = DD.dJ -/ and_intros <;> tidy F
lemma T_n2 : nr 2 (t2 DD.V') ≤ bn2 := test2 F 18 162 166 rfl <| by
  --> ⊢ ∀ (t : Bool), val t 162 = DD.V' true t ∧ val t 166 = DD.V' false t
  simp only [v166, v165, v164, v163, v162, v161, v160, v159, v158, v157, v156, v155, v154, v153, v152, v151, v150, v149, v148, v27, v24, v23, v21, v20, v19, v18, v17, v16, v15, v14, v13, v12, v4, Bool.forall_bool]; and_intros <;> tidy F
lemma T_c2 : nr 1 (t1 fun t => DD.con (DD.V' · t)) ≤ bc2 := test1 F 19 168 rfl <| by
  --> ⊢ ∀ (t : Bool), val t 168 = DD.con fun x => DD.V' x t
  simp only [v168, v167, v166, v165, v164, v163, v162, v161, v160, v159, v158, v157, v156, v155, v154, v153, v152, v151, v150, v149, v148, v27, v24, v23, v21, v20, v19, v18, v17, v16, v15, v14, v13, v12, v4, Bool.forall_bool]; and_intros <;> tidy F
lemma T_q : nr 1 (t1 (DD.Ψ * DD.B' ·)) ≤ bq := test1 F 20 169 rfl <| by
  --> ⊢ ∀ (t : Bool), val t 169 = DD.Ψ * DD.B' t
  simp only [v169, v153, v152, v148, v27, v16, v15, v14, v12, v4, Bool.forall_bool]; and_intros <;> tidy F
lemma T_EE : ‖DD.Γ * DD.E * DD.Γ * (DD.Γ * DD.E * DD.Γ)‖ ≤ bEE := test0 F 21 183 rfl <| by
  --> ⊢ val true 183 = DD.Γ * DD.E * DD.Γ * (DD.Γ * DD.E * DD.Γ)
  simp only [v183, v182, v181, v180, v179, v178, v177, v176, v175, v174, v173, v172, v171, v170, Bool.forall_bool]; and_intros <;> tidy F
lemma T_m1 : ‖DD.k' + kappa • DD.k‖ ≤ bm1 := test0 F 22 188 rfl <| by
  --> ⊢ val true 188 = DD.k' + kappa • DD.k
  simp only [v188, v187, v186, v185, v184, v146, v143, v139, v107, v106, v105, v104, v103, v102, v101, v92, v31, v28, v7, v3, Bool.forall_bool]; and_intros <;> tidy F
lemma T_y1 : ‖((DD.hatd DD.dY).2 - DD.G) * wt DD.o‖ ≤ by1 := test0 F 23 205 rfl <| by
  --> ⊢ val true 205 = ((DD.hatd DD.dY).2 - DD.G) * wt DD.o
  simp only [v205, v204, v203, v202, v201, v200, v199, v198, v197, v196, v195, v194, v193, v192, v191, v190, v189, v127, v122, v121, v120, v112, v111, v110, v109, v108, v82, v76, v74, v70, v69, v68, v65, v62, v57, v53, v52, v50, v49, v48, v47, v46, v41, v40, v39, v38, Bool.forall_bool]; and_intros <;> tidy F
lemma T_a1 : ‖(DD.hatd DD.dE).2 * wt DD.o‖ ≤ ba1 := test0 F 24 215 rfl <| by
  --> ⊢ val true 215 = (DD.hatd DD.dE).2 * wt DD.o
  simp only [v215, v214, v213, v212, v211, v210, v209, v208, v207, v206, v194, v190, v189, v127, v122, v121, v120, v118, v117, v116, v115, v69, v68, v65, v47, v46, v40, v39, v38, Bool.forall_bool]; and_intros <;> tidy F
lemma T_s : ‖(DD.hatd DD.dD).1 * wt DD.o‖ ≤ bs := test0 F 25 218 rfl <| by
  --> ⊢ val true 218 = (DD.hatd DD.dD).1 * wt DD.o
  simp only [v218, v217, v216, v116, v115, v57, v47, v46, v40, v39, v38, Bool.forall_bool]; /-> ⊢ 0 + op 14 * (0 + op 10 * (0 + op 0 * (0 + op 0 * (0 + op 14 * (0 + op 16 * val true 0)))) + op 11 * (0 + op 39 * (0 + op 5 * (0 + op 11 * (0 + op 14 * (0 + op 16 * val true 0))))) + op 39 * (0 + op 1 * (0 + op 1 * (0 + op 14 * (0 + op 16 * val true 0))))) = (DD.hatd DD.dD).1 * wt DD.o -/ and_intros <;> tidy F
lemma T_s1 : ‖(DD.hatd DD.dD).2 * wt DD.o‖ ≤ bs1 := test0 F 26 224 rfl <| by
  --> ⊢ val true 224 = (DD.hatd DD.dD).2 * wt DD.o
  simp only [v224, v223, v222, v221, v220, v219, v217, v216, v211, v210, v208, v206, v195, v194, v190, v189, v127, v122, v121, v120, v116, v115, v82, v69, v68, v65, v57, v47, v46, v40, v39, v38, Bool.forall_bool]; and_intros <;> tidy F
lemma T_z : ‖(DD.co DD.H).1 * wt DD.o‖ ≤ bz := test0 F 27 226 rfl <| by
  --> ⊢ val true 226 = (DD.co DD.H).1 * wt DD.o
  simp only [v226, v225, v110, v57, v41, v40, v39, v38, Bool.forall_bool]; /-> ⊢ 0 + op 14 * (0 + op 11 * (0 + op 10 * (0 + op 4 * (0 + op 11 * (0 + op 14 * (0 + op 16 * val true 0)))) + op 10 * (0 + op 5 * (0 + op 11 * (0 + op 14 * (0 + op 16 * val true 0)))))) = (DD.co DD.H).1 * wt DD.o -/ and_intros <;> tidy F
lemma T_z1 : ‖(DD.co DD.H).2 * wt DD.o‖ ≤ bz1 := test0 F 28 230 rfl <| by
  --> ⊢ val true 230 = (DD.co DD.H).2 * wt DD.o
  simp only [v230, v229, v228, v227, v225, v200, v196, v195, v194, v121, v120, v110, v82, v65, v62, v57, v41, v40, v39, v38, Bool.forall_bool]; and_intros <;> tidy F
lemma T_u : ‖(DD.co (1, 0)).2 * wt DD.o‖ ≤ bu := test0 F 29 235 rfl <| by
  --> ⊢ val true 235 = (DD.co (1, 0)).2 * wt DD.o
  simp only [v235, v234, v233, v232, v231, v209, v194, v121, v120, v65, v40, v39, v38, Bool.forall_bool]; /-> ⊢ 0 + op 14 * (0 + op 8 * (0 + op 41 * (0 + op 12 * (0 + op 11 * (0 + op 11 * (0 + op 14 * (0 + op 16 * val true 0)))))) + op 10 * (0 + op 8 * (0 + op 11 * (0 + op 14 * (0 + op 16 * val true 0)))) + op 11 * (0 + op 10 * (0 + op 8 * (0 + op 14 * (0 + op 16 * val true 0))) + op 11 * (0 + op 12 * (0 + op 41 * (0 + op 8 * (0 + op 14 * (0 + op 16 * val true 0))))))) = (DD.co (1, 0)).2 * wt DD.o -/ and_intros <;> tidy F
lemma T_poly0 : ‖poly MM (cheb 0) 11‖ ≤ bpoly0 := test0 F 30 322 rfl <| V0_11 F
lemma T_poly1 : ‖poly BB (cheb 1) 5‖ ≤ bpoly1 := test0 F 31 387 rfl <| V1_5 F
end Numerics

end

section -- P.Final

/-! The facts imply the bounds. -/
noncomputable section
namespace Numerics
open Finset Pur Matrix Tensor Adjoint RealInnerProductSpace

lemma psd_qf {κ : Type} [Fintype κ] {n M} {Y : κ → κ → ℝ} (h : psd n M) (f : κ → ℕ) (hf : ∀ i, f i < n) (e : ∀ i j, M (f i) (f j) = Y i j) (x) :
    0 ≤ qf Y x := by
  have a (g : ℕ → ℝ) : ∑ k ∈ range n, (∑ i, if f i = k then x i else 0) * g k = ∑ i, x i * g (f i) := by
    simp [Finset.sum_mul, sum_comm (s := range n), hf]
  simpa only [mul_assoc, mul_comm (M _ _), ← Finset.mul_sum, a, qf, ← e] using h fun k => ∑ i, if f i = k then x i else 0

variable (F : Facts)
include F

lemma energy (ψ e) (H : RingGS 12000 ψ e) : -1.43806 ≤ e := by
  let M : Site (Fin 3) := fun s a b => eM s.toNat a b
  let Y (k) (i j : Blk (Fin 3)) := eY k i.1.toNat i.2.1 i.2.2 j.1.toNat j.2.1 j.2.2
  have q (k i j) : lQ M Y k i j = eQ k i.1.toNat i.2.1.toNat i.2.2.1 i.2.2.2 j.1.toNat j.2.1.toNat j.2.2.1 j.2.2.2 := by simp only [eQ, lQ, M, Y, sum_range]
  have b : ∀ s t : Bool, s.toNat = t.toNat ↔ s = t := by decide
  refine energy_ge M Y (n := 16) H (fun _ => by ext; exact congrArg₂ (ltm _) (min_comm ..) (max_comm ..)) (by simp) rfl ?_ fun k hk => ?_
  --> ⊢ ∀ (x : Bool × Bool → ℝ), 0 ≤ qf (fun i j => lH M Y i j + lH M Y i.swap j.swap) x
  · obtain ⟨f, h⟩ : ∃ f : Bool × Bool → ℕ, ∀ i, f i < 4 ∧ f i / 2 = i.1.toNat ∧ f i % 2 = i.2.toNat := ⟨fun i => i.1.toNat * 2 + i.2.toNat, by decide⟩
    have z (s t : Bool) : (((2 * t.toNat : ℕ) : ℝ) - 1) * ((2 * s.toNat : ℕ) - 0.95) = Problem.Z t * (Problem.Z s + 0.05) := by
      cases s <;> cases t <;> norm_num [Problem.Z]
    exact psd_qf F.1.1 f (h · |>.1) fun i j => by simp only [h, lH, eH, q, b, z, sum_range, Prod.swap]
  --> k : ℕ;  hk : k < 16
  --> ⊢ ∀ (x : Bool × Blk (Fin 3) → ℝ), 0 ≤ qf (fun i j => lP M Y k i j + lP M Y k (lJ i) (lJ j)) x
  · obtain ⟨f, h⟩ : ∃ f : Bool × Blk (Fin 3) → ℕ, ∀ i, f i < 36 ∧ f i / 18 = i.1.toNat ∧ f i / 9 % 2 = i.2.1.toNat ∧ f i / 3 % 3 = i.2.2.1 ∧ f i % 3 = i.2.2.2 :=
      ⟨fun i => i.1.toNat * 18 + i.2.1.toNat * 9 + i.2.2.1 * 3 + i.2.2.2, by decide⟩
    exact psd_qf (F.1.2 k hk) f (h · |>.1) fun i j => by simp only [h, lP, eP, q, b, lJ, Y]; /-> i j : Bool × Blk (Fin 3)  ⊢ (long) -/ rfl

section
variable [NeZero chi]

lemma pur_eq : ‖DD.Ψ * DD.Ψ‖ ^ 2 = pur0 ∧ ‖DD.Ψ‖ ^ 2 = n2 := by
  rw [sq_norm, sq_norm]; /-> ⊢ ∑ i, ∑ j, (DD.Ψ * DD.Ψ) i j ^ 2 = pur0 ∧ ∑ i, ∑ j, DD.Ψ i j ^ 2 = n2 -/ simp [Ψ_eq, diagonal_apply, pur0, n2, sum_range, ← pow_two (lam _), ← pow_mul]
lemma lp_eq : ⟪DD.Ψ, op 8⟫ = lp := by simp [inner_def, Ψ_eq, diagonal_apply, op, lp, sum_range, opm_dense, dia_eq]
lemma corr_eq : DD.corr = corr := by simp [Data.corr, corr, f02, f13, f03, f12, f59, frob_eq F]; /-> ⊢ (-en + -20⁻¹) * ⟪op 0, op 2⟫ + -(6 / 5 * ⟪op 0, op 3⟫) + (-(6 / 5 * ⟪op 1, op 2⟫) + (-en + -(-1 / 20)) * ⟪op 1, op 3⟫) - ⟪op 5, op 9⟫ = -⟪op 5, op 9⟫ + (-(1.2 * (⟪op 0, op 3⟫ + ⟪op 1, op 2⟫)) + (-((en - 20⁻¹) * ⟪op 1, op 3⟫) + -((20⁻¹ + en) * ⟪op 0, op 2⟫))) -/ ring
lemma sq_γ (Y : Mat Ix) (i j) : (Y * DD.γ) i j ^ 2 = Y i j ^ 2 / lam j := by simp [op_diag, dval, mul_pow, (lam_pos F j).1.le, div_eq_mul_inv]

lemma is_raw : Raw DD.T eps om := by
  obtain ⟨h1, h2, h3, h4, h5, h6, h7, -⟩ := F.2.2.2.2.2.2.2.1
  --> h1 : 0.98685 ≤ lam 0;  h2 : ∑ i ∈ range chi, lam i ≤ 1.2;  h3 : |n2 - 1| ≤ eps ^ 2;  h4 : 1e-44 ≤ eps
  --> h5 : eps ≤ 1e-30;  h6 : 2e-4 ≤ om;  h7 : om ≤ 1e-3
  have p (i) := (lam_pos F i).1
  --> p : ∀ (i : Ix), 0 < lam ↑i
  refine ⟨by simp, by simpa using chi_le F, by simp [diags F], by simp [diags F], fun Y => ?_, ?_, fun Y => ?_, fun Y => ?_, ?_,
    (pur_eq F).2 ▸ h3, h4, h5, h6, h7, (le_wt ..).1.trans (T_a F), T_EE F⟩
  --> Y : Mat Ix  ⊢ ∑ s, ‖Y * DD.M s‖ ^ 2 ≤ 0.619 * ‖Y‖ ^ 2 + 0.6 * ∑ i, Y i DD.o ^ 2
  · have := rows_le (poly_le (T_poly0 F) F.2.2.2.2.2.2.1.2.1 (by simp [MM]) (by simp)) Y
    --> this : ⟪Y * MM, Y⟫ ≤ 0.619 * ‖Y‖ ^ 2
    simp only [MM, mul_sub, inner_sub_left, Finset.mul_sum, sum_inner, ← mul_assoc, ← inner_rmul', real_inner_self_eq_norm_sq, sub_le_iff_le_add] at this
    --> this : ∑ x, ‖Y * DD.M x‖ ^ 2 ≤ 0.619 * ‖Y‖ ^ 2 + ⟪Y * op 18, Y⟫
    exact this.trans_eq (by simp [inner_def, op_diag, dval, Finset.mul_sum]; congr! 1; /-> x✝ : Ix;  a✝ : x✝ ∈ univ  ⊢ Y x✝ 0 * 0.6 * Y x✝ 0 = 0.6 * Y x✝ 0 ^ 2 -/ ring)
  --> ⊢ 0.98685 ≤ DD.v DD.o DD.o
  · rw [show DD.v = DD.Ψ by simp [v, diags F]]; /-> ⊢ 0.98685 ≤ DD.Ψ DD.o DD.o -/ simpa [Ψ_eq]
  --> Y : Mat Ix  ⊢ 1.01 * ‖Y * DD.γ‖ ^ 2 ≤ 1000 / eps * ‖Y‖ ^ 2
  · simp only [sq_norm, sq_γ F, Finset.mul_sum]
    --> ⊢ ∑ x, ∑ i, 1.01 * (Y x i ^ 2 / lam ↑i) ≤ ∑ x, ∑ i, 1000 / eps * Y x i ^ 2
    gcongr ∑ i, ∑ j, ?_ with i _ j
    --> i : Ix;  a✝¹ : i ∈ univ;  j : Ix;  a✝ : j ∈ univ
    --> ⊢ 1.01 * (Y i j ^ 2 / lam ↑j) ≤ 1000 / eps * Y i j ^ 2
    specialize p j
    --> p : 0 < lam ↑j
    grw [(lam_pos F j).2.1, mul_assoc, mul_div_cancel₀ _ p.ne']
  --> Y : Mat Ix  ⊢ ∑ i, (Y * DD.γ) i DD.o ^ 2 ≤ 1.02 * ‖Y‖ ^ 2
  · simp only [sq_norm, sq_γ F]
    --> ⊢ ∑ x, Y x DD.o ^ 2 / lam ↑DD.o ≤ 1.02 * ∑ i, ∑ j, Y i j ^ 2
    grw [Finset.mul_sum, ← single_le_sum (fun _ _ => sq_nonneg _) (mem_univ DD.o), ← show _ ≤ lam DD.o from h1]
    --> ⊢ ∑ x, Y x DD.o ^ 2 / 0.98685 ≤ ∑ i, 1.02 * Y i DD.o ^ 2
    simp only [div_eq_inv_mul]; gcongr; /-> x : Ix;  a✝ : x ∈ univ  ⊢ 0.98685⁻¹ ≤ 1.02 -/ norm_num
  --> ⊢ ‖DD.F‖ ≤ 1.1
  · exact le_of_sq_le_sq ((le_cast h2 (by rw [sq_norm]; simp [op_diag, dval, diagonal_apply, sum_range, (p _).le]) rfl).trans (by norm_num)) (by norm_num)

lemma sharp : Sharp DD eps om by0 by1 fr := by
  obtain ⟨h1, h2, h3, h4, h5, h6, h7, h8⟩ := F.2.2.2.2.2.2.2.1.2.2.2.2.2.2.2
  --> h1 : -1.44 ≤ en;  h2 : en ≤ -1.43804;  h3 : |f00 + f11 - n2| ≤ 1e-2 * eps ^ 2
  --> h4 : |f02 + f13 - lp| ≤ 5 * eps ^ 2;  h5 : |lp| ≤ 5000 * eps;  h6 : |corr| ≤ 1000000000.0 * eps
  --> h7 : 0.946 ≤ pur0;  h8 : by0 ≤ 0.9 * eps ∧ by1 ≤ 100000000.0 * eps ∧ fr ≤ 1000000000.0 * eps ^ 2
  have w {X : Mat Ix} {x} (h : ‖X * wt DD.o‖ ≤ x) := (le_wt ..).1.trans h
  --> w : ∀ {X : Mat Ix} {x : ℝ}, ‖X * wt DD.o‖ ≤ x → ‖X‖ ≤ x
  refine ⟨is_raw F, by simp, by simp, ⟨h1, h2⟩, by simpa [pur_eq F, f00, f11, frob_eq F] using h3, by simpa [lp_eq F, f02, f13, frob_eq F] using h4,
    by simpa [lp_eq F], by rw [corr_eq F]; linarith only [h6], (pur_eq F).1 ▸ h7, by and_intros <;> linarith only [h8], ?_, ?_,
    fun s => w ((T_M F).trans' (le_of_sq_le_sq (by cases s <;> simp [nr1_sq]) (by simp))),
    w (T_a1 F), w (T_s F), w (T_s1 F), w (T_y0 F), w (T_y1 F), w (T_z F), w (T_z1 F), w (T_u F)⟩
  --> ⊢ ‖DD.S.1‖ * (‖DD.dJ‖ + ‖DD.dD.1‖) + ‖DD.S.2‖ * ‖DD.dD.1‖ + ‖DD.H.1‖ * (‖DD.dE.2‖ + ‖DD.dE.1‖) + ‖DD.H.2‖ * ‖DD.dE.1‖ ≤ fr
  · have n (m) : 0 ≤ norm2 m := Real.sqrt_nonneg _
    simp only [DD_rest, fr]
    --> ⊢ ‖op 5‖ * (‖DD.dJ‖ + ‖DD.dD.1‖) + ‖op 7‖ * ‖DD.dD.1‖ + ‖op 4 + op 5‖ * (‖DD.dE.2‖ + ‖DD.dE.1‖) + ‖op 6 + op 7‖ * ‖DD.dE.1‖ ≤ norm2 5 * (bJ + bD) + norm2 7 * bD + (norm2 4 + norm2 5) * (bE1 + bE) + (norm2 6 + norm2 7) * bE
    gr [norm_add_le, norm2_le F 4, norm2_le F 5, norm2_le F 6, norm2_le F 7]
    --> ⊢ norm2 5 * (‖DD.dJ‖ + ‖DD.dD.1‖) + norm2 7 * ‖DD.dD.1‖ + (norm2 4 + norm2 5) * (‖DD.dE.2‖ + ‖DD.dE.1‖) + (norm2 6 + norm2 7) * ‖DD.dE.1‖ ≤ …
    gcongr <;> simp only [n, add_nonneg, T_J F, T_D F, T_E F, T_E1 F]
  --> ⊢ DD.g = 4 • (DD.Ψ * DD.Ψ * DD.Ψ - ‖DD.Ψ * DD.Ψ‖ ^ 2 • DD.Ψ)
  · rw [(pur_eq F).1]; /-> ⊢ DD.g = 4 • (DD.Ψ * DD.Ψ * DD.Ψ - pur0 • DD.Ψ) -/ simp [op_diag, Ψ_eq, ← diagonal_smul, dval, pow_three']

lemma tails (j) (hj : j < 5) : DD.Tail eps (before j) (duv j 0) := by
  obtain ⟨d0, u0, v0, h1, h2⟩ := F.2.2.2.2.2.2.1.2.2.2 j hj
  --> d0 : 0 ≤ duv j 0;  u0 : 0 ≤ duv j 1;  v0 : 0 ≤ duv j 2
  --> h1 : 1.003 * (duv j 1 + duv j 2 * (0.62 ^ before j * (1000 / eps) + 1.7)) ≤ duv j 0 ^ 2
  --> h2 : ∀ i < chi, beta i ^ 2 ≤ duv j 1 + duv j 2 / lam i
  refine ⟨d0, _, u0, _, v0, h1, fun X => ?_⟩
  --> X : Mat Ix  ⊢ ∑ s, ‖X * DD.B' s‖ ^ 2 ≤ duv j 1 * ‖X‖ ^ 2 + duv j 2 * ‖X * DD.γ‖ ^ 2
  have := rows_le (poly_le (T_poly1 F) F.2.2.2.2.2.2.1.2.2.1 (by simp [BB, mul_assoc]) (by simp)) (X * diagonal fun i : Ix => beta i)
  --> this : ⟪(X * diagonal fun i => beta ↑i) * BB, X * diagonal fun i => beta ↑i⟫ ≤ 1 * ‖X * diagonal fun i => beta ↑i‖ ^ 2
  simp only [BB, Finset.mul_sum, sum_inner, ← mul_assoc, ← inner_rmul', real_inner_self_eq_norm_sq, one_mul,
    show X * diagonal (fun i : Ix => beta i) * op 17 = X by simp [mul_assoc, op_diag, dval, (lam_pos F _).2.2.ne']] at this
  --> this : ∑ x, ‖X * DD.B' x‖ ^ 2 ≤ ‖X * diagonal fun i => beta ↑i‖ ^ 2
  grw [this]
  --> ⊢ ‖X * diagonal fun i => beta ↑i‖ ^ 2 ≤ duv j 1 * ‖X‖ ^ 2 + duv j 2 * ‖X * DD.γ‖ ^ 2
  simp only [sq_norm, sq_γ F, Finset.mul_sum, ← sum_add_distrib, mul_diagonal]
  --> ⊢ ∑ x, ∑ x_1, (X x x_1 * beta ↑x_1) ^ 2 ≤ ∑ x, ∑ x_1, (duv j 1 * X x x_1 ^ 2 + duv j 2 * (X x x_1 ^ 2 / lam ↑x_1))
  exact sum_le_sum fun a _ => sum_le_sum fun i _ => by linear_combination X a i ^ 2 * h2 i i.2

def bounds : Bounds := ⟨eps, om, kappa, by0, by1, fr, bxy, bp, bq, 3.0, ⟨bn, bm, bc, bx, bw⟩, ⟨bn1, bm1, |kappa| * bc + be, bx1, bw1⟩, ⟨bn2, 0, bc2, 0, 0⟩, cuts, (duv · 0)⟩

lemma fine : Fine DD bounds := by
  refine ⟨sharp F, DD_X, ⟨T_n F, T_m F, by simpa [bounds] using T_c F, T_x F, T_w F⟩, ⟨T_n1 F, T_m1 F, ?_, T_x1 F, T_w1 F⟩, ⟨by simpa [nr1_sq, bounds] using T_n2 F, ?_, by simpa [bounds] using T_c2 F, ?_, ?_⟩,
    T_xy F, T_p F, T_q F, ⟨?_, ?_, F.2.2.2.2.2.2.2.2.1⟩, tails F⟩
  --> ⊢ nr 1 (t1 fun t => DD.con fun x => (bounds.κ • DD.V) x t) + ‖∑ s, DD.B' s * DD.r s‖ ≤ bounds.b'.c
  · refine add_le_add ((nrm_le (abs_nonneg _) fun _ => ?_).trans (mul_le_mul_of_nonneg_left (T_c F) (abs_nonneg _))) (T_e F)
    --> x✝ : List Bool  ⊢ ‖t1 (fun t => …) x✝‖ ≤ |kappa| * ‖t1 (fun t => DD.con fun x => DD.V x t) x✝‖
    simp only [t1, con, Pi.smul_apply, mul_smul_comm, ← smul_sum]; /-> ⊢ ‖bounds.κ • ∑ x, DD.B x * DD.V x (x✝.getD 0 false)‖ ≤ |kappa| * ‖∑ x, DD.B x * DD.V x (x✝.getD 0 false)‖ -/ exact norm_smul_le ..
  --> ⊢ ‖0‖ ≤ bounds.b''.m
  all_goals norm_num [bounds, y, con]
end

theorem bound : kappa * (value - centre) ≤ radius := by
  have : NeZero chi := ⟨F.2.1.1.ne'⟩
  have := (fine F).value_le (energy F)
  --> this : bounds.κ * (value - (‖DD.Ψ * DD.Ψ‖ ^ 2 - DD.corr - 7000 * bounds.ε ^ 2)) ≤ 7503 * bounds.W ^ 2 + |bounds.κ| * bounds.R
  rwa [(pur_eq F).1, corr_eq F] at this

end Numerics

end
end

section -- P.Upper

theorem main : Facts → Lower (0.94952827012405036405325356360585770897736328728914005608823147473263501188889969908168865692598) :=
  fun F => by have := (Numerics.bound F).trans F.2.2.2.2.2.2.2.2.2.1; unfold Numerics.kappa at this; unfold Lower; push_cast at this; linarith only [this]

end
```

## Numerical facts for the upper bound

The proof assumes some finite numerical facts, as the proposition `Facts`, with their definitions in the namespace `Numerics`. They were checked in ball arithmetic by a generated program, which isn't shown.

Some assertions are random. `Passes d` says that those hold for a draw `d` of independent uniform numbers, whose law is `Chance.law`. Of them, `Facts` says only that they hold with probability above 10⁻⁹.

## Proof for the upper bound

What is the same as in the lower bound's proof, or nearly so, is left out.

```lean
-- Left out here: 1124 repetitive declarations (Pos, Cone, Good, …, bound).
section

theorem main : Facts → Upper (0.94952827012405036405325356360585770897736328728914005608823147473263501188889972561162729447163) :=
  fun F => by have := (Numerics.bound F).trans F.2.2.2.2.2.2.2.2.2.1; unfold Numerics.kappa at this; unfold Upper; push_cast at this; linarith only [this]

end
```
